# BeH₆: mass polarisation: bounds proved in Lean

## Problem

I want rigorous lower and upper bounds on the correlation of the electrons' momenta, which sets the specific mass shift, in the ground state of the complex (H₂)₂·BeH₂. That is the mean of pᵢ · pⱼ summed over the pairs of electrons, in atomic units. The Hamiltonian is the nonrelativistic Coulomb one, with fixed point nuclei, whose positions the Lean file below gives in bohr. If the lowest level is degenerate, I want the least value over its real wave functions.

## Result

The exact value is between -3.4762 and 9.1995.

## The claim in Lean 4

```lean
import Mathlib

open MeasureTheory

abbrev Space := EuclideanSpace ℝ (Fin 3)

/-- `N` quantum particles: their masses, their potential energy, and a condition on their wave function. -/
structure Particles (N : ℕ) where
  mass : Fin N → ℝ
  potential : (Fin N → Space) → ℝ
  Allowed : ((Fin N → Space) → ℝ) → Prop

def Particles.IsState {N : ℕ} (S : Particles N) (ψ : (Fin N → Space) → ℝ) : Prop :=
  ContDiff ℝ (⊤ : ℕ∞) ψ ∧ HasCompactSupport ψ ∧ S.Allowed ψ ∧ ∫ x, ψ x ^ 2 = 1

noncomputable def kinetic {N : ℕ} (mass : Fin N → ℝ) (ψ : (Fin N → Space) → ℝ)
    (x : Fin N → Space) : ℝ :=
  ∑ i, ∑ k, fderiv ℝ ψ x (Pi.single i (EuclideanSpace.single k 1)) ^ 2 / (2 * mass i)

noncomputable def Particles.energy {N : ℕ} (S : Particles N) (ψ : (Fin N → Space) → ℝ) : ℝ :=
  ∫ x, (kinetic S.mass ψ x + S.potential x * ψ x ^ 2)

noncomputable def Particles.groundEnergy {N : ℕ} (S : Particles N) : ℝ :=
  sInf (S.energy '' {ψ | S.IsState ψ})

/-- The Pauli principle for electrons, of which the first `up` have spin up and the rest spin down. -/
def Pauli {N : ℕ} (up : ℕ) (ψ : (Fin N → Space) → ℝ) : Prop :=
  ∀ i j : Fin N, i ≠ j → (i.val < up ↔ j.val < up) → ∀ x, ψ (x ∘ Equiv.swap i j) = -ψ x

/-- The Coulomb energy of electrons at `x`, among nuclei given as (charge, position). -/
noncomputable def coulomb {N : ℕ} (nuclei : List (ℝ × Space)) (x : Fin N → Space) : ℝ :=
  ∑ i, ((∑ j ∈ Finset.Iio i, 1 / ‖x i - x j‖) - (nuclei.map fun n => n.1 / ‖x i - n.2‖).sum)

/-- The Coulomb repulsion of the nuclei, with each pair counted once. -/
noncomputable def nuclearRepulsion : List (ℝ × Space) → ℝ
  | [] => 0
  | n :: rest => (rest.map fun m => n.1 * m.1 / ‖n.2 - m.2‖).sum + nuclearRepulsion rest

/-- `N` electrons, `up` of them with spin up, among fixed nuclei. -/
noncomputable def molecule (N up : ℕ) (nuclei : List (ℝ × Space)) : Particles N where
  mass _ := 1
  potential x := coulomb nuclei x + nuclearRepulsion nuclei
  Allowed := Pauli up

/-- The same particles, with a further condition on their wave function. -/
def Particles.restrict {N : ℕ} (S : Particles N) (P : ((Fin N → Space) → ℝ) → Prop) : Particles N :=
  { S with Allowed := fun ψ => S.Allowed ψ ∧ P ψ }

/-- The same particles, with `V` added to their potential energy. -/
def Particles.perturb {N : ℕ} (S : Particles N) (V : (Fin N → Space) → ℝ) : Particles N :=
  { S with potential := fun x => S.potential x + V x }

/-- The energy levels, by the min-max principle. They are counted from 0, with multiplicity. -/
noncomputable def Particles.level {N : ℕ} (S : Particles N) (k : ℕ) : ℝ :=
  sInf {E | ∃ ψ : Fin (k + 1) → (Fin N → Space) → ℝ, ∀ c : Fin (k + 1) → ℝ, ∑ a, c a ^ 2 = 1 →
    S.IsState (∑ a, c a • ψ a) ∧ S.energy (∑ a, c a • ψ a) ≤ E}

noncomputable def mean {N : ℕ} (f ψ : (Fin N → Space) → ℝ) : ℝ :=
  ∫ x, f x * ψ x ^ 2

/-- The value of `A` in the ground state, or its least value if there are several: the lower limit of
`A ψ` as the energy of `ψ` tends to the lowest. -/
noncomputable def Particles.groundValue {N : ℕ} (S : Particles N) (A : ((Fin N → Space) → ℝ) → ℝ) : ℝ :=
  sSup {a | ∃ ε > 0, ∀ ψ, S.IsState ψ → S.energy ψ ≤ S.groundEnergy + ε → a ≤ A ψ}

/-- The mean of pᵢ · pⱼ, summed over the pairs of electrons. -/
noncomputable def momentumCorrelation {N : ℕ} (ψ : (Fin N → Space) → ℝ) : ℝ :=
  ∫ x, ∑ i, ∑ j ∈ Finset.Iio i, ∑ k,
    fderiv ℝ ψ x (Pi.single i (EuclideanSpace.single k 1)) *
      fderiv ℝ ψ x (Pi.single j (EuclideanSpace.single k 1))

noncomputable def nuclei : List (ℝ × Space) :=
  [(1, !₂[-0.067, -3.563, -4.252]), (1, !₂[-0.067, -2.826, -2.977]), (1, !₂[0.067, 3.563, -4.252]),
   (1, !₂[0.067, 2.826, -2.977]), (4, !₂[0, 0, 2.414]), (1, !₂[-0.178, 2.411, 2.401]),
   (1, !₂[0.178, -2.411, 2.401])]

noncomputable def quantity : ℝ :=
  (molecule 10 5 nuclei).groundValue momentumCorrelation

def Claim (bound : ℝ) : Prop :=
  bound ≤ quantity
```

## Numerical facts

These assertions were checked in ball arithmetic. The proof assumes them, as the proposition `Facts` about exact real numbers, with their definitions in the namespace `Numerics`. A body of `...` stands for an array in the certificate.

```python
bits = 112

# ---- Gaussians. A record is (weight, variance parameter, x, y, z).
def nNd(s: Real, r: Real) -> Real:
    return exp(-r / s) / (pi * s * sqrt(pi * s))
def nCf(k: Nat, s: Real, r: Real) -> Real:
    return 2 * boys(k, r / s) / (s ** k * sqrt(pi * s))
def nCo(s: Real, r: Real) -> Real:
    x = r / s
    return nCf(0, s, r) if x < 0.00000000000123 else erf(sqrt(x)) / sqrt(r)
def nC1(s: Real, r: Real) -> Real:
    return nCf(1, s, r) if r / s < 0.00123 else (nCo(s, r) / 2 - exp(-(r / s)) / sqrt(pi * s)) / r
def nD2(a: Real, b: Real, c: Real, x: Real, y: Real, z: Real) -> Real:
    u = a - x
    v = b - y
    w = c - z
    return u * u + v * v + w * w
def nPr(a0: Real, a1: Real, a2: Real, a3: Real, a4: Real, b0: Real, b1: Real, b2: Real, b3: Real, b4: Real, c: Nat) -> Real:
    return a0 * b0 * nNd(a1 + b1, nD2(a2, a3, a4, b2, b3, b4)) if c == 0 else a1 * b1 / (a1 + b1) if c == 1 else (b1 * a2 + a1 * b2 if c == 2 else b1 * a3 + a1 * b3 if c == 3 else b1 * a4 + a1 * b4) / (a1 + b1)
def nCg(a0: Real, a1: Real, a2: Real, a3: Real, a4: Real, b0: Real, b1: Real, b2: Real, b3: Real, b4: Real) -> Real:
    return a0 * b0 * nCo(a1 + b1, nD2(a2, a3, a4, b2, b3, b4))
def nKin(a0: Real, a1: Real, a2: Real, a3: Real, a4: Real, b0: Real, b1: Real, b2: Real, b3: Real, b4: Real) -> Real:
    r = nD2(a2, a3, a4, b2, b3, b4)
    return a0 * b0 * nNd(a1 + b1, r) * (6 / (a1 + b1) - 4 * r / (a1 + b1) ** 2)
def nEx(x: Real, c: Nat) -> Real:
    return exp(x) if c == 1 else x
def nMi(e: Nat, x: Real, c: Nat) -> Real:
    return -x if e % 2 == 1 and (c == 2 or c == 3) else x
def nSg(e: Nat) -> Real:
    return real(1) if e % 2 == 0 else -1
def nDl(i: Nat, j: Nat) -> Real:
    return real(1) if i == j else 0
def nNH(i: Nat, c: Nat) -> Real:
    return (real(1) if i < 3 else 2) if c == 0 else (0.067 if i < 2 else -0.178 if i == 2 else 0) if c == 2 else (3.563 if i == 0 else 2.826 if i == 1 else 2.411 if i == 2 else 0) if c == 3 else (-4.252 if i == 0 else -2.977 if i == 1 else 2.401 if i == 2 else 2.414) if c == 4 else 0
@table(8, 5)
def nNu(i: Nat, c: Nat) -> Real:
    return nMi(i, nNH(i // 2, c), c)
nEnn = sum(sum(1 / sqrt(nD2(nNu(i, 2), nNu(i, 3), nNu(i, 4), nNu(j, 2), nNu(j, 3), nNu(j, 4))) for j in range(i)) + 4 / sqrt(nD2(nNu(i, 2), nNu(i, 3), nNu(i, 4), nNu(6, 2), nNu(6, 3), nNu(6, 4))) for i in range(6))
def nEup() -> Real: ...

# ---- The upper bound: five strongly orthogonal geminals.
def uSize() -> Nat: ...
def uOrbs() -> Nat: ...
uN = uSize()
uM = uOrbs()
def uPd(a: Nat, c: Nat) -> Real: ...
def uC0(p: Nat, a: Nat) -> Real: ...
def uCo(p: Nat) -> Real: ...
def uGr(p: Nat) -> Nat: ...
def uD(a: Nat) -> Real: ...
@table(uN, 5)
def uG(a: Nat, c: Nat) -> Real:
    return nEx(uPd(a, c), c)
@table(uN, uN, 5)
def uPP(a: Nat, b: Nat, c: Nat) -> Real:
    return nPr(uG(a, 0), uG(a, 1), uG(a, 2), uG(a, 3), uG(a, 4), uG(b, 0), uG(b, 1), uG(b, 2), uG(b, 3), uG(b, 4), c)
@table(uM, uN)
def uSC(p: Nat, b: Nat) -> Real:
    return sum(uC0(p, a) * uPP(a, b, 0) for a in range(uN))
@table(uM, uN + uM)
def uX(p: Nat, j: Nat) -> Real:
    return uC0(p, j) if j < uN else sum(uC0(j - uN, b) * uSC(p, b) for b in range(uN))
@table(uM, uN + uM)
def uC(p: Nat, j: Nat) -> Real:
    return (uX(p, j) - sum(uC(k, uN + p) * uC(k, j) for k in range(p))) / sqrt(uX(p, uN + p) - sum(uC(k, uN + p) * uC(k, uN + p) for k in range(p)))
@table(5)
def uCn(g: Nat) -> Real:
    return sum(uCo(p) * uCo(p) if uGr(p) % 5 == g else 0 for p in range(uM))
assert all(0 < uC(p, uN + p) for p in range(uM)) and all(0 < uCn(g) for g in range(5))
@table(5, uM)
def uCC(g: Nat, p: Nat) -> Real:
    return uCo(p) / sqrt(uCn(g)) if uGr(p) % 5 == g else 0
@table(uN, uN, 5)
def uA(a: Nat, b: Nat, g: Nat) -> Real:
    return sum(uCC(g, p) * (uC(p, a) * uC(p, b)) for p in range(uM))
@table(uN, uN, 5)
def uB(a: Nat, b: Nat, g: Nat) -> Real:
    return sum(uCC(g, p) * uCC(g, p) * (uC(p, a) * uC(p, b)) for p in range(uM))
@table(uN, uN)
def uT(a: Nat, b: Nat) -> Real:
    return sum(uB(a, b, g) for g in range(5))
assert all(abs(uT(a, b)) <= uD(a) * uD(b) and all(abs(uA(a, b, g)) <= uD(a) * uD(b) and abs(uB(a, b, g)) <= uD(a) * uD(b) for g in range(5)) for a in range(uN) for b in range(uN))
def uGam(a: Nat, c: Nat, b: Nat, d: Nat) -> Real:
    return sum(uA(a, b, g) * uA(c, d, g) + uA(a, d, g) * uA(c, b, g) + uB(a, b, g) * uB(c, d, g) + uB(a, d, g) * uB(c, b, g) for g in range(5)) - uT(a, b) * uT(c, d) - uT(a, d) * uT(c, b) + 4 * (uT(a, c) * uT(b, d) - sum(uB(a, c, g) * uB(b, d, g) for g in range(5)))
@table(uN, uN)
def uW(a: Nat, b: Nat) -> Real:
    return uD(a) * uD(b) * abs(uPP(a, b, 0))
@table(uN, uN)
def uV(a: Nat, b: Nat) -> Real:
    return 92 * uW(a, b) / sqrt(pi * uPP(a, b, 1))
def uCut() -> Real: ...
def uTerm(a: Nat, c: Nat, b: Nat, d: Nat) -> Real:
    x = uV(a, c) * uW(b, d)
    return x if x < uCut() else uGam(a, c, b, d) * nCg(uPP(a, c, 0), uPP(a, c, 1), uPP(a, c, 2), uPP(a, c, 3), uPP(a, c, 4), uPP(b, d, 0), uPP(b, d, 1), uPP(b, d, 2), uPP(b, d, 3), uPP(b, d, 4))
@table(uN, uN)
def uRow(a: Nat, b: Nat) -> Real:
    return sum((1 if c == a else real(2)) * sum((1 if d == b else real(2)) * uTerm(a, c, b, d) for d in range(b + 1)) for c in range(a + 1)) if b <= a else 0
uE1 = sum(sum(uT(a, b) * (nKin(uG(a, 0), uG(a, 1), uG(a, 2), uG(a, 3), uG(a, 4), uG(b, 0), uG(b, 1), uG(b, 2), uG(b, 3), uG(b, 4)) - 2 * sum(nCg(uPP(a, b, 0), uPP(a, b, 1), uPP(a, b, 2), uPP(a, b, 3), uPP(a, b, 4), nNu(i, 0), nNu(i, 1), nNu(i, 2), nNu(i, 3), nNu(i, 4)) for i in range(8))) for b in range(uN)) for a in range(uN))
uE2 = sum(sum((1 if b == a else real(2)) * uRow(a, b) for b in range(a + 1)) for a in range(uN))
assert show(nEnn + uE1 + uE2 / 2) < nEup()

# ---- The long-range kernel w, and K >= 1 / (1 / r + v0 - w).
def wCd(m: Nat) -> Real: ...
def wTd(m: Nat) -> Real: ...
@table(6)
def wC(m: Nat) -> Real:
    return exp(wCd(m))
@table(6)
def wT(m: Nat) -> Real:
    return exp(wTd(m))
def kC(j: Nat) -> Real: ...
def kTd(j: Nat) -> Real: ...
def k0() -> Real: ...
def kV() -> Real: ...
@table(10)
def kT(j: Nat) -> Real:
    return exp(kTd(j))
def rKn(z: Nat, i: Nat) -> Real: ...
def rN(z: Nat) -> Nat: ...
def rG(z: Nat, i: Nat) -> Real:
    return rKn(z, i // 256) + (i % 256) * (rKn(z, i // 256 + 1) - rKn(z, i // 256)) / 256
@table(6)
def wA(m: Nat) -> Real:
    return wC(m) * nNd(wT(m), 0)
@table(10)
def kA(j: Nat) -> Real:
    return kC(j) * nNd(kT(j), 0)
def kW(s: Real) -> Real:
    return sum(wA(m) * exp(-s / wT(m)) for m in range(6))
def kLo(a: Real, b: Real) -> Real:
    return k0() + min(sum(kA(j) * exp(-a / kT(j)) for j in range(10)), sum(min(kA(j) * exp(-b / kT(j)), kA(j) * (exp(-a / kT(j)) * (1 - (b - a) / kT(j)))) for j in range(10)))
def kTest(a: Real, b: Real) -> Real:
    return max(0, kLo(a ** 2, b ** 2)) * (1 / b + kV() - kW(a ** 2))
kEnd = rG(2, rN(2))
assert rG(2, 0) <= 0 and 0 <= kEnd and 1 <= max(0, k0() + sum(min(0, kA(j) * exp(-kEnd ** 2 / kT(j))) for j in range(10))) * (kV() - kW(kEnd ** 2)) and all(0 <= rG(2, i) and 1 <= kTest(rG(2, i), rG(2, i + 1)) for i in range(rN(2)))

# ---- Gaussian upper bounds on 1 / r for H (0) and Be (1). The first six terms are the tight ones.
def vNe(z: Nat) -> Nat: ...
def vCd(z: Nat, m: Nat) -> Real: ...
def vSd(z: Nat, m: Nat) -> Real: ...
def vK() -> Real: ...
def vR() -> Real: ...
@table(2, 6 + vNe(1))
def vC(z: Nat, m: Nat) -> Real:
    return exp(vCd(z, m))
@table(2, 6 + vNe(1))
def vS(z: Nat, m: Nat) -> Real:
    return exp(vSd(z, m))
@table(2, 6 + vNe(1))
def vA(z: Nat, m: Nat) -> Real:
    return vC(z, m) * nNd(vS(z, m), 0)
def vU(z: Nat, s: Real) -> Real:
    return vK() + sum(wA(m + 1) * exp(-s / wT(m + 1)) for m in range(5)) + sum(vA(z, m) * exp(-s / vS(z, m)) for m in range(6 + vNe(z)))
assert 0 < vK() and 0 < vR() and all(rG(z, 0) <= vR() and 1 <= rG(z, rN(z)) * vK() and all(1 <= rG(z, i) * vU(z, rG(z, i + 1) ** 2) for i in range(rN(z))) for z in range(2))
def vRad(i: Nat, m: Nat, c: Nat) -> Real:
    return nNH(i, 0) * vC(i // 3, m) if c == 0 else vS(i // 3, m) if c == 1 else nNH(i, c)
def vMd(i: Nat, c: Nat) -> Real: ...
def vMf(i: Nat, c: Nat) -> Real:
    return -(vMd(i, 0) * wC(0)) if c == 0 else wT(0) + exp(vMd(i, 1)) if c == 1 else vMd(i, c)
vH = 3 + 3 * vNe(0)
vN = 2 * vH + vNe(1)
def vEH(j: Nat, c: Nat) -> Real:
    return vMf(j, c) if j < 3 else vRad((j - 3) % 3, 6 + (j - 3) // 3, c)
@table(vN, 5)
def vE(j: Nat, c: Nat) -> Real:
    return nMi(j, vEH(j // 2, c), c) if j < 2 * vH else (real(2) if c == 0 else 1) * vRad(3, 6 + (j - 2 * vH), c)
def vFd(m: Nat) -> Real: ...
@table(48, 5)
def vT(j: Nat, c: Nat) -> Real:
    return nMi(j, (1 + 1 / exp(vFd(j // 2 // 4)) if c == 0 else 1) * vRad(j // 2 % 4, j // 2 // 4, c), c)

# ---- Two covers of the potential by narrow Gaussians.
def cSz(v: Nat) -> Nat: ...
def cDd(v: Nat, i: Nat, c: Nat) -> Real: ...
cMax = 24 + cSz(0)
@table(2, cMax, 5)
def cH(v: Nat, i: Nat, c: Nat) -> Real:
    return (1 + exp(vFd(i // 4)) if c == 0 else 1) * vRad(i % 4, i // 4, c) if i < 24 else exp(cDd(v, i - 24, c)) if c < 2 else cDd(v, i - 24, c)
def cL(v: Nat, k: Nat, c: Nat) -> Real:
    return nMi(k, cH(v, k // 2, c), c)
def cBd(w: Nat) -> Real: ...

# Sums of Gaussians are bounded on a tree of boxes. w < 2: potential less cover. w >= 2: kinetic weight.
def tN(w: Nat) -> Nat:
    return vN + 2 * cSz(w) if w < 2 else 2 * (24 + cSz(w - 2))
def tR(w: Nat, k: Nat, c: Nat) -> Real:
    return (vE(k, c) if k < vN else (-1 if c == 0 else 1) * cL(w, 48 + (k - vN), c)) if w < 2 else (cL(w - 2, k, 1) if c == 0 else 1) * cL(w - 2, k, c)
@table(4, vN + 2 * cMax)
def tA(w: Nat, k: Nat) -> Real:
    return tR(w, k, 0) * nNd(tR(w, k, 1), 0) if k < tN(w) else 0
@table(4, vN + 2 * cMax, 5)
def tG(w: Nat, k: Nat, c: Nat) -> Real:
    return tR(w, k, c) if k < tN(w) else 1
def tCnt(w: Nat) -> Nat: ...
def tCh(w: Nat, n: Nat) -> Nat: ...
def tAx(w: Nat, n: Nat) -> Nat: ...
def tLo(w: Nat, n: Nat, d: Nat) -> Real: ...
def tHi(w: Nat, n: Nat, d: Nat) -> Real: ...
def tLen(w: Nat, n: Nat) -> Nat: ...
def tOff(w: Nat, n: Nat) -> Nat: ...
def tLs(i: Nat) -> Nat: ...
def tSub(w: Nat, n: Nat) -> Nat: ...
def tFar(w: Nat, n: Nat, k: Nat) -> Real:
    return tA(w, k) * exp(-sum(max(0, max(tLo(w, n, d) - tG(w, k, d + 2), tG(w, k, d + 2) - tHi(w, n, d))) ** 2 for d in range(3)) / tG(w, k, 1)) if 0 < tA(w, k) else 0
def tOne(a: Real, s: Real, y: Real, h: Real) -> Real:
    return exp((h * h / 4 - y * y) / s) if 0 < a else min(exp(-(y * y + (y + h) * (y + h)) / (2 * s)) * (1 + h * (h + 2 * y) / (2 * s)), exp(-(y * y + (y - h) * (y - h)) / (2 * s)) * (1 + h * (h - 2 * y) / (2 * s))) if h * (h + 2 * abs(y)) < 2 * s else 0
def tLeaf(w: Nat, n: Nat) -> Nat:
    m = tSub(w, n) + 1
    ln = tLen(w, n)
    @table(3, m + 1, ln)
    def f(d: Nat, i: Nat, t: Nat) -> Real:
        return tOne(tA(w, tLs(tOff(w, n) + t)), tG(w, tLs(tOff(w, n) + t), 1), tLo(w, n, d) + i * ((tHi(w, n, d) - tLo(w, n, d)) / m) - tG(w, tLs(tOff(w, n) + t), d + 2), (tHi(w, n, d) - tLo(w, n, d)) / m)
    @table(m + 1, m + 1, ln)
    def g(i: Nat, j: Nat, t: Nat) -> Real:
        return tA(w, tLs(tOff(w, n) + t)) * f(0, i, t) * f(1, j, t)
    b = cBd(w) - sum(tFar(w, n, k) for k in range(tN(w))) + sum(tFar(w, n, tLs(tOff(w, n) + t)) for t in range(ln))
    return sum(0 if sum(g(i, j, t) * f(2, k, t) for t in range(ln)) <= b else 1 for i in range(m + 1) for j in range(m + 1) for k in range(m + 1))
assert all(0 < tCnt(w) and sum(max(0, tA(w, k)) * exp(-400 / tG(w, k, 1)) for k in range(tN(w))) <= cBd(w) and all(tLo(w, 0, d) <= (0 if d == 1 else -32) and 32 <= tHi(w, 0, d) and all(abs(tG(w, k, d + 2)) <= 12 for k in range(tN(w))) for d in range(3)) for w in range(4))
assert all((tLeaf(w, n) == 0 and all(tLo(w, n, d) < tHi(w, n, d) for d in range(3)) and all(tLs(tOff(w, n) + t) < tN(w) and all(tLs(tOff(w, n) + u) != tLs(tOff(w, n) + t) for u in range(t)) for t in range(tLen(w, n)))) if tCh(w, n) == 0 else (n < tCh(w, n) and tCh(w, n) + 1 < tCnt(w) and all(tLo(w, tCh(w, n), d) <= tLo(w, n, d) and tHi(w, n, d) <= tHi(w, tCh(w, n) + 1, d) and (tLo(w, tCh(w, n) + 1, d) <= tHi(w, tCh(w, n), d) if d == tAx(w, n) else tLo(w, tCh(w, n) + 1, d) <= tLo(w, n, d) and tHi(w, n, d) <= tHi(w, tCh(w, n), d)) for d in range(3))) for w in range(4) for n in range(tCnt(w)))

# ---- The orbitals of the lower bounds. Odd indices are mirror images, or odd orbitals.
def bHalf() -> Nat: ...
def bOrbs() -> Nat: ...
bH = bHalf()
bN = 2 * bH
bM = 5 + bOrbs()
def bPd(i: Nat, c: Nat) -> Real: ...
def bCd(p: Nat, i: Nat) -> Real: ...
@table(bN, 5)
def bG(a: Nat, c: Nat) -> Real:
    return nMi(a, nEx(bPd(a // 2, c), c), c)
@table(bN, bN, 5)
def bPP(a: Nat, b: Nat, c: Nat) -> Real:
    return nPr(bG(a, 0), bG(a, 1), bG(a, 2), bG(a, 3), bG(a, 4), bG(b, 0), bG(b, 1), bG(b, 2), bG(b, 3), bG(b, 4), c)
# The first bM orbitals are combinations of bM sparse combinations of the primitives.
def bSparse() -> Nat: ...
def bSi(s: Nat, l: Nat) -> Nat: ...
def bSe(s: Nat, l: Nat) -> Real: ...
def bT0(p: Nat, k: Nat) -> Real: ...
bK = bSparse()
bQ = bM // 2
@table(bM, bH)
def bSp(s: Nat, i: Nat) -> Real:
    return sum(bSe(s, l) if bSi(s, l) == i else 0 for l in range(bK))
@table(bN, bN)
def bC0(p: Nat, a: Nat) -> Real:
    return nSg(p * a) * (sum(bT0(p, k) * bSp(2 * k + p % 2, a // 2) for k in range(bQ)) if p < bM else bCd(p, a // 2))
@table(bN, bN)
def bSC(p: Nat, b: Nat) -> Real:
    return sum(bC0(p, a) * bPP(a, b, 0) for a in range(bN))
@table(bN, bN + bN)
def bX(p: Nat, j: Nat) -> Real:
    return bC0(p, j) if j < bN else sum(bC0(j - bN, b) * bSC(p, b) for b in range(bN))
@table(bN, bN + bN)
def bC(p: Nat, j: Nat) -> Real:
    return (bX(p, j) - sum(bC(k, bN + p) * bC(k, j) for k in range(p))) / sqrt(bX(p, bN + p) - sum(bC(k, bN + p) * bC(k, bN + p) for k in range(p)))
assert bM <= bN and cSz(1) <= cSz(0) and all(0 < bC(p, bN + p) for p in range(bN))
@table(bM, bQ)
def bT(p: Nat, l: Nat) -> Real:
    return (bT0(p, l) - sum(bC(k, bN + p) * bT(k, l) for k in range(p))) / bC(p, bN + p)
assert all(bSi(s, l) < bH for s in range(bM) for l in range(bK))
def bEd(q: Nat, a: Nat) -> Real: ...
@table(bM, bN)
def bE(q: Nat, a: Nat) -> Real:
    return nDl(q, a) if a < bM else bEd(q, a)
@table(bM, bN)
def bCx(q: Nat, a: Nat) -> Real:
    return sum(bE(q, p) * bC(p, a) for p in range(bN))
@table(5, bM)
def bO(g: Nat, p: Nat) -> Real:
    return 0 if 5 <= p else nDl(p, 0) if g == 0 else 0 if (p + 1) // 2 != (g + 1) // 2 else -sqrt(1 / 2) if p + 1 == g else sqrt(1 / 2)

# Test charges for the long-range kernel: the mean field, and the fluctuations.
def mK(j: Nat) -> Nat:
    return 0 if j < 6 else (j - 6) // 8 % 5 + 1
@table(46, 5)
def mL(j: Nat, c: Nat) -> Real:
    return nMi(j, nEx(vMd(j // 2, c), c), c) if j < 6 else nNu((j - 6) % 8, c)
def mGr(m: Nat, n: Nat, a0: Real, a1: Real, a2: Real, a3: Real, a4: Real, b0: Real, b1: Real, b2: Real, b3: Real, b4: Real) -> Real:
    return a0 * b0 * wC(m) * nNd(wT(m) + a1 + b1, nD2(a2, a3, a4, b2, b3, b4)) if m == n else 0
mN0 = sum(sum(mGr(mK(i), mK(j), mL(i, 0), mL(i, 1), mL(i, 2), mL(i, 3), mL(i, 4), mL(j, 0), mL(j, 1), mL(j, 2), mL(j, 3), mL(j, 4)) for j in range(46)) for i in range(46))
def fCnt() -> Nat: ...
def fSize() -> Nat: ...
fK = fCnt()
fJ = fSize()
def fMd(j: Nat) -> Nat: ...
def fLd(j: Nat, c: Nat) -> Real: ...
def fT(k: Nat, j: Nat) -> Real: ...
def fOd(k: Nat) -> Real: ...
@table(fJ, 5)
def fL(j: Nat, c: Nat) -> Real:
    return nEx(fLd(j, c), c)
@table(fJ, fJ)
def fGr(i: Nat, j: Nat) -> Real:
    return mGr(fMd(i) % 6, fMd(j) % 6, fL(i, 0), fL(i, 1), fL(i, 2), fL(i, 3), fL(i, 4), fL(j, 0), fL(j, 1), fL(j, 2), fL(j, 3), fL(j, 4))
assert psd(fK, lambda k, l: nDl(k, l) - sum(fT(l, j) * sum(fT(k, i) * fGr(i, j) for i in range(fJ)) for j in range(fJ)))
@table(fJ, 5)
def fG(j: Nat, c: Nat) -> Real:
    return fL(j, 0) * wC(fMd(j) % 6) if c == 0 else wT(fMd(j) % 6) + fL(j, 1) if c == 1 else fL(j, c)

# The parameters of the two lower bounds, z = 0 and 1.
def pLp(z: Nat) -> Real: ...
def pLn(z: Nat) -> Real: ...
def pTh(z: Nat) -> Real: ...
def pTc(z: Nat) -> Real: ...
def pE(z: Nat) -> Real: ...
def pB0() -> Real: ...
def pMu(o: Nat) -> Real: ...
def pAd(z: Nat, k: Nat, p: Nat, q: Nat) -> Real: ...
def pMd(z: Nat, t: Nat, k: Nat, p: Nat, q: Nat) -> Real: ...
def pGp(z: Nat, k: Nat, p: Nat, q: Nat) -> Real: ...
def pGh(z: Nat, k: Nat, p: Nat, q: Nat) -> Real: ...
def pId(z: Nat) -> Real: ...
def pRho() -> Real: ...
@table(2)
def pIe(z: Nat) -> Real:
    return exp(pId(z))
@table(2, 3, bM, bM)
def pG(z: Nat, k: Nat, p: Nat, q: Nat) -> Real:
    return (1 + pIe(z)) * pGp(z, k, p, q) + pIe(z) * pGh(z, k, p, q)
def pH(o: Nat, p: Nat, q: Nat) -> Real: ...
def pB(o: Nat) -> Real:
    return min(1, pB0()) if o == 1 else 1
@table(2, fK, bM, bM)
def pA(z: Nat, k: Nat, p: Nat, q: Nat) -> Real:
    return pAd(z, k, p, q) - pAd(z, k, q, p)
@table(2, 4, 3, bM, bM)
def pM(z: Nat, t: Nat, k: Nat, p: Nat, q: Nat) -> Real:
    return pMd(z, t, k, p, q) + pMd(z, t, k, q, p)
def pCd(p: Nat, q: Nat) -> Real: ...
def pC(p: Nat, q: Nat) -> Real:
    return pCd(p, q) + pCd(q, p)
@table(2, 3, bM, bM)
def pWl(z: Nat, k: Nat, p: Nat, q: Nat) -> Real:
    return pLp(z) * pM(z, 0, k, p, q) + pLn(z) * pIe(z) * pGh(z, k, q, p)
assert 0 <= pRho() and (pRho() <= 4 and psd(bM, lambda p, q: pC(p, q)) and psd(bM, lambda p, q: (1 - 2 / 9 * pRho()) * nDl(p, q) + ((pRho() if p == 0 else 0) if p == q else 0) - pC(p, q))) and all(0 <= pLp(z) and 0 <= pLn(z) and 0 < pTh(z) and all(psd(bM + bM, lambda i, j: (pM(z, 3, k, i, j) if j < bM else 2 * nDl(i, j - bM)) if i < bM else 0 if j < bM else pM(z, 2, k, i - bM, j - bM)) and psd(bM + bM, lambda i, j: (nDl(i, j) - (1 - pB(z)) * pC(i, j) - pM(z, 2, k, i, j) if j < bM else 2 * pGp(z, k, i, j - bM)) if i < bM else 0 if j < bM else pM(z, 1, k, i - bM, j - bM)) for k in range(3)) for z in range(2))

# ---- One-electron matrices.
@table(fJ, fJ, 5)
def fFF(i: Nat, j: Nat, c: Nat) -> Real:
    return nPr(fG(i, 0), fG(i, 1), fG(i, 2), fG(i, 3), fG(i, 4), fG(j, 0), fG(j, 1), fG(j, 2), fG(j, 3), fG(j, 4), c)
@table(bN, bN, fJ)
def fP1(a: Nat, b: Nat, j: Nat) -> Real:
    return nPr(fG(j, 0), fG(j, 1), fG(j, 2), fG(j, 3), fG(j, 4), bPP(a, b, 0), bPP(a, b, 1), bPP(a, b, 2), bPP(a, b, 3), bPP(a, b, 4), 0)
@table(bN, bN, fJ, fJ)
def fP2(a: Nat, b: Nat, i: Nat, j: Nat) -> Real:
    return (1 if j == i else real(2)) * nPr(fFF(i, j, 0), fFF(i, j, 1), fFF(i, j, 2), fFF(i, j, 3), fFF(i, j, 4), bPP(a, b, 0), bPP(a, b, 1), bPP(a, b, 2), bPP(a, b, 3), bPP(a, b, 4), 0) if b <= a and j <= i else 0
@table(fK, bN, bN)
def fP3(k: Nat, a: Nat, b: Nat) -> Real:
    return sum(fT(k, i) * sum(fT(k, j) * fP2(a, b, i, j) for j in range(i + 1)) for i in range(fJ)) if b <= a else 0
@table(6 + fK + fK, bN, bN)
def hP(t: Nat, a: Nat, b: Nat) -> Real:
    return -2 * (bG(a, t + 2) - bG(b, t + 2)) / (bG(a, 1) + bG(b, 1)) * bPP(a, b, 0) if t < 3 else nKin(bG(a, 0), bG(a, 1), bG(a, 2), bG(a, 3), bG(a, 4), bG(b, 0), bG(b, 1), bG(b, 2), bG(b, 3), bG(b, 4)) if t == 3 else sum(nPr(vE(j, 0), vE(j, 1), vE(j, 2), vE(j, 3), vE(j, 4), bPP(a, b, 0), bPP(a, b, 1), bPP(a, b, 2), bPP(a, b, 3), bPP(a, b, 4), 0) for j in range(vN)) if t == 4 else sum(nPr(vT(j, 0), vT(j, 1), vT(j, 2), vT(j, 3), vT(j, 4), bPP(a, b, 0), bPP(a, b, 1), bPP(a, b, 2), bPP(a, b, 3), bPP(a, b, 4), 0) for j in range(48)) if t == 5 else sum(fT(t - 6, j) * fP1(a, b, j) for j in range(fJ)) if t < 6 + fK else fP3(t - (6 + fK), max(a, b), min(a, b))
@table(6 + fK + fK, bN, bN)
def hQ(t: Nat, p: Nat, b: Nat) -> Real:
    return sum(bC(p, a) * hP(t, a, b) for a in range(bN))
@table(6 + fK + fK, bN, bN)
def hM(t: Nat, p: Nat, q: Nat) -> Real:
    return sum(bC(q, b) * hQ(t, p, b) for b in range(bN))

# ---- Coulomb Gram matrices of the sources: potential times primitive, primitive, cover.
gH = bN + cMax + (24 + cSz(1))
gN = 3 * bN + 2 * gH
def gLen(i: Nat) -> Nat:
    return vN if i < bH else 1
def gRH(i: Nat, j: Nat, c: Nat) -> Real:
    return nPr(vE(j, 0), vE(j, 1), vE(j, 2), vE(j, 3), vE(j, 4), bG(2 * i, 0), bG(2 * i, 1), bG(2 * i, 2), bG(2 * i, 3), bG(2 * i, 4), c) if i < bH else bG(2 * (i - bH), c) if i < bN else cH((i - bN) // cMax, (i - bN) % cMax, c)
@table(2 * gH, vN, 5)
def gS(a: Nat, j: Nat, c: Nat) -> Real:
    return nMi(a, gRH(a // 2, j, c), c)
@table(2 * gH, gH)
def gG0(b: Nat, i: Nat) -> Real:
    return sum(sum(nCg(gS(2 * i, j, 0), gS(2 * i, j, 1), gS(2 * i, j, 2), gS(2 * i, j, 3), gS(2 * i, j, 4), gS(b, l, 0), gS(b, l, 1), gS(b, l, 2), gS(b, l, 3), gS(b, l, 4)) for l in range(gLen(b // 2))) for j in range(gLen(i))) if i <= b // 2 else 0
def gG(a: Nat, b: Nat) -> Real:
    return gG0(2 * max(a // 2, b // 2) + (a + b) % 2, min(a // 2, b // 2))
@table(bN, bN, vN)
def gF0(a: Nat, b: Nat, j: Nat) -> Real:
    return nC1(bG(a, 1) + gS(b, j, 1), nD2(bG(a, 2), bG(a, 3), bG(a, 4), gS(b, j, 2), gS(b, j, 3), gS(b, j, 4)))
@table(2 * gH, 3, bN)
def gD(b: Nat, k: Nat, a: Nat) -> Real:
    return sum(bG(a, 0) * gS(b, j, 0) * (2 * (bG(a, k + 2) - gS(b, j, k + 2)) * (gF0(a, b, j) if b < bN else nC1(bG(a, 1) + gS(b, j, 1), nD2(bG(a, 2), bG(a, 3), bG(a, 4), gS(b, j, 2), gS(b, j, 3), gS(b, j, 4))))) for j in range(gLen(b // 2)))
@table(2, bN, bN)
def gF(n: Nat, a: Nat, b: Nat) -> Real:
    return nCf(n + 1, bG(a, 1) + bG(b, 1), nD2(bG(a, 2), bG(a, 3), bG(a, 4), bG(b, 2), bG(b, 3), bG(b, 4)))
@table(3, bN, 3, bN)
def gDD(k: Nat, a: Nat, l: Nat, b: Nat) -> Real:
    return bG(a, 0) * bG(b, 0) * (2 * nDl(l, k) * gF(0, a, b) - 4 * (bG(a, k + 2) - bG(b, k + 2)) * (bG(a, l + 2) - bG(b, l + 2)) * gF(1, a, b))
def g1(a: Nat, b: Nat) -> Real:
    return (gDD(a // bN, a % bN, b // bN, b % bN) if b < 3 * bN else gD(b - 3 * bN, a // bN, a % bN)) if a < 3 * bN else gD(a - 3 * bN, b // bN, b % bN) if b < 3 * bN else gG(a - 3 * bN, b - 3 * bN)
@table(gN, 5 * bN)
def g1t(b: Nat, a: Nat) -> Real:
    return g1(a, b)
# Functionals: derivatives of orbitals, potential times orbital, the free ones, the constraints, the covers.
gL = 3 * bM + bN + bN
gK = gL + bN
def gGrp(i: Nat) -> Nat:
    return i // bM if i < 3 * bM else 3 if i < 3 * bM + bN else 4
def gOrb(i: Nat) -> Nat:
    return i % bM if i < 3 * bM else (i - 3 * bM) % bN
def gTr(t: Nat, p: Nat, b: Nat) -> Real:
    return sum(bC(p, a) * g1t(b, bN * t + a) for a in range(bN))
@table(gN, gK)
def g2t(b: Nat, i: Nat) -> Real:
    return gTr(gGrp(i), gOrb(i), b)
def g2(i: Nat, b: Nat) -> Real:
    return g2t(b, i) if i < gK else g1(5 * bN + (i - gK), b)
def g3(i: Nat, j: Nat) -> Real:
    return sum(bC(gOrb(j), a) * g2(i, bN * gGrp(j) + a) for a in range(bN)) if j < gK else g2(i, 5 * bN + (j - gK))
gA = gK + 2 * (cMax + (24 + cSz(1)))
@table(2 * (cMax + (24 + cSz(1))), bN)
def gOc(k: Nat, a: Nat) -> Real:
    return nPr(gS(2 * bN + k, 0, 0), gS(2 * bN + k, 0, 1), gS(2 * bN + k, 0, 2), gS(2 * bN + k, 0, 3), gS(2 * bN + k, 0, 4), bG(a, 0), bG(a, 1), bG(a, 2), bG(a, 3), bG(a, 4), 0)
@table(gA, bN)
def gO(i: Nat, p: Nat) -> Real:
    return hM(gGrp(i), p, gOrb(i)) if i < 3 * bM else hM(4, gOrb(i), p) if i < 3 * bM + bN else nDl(gOrb(i), p) if i < gK else sum(bC(p, a) * gOc(i - gK, a) for a in range(bN))
@table(gA)
def gBe(i: Nat) -> Real:
    return -1 if i < 3 * bM else 1 if i < 3 * bM + bN or gK <= i else (0 if gOrb(i) < bM else real(1)) if i < gL else 1 if gOrb(i) < bM else real(4)
@table(gA)
def gKa(i: Nat) -> Real:
    return 0 if i < 3 * bM + bN or gK <= i else (1 if gOrb(i) < bM else real(0)) if i < gL else 0 if gOrb(i) < bM else real(1)
gPi = 4 * pi
def g4(i: Nat, j: Nat) -> Real:
    return gBe(i) * (gBe(j) * (g3(i, j) / gPi) + gKa(j) * gO(i, gOrb(j))) + gKa(i) * (gBe(j) * gO(j, gOrb(i)) + gKa(j) * hM(3, gOrb(i), gOrb(j)))
def gLi(a: Nat, p: Nat) -> Real: ...
@table(gA, bN)
def gJ0(i: Nat, p: Nat) -> Real:
    return g4(gL + p, i)
@table(gA, bN)
def gJ(i: Nat, a: Nat) -> Real:
    return sum(gLi(a, p) * gJ0(i, p) for p in range(bN))
assert psd(bN, lambda a, b: nDl(a, b) - sum(gLi(b, q) * gJ(gL + q, a) for q in range(bN)))
def gSel(v: Nat, i: Nat) -> Nat:
    return i if i < gL else gK + (2 * cMax * v + (i - gL))
def gDim(v: Nat) -> Nat:
    return gL + 2 * (24 + cSz(v))
@table(2, gDim(0), gDim(0))
def gP(v: Nat, i: Nat, j: Nat) -> Real:
    return g4(gSel(v, j), gSel(v, i)) if j <= i and i < gDim(v) else 0

# ---- The three one-electron inequalities, o = 0, 1, 2.
def oZ(o: Nat) -> Nat:
    return min(o, 1)
@table(3)
def oCo(o: Nat) -> Real:
    return pLn(oZ(o)) / 2 * (9 * (1 + pIe(oZ(o))) * pB(o) + pIe(oZ(o)))
@table(3)
def oTh(o: Nat) -> Real:
    return (1 - pLp(oZ(o))) / 2 - pTh(oZ(o)) / 2 - oCo(o) - 400 * vR()
@table(3)
def oK(o: Nat) -> Real:
    return oTh(o) - cBd(o // 2 + 2) / 2
@table(3)
def oC(o: Nat) -> Real:
    return -(kW(0) / 2 + pMu(o)) - 10 * vK()
def oGe(o: Nat, i: Nat, j: Nat) -> Real: ...
def oMx(v: Nat, m: Nat, e: Nat) -> Real: ...
def oBig(o: Nat, i: Nat, j: Nat) -> Real:
    return oK(o) * (oGe(o, max(i, j), min(i, j)) if i < gL and j < gL else cL(o // 2, i - gL, 0) if i == j else 0) - gP(o // 2, max(i, j), min(i, j))
@table(2, 2, gDim(0) // 2, 2)
def oMix(v: Nat, t: Nat, m: Nat, e: Nat) -> Real:
    return oMx(v, m, e) if t == 0 else oMx(v, m, 1) if e == 0 else -oMx(v, m, 0)
@table(2, 2, gDim(0) // 2, bN)
def oJ(v: Nat, t: Nat, m: Nat, a: Nat) -> Real:
    return sum(oMix(v, t, m, e) * gJ(gSel(v, 2 * m + e), a) for e in range(2)) if m < gDim(v) // 2 else 0
@table(2, 2, gDim(0) // 2, bH)
def oJm(v: Nat, t: Nat, m: Nat, a: Nat) -> Real:
    return oJ(v, t, m, 2 * a + t)
@table(2, 2, gDim(0) // 2, gDim(0) // 2)
def oJJ(v: Nat, t: Nat, m: Nat, n: Nat) -> Real:
    return sum(oJm(v, t, m, a) * oJm(v, t, n, a) for a in range(bH)) if n <= m and m < gDim(v) // 2 else 0
def oBlk(o: Nat, t: Nat, u: Nat, m: Nat, n: Nat) -> Real:
    return sum(oMix(o // 2, t, m, e) * sum(oMix(o // 2, u, n, f) * oBig(o, 2 * m + e, 2 * n + f) for f in range(2)) for e in range(2))
nTiny = 0.0000000001
assert all(0 < oK(o) and cBd(o // 2) + sum(exp(fOd(k)) for k in range(fK)) <= oC(o) and gDim(o // 2) % 2 == 0 and all(0 < oMx(o // 2, m, 0) ** 2 + oMx(o // 2, m, 1) ** 2 for m in range(gDim(o // 2) // 2)) for o in range(3))
assert bH <= 100 and all(abs(oJ(v, t, m, a)) <= (100 if a % 2 == t else nTiny / 100000) for v in range(2) for t in range(2) for m in range(gDim(v) // 2) for a in range(bN))
assert all(all(abs(oBlk(o, 0, 1, i, j) + oBlk(o, 1, 0, j, i)) <= nTiny / 2 for i in range(gDim(o // 2) // 2) for j in range(gDim(o // 2) // 2)) and all(psd(gDim(o // 2) // 2, lambda i, j: oBlk(o, t, t, i, j) + oJJ(o // 2, t, max(i, j), min(i, j)) - (gDim(o // 2) // 2 * nTiny if i == j else 0)) for t in range(2)) for o in range(3))
oN = bN + gL
def oY(o: Nat, i: Nat, l: Nat) -> Real: ...
@table(2, fK, bM, bN)
def oFa(z: Nat, k: Nat, p: Nat, a: Nat) -> Real:
    return sum(pA(z, k, q, p) * hM(6 + k, q, a) for q in range(bM))
@table(2, fK, bM, bM)
def oFb(z: Nat, k: Nat, p: Nat, r: Nat) -> Real:
    return sum(pA(z, k, q, p) * hM(6 + fK + k, q, r) for q in range(bM))
@table(2, bM, bM)
def oFn(z: Nat, p: Nat, q: Nat) -> Real:
    return sum((sum(pA(z, k, r, q) * oFb(z, k, p, r) for r in range(bM)) - sum(oFa(z, k, p, a) * oFa(z, k, q, a) for a in range(bN))) / (4 * exp(fOd(k))) for k in range(fK))
@table(2, bM, bN)
def oFs(z: Nat, p: Nat, a: Nat) -> Real:
    return sum(oFa(z, k, p, a) for k in range(fK))
@table(bM, bN)
def oXa(p: Nat, b: Nat) -> Real:
    return sum(bE(p, a) * hM(3, a, b) for a in range(bN))
@table(bM, bM)
def oXX(p: Nat, q: Nat) -> Real:
    return sum(bE(q, b) * oXa(p, b) for b in range(bN))
# Linear forms in the unknowns, evaluated at the unit vector i.
def oSe(i: Nat, a: Nat) -> Real:
    return 0 if a < bM else nDl(i, bN + (3 * bM + bN + a))
def oTe(i: Nat, a: Nat) -> Real:
    return (1 if a < bM else -4) * nDl(i, bN + (3 * bM + bN + a))
def oHx(t: Nat, i: Nat, a: Nat) -> Real:
    return hM(t, a, i) if i < bN else 0
@table(oN, 3, bM)
def oD(i: Nat, k: Nat, p: Nat) -> Real:
    return oHx(k, i, p) + nDl(i, bN + (bM * k + p))
@table(oN, bN)
def oS(i: Nat, a: Nat) -> Real:
    return nDl(i, a) + oSe(i, a)
@table(oN, bN)
def oT(i: Nat, a: Nat) -> Real:
    return oHx(3, i, a) + oTe(i, a)
@table(2, oN, 3, bM)
def oR(z: Nat, i: Nat, k: Nat, p: Nat) -> Real:
    return oD(i, k, p) - (pG(z, k, p, i) + pM(z, 0, k, p, i) if i < bM else 0)
@table(2, oN, 3, bM)
def oNR(z: Nat, i: Nat, k: Nat, p: Nat) -> Real:
    return sum(pM(z, 3, k, p, q) * oR(z, i, k, q) for q in range(bM))
@table(2, oN, oN)
def oRR(z: Nat, i: Nat, j: Nat) -> Real:
    return sum(sum(oR(z, i, k, p) * oNR(z, j, k, p) for p in range(bM)) for k in range(3))
@table(oN, oN)
def oDD(i: Nat, j: Nat) -> Real:
    return sum(sum(oD(i, k, p) * oD(j, k, p) for p in range(bM)) for k in range(3))
def oRx(o: Nat, j: Nat, a: Nat) -> Real:
    return oTh(o) * (oHx(3, j, a) + 2 * oTe(j, a)) + oC(o) * (nDl(j, a) + 2 * oSe(j, a)) - oHx(4, j, a) - oHx(5, j, a) - 2 * nDl(j, bN + (3 * bM + a))
def oRu(o: Nat, z: Nat, j: Nat, p: Nat) -> Real:
    return pTh(z) * sum(bE(p, a) * oT(j, a) for a in range(bN)) + sum(oFs(z, p, a) * oS(j, a) for a in range(bN)) + sum(sum(pWl(z, k, p, q) * oD(j, k, q) for q in range(bM)) for k in range(3)) - (pTh(z) / 2 * oXX(p, j) + oFn(z, p, j) + pH(o, p, j) if j < bM else 0)
@table(3, oN, gL)
def oGY(o: Nat, j: Nat, l: Nat) -> Real:
    return 2 * nDl(j, bN + l) - sum(oGe(o, max(l, m), min(l, m)) * oY(o, j, m) for m in range(gL))
def oSm(o: Nat, i: Nat, j: Nat) -> Real:
    return (oRx(o, j, i) if i < bN else 0) + (oRu(o, oZ(o), j, i) if i < bM else 0) - oCo(o) * (oRR(oZ(o), i, j) - oDD(i, j)) + sum(oY(o, i, l) * oGY(o, j, l) for l in range(gL))
assert all(psd(oN, lambda i, j: oSm(o, i, j)) for o in range(3))

# ---- Explicitly correlated tails of the five pairs.
def eSize() -> Nat: ...
eN = eSize()
def eAd(g: Nat, e: Nat, c: Nat) -> Real: ...
def eTd(g: Nat, e: Nat) -> Real: ...
def eC(z: Nat, g: Nat, e: Nat) -> Real: ...
def eZ(z: Nat, g: Nat, q: Nat, p: Nat) -> Real: ...
@table(5, eN, 5)
def eA(g: Nat, e: Nat, c: Nat) -> Real:
    return nEx(eAd(g, e, c), c)
@table(5, eN)
def eT(g: Nat, e: Nat) -> Real:
    return exp(eTd(g, e))
@table(5, eN, bN, 5)
def eP(g: Nat, e: Nat, a: Nat, c: Nat) -> Real:
    return nPr(eA(g, e, 0), eA(g, e, 1), eA(g, e, 2), eA(g, e, 3), eA(g, e, 4), bG(a, 0), bG(a, 1), bG(a, 2), bG(a, 3), bG(a, 4), c)
def eOv(t: Real, a0: Real, a1: Real, a2: Real, a3: Real, a4: Real, b0: Real, b1: Real, b2: Real, b3: Real, b4: Real) -> Real:
    return a0 * b0 * nNd(t + (a1 + b1), nD2(a2, a3, a4, b2, b3, b4))
def eKe(t: Real, a0: Real, a1: Real, a2: Real, a3: Real, a4: Real, b0: Real, b1: Real, b2: Real, b3: Real, b4: Real) -> Real:
    return k0() * eOv(t, a0, a1, a2, a3, a4, b0, b1, b2, b3, b4) + sum(kC(j) * nNd(kT(j) + t, 0) * eOv(kT(j) * t / (kT(j) + t), a0, a1, a2, a3, a4, b0, b1, b2, b3, b4) for j in range(10))
@table(2, 5, bN, bN, eN)
def eI0(t: Nat, g: Nat, a: Nat, b: Nat, e: Nat) -> Real:
    return (eOv(eT(g, e), eP(g, e, a, 0), eP(g, e, a, 1), eP(g, e, a, 2), eP(g, e, a, 3), eP(g, e, a, 4), eP(g, e, b, 0), eP(g, e, b, 1), eP(g, e, b, 2), eP(g, e, b, 3), eP(g, e, b, 4)) if t == 0 else eKe(eT(g, e), eP(g, e, a, 0), eP(g, e, a, 1), eP(g, e, a, 2), eP(g, e, a, 3), eP(g, e, a, 4), eP(g, e, b, 0), eP(g, e, b, 1), eP(g, e, b, 2), eP(g, e, b, 3), eP(g, e, b, 4))) if b <= a else 0
@table(2, 2, 5, bN, bN)
def eI1(z: Nat, t: Nat, g: Nat, a: Nat, b: Nat) -> Real:
    return sum(eC(z, g, e) * eI0(t, g, max(a, b), min(a, b), e) for e in range(eN))
@table(2, bM, bN)
def eCf(t: Nat, p: Nat, a: Nat) -> Real:
    return bCx(p, a) if t == 0 else bC(p, a)
@table(2, 2, 5, bM, bN)
def eI2(z: Nat, t: Nat, g: Nat, p: Nat, b: Nat) -> Real:
    return sum(eCf(t, p, a) * eI1(z, t, g, a, b) for a in range(bN))
@table(2, 2, 5, bM, bM)
def eI(z: Nat, t: Nat, g: Nat, p: Nat, q: Nat) -> Real:
    return sum(eCf(t, q, b) * eI2(z, t, g, p, b) for b in range(bN))
def eQ(g: Nat, e: Nat, h: Nat, f: Nat, c: Nat) -> Real:
    return nPr(eA(g, e, 0), eA(g, e, 1), eA(g, e, 2), eA(g, e, 3), eA(g, e, 4), eA(h, f, 0), eA(h, f, 1), eA(h, f, 2), eA(h, f, 3), eA(h, f, 4), c)
@table(2, 5, 5)
def eKK(z: Nat, g: Nat, h: Nat) -> Real:
    return sum(sum(eC(z, g, e) * eC(z, h, f) * nNd(eT(g, e) + eT(h, f), 0) * eKe(eT(g, e) * eT(h, f) / (eT(g, e) + eT(h, f)), eQ(g, e, h, f, 0), eQ(g, e, h, f, 1), eQ(g, e, h, f, 2), eQ(g, e, h, f, 3), eQ(g, e, h, f, 4), eQ(g, e, h, f, 0), eQ(g, e, h, f, 1), eQ(g, e, h, f, 2), eQ(g, e, h, f, 3), eQ(g, e, h, f, 4)) for f in range(eN)) for e in range(eN))
def ePt(g: Nat, e: Nat, a: Nat, c: Nat) -> Real:
    return eP(g, e, a, c) + (eT(g, e) if c == 1 else 0)
def eAt(g: Nat, e: Nat, c: Nat) -> Real:
    return eA(g, e, c) + (eT(g, e) if c == 1 else 0)
@table(5, eN, bN, 5)
def eX(g: Nat, e: Nat, a: Nat, c: Nat) -> Real:
    return nPr(eA(g, e, 0), eA(g, e, 1), eA(g, e, 2), eA(g, e, 3), eA(g, e, 4), ePt(g, e, a, 0), ePt(g, e, a, 1), ePt(g, e, a, 2), ePt(g, e, a, 3), ePt(g, e, a, 4), c)
@table(5, eN, 5)
def eY(g: Nat, e: Nat, c: Nat) -> Real:
    return nPr(eA(g, e, 0), eA(g, e, 1), eA(g, e, 2), eA(g, e, 3), eA(g, e, 4), eAt(g, e, 0), eAt(g, e, 1), eAt(g, e, 2), eAt(g, e, 3), eAt(g, e, 4), c)
@table(5, eN, eN, 5)
def eYY(g: Nat, e: Nat, f: Nat, c: Nat) -> Real:
    return nPr(eY(g, e, 0), eY(g, e, 1), eY(g, e, 2), eY(g, e, 3), eY(g, e, 4), eY(g, f, 0), eY(g, f, 1), eY(g, f, 2), eY(g, f, 3), eY(g, f, 4), c)
@table(5, eN)
def eKa(g: Nat, e: Nat) -> Real:
    return eA(g, e, 1) / (eA(g, e, 1) + eT(g, e))
def eMid(g: Nat, e: Nat, f: Nat, l: Nat, c: Nat) -> Real:
    return eKa(g, l) * eYY(g, e, f, c) + (1 - eKa(g, l)) * eA(g, l, c)
def eN0(g: Nat, e: Nat, f: Nat) -> Real:
    return eYY(g, e, f, 0) * nCo(eKa(g, e) * eT(g, e) + eKa(g, f) * eT(g, f) + (eKa(g, e) - eKa(g, f)) ** 2 * eYY(g, e, f, 1), nD2(eMid(g, e, f, e, 2), eMid(g, e, f, e, 3), eMid(g, e, f, e, 4), eMid(g, e, f, f, 2), eMid(g, e, f, f, 3), eMid(g, e, f, f, 4)))
@table(bN, bN)
def eOm(a: Nat, b: Nat) -> Real:
    return sum(bC(q, a) * bCx(q, b) + bCx(q, a) * bC(q, b) + bCx(q, a) * bCx(q, b) for q in range(bM))
@table(5, eN, eN)
def eN1(g: Nat, e: Nat, f: Nat) -> Real:
    return sum(sum(eOm(a, b) * nCg(eX(g, e, a, 0), eX(g, e, a, 1), eX(g, e, a, 2), eX(g, e, a, 3), eX(g, e, a, 4), eX(g, f, b, 0), eX(g, f, b, 1), eX(g, f, b, 2), eX(g, f, b, 3), eX(g, f, b, 4)) for b in range(bN)) for a in range(bN)) if f <= e else 0
@table(5, bN, bN, eN)
def eXC(g: Nat, a: Nat, b: Nat, e: Nat) -> Real:
    return nCg(eX(g, e, a, 0), eX(g, e, a, 1), eX(g, e, a, 2), eX(g, e, a, 3), eX(g, e, a, 4), bG(b, 0), bG(b, 1), bG(b, 2), bG(b, 3), bG(b, 4))
@table(bN, bN)
def eGG(a: Nat, b: Nat) -> Real:
    return nCg(bG(a, 0), bG(a, 1), bG(a, 2), bG(a, 3), bG(a, 4), bG(b, 0), bG(b, 1), bG(b, 2), bG(b, 3), bG(b, 4))
@table(2, 5, bN, bN)
def eXS(z: Nat, g: Nat, a: Nat, b: Nat) -> Real:
    return sum(eC(z, g, e) * eXC(g, a, b, e) for e in range(eN))
@table(2, 5, bM, bN)
def eZC(z: Nat, g: Nat, q: Nat, b: Nat) -> Real:
    return sum(eZ(z, g, q, p) * bC(p, b) for p in range(bM))
@table(2, 5, bM)
def eN2(z: Nat, g: Nat, q: Nat) -> Real:
    return sum(eZC(z, g, q, b) * sum(eZC(z, g, q, a) * eGG(a, b) for a in range(bN)) for b in range(bN)) - 2 * sum(eZC(z, g, q, b) * sum((bC(q, a) + bCx(q, a)) * eXS(z, g, a, b) for a in range(bN)) for b in range(bN))
def eNorm(z: Nat, g: Nat) -> Real:
    return (sum(sum(eC(z, g, e) * eC(z, g, f) * eN0(g, e, f) for f in range(eN)) for e in range(eN)) + sum(sum(eC(z, g, e) * eC(z, g, f) * eN1(g, max(e, f), min(e, f)) for f in range(eN)) for e in range(eN)) + sum(eN2(z, g, q) for q in range(bM))) / (4 * pi)
assert all(show(sum(eNorm(z, g) for g in range(5))) <= show(2 * pTh(z) * pTc(z)) for z in range(2))

# ---- Two-electron integrals of K over the orbitals.
def iI(x: Nat) -> Nat: ...
def iJ(x: Nat) -> Nat: ...
def iX(i: Nat, j: Nat) -> Nat: ...
iP = bH * (bH + 1) // 2
iQ = bM * (bM + 1) // 2
assert all(iI(iX(i, j)) == i and iJ(iX(i, j)) == j and iX(j, i) == iX(i, j) for i in range(bN) for j in range(i + 1))
@table(10)
def iW(j: Nat) -> Real:
    return kC(j) / (pi * sqrt(pi))
def iOne(u: Real, r: Real) -> Real:
    return exp(r * u) * u * sqrt(u)
def iKer(a0: Real, a1: Real, a2: Real, a3: Real, a4: Real, b0: Real, b1: Real, b2: Real, b3: Real, b4: Real) -> Real:
    s = a1 + b1
    r = -nD2(a2, a3, a4, b2, b3, b4)
    return a0 * b0 * (k0() + sum(iW(j) * iOne(1 / (kT(j) + s), r) for j in range(10)))
def iPrim(a: Nat, b: Nat, c: Nat, d: Nat) -> Real:
    return iKer(bPP(a, b, 0), bPP(a, b, 1), bPP(a, b, 2), bPP(a, b, 3), bPP(a, b, 4), bPP(c, d, 0), bPP(c, d, 1), bPP(c, d, 2), bPP(c, d, 3), bPP(c, d, 4))
def iRt(z: Nat, a: Nat, b: Nat, k: Nat) -> Nat:
    return a if k == 0 else iRt(z, a if z < (a + b) * (a + b + 1) // 2 else a + b, b // 2, k - 1)
iZ = iP * (iP + 1) // 2
@table(iZ)
def iTx(z: Nat) -> Nat:
    return iRt(z, 0, 4096, 13)
@table(iP)
def iS(x: Nat) -> Real:
    return bPP(2 * iI(x), 2 * iJ(x), 1)
@table(iZ, 10)
def iU(z: Nat, j: Nat) -> Real:
    return 1 / (kT(j) + (iS(iTx(z)) + iS(z - iTx(z) * (iTx(z) + 1) // 2)))
@table(iZ, 10)
def iV(z: Nat, j: Nat) -> Real:
    return iW(j) * iU(z, j) * sqrt(iU(z, j))
def iFast(z: Nat, a0: Real, a1: Real, a2: Real, a3: Real, a4: Real, b0: Real, b1: Real, b2: Real, b3: Real, b4: Real) -> Real:
    r = -nD2(a2, a3, a4, b2, b3, b4)
    return a0 * b0 * (k0() + sum(iV(z, j) * exp(r * iU(z, j)) for j in range(10)))
def iEi(x: Nat, z: Nat, a: Nat, b: Nat, c: Nat, d: Nat) -> Real:
    return iFast(z, bPP(a, b, 0), bPP(a, b, 1), bPP(a, b, 2), bPP(a, b, 3), bPP(a, b, 4), bPP(c, d, 0), bPP(c, d, 1), bPP(c, d, 2), bPP(c, d, 3), bPP(c, d, 4)) if iTx(z) == x else iPrim(a, b, c, d)
@table(iP, iP, 2, 2, 2)
def i0(x: Nat, y: Nat, e: Nat, f: Nat, g: Nat) -> Real:
    return iEi(x, x * (x + 1) // 2 + y, 2 * iI(x), 2 * iJ(x) + e, 2 * iI(y) + f, 2 * iJ(y) + g) if y <= x else 0
def iPm(e: Nat, a: Real, b: Real) -> Real:
    return a + b if e % 2 == 0 else a - b
def i1(x: Nat, y: Nat, t: Nat, u: Nat, v: Nat) -> Real:
    return 2 * iPm(u, iPm(t + v, iPm(v, i0(x, y, 0, 0, 0), i0(x, y, 0, 0, 1)), iPm(v, i0(x, y, 0, 1, 0), i0(x, y, 0, 1, 1))), iPm(t + v, iPm(v, i0(x, y, 1, 0, 0), i0(x, y, 1, 0, 1)), iPm(v, i0(x, y, 1, 1, 0), i0(x, y, 1, 1, 1))))
@table(4 * iP, iP, 2)
def i2(w: Nat, y: Nat, v: Nat) -> Real:
    return i1(w // 4, y, w // 2 % 2, w % 2, v) if y <= w // 4 else i1(y, w // 4, w // 2 % 2, v, w % 2)
@table(4 * iP, bM, bH)
def i3(w: Nat, s: Nat, k: Nat) -> Real:
    return sum(bSe(s, l) * i2(w, iX(k, bSi(s, l)), s % 2 if bSi(s, l) <= k else (w // 2 % 2 + s) % 2) for l in range(bK))
def i4f(w: Nat, r: Nat, s: Nat) -> Real:
    return sum(bSe(r, k) * i3(w, s, bSi(r, k)) for k in range(bK))
@table(iQ, iP, 2)
def i4(y: Nat, x: Nat, u: Nat) -> Real:
    return i4f(4 * x + 2 * ((iI(y) + iJ(y)) % 2) + u, iI(y), iJ(y))
def i5f(y: Nat, t: Nat, q: Nat, i: Nat) -> Real:
    return sum(bSe(q, j) * i4(y, iX(i, bSi(q, j)), q % 2 if bSi(q, j) <= i else (t + q) % 2) for j in range(bK))
@table(iQ, bM, bH)
def i5(y: Nat, q: Nat, i: Nat) -> Real:
    return i5f(y, (iI(y) + iJ(y)) % 2, q, i) if q <= iI(y) else 0
def i6f(y: Nat, p: Nat, q: Nat) -> Real:
    return sum(bSe(p, i) * i5(y, q, bSi(p, i)) for i in range(bK)) if (p + q) % 2 == (iI(y) + iJ(y)) % 2 and q <= iI(y) else 0
@table(iQ, iQ)
def i6(y: Nat, x: Nat) -> Real:
    return i6f(y, iI(x), iJ(x))
@table(iQ, iQ)
def j0(x: Nat, y: Nat) -> Real:
    return i6(y, x) if iJ(x) <= iI(y) else i6(x, y)
def j1f(x: Nat, s: Nat, r: Nat) -> Real:
    return sum(bT(s, l) * j0(x, iX(r, 2 * l + s % 2)) for l in range(bQ))
@table(iQ, bM, bQ)
def j1(x: Nat, s: Nat, k: Nat) -> Real:
    return j1f(x, s, 2 * k + (iI(x) + iJ(x) + s) % 2)
def j2f(x: Nat, r: Nat, s: Nat) -> Real:
    return sum(bT(r, k) * j1(x, s, k) for k in range(bQ)) if (r + s) % 2 == (iI(x) + iJ(x)) % 2 else 0
@table(iQ, iQ)
def j2(y: Nat, x: Nat) -> Real:
    return j2f(x, iI(y), iJ(y))
def j3f(x: Nat, s: Nat, r: Nat) -> Real:
    return sum(bT(s, l) * j2(x, iX(r, 2 * l + s % 2)) for l in range(bQ))
@table(iQ, bM, bQ)
def j3(x: Nat, s: Nat, k: Nat) -> Real:
    return j3f(x, s, 2 * k + (iI(x) + iJ(x) + s) % 2)
def j4f(x: Nat, r: Nat, s: Nat) -> Real:
    return sum(bT(r, k) * j3(x, s, k) for k in range(bQ)) if (r + s) % 2 == (iI(x) + iJ(x)) % 2 else 0
@table(iQ, iQ)
def j4(x: Nat, y: Nat) -> Real:
    return j4f(x, iI(y), iJ(y))
def iR(p: Nat, q: Nat, r: Nat, s: Nat) -> Real:
    return j4(iX(p, r), iX(q, s))

# ---- The inner projection, in blocks of pairs: exchange symmetry e, parity t.
def yChunks() -> Nat: ...
yN = 32 * yChunks()
def yP(t: Nat, i: Nat) -> Nat: ...
def yQ(t: Nat, i: Nat) -> Nat: ...
def yMd(t: Nat, i: Nat) -> Nat: ...
def yLo(e: Nat, t: Nat, i: Nat, j: Nat) -> Nat: ...
def yHi(e: Nat, t: Nat, i: Nat, j: Nat) -> Nat: ...
assert all(yP(t, i) < bM and yQ(t, i) < bM and (yP(t, i) + yQ(t, i)) % 2 == t for t in range(2) for i in range(yN)) and all(sum((yMd(t, i) if p == yP(t, i) and q == yQ(t, i) else 0) + (yMd(t, i) if p == yQ(t, i) and q == yP(t, i) else 0) for t in range(2) for i in range(yN)) == 2 for p in range(bM) for q in range(bM))
@table(2, yN)
def yW(t: Nat, i: Nat) -> Real:
    return yMd(t, i) / 2
def yRh(e: Nat, t: Nat, i: Nat, j: Nat) -> Real:
    return 2 * yW(t, i) * yW(t, j) * (iR(yP(t, i), yQ(t, i), yP(t, j), yQ(t, j)) + nSg(e) * iR(yP(t, i), yQ(t, i), yQ(t, j), yP(t, j)))
def yRnd(x: Real, a: Nat, b: Nat, k: Nat) -> Nat:
    return a if k == 0 else yRnd(x, a if x < real(a + b) else a + b, b // 2, k - 1)
@table(2, 2, yN, yN)
def yR0(e: Nat, t: Nat, i: Nat, j: Nat) -> Nat:
    return yRnd(yRh(e, t, i, j) * 8388608 + 8589934592.4937, 0, 17179869184, 35) if j <= i else 0
assert all(abs(yRh(e, t, i, j) * 8388608 + 8589934592 - yR0(e, t, i, j)) <= 0.51 for e in range(2) for t in range(2) for i in range(yN) for j in range(i + 1))
@table(4 * yN, yN)
def yR(w: Nat, j: Nat) -> Nat:
    return yR0(w // yN // 2, w // yN % 2, max(w % yN, j), min(w % yN, j)) + (17 * yChunks() if w % yN == j else 0)
@table(4 * yN, yN)
def yY(w: Nat, j: Nat) -> Nat:
    return yLo(w // yN // 2, w // yN % 2, max(w % yN, j), min(w % yN, j)) + 256 * yHi(w // yN // 2, w // yN % 2, max(w % yN, j), min(w % yN, j))
@table(4 * yN)
def yRs(w: Nat) -> Nat:
    return sum(yR(w, j) for j in range(yN))
@table(4 * yN)
def yYs(w: Nat) -> Nat:
    return sum(yY(w, j) for j in range(yN))
def yDot(w: Nat, x: Nat) -> Nat:
    return sum(yY(w, l) * yR(x, l) for l in range(yN)) + yN * 65664 * 8589934592 + 1099511627776 - (65664 * yRs(x) + 8589934592 * yYs(w))
@table(4 * yN, yN)
def yV(w: Nat, k: Nat) -> Nat:
    return yDot(w, yN * (w // yN) + k)
assert all(0 < yV(w, k) for w in range(4 * yN) for k in range(yN))
@table(4 * yN)
def yVs(w: Nat) -> Nat:
    return sum(yV(w, k) for k in range(yN))
def yDt(w: Nat, x: Nat) -> Real:
    return (sum(real(sum(yY(w, 32 * c + k) * yV(x, 32 * c + k) for k in range(32))) for c in range(yChunks())) + real(yN) * 65664 * 1099511627776 - (65664 * real(yVs(x)) + 1099511627776 * real(yYs(w)))) / 9007199254740992
@table(4, yN, yN)
def yYRY(b: Nat, i: Nat, j: Nat) -> Real:
    return yDt(yN * b + i, yN * b + j) if j <= i else 0
def yYr(b: Nat, i: Nat, j: Nat) -> Real:
    return (real(yY(yN * b + i, j)) - 65664) / 32768
def yRr(b: Nat, i: Nat, j: Nat) -> Real:
    return (real(yR(yN * b + i, j)) - 8589934592) / 8388608

# ---- The sums of squares. t = 0, 1: particle-hole operators. t = 2: two holes.
def sRk(z: Nat, t: Nat) -> Nat: ...
def sRm() -> Nat: ...
def sGd(z: Nat, t: Nat, p: Nat, q: Nat, a: Nat) -> Nat: ...
def sSc(z: Nat, t: Nat, p: Nat, q: Nat) -> Real: ...
def sCd(z: Nat, u: Nat, a: Nat) -> Real: ...
def sL2(z: Nat, p: Nat, q: Nat) -> Real: ...
def sQq(z: Nat) -> Real: ...
def sNn(z: Nat) -> Real: ...
def sDe() -> Real: ...
def sIr() -> Nat: ...
def sIv(z: Nat, g: Nat, a: Nat, p: Nat) -> Real: ...
def sIz(z: Nat, g: Nat, a: Nat, p: Nat) -> Real: ...
@table(6 * bM * bM, sRm())
def sG(w: Nat, a: Nat) -> Nat:
    return sGd(w // bM // bM // 3, w // bM // bM % 3, w // bM % bM, w % bM, a)
def sDot(n: Nat, w: Nat, x: Nat) -> Nat:
    return sum(sG(w, a) * sG(x, a) for a in range(n))
@table(2, 3, bM, bM, bM, bM)
def sGG(z: Nat, t: Nat, p: Nat, q: Nat, r: Nat, s: Nat) -> Nat:
    return sDot(sRk(z, t), bM * (bM * (3 * z + t) + p) + q, bM * (bM * (3 * z + t) + r) + s) if r <= p and (p + q) % 2 == (r + s) % 2 else 0
@table(2, 3, bM, bM)
def sGs(z: Nat, t: Nat, p: Nat, q: Nat) -> Nat:
    return sum(sGd(z, t, p, q, a) for a in range(sRk(z, t)))
def sGr(z: Nat, t: Nat, p: Nat, q: Nat, r: Nat, s: Nat) -> Real:
    return sSc(z, t, p, q) * sSc(z, t, r, s) * (real((sGG(z, t, p, q, r, s) if r <= p else sGG(z, t, r, s, p, q)) + sRk(z, t) * 1073741824) - real(32768 * (sGs(z, t, p, q) + sGs(z, t, r, s)))) if (p + q) % 2 == (r + s) % 2 else 0
def sB(z: Nat, t: Nat, u: Nat, a: Nat, p: Nat, q: Nat) -> Real:
    return sSc(z, t, p, q) * (real(sGd(z, t, p, q, a)) - 32768) if (p + q) % 2 == u else 0
@table(2, bM, bM)
def sL(z: Nat, p: Nat, q: Nat) -> Real:
    return sL2(z, p, q) + sL2(z, q, p)
@table(2)
def sTr(z: Nat) -> Real:
    return sum(sL(z, p, p) for p in range(bM))
@table(5, bM, bM)
def sPo(g: Nat, p: Nat, q: Nat) -> Real:
    return sum(bO(h, p) * bO(h, q) for h in range(5)) - bO(g, p) * bO(g, q)
@table(2, 5, bM, bM)
def sVV(z: Nat, g: Nat, p: Nat, q: Nat) -> Real:
    return sum(sIv(z, g, a, p) * sIv(z, g, a, q) for a in range(sIr()))
@table(2, 5, bM, bM)
def sVZ(z: Nat, g: Nat, p: Nat, q: Nat) -> Real:
    return sum(sIv(z, g, a, p) * sIz(z, g, a, q) for a in range(sIr()))
@table(2, 5)
def sZZ(z: Nat, g: Nat) -> Real:
    return sum(sum(sIz(z, g, a, p) * sIz(z, g, a, p) for p in range(bM)) for a in range(sIr()))
def sH1(z: Nat, p: Nat, q: Nat) -> Real:
    return pTc(z) * sum(bO(h, p) * bO(h, q) for h in range(5)) + 1 / 2 * sum(sum(pA(z, k, p, r) * pA(z, k, r, q) for r in range(bM)) for k in range(fK)) - pLp(z) / 2 * sum(sum(pM(z, 0, k, p, r) * pM(z, 0, k, r, q) for r in range(bM)) for k in range(3)) - pLn(z) / 2 * sum(9 * (1 + pIe(z)) * pM(z, 1, k, p, q) + pIe(z) * (2 * sum(pGh(z, k, r, p) * (pG(z, k, r, q) + pM(z, 0, k, r, q)) for r in range(bM)) + sum(pGh(z, k, r, p) * pGh(z, k, r, q) for r in range(bM))) for k in range(3)) + (pMu(z) - pMu(2 * z)) * pC(p, q) + pH(2 * z, p, q)
def sS1(z: Nat, p: Nat, q: Nat) -> Real:
    return sum(sGr(z, 0, r, p, r, q) for r in range(bM)) + 2 * sum(sum(sCd(z, u, a) * sB(z, 0, u, a, p, q) for a in range(sRk(z, 0))) for u in range(2)) + 3 * sum(sGr(z, 1, r, p, r, q) for r in range(bM)) + sum(2 * (sGr(z, 2, p, r, r, q) - sGr(z, 2, p, r, q, r) - sGr(z, 2, r, p, r, q)) for r in range(bM))
def sI1(z: Nat, p: Nat, q: Nat) -> Real:
    return sum(sDe() * sVV(z, g, p, q) + sZZ(z, g) * (bO(g, p) * bO(g, q) - (1 / sDe() - 1) / 4 * sPo(g, p, q)) for g in range(5))
@table(2, bM, bM)
def sL1(z: Nat, p: Nat, q: Nat) -> Real:
    return 1 / 9 * (sH1(z, p, q) - sS1(z, p, q) - sI1(z, p, q) + 9 * sL(z, p, q) + (2 * sTr(z) + 18 * sQq(z) + sNn(z)) * nDl(p, q))
def sS0(z: Nat) -> Real:
    return sum(sum(sCd(z, u, a) ** 2 for a in range(sRk(z, 0))) for u in range(2)) + sum(sum(4 * sGr(z, 2, p, q, p, q) - 2 * sGr(z, 2, p, q, q, p) for q in range(bM)) for p in range(bM))
assert 0 < sDe() and sDe() <= 1 and all(0 <= sQq(z) and 0 <= sNn(z) and psd(bM, lambda p, q: sL(z, p, q)) and psd(bM, lambda p, q: sL1(z, p, q)) and pE(z) <= show(nEnn - 45 * kV() - mN0 / 2 - 12 * pTc(z) + 10 * pMu(2 * z) - sS0(z) - 2 * (1 / sDe() - 1) * sum(sZZ(z, g) for g in range(5)) - 20 * sTr(z) - 90 * sQq(z) - 10 * sNn(z)) for z in range(2))
@table(2, bM, bM, fK + 14)
def sFa(z: Nat, p: Nat, r: Nat, k: Nat) -> Real:
    return 1 / 2 * pA(z, k, p, r) if k < fK else (pLn(z) - pLp(z)) / 2 * pM(z, 0, k - fK, p, r) if k - fK < 3 else -pLn(z) / 2 * pG(z, k - fK - 3, r, p) if k - fK < 6 else -pLn(z) / 2 * (1 + pIe(z)) * (pM(z, 2, k - fK - 6, p, r) - nDl(p, r)) if k - fK < 9 else 1 / 9 * (pH(z, p, r) - pH(2 * z, p, r)) if k - fK == 9 else sL1(z, p, r) - sL(z, p, r) - sQq(z) * nDl(p, r) if k - fK == 10 else -pLn(z) / 2 * pIe(z) * pGh(z, k - fK - 11, r, p)
@table(2, bM, bM, fK + 14)
def sFb(z: Nat, q: Nat, s: Nat, k: Nat) -> Real:
    return pA(z, k, q, s) if k < fK else pM(z, 0, k - fK, q, s) if k - fK < 3 else pG(z, k - fK - 3, q, s) if k - fK < 6 else pM(z, 1, k - fK - 6, q, s) if k - fK < 9 else pC(q, s) if k - fK == 9 else nDl(q, s) if k - fK == 10 else pGh(z, k - fK - 11, q, s)
def sPar(k: Nat) -> Nat: ...
def sCn(u: Nat) -> Nat: ...
def sIx(u: Nat, l: Nat) -> Nat: ...
assert all(sIx(u, l) < fK + 14 and sIx(u, l) != fK + 10 for u in range(2) for l in range(sCn(u))) and all(k == fK + 10 or sum(1 if sIx(sPar(k), l) == k else 0 for l in range(sCn(sPar(k)))) == 1 and all(sPar(k) == (p + r) % 2 or sFa(z, p, r, k) == 0 and sFb(z, p, r, k) == 0 for z in range(2) for p in range(bM) for r in range(bM)) for k in range(fK + 14))
@table(2, bM, bM, fK + 14)
def sXa(z: Nat, p: Nat, r: Nat, l: Nat) -> Real:
    return sFa(z, p, r, sIx((p + r) % 2, l))
@table(2, bM, bM, fK + 14)
def sXb(z: Nat, p: Nat, r: Nat, l: Nat) -> Real:
    return sFb(z, p, r, sIx((p + r) % 2, l))
def sPd(z: Nat, p: Nat, q: Nat, r: Nat, s: Nat) -> Real:
    return (sFa(z, p, r, fK + 10) if q == s else 0) + sum(sXa(z, p, r, l) * sXb(z, q, s, l) for l in range(sCn((p + r) % 2) if (q + s) % 2 == (p + r) % 2 else 0))
def sS2(z: Nat, p: Nat, q: Nat, r: Nat, s: Nat) -> Real:
    return sGr(z, 0, r, p, q, s) - sGr(z, 1, r, p, q, s) - 2 * sGr(z, 1, s, p, q, r) + sGr(z, 2, p, q, r, s)
def sI2(z: Nat, p: Nat, q: Nat, r: Nat, s: Nat) -> Real:
    return sum((1 - sDe()) / 8 * (sVV(z, g, p, r) * sPo(g, q, s)) + 2 * (sVZ(z, g, p, q) * bO(g, r) * bO(g, s)) for g in range(5)) if s < 5 and (q < 5 or r < 5) else 0
def sZ(z: Nat, p: Nat, q: Nat, r: Nat, s: Nat) -> Real:
    return sS2(z, p, q, r, s) + sI2(z, p, q, r, s) - sPd(z, p, q, r, s)

def zZ(z: Nat, b: Nat, g: Nat, i: Nat) -> Real: ...
@table(2, 2, yN, 5)
def zC(e: Nat, t: Nat, i: Nat, g: Nat) -> Real:
    return bO(g, yP(t, i)) * bO(g, yQ(t, i)) + nSg(e) * (bO(g, yQ(t, i)) * bO(g, yP(t, i)))
def zI(z: Nat, k: Nat, e: Nat, t: Nat, g: Nat, i: Nat) -> Real:
    return eI(z, k, g, yP(t, i), yQ(t, i)) + nSg(e) * eI(z, k, g, yQ(t, i), yP(t, i))
@table(2, 2, 2, 5, yN)
def zR(z: Nat, e: Nat, t: Nat, g: Nat, i: Nat) -> Real:
    return sum(yRr(2 * e + t, i, j) * zZ(z, 2 * e + t, g, j) for j in range(yN)) - yW(t, i) * zI(z, 1, e, t, g, i)
@table(2, 2, 2, 5, 5)
def zM(z: Nat, e: Nat, t: Nat, g: Nat, h: Nat) -> Real:
    return sum(zZ(z, 2 * e + t, h, i) * (yW(t, i) * zI(z, 1, e, t, g, i) - zR(z, e, t, g, i)) for i in range(yN))
@table(2, 2, 2, yN, 5)
def zV(z: Nat, e: Nat, t: Nat, i: Nat, g: Nat) -> Real:
    return 2 * sum(yYr(2 * e + t, i, j) * zR(z, e, t, g, j) for j in range(yN)) - 4 * zZ(z, 2 * e + t, g, i) + 2 * zI(z, 0, e, t, g, i) + sum((sum(zM(z, e, u, g, h) for u in range(2)) - eKK(z, g, h)) * zC(e, t, i, h) for h in range(5))
def zPk(z: Nat, e: Nat, p: Nat, q: Nat, r: Nat, s: Nat) -> Real:
    return sZ(z, p, q, r, s) + nSg(e) * (sZ(z, q, p, r, s) + sZ(z, p, q, s, r)) + sZ(z, q, p, s, r)
def zDg(e: Nat, t: Nat, i: Nat, j: Nat) -> Real:
    return 4 * yYr(2 * e + t, i, j) - yYRY(2 * e + t, max(i, j), min(i, j)) + (real(1) if i == j and (yMd(t, i) == 0 or e == 1 and yP(t, i) == yQ(t, i)) else 0) * 100000000
def zEn(z: Nat, e: Nat, t: Nat, u: Nat, i: Nat, j: Nat) -> Real:
    return (zDg(e, t, i, j) if t == u else 0) + sum(zC(e, t, i, g) * zV(z, e, u, j, g) for g in range(5)) - 2 * zPk(z, e, yP(t, i), yQ(t, i), yP(u, j), yQ(u, j))
assert all(all(abs(zEn(z, e, 0, 1, i, j) + zEn(z, e, 1, 0, j, i)) <= nTiny for i in range(yN) for j in range(yN)) and all(psd(yN, lambda i, j: zEn(z, e, t, t, i, j) - (yN * nTiny if i == j else 0)) for t in range(2)) for z in range(2) for e in range(2))

assert 0 < pLp(0) - pLn(0) and pLp(1) - pLn(1) < 0 and nEup() + (pLp(0) - pLn(0)) * (-3.4762) <= pE(0) and nEup() + (pLp(1) - pLn(1)) * (9.1995) < pE(1)
```

## Proof

Comments that start with `-->` or `/->` are Lean's own output: what is new in the first goal and its hypotheses before the next tactic, apart from very long entries. In them, … is a subterm that hasn't changed since that goal or hypothesis was last shown.

```lean
/-! Bounds on the momentum correlation, from lower bounds on the ground energies of `H + λ Q`
for one positive and one negative `λ`, and an upper bound on the ground energy of `H`. -/
noncomputable section
namespace Pf
open MeasureTheory Real Finset
open scoped SchwartzMap

abbrev SS := 𝓢(Space, ℝ)

def nd (s r : ℝ) : ℝ := exp (-r / s) / (π * s * √(π * s))
def nG (s : ℝ) (x : Space) : ℝ := nd s (‖x‖ ^ 2)

lemma nd_pos {s : ℝ} (hs : 0 < s) (r : ℝ) : 0 < nd s r := by unfold nd; positivity
lemma nG_pos {s : ℝ} (hs : 0 < s) (x : Space) : 0 < nG s x := nd_pos hs _
lemma nG_comm (s : ℝ) (x y : Space) : nG s (x - y) = nG s (y - x) := by simp [nG, norm_sub_rev]
lemma nd_eq (s r : ℝ) : nd s r = nd s 0 * exp (-r / s) := by simp [nd]; ring
lemma nd_anti {s : ℝ} (hs : 0 < s) {a b : ℝ} (h : a ≤ b) : nd s b ≤ nd s a := by
  unfold nd; gcongr
lemma nG_le {s : ℝ} (hs : 0 < s) (x : Space) : nG s x ≤ nd s 0 := nd_anti hs (by positivity)
@[fun_prop] lemma nG_cont (s : ℝ) : Continuous (nG s) := by unfold nG nd; /-> ⊢ Continuous fun x => rexp (-‖x‖ ^ 2 / s) / (π * s * √(π * s)) -/ fun_prop
lemma nsq (x : Space) : ‖x‖ ^ 2 = x 0 ^ 2 + x 1 ^ 2 + x 2 ^ 2 := by
  simp [EuclideanSpace.norm_sq_eq, Fin.sum_univ_three]

lemma nd_mul {s t s' t' a b a' b' : ℝ} (hs : 0 < s) (hs' : 0 < s') (h : s * t = s' * t')
    (h2 : -a / s + -b / t = -a' / s' + -b' / t') : nd s a * nd t b = nd s' a' * nd t' b' := by
  unfold nd
  rw [div_mul_div_comm, div_mul_div_comm, ← exp_add, ← exp_add, h2,
    mul_mul_mul_comm (π * s), mul_mul_mul_comm (π * s'), ← sqrt_mul (by positivity),
    ← sqrt_mul (by positivity), mul_mul_mul_comm π s, mul_mul_mul_comm π s', h]

lemma nG_mul' {σ s : ℝ} (hσ : 0 < σ) (hs : 0 < s) (κ : ℝ) (Y B y : Space) :
    nG σ (y - Y) * nG s (κ • y + B) = nG (s + κ ^ 2 * σ) (κ • Y + B) *
      nG (σ * s / (s + κ ^ 2 * σ)) (y - (s + κ ^ 2 * σ)⁻¹ • (s • Y - (κ * σ) • B)) := by
  have h : 0 < s + κ ^ 2 * σ := by positivity
  apply nd_mul hσ h
  --> ⊢ σ * s = (s + κ ^ 2 * σ) * (σ * s / (s + κ ^ 2 * σ))
  · field_simp
  --> ⊢ -‖y - Y‖ ^ 2 / σ + -‖κ • y + B‖ ^ 2 / s = -‖κ • Y + B‖ ^ 2 / (s + κ ^ 2 * σ) + -‖y - …‖ ^ 2 / (σ * s / (s + κ ^ 2 * σ))
  · simp only [nsq, PiLp.sub_apply, PiLp.add_apply, PiLp.smul_apply, smul_eq_mul]
    field_simp; ring

def mid (s t : ℝ) (a b : Space) : Space := (s + t)⁻¹ • (t • a + s • b)

lemma nG_mul {s t : ℝ} (hs : 0 < s) (ht : 0 < t) (a b x : Space) :
    nG s (x - a) * nG t (x - b) = nG (s + t) (a - b) * nG (s * t / (s + t)) (x - mid s t a b) := by
  have h : 0 < s + t := by positivity
  apply nd_mul hs h
  --> ⊢ s * t = (s + t) * (s * t / (s + t))
  · field_simp
  --> ⊢ -‖x - a‖ ^ 2 / s + -‖x - b‖ ^ 2 / t = -‖a - b‖ ^ 2 / (s + t) + -‖x - mid s t a b‖ ^ 2 / (s * t / (s + t))
  · simp only [mid, nsq, PiLp.sub_apply, PiLp.add_apply, PiLp.smul_apply, smul_eq_mul]
    field_simp; ring

lemma int_nG {s : ℝ} (hs : 0 < s) (a : Space) : ∫ x, nG s (x - a) = 1 := by
  rw [integral_sub_right_eq_self (nG s)]
  --> ⊢ ∫ (x : Space), nG s x ∂volume = 1
  unfold nG nd
  --> ⊢ ∫ (x : Space), rexp (-‖x‖ ^ 2 / s) / (π * s * √(π * s)) ∂volume = 1
  have h := GaussianFourier.integral_rexp_neg_mul_sq_norm (V := Space) (inv_pos.2 hs)
  --> h : ∫ (v : Space), rexp (-s⁻¹ * ‖v‖ ^ 2) = (π / s⁻¹) ^ (↑(Module.finrank ℝ Space) / 2)
  have e : ∀ x : Space, -‖x‖ ^ 2 / s = -s⁻¹ * ‖x‖ ^ 2 := fun x => by ring
  have hp : 0 < π * s := by positivity
  simp_rw [integral_div, e]
  --> ⊢ (∫ (a : Space), rexp (-s⁻¹ * ‖a‖ ^ 2) ∂volume) / (π * s * √(π * s)) = 1
  rw [h, div_inv_eq_mul, div_eq_one_iff_eq (by positivity), sqrt_eq_rpow, ← rpow_one_add' hp.le] <;> norm_num

lemma intg_nG {s : ℝ} (hs : 0 < s) (a : Space) : Integrable fun x => nG s (x - a) :=
  integrable_of_integral_eq_one (int_nG hs a)

lemma heat_nG {σ s : ℝ} (hσ : 0 < σ) (hs : 0 < s) (κ : ℝ) (Y B : Space) :
    Integrable (fun y => nG σ (y - Y) * nG s (κ • y + B)) ∧
    ∫ y, nG σ (y - Y) * nG s (κ • y + B) = nG (s + κ ^ 2 * σ) (κ • Y + B) := by
  simp_rw [nG_mul' hσ hs]
  --> ⊢ Integrable (fun y => nG (s + κ ^ 2 * σ) (κ • Y + B) * nG (σ * s / (s + κ ^ 2 * σ)) (y - (s + κ ^ 2 * σ)⁻¹ • (s • Y - (κ * σ) • B))) volume ∧ ∫ (y : Space), nG (s + κ ^ 2 * σ) (κ • Y + B) * nG (σ * s / (s + κ ^ 2 * σ)) (y - (s + κ ^ 2 * σ)⁻¹ • (s • Y - (κ * σ) • B)) = nG (s + κ ^ 2 * σ) (κ • Y + B)
  exact ⟨(intg_nG (by positivity) _).const_mul _, by rw [integral_const_mul, int_nG (by positivity), mul_one]⟩

def cf (n : ℕ) (s r : ℝ) : ℝ := 2 * Numerics.boys n (r / s) / (s ^ n * √(π * s))

lemma cf_int (n : ℕ) {s : ℝ} (hs : 0 < s) (r : ℝ) :
    IntegrableOn (fun τ => nd (s + τ) r / (s + τ) ^ n) (Set.Ioi 0) ∧
    π * ∫ τ in Set.Ioi 0, nd (s + τ) r / (s + τ) ^ n = cf n s r := by
  have him : (fun t : ℝ => s / t ^ 2 - s) '' Set.Ioo 0 1 = Set.Ioi 0 := by
    ext τ; constructor
    --> τ : ℝ  ⊢ τ ∈ (fun t => s / t ^ 2 - s) '' Set.Ioo 0 1 → τ ∈ Set.Ioi 0
    · rintro ⟨t, ⟨h0, h1⟩, rfl⟩
      --> t : ℝ;  h0 : 0 < t;  h1 : t < 1  ⊢ (fun t => s / t ^ 2 - s) t ∈ Set.Ioi 0
      simp only [Set.mem_Ioi, sub_pos]
      --> ⊢ s < s / t ^ 2
      rw [lt_div_iff₀ (by positivity)]
      --> ⊢ s * t ^ 2 < s
      exact mul_lt_of_lt_one_right hs (by nlinarith)
    --> τ : ℝ  ⊢ τ ∈ Set.Ioi 0 → τ ∈ (fun t => s / t ^ 2 - s) '' Set.Ioo 0 1
    · intro (h : 0 < τ)
      --> h : 0 < τ
      refine ⟨√(s / (s + τ)), ⟨by positivity, ?_⟩, ?_⟩
      --> ⊢ √(s / (s + τ)) < 1
      · rw [sqrt_lt' one_pos, div_lt_iff₀ (by positivity)]; /-> ⊢ s < 1 ^ 2 * (s + τ) -/ linarith
      --> ⊢ (fun t => s / t ^ 2 - s) √(s / (s + τ)) = τ
      · simp only; rw [sq_sqrt (by positivity)]; field_simp; /-> ⊢ s + τ - s = τ -/ ring
  have hd : ∀ t ∈ Set.Ioo (0 : ℝ) 1, HasDerivWithinAt (fun t : ℝ => s / t ^ 2 - s) (-(2 * s / t ^ 3)) (Set.Ioo 0 1) t := by
    rintro t ⟨h0, _⟩
    --> t : ℝ;  h0 : 0 < t;  right✝ : t < 1
    refine ((((hasDerivAt_const t s).div (hasDerivAt_pow 2 t) (by positivity)).sub_const s).congr_deriv ?_).hasDerivWithinAt
    --> ⊢ (0 * t ^ 2 - s * (↑2 * t ^ (2 - 1))) / (t ^ 2) ^ 2 = -(2 * s / t ^ 3)
    field_simp; /-> ⊢ 0 * t ^ 2 - s * ↑2 * t ^ (2 - 1) = -(t * s * 2) -/ ring
  have hi : Set.InjOn (fun t : ℝ => s / t ^ 2 - s) (Set.Ioo 0 1) := by
    rintro a ⟨ha, _⟩ b ⟨hb, _⟩ h
    --> a : ℝ;  ha : 0 < a;  right✝¹ : a < 1;  b : ℝ;  hb : 0 < b;  right✝ : b < 1
    --> h : (fun t => s / t ^ 2 - s) a = (fun t => s / t ^ 2 - s) b  ⊢ a = b
    simp only [sub_left_inj] at h
    --> h : s / a ^ 2 = s / b ^ 2
    field_simp at h
    --> h : b ^ 2 = a ^ 2
    nlinarith
  have he : Set.EqOn (fun t => |-(2 * s / t ^ 3)| • (nd (s + (s / t ^ 2 - s)) r / (s + (s / t ^ 2 - s)) ^ n))
      (fun t => 2 / (π * s ^ n * √(π * s)) * (t ^ (2 * n) * exp (-(r / s) * t ^ 2))) (Set.Ioo 0 1) := by
    rintro t ⟨h0, _⟩
    --> t : ℝ;  h0 : 0 < t;  right✝ : t < 1
    --> ⊢ (fun t => |(-(2 * s / t ^ 3))| • (nd (s + (s / t ^ 2 - s)) r / (s + (s / t ^ 2 - s)) ^ n)) t = (fun t => 2 / (π * s ^ n * √(π * s)) * (t ^ (2 * n) * rexp (-(r / s) * t ^ 2))) t
    simp only [add_sub_cancel, abs_neg, nd, smul_eq_mul]
    --> ⊢ |2 * s / t ^ 3| * (rexp (-r / (s / t ^ 2)) / (π * (s / t ^ 2) * √(π * (s / t ^ 2))) / (s / t ^ 2) ^ n) = …
    rw [abs_of_pos (by positivity), ← mul_div_assoc π, sqrt_div (by positivity), sqrt_sq h0.le,
      show -r / (s / t ^ 2) = -(r / s) * t ^ 2 by field_simp, div_pow, pow_mul]
    --> ⊢ 2 * s / t ^ 3 * (rexp (-(r / s) * t ^ 2) / (π * s / t ^ 2 * (√(π * s) / t)) / (s ^ n / (t ^ 2) ^ n)) = 2 / (π * s ^ n * √(π * s)) * ((t ^ 2) ^ n * rexp (-(r / s) * t ^ 2))
    field_simp
  rw [← him, integrableOn_image_iff_integrableOn_abs_deriv_smul measurableSet_Ioo hd hi,
    integral_image_eq_integral_abs_deriv_smul measurableSet_Ioo hd hi,
    integrableOn_congr_fun he measurableSet_Ioo, setIntegral_congr_fun measurableSet_Ioo he]
  --> ⊢ IntegrableOn (fun t => 2 / (π * s ^ n * √(π * s)) * (t ^ (2 * n) * rexp (-(r / s) * t ^ 2))) (Set.Ioo 0 1) volume ∧ π * ∫ (x : ℝ) in Set.Ioo 0 1, 2 / (π * s ^ n * √(π * s)) * (x ^ (2 * n) * rexp (-(r / s) * x ^ 2)) ∂volume = cf n s r
  refine ⟨(Continuous.integrableOn_Icc (by fun_prop)).mono_set Set.Ioo_subset_Icc_self, ?_⟩
  --> ⊢ π * ∫ (x : ℝ) in Set.Ioo 0 1, 2 / (π * s ^ n * √(π * s)) * (x ^ (2 * n) * rexp (-(r / s) * x ^ 2)) ∂volume = cf n s r
  rw [integral_const_mul, cf, Numerics.boys, intervalIntegral.integral_of_le zero_le_one, integral_Ioc_eq_integral_Ioo]
  --> ⊢ π * (2 / (π * s ^ n * √(π * s)) * ∫ (a : ℝ) in Set.Ioo 0 1, a ^ (2 * n) * rexp (-(r / s) * a ^ 2) ∂volume) = (2 * ∫ (t : ℝ) in Set.Ioo 0 1, t ^ (2 * n) * rexp (-(r / s) * t ^ 2) ∂volume) / (s ^ n * √(π * s))
  generalize (∫ t in Set.Ioo (0:ℝ) 1, (_ : ℝ)) = z
  --> z : ℝ  ⊢ π * (2 / (π * s ^ n * √(π * s)) * z) = 2 * z / (s ^ n * √(π * s))
  field_simp

def cG (s : ℝ) (x : Space) : ℝ := π * ∫ τ in Set.Ioi 0, nG (s + τ) x

lemma cG_eq {s : ℝ} (hs : 0 < s) (x : Space) : cG s x = cf 0 s (‖x‖ ^ 2) := by
  simpa [cG, nG] using (cf_int 0 hs (‖x‖ ^ 2)).2
lemma cG_comm (s : ℝ) (x y : Space) : cG s (x - y) = cG s (y - x) := by simp only [cG, nG_comm _ x]

lemma cG_zero (x : Space) : cG 0 x = 1 / ‖x‖ := by
  unfold cG
  --> ⊢ π * ∫ (τ : ℝ) in Set.Ioi 0, nG (0 + τ) x = 1 / ‖x‖
  rw [← integral_comp_rpow_Ioi _ (p := -2) (by norm_num)]
  --> ⊢ π * ∫ (x_1 : ℝ) in Set.Ioi 0, (|(-2)| * x_1 ^ (-2 - 1)) • nG (0 + x_1 ^ (-2)) x = 1 / ‖x‖
  rw [setIntegral_congr_fun measurableSet_Ioi (g := fun t => 2 / (π * √π) * exp (-(‖x‖ ^ 2) * t ^ 2))]
  --> ⊢ π * ∫ (x_1 : ℝ) in Set.Ioi 0, 2 / (π * √π) * rexp (-‖x‖ ^ 2 * x_1 ^ 2) ∂volume = 1 / ‖x‖
  · rw [integral_const_mul, integral_gaussian_Ioi, sqrt_div pi_pos.le, sqrt_sq (norm_nonneg _)]
    --> ⊢ π * (2 / (π * √π) * (√π / ‖x‖ / 2)) = 1 / ‖x‖
    field_simp
  --> ⊢ Set.EqOn (fun x_1 => …) (fun t => 2 / (π * √π) * rexp (-‖x‖ ^ 2 * t ^ 2)) (Set.Ioi 0)
  · intro t (ht : 0 < t)
    --> t : ℝ;  ht : 0 < t
    --> ⊢ (fun x_1 => (|(-2)| * x_1 ^ (-2 - 1)) • nG (0 + x_1 ^ (-2)) x) t = (fun t => 2 / (π * √π) * rexp (-‖x‖ ^ 2 * t ^ 2)) t
    simp only [nG, nd, zero_add, smul_eq_mul]
    --> ⊢ |(-2)| * t ^ (-2 - 1) * (rexp (-‖x‖ ^ 2 / t ^ (-2)) / (π * t ^ (-2) * √(π * t ^ (-2)))) = …
    rw [show (-2 - 1 : ℝ) = -3 by norm_num, rpow_neg ht.le, rpow_neg ht.le, rpow_ofNat, rpow_ofNat,
      sqrt_mul pi_pos.le, sqrt_inv, sqrt_sq ht.le, div_inv_eq_mul]
    --> ⊢ |(-2)| * (t ^ 3)⁻¹ * (rexp (-‖x‖ ^ 2 * t ^ 2) / (π * (t ^ 2)⁻¹ * (√π * t⁻¹))) = …
    norm_num
    --> ⊢ 2 * (t ^ 3)⁻¹ * (rexp (-(‖x‖ ^ 2 * t ^ 2)) / (π * (t ^ 2)⁻¹ * (√π * t⁻¹))) = 2 / (π * √π) * rexp (-(‖x‖ ^ 2 * t ^ 2))
    field_simp

lemma heat_cG {σ s : ℝ} (hσ : 0 < σ) (hs : 0 ≤ s) (κ : ℝ) (h : 0 < s + κ ^ 2 * σ) (Y B : Space) :
    Integrable (fun y => nG σ (y - Y) * cG s (κ • y + B)) ∧
    ∫ y, nG σ (y - Y) * cG s (κ • y + B) = cG (s + κ ^ 2 * σ) (κ • Y + B) := by
  have H := fun τ (hτ : τ ∈ Set.Ioi (0:ℝ)) => heat_nG hσ (add_pos_of_nonneg_of_pos hs hτ) κ Y B
  --> H : ∀ τ ∈ Set.Ioi 0, Integrable (fun y => nG σ (y - Y) * nG (s + τ) (κ • y + B)) volume ∧ ∫ (y : Space), nG σ (y - Y) * nG (s + τ) (κ • y + B) = nG (s + τ + κ ^ 2 * σ) (κ • Y + B)
  have hI : Integrable (Function.uncurry fun τ y => nG σ (y - Y) * nG (s + τ) (κ • y + B))
      ((volume.restrict (Set.Ioi 0)).prod volume) := by
    rw [integrable_prod_iff (by apply Measurable.aestronglyMeasurable; unfold Function.uncurry nG nd; /-> ⊢ Measurable fun a => (fun τ y => rexp (-‖y - Y‖ ^ 2 / σ) / (π * σ * √(π * σ)) * (rexp (-‖κ • y + B‖ ^ 2 / (s + τ)) / (π * (s + τ) * √(π * (s + τ))))) a.1 a.2 -/ fun_prop)]
    --> ⊢ (∀ᵐ (x : ℝ) ∂volume.restrict (Set.Ioi 0), Integrable (fun y => Function.uncurry (fun τ y => …) (x, y)) volume) ∧ Integrable (fun x => ∫ (y : Space), ‖Function.uncurry (fun τ y => nG σ (y - Y) * nG (s + τ) (κ • y + B)) (x, y)‖) (volume.restrict (Set.Ioi 0))
    refine ⟨ae_restrict_of_forall_mem measurableSet_Ioi fun τ hτ => (H τ hτ).1, ?_⟩
    --> ⊢ Integrable (fun x => ∫ (y : Space), ‖Function.uncurry (fun τ y => nG σ (y - Y) * nG (s + τ) (κ • y + B)) (x, y)‖) (volume.restrict (Set.Ioi 0))
    refine (cf_int 0 h (‖κ • Y + B‖ ^ 2)).1.congr_fun (fun τ hτ => ?_) measurableSet_Ioi
    --> τ : ℝ;  hτ : τ ∈ Set.Ioi 0
    --> ⊢ (fun τ => nd (s + κ ^ 2 * σ + τ) (‖κ • Y + B‖ ^ 2) / (s + κ ^ 2 * σ + τ) ^ 0) τ = ∫ (y : Space), ‖Function.uncurry … (τ, y)‖
    simp only [Function.uncurry, pow_zero, div_one]
    --> ⊢ nd (s + κ ^ 2 * σ + τ) (‖κ • Y + B‖ ^ 2) = ∫ (y : Space), ‖nG σ (y - Y) * nG (s + τ) (κ • y + B)‖
    simp_rw [norm_of_nonneg (mul_pos (nG_pos hσ _) (nG_pos (add_pos_of_nonneg_of_pos hs hτ) _)).le]
    --> ⊢ nd (s + κ ^ 2 * σ + τ) (‖κ • Y + B‖ ^ 2) = ∫ (y : Space), nG σ (y - Y) * nG (s + τ) (κ • y + B)
    rw [(H τ hτ).2, add_right_comm]; /-> ⊢ nd (s + τ + κ ^ 2 * σ) (‖κ • Y + B‖ ^ 2) = nG (s + τ + κ ^ 2 * σ) (κ • Y + B) -/ rfl
  have e : ∀ y, nG σ (y - Y) * cG s (κ • y + B) = π * ∫ τ in Set.Ioi 0, nG σ (y - Y) * nG (s + τ) (κ • y + B) := by
    intro y; rw [integral_const_mul, cG]; /-> y : Space  ⊢ nG σ (y - Y) * (π * ∫ (τ : ℝ) in Set.Ioi 0, nG (s + τ) (κ • y + B)) = π * (nG σ (y - Y) * ∫ (a : ℝ) in Set.Ioi 0, nG (s + a) (κ • y + B)) -/ ring
  simp_rw [e]
  --> ⊢ Integrable (fun y => π * ∫ (τ : ℝ) in Set.Ioi 0, nG σ (y - Y) * nG (s + τ) (κ • y + B)) volume ∧ ∫ (y : Space), π * ∫ (τ : ℝ) in Set.Ioi 0, nG σ (y - Y) * nG (s + τ) (κ • y + B) = cG (s + κ ^ 2 * σ) (κ • Y + B)
  refine ⟨hI.integral_prod_right.const_mul π, ?_⟩
  --> ⊢ ∫ (y : Space), π * ∫ (τ : ℝ) in Set.Ioi 0, nG σ (y - Y) * nG (s + τ) (κ • y + B) = cG (s + κ ^ 2 * σ) (κ • Y + B)
  rw [integral_const_mul, ← integral_integral_swap hI, cG]
  --> ⊢ π * ∫ (x : ℝ) in Set.Ioi 0, ∫ (y : Space), nG σ (y - Y) * nG (s + x) (κ • y + B) = π * ∫ (τ : ℝ) in Set.Ioi 0, nG (s + κ ^ 2 * σ + τ) (κ • Y + B)
  congr 1
  --> ⊢ ∫ (x : ℝ) in Set.Ioi 0, ∫ (y : Space), nG σ (y - Y) * nG (s + x) (κ • y + B) = ∫ (τ : ℝ) in Set.Ioi 0, nG (s + κ ^ 2 * σ + τ) (κ • Y + B)
  exact setIntegral_congr_fun measurableSet_Ioi fun τ hτ => by rw [(H τ hτ).2, add_right_comm]

lemma ex_gauss {s : ℝ} (hs : 0 < s) : ∃ f : SS, ∀ x, f x = exp (-s⁻¹ * ‖x‖ ^ 2) := …  -- left out, as it's proved elsewhere

def gs (s : ℝ) (c : Space) : SS :=
  if h : 0 < s then nd s 0 • SchwartzMap.compSubConstCLM ℝ c (ex_gauss h).choose else 0

lemma gs_apply {s : ℝ} (hs : 0 < s) (c x : Space) : gs s c x = nG s (x - c) := by
  simp only [gs, dif_pos hs, SchwartzMap.smul_apply, SchwartzMap.compSubConstCLM_apply, (ex_gauss hs).choose_spec,
    smul_eq_mul, nG]
  --> ⊢ nd s 0 * rexp (-s⁻¹ * ‖x - c‖ ^ 2) = nd s (‖x - c‖ ^ 2)
  rw [nd_eq s (_ ^ 2)]; congr 2; /-> ⊢ -s⁻¹ * ‖x - c‖ ^ 2 = -‖x - c‖ ^ 2 / s -/ ring

structure Bil {V : Type*} [AddCommGroup V] [Module ℝ V] (B : V → V → ℝ) : Prop where
  add : ∀ f g h, B (f + g) h = B f h + B g h
  smul : ∀ (c : ℝ) f g, B (c • f) g = c * B f g
  symm : ∀ f g, B f g = B g f

section
variable {V : Type*} [AddCommGroup V] [Module ℝ V] {B : V → V → ℝ} (hB : Bil B)
include hB
lemma Bil.add' (f g h) : B h (f + g) = B h f + B h g := by simp only [hB.symm h, hB.add]
lemma Bil.smul' (c : ℝ) (f g) : B g (c • f) = c * B g f := by simp only [hB.symm g, hB.smul]
lemma Bil.zero (g) : B 0 g = 0 := by simpa using hB.smul 0 0 g
lemma Bil.sub (f g h) : B (f - g) h = B f h - B g h := by
  have := hB.add (f - g) g h; simp at this; /-> this : B f h = B (f - g) h + B g h -/ linarith
lemma Bil.sub' (f g h) : B h (f - g) = B h f - B h g := by simp only [hB.symm h, hB.sub]
lemma Bil.sum {ι} (s : Finset ι) (f : ι → V) (g) : B (∑ i ∈ s, f i) g = ∑ i ∈ s, B (f i) g := by
  classical
  induction s using Finset.induction <;> simp_all [hB.zero, hB.add]
lemma Bil.sum' {ι} (s : Finset ι) (f : ι → V) (g) : B g (∑ i ∈ s, f i) = ∑ i ∈ s, B g (f i) := by
  simp only [hB.symm g, hB.sum]
lemma Bil.lc {ι} (s : Finset ι) (c : ι → ℝ) (f : ι → V) (g) : B (∑ i ∈ s, c i • f i) g = ∑ i ∈ s, c i * B (f i) g := by
  simp only [hB.sum, hB.smul]
lemma Bil.lc' {ι} (s : Finset ι) (c : ι → ℝ) (f : ι → V) (g) : B g (∑ i ∈ s, c i • f i) = ∑ i ∈ s, c i * B g (f i) := by
  simp only [hB.sum', hB.smul']
end

def Adm (v : Space → ℝ) : Prop := Measurable v ∧ ∃ (C : ℝ) (b : Space → ℝ), Integrable b ∧ ∀ x, |v x| ≤ C + b x

lemma Adm.bdd {v : Space → ℝ} (h : Measurable v) (C : ℝ) (hC : ∀ x, |v x| ≤ C) : Adm v :=
  ⟨h, C, 0, integrable_zero _ _ _, by simpa⟩
lemma Adm.const (c : ℝ) : Adm fun _ => c := Adm.bdd measurable_const _ fun _ => le_rfl
lemma ss_bdd (f : SS) : ∃ C, ∀ x, |f x| ≤ C := ⟨_, SchwartzMap.norm_le_seminorm ℝ f⟩
lemma Adm.ss (f : SS) : Adm f := (ss_bdd f).elim (Adm.bdd f.continuous.measurable)
lemma Adm.nG {s : ℝ} (hs : 0 < s) : Adm (nG s) :=
  Adm.bdd (nG_cont s).measurable (nd s 0) fun x => by rw [abs_of_pos (nG_pos hs x)]; /-> ⊢ Pf.nG s x ≤ nd s 0 -/ exact nG_le hs x
lemma Adm.add {v w : Space → ℝ} (h : Adm v) (k : Adm w) : Adm fun x => v x + w x := by
  obtain ⟨m, C, b, hb, h⟩ := h
  --> m : Measurable v;  C : ℝ;  b : Space → ℝ;  hb : Integrable b volume
  --> h : ∀ (x : Space), |v x| ≤ C + b x
  obtain ⟨m', C', b', hb', h'⟩ := k
  --> m' : Measurable w;  C' : ℝ;  b' : Space → ℝ;  hb' : Integrable b' volume
  --> h' : ∀ (x : Space), |w x| ≤ C' + b' x
  exact ⟨m.add m', C + C', fun x => b x + b' x, hb.add hb', fun x => by linarith [h x, h' x, abs_add_le (v x) (w x)]⟩
lemma Adm.mul {v : Space → ℝ} (h : Adm v) (c : ℝ) : Adm fun x => c * v x := by
  obtain ⟨m, C, b, hb, h⟩ := h
  --> m : Measurable v;  C : ℝ;  b : Space → ℝ;  hb : Integrable b volume
  --> h : ∀ (x : Space), |v x| ≤ C + b x
  exact ⟨m.const_mul c, |c| * C, _, hb.const_mul |c|, fun x => by rw [abs_mul, ← mul_add]; gcongr; /-> x : Space  ⊢ |v x| ≤ C + b x -/ exact h x⟩
lemma Adm.sub {v w : Space → ℝ} (h : Adm v) (k : Adm w) : Adm fun x => v x - w x := by
  simpa [sub_eq_add_neg] using h.add (k.mul (-1))
lemma Adm.shift {v : Space → ℝ} (h : Adm v) (a : Space) : Adm fun x => v (x - a) := by
  obtain ⟨m, C, b, hb, h⟩ := h
  --> m : Measurable v;  C : ℝ;  b : Space → ℝ;  hb : Integrable b volume
  --> h : ∀ (x : Space), |v x| ≤ C + b x
  exact ⟨by fun_prop, C, _, hb.comp_sub_right a, fun x => h _⟩
lemma Adm.sum {ι} (s : Finset ι) {v : ι → Space → ℝ} (h : ∀ i ∈ s, Adm (v i)) : Adm fun x => ∑ i ∈ s, v i x := by
  classical
  induction s using Finset.induction with
  --> h : ∀ i ∈ ∅, Adm (v i)  ⊢ Adm fun x => ∑ i ∈ ∅, v i x
  | empty => exact Adm.const 0
  | insert a s ha ih =>
    --> a : ι;  ha : a ∉ s;  ih : (∀ i ∈ s, Adm (v i)) → Adm fun x => ∑ i ∈ s, v i x
    --> h : ∀ i ∈ insert a s, Adm (v i)  ⊢ Adm fun x => ∑ i ∈ insert a s, v i x
    simp only [sum_insert ha]; /-> ⊢ Adm fun x => v a x + ∑ i ∈ s, v i x -/ exact (h a (by simp)).add (ih fun i hi => h i (by simp [hi]))
lemma Adm.invp {n : ℕ} (hn : n < 3) : Adm fun x => 1 / ‖x‖ ^ n := by
  refine ⟨by fun_prop, 1, (Metric.ball 0 1).indicator fun x => 1 / ‖x‖ ^ n, ?_, fun x => ?_⟩
  --> ⊢ Integrable ((Metric.ball 0 1).indicator fun x => 1 / ‖x‖ ^ n) volume
  · rw [integrable_indicator_iff measurableSet_ball]
    --> ⊢ IntegrableOn (fun x => 1 / ‖x‖ ^ n) (Metric.ball 0 1) volume
    refine integrableOn_ball_of_norm_le_rpow (C := 1) (α := n) (by simp) (by simpa) (ae_of_all _ fun x => by simp) ?_
    --> ⊢ AEStronglyMeasurable (fun x => 1 / ‖x‖ ^ n) volume
    apply Measurable.aestronglyMeasurable; /-> ⊢ Measurable fun x => 1 / ‖x‖ ^ n -/ fun_prop
  --> x : Space  ⊢ |(fun x => 1 / ‖x‖ ^ n) x| ≤ 1 + (Metric.ball 0 1).indicator (fun x => 1 / ‖x‖ ^ n) x
  · by_cases h : ‖x‖ < 1
    --> h : ‖x‖ < 1
    · simp [h]
    --> h : ¬‖x‖ < 1
    · simpa [h] using inv_le_one_of_one_le₀ (one_le_pow₀ (not_lt.1 h))
lemma Adm.inv : Adm fun x => 1 / ‖x‖ := by simpa using Adm.invp (n := 1) (by norm_num)

lemma Adm.int {v : Space → ℝ} (h : Adm v) (f : SS) : Integrable fun x => v x * f x := by
  obtain ⟨m, C, b, hb, h⟩ := h
  --> m : Measurable v;  C : ℝ;  b : Space → ℝ;  hb : Integrable b volume
  --> h : ∀ (x : Space), |v x| ≤ C + b x
  obtain ⟨K, hK⟩ := ss_bdd f
  --> K : ℝ;  hK : ∀ (x : Space), |f x| ≤ K
  refine Integrable.mono' ((f.integrable.abs.const_mul C).add (hb.abs.mul_const K))
    (m.mul f.continuous.measurable).aestronglyMeasurable (ae_of_all _ fun x => ?_)
  --> x : Space  ⊢ ‖v x * f x‖ ≤ ((fun x => C * |f x|) + fun x => |b x| * K) x
  simp only [norm_mul, norm_eq_abs, Pi.add_apply]
  --> ⊢ |v x| * |f x| ≤ C * |f x| + |b x| * K
  nlinarith [h x, hK x, abs_nonneg (f x), abs_nonneg (b x), le_abs_self (b x)]

lemma Adm.int2 {v : Space → ℝ} (h : Adm v) (f g : SS) :
    Integrable fun z : Space × Space => v (z.1 - z.2) * (f z.1 * g z.2) := by
  obtain ⟨m, C, b, hb, h⟩ := h
  --> m : Measurable v;  C : ℝ;  b : Space → ℝ;  hb : Integrable b volume
  --> h : ∀ (x : Space), |v x| ≤ C + b x
  obtain ⟨K, hK⟩ := ss_bdd f
  --> K : ℝ;  hK : ∀ (x : Space), |f x| ≤ K
  have := f.continuous; have := g.continuous
  --> this✝ : Continuous ⇑f;  this : Continuous ⇑g
  refine Integrable.mono' (((f.integrable.abs.mul_prod g.integrable.abs).const_mul C).add
    ((g.integrable.abs.convolution_integrand (ContinuousLinearMap.mul ℝ ℝ) hb.abs).mul_const K))
    (Measurable.aestronglyMeasurable (by fun_prop)) (ae_of_all _ fun ⟨x, y⟩ => ?_)
  --> x✝ : Space × Space;  x y : Space
  --> ⊢ ‖v ((x, y).1 - (x, y).2) * (f (x, y).1 * g (x, y).2)‖ ≤ ((fun x => C * (|f x.1| * |g x.2|)) + fun x => ((ContinuousLinearMap.mul ℝ ℝ) |g x.2|) |b (x.1 - x.2)| * K) (x, y)
  simp only [norm_mul, norm_eq_abs, Pi.add_apply, ContinuousLinearMap.mul_apply']
  --> ⊢ |v (x - y)| * (|f x| * |g y|) ≤ C * (|f x| * |g y|) + |g y| * |b (x - y)| * K
  have : |v (x - y)| * |f x| ≤ C * |f x| + |b (x - y)| * K := by
    nlinarith [h (x - y), hK x, abs_nonneg (f x), abs_nonneg (b (x - y)), le_abs_self (b (x - y))]
  nlinarith [abs_nonneg (g y)]

def ml (f g : SS) : SS := SchwartzMap.pairing (ContinuousLinearMap.mul ℝ ℝ) f g
@[simp] lemma ml_apply (f g : SS) (x) : ml f g x = f x * g x := rfl
lemma ml_comm (f g : SS) : ml f g = ml g f := by ext; /-> x✝ : Space  ⊢ (ml f g) x✝ = (ml g f) x✝ -/ simp [mul_comm]

def pot (v : Space → ℝ) (f g : SS) : ℝ := ∫ x, v x * (f x * g x)
def ip (f g : SS) : ℝ := ∫ x, f x * g x
def D (k : Fin 3) : SS →L[ℝ] SS := LineDeriv.lineDerivOpCLM ℝ SS (EuclideanSpace.single k 1 : Space)
def kin (f g : SS) : ℝ := ∑ k, ip (D k f) (D k g)
def I2 (v : Space → ℝ) (f g : SS) : ℝ := ∫ z : Space × Space, v (z.1 - z.2) * (f z.1 * g z.2)

lemma D_apply (k) (f : SS) (x) : D k f x = fderiv ℝ f x (EuclideanSpace.single k 1) := rfl
lemma Adm.intp {v : Space → ℝ} (h : Adm v) (f g : SS) : Integrable fun x => v x * (f x * g x) := h.int (ml f g)
lemma intm (f g : SS) : Integrable fun x => f x * g x := (ml f g).integrable

lemma Adm.bil {v : Space → ℝ} (h : Adm v) : Bil (pot v) where
  add f g k := by
    --> ⊢ pot v (f + g) k = pot v f k + pot v g k
    unfold pot; rw [← integral_add (h.intp _ _) (h.intp _ _)]; congr 1; ext; simp; /-> x✝ : Space  ⊢ v x✝ * ((f x✝ + g x✝) * k x✝) = v x✝ * (f x✝ * k x✝) + v x✝ * (g x✝ * k x✝) -/ ring
  smul c f g := by unfold pot; rw [← integral_const_mul]; congr 1; ext; simp; /-> x✝ : Space  ⊢ v x✝ * (c * f x✝ * g x✝) = c * (v x✝ * (f x✝ * g x✝)) -/ ring
  symm f g := by simp only [pot, mul_comm]
lemma pot_const (c : ℝ) (f g) : pot (fun _ => c) f g = c * ip f g := integral_const_mul _ _
lemma ipB : Bil ip := by
  have : pot (fun _ => 1) = ip := by ext; /-> x✝¹ x✝ : SS  ⊢ pot (fun x => 1) x✝¹ x✝ = ip x✝¹ x✝ -/ simp [pot_const]
  --> this : (pot fun x => 1) = ip
  exact this ▸ (Adm.const 1).bil
lemma kinB : Bil kin where
  add f g k := by simp [kin, ipB.add, sum_add_distrib]
  smul c f g := by simp [kin, ipB.smul, mul_sum]
  symm f g := sum_congr rfl fun _ _ => ipB.symm _ _
lemma ip_nonneg (f) : 0 ≤ ip f f := integral_nonneg fun _ => mul_self_nonneg _
lemma kin_nonneg (f) : 0 ≤ kin f f := sum_nonneg fun _ _ => ip_nonneg _
lemma ip_D (k) (f g : SS) : ip f (D k g) = -ip (D k f) g :=
  SchwartzMap.integral_mul_lineDerivOp_right_eq_neg_left f g _
lemma pot_add {v w} (h : Adm v) (k : Adm w) (f g) : pot (fun x => v x + w x) f g = pot v f g + pot w f g := by
  simp only [pot, add_mul]; /-> ⊢ ∫ (x : Space), v x * (f x * g x) + w x * (f x * g x) = (∫ (x : Space), v x * (f x * g x)) + ∫ (x : Space), w x * (f x * g x) -/ exact integral_add (h.intp _ _) (k.intp _ _)
lemma pot_sub {v w} (h : Adm v) (k : Adm w) (f g) : pot (fun x => v x - w x) f g = pot v f g - pot w f g := by
  simp only [pot, sub_mul]; /-> ⊢ ∫ (x : Space), v x * (f x * g x) - w x * (f x * g x) = (∫ (x : Space), v x * (f x * g x)) - ∫ (x : Space), w x * (f x * g x) -/ exact integral_sub (h.intp _ _) (k.intp _ _)
lemma pot_mul (c : ℝ) (v : Space → ℝ) (f g) : pot (fun x => c * v x) f g = c * pot v f g := by
  simp only [pot, mul_assoc, integral_const_mul]
lemma pot_sum {ι} (s : Finset ι) {v : ι → Space → ℝ} (h : ∀ i ∈ s, Adm (v i)) (f g) :
    pot (fun x => ∑ i ∈ s, v i x) f g = ∑ i ∈ s, pot (v i) f g := by
  simp only [pot, sum_mul]; /-> ⊢ ∫ (x : Space), ∑ i ∈ s, v i x * (f x * g x) = ∑ i ∈ s, ∫ (x : Space), v i x * (f x * g x) -/ exact integral_finset_sum _ fun i hi => (h i hi).intp _ _
lemma pot_mono {v w} (h : Adm v) (k : Adm w) (hle : ∀ x, v x ≤ w x) (f) : pot v f f ≤ pot w f f :=
  integral_mono (h.intp _ _) (k.intp _ _) fun x => mul_le_mul_of_nonneg_right (hle x) (mul_self_nonneg _)
lemma pot_ss (v f g : SS) : pot v f g = ip (ml v f) g := by simp only [pot, ip, ml_apply, mul_assoc]
lemma pot_ss' (v f g : SS) : pot v f g = ip v (ml f g) := rfl

lemma Adm.bil2 {v : Space → ℝ} (h : Adm v) (hs : ∀ x y, v (x - y) = v (y - x)) : Bil (I2 v) where
  add f g k := by
    --> ⊢ I2 v (f + g) k = I2 v f k + I2 v g k
    unfold I2; rw [← integral_add (h.int2 _ _) (h.int2 _ _)]; congr 1; ext; simp; /-> x✝ : Space × Space  ⊢ v (x✝.1 - x✝.2) * ((f x✝.1 + g x✝.1) * k x✝.2) = v (x✝.1 - x✝.2) * (f x✝.1 * k x✝.2) + v (x✝.1 - x✝.2) * (g x✝.1 * k x✝.2) -/ ring
  smul c f g := by unfold I2; rw [← integral_const_mul]; congr 1; ext; simp; /-> x✝ : Space × Space  ⊢ v (x✝.1 - x✝.2) * (c * f x✝.1 * g x✝.2) = c * (v (x✝.1 - x✝.2) * (f x✝.1 * g x✝.2)) -/ ring
  symm f g := by
    --> ⊢ I2 v f g = I2 v g f
    unfold I2
    --> ⊢ ∫ (z : Space × Space), v (z.1 - z.2) * (f z.1 * g z.2) = ∫ (z : Space × Space), v (z.1 - z.2) * (g z.1 * f z.2)
    rw [Measure.volume_eq_prod, ← integral_prod_swap]; congr 1; ext z
    --> z : Space × Space
    --> ⊢ v (z.swap.1 - z.swap.2) * (f z.swap.1 * g z.swap.2) = v (z.1 - z.2) * (g z.1 * f z.2)
    simp only [Prod.fst_swap, Prod.snd_swap]; rw [hs]; /-> ⊢ v (z.1 - z.2) * (f z.2 * g z.1) = v (z.1 - z.2) * (g z.1 * f z.2) -/ ring

section
variable {s t : ℝ} (hs : 0 < s) (ht : 0 < t) (a b : Space)
include hs ht
lemma ml_gs : ml (gs s a) (gs t b) = nG (s + t) (a - b) • gs (s * t / (s + t)) (mid s t a b) := by
  ext x; /-> x : Space  ⊢ (ml (gs s a) (gs t b)) x = (nG (s + t) (a - b) • gs (s * t / (s + t)) (mid s t a b)) x -/ simp [gs_apply hs, gs_apply ht, gs_apply (show 0 < s * t / (s + t) by positivity), nG_mul hs ht]
lemma conv_nG : ∫ x, nG s (x - a) * nG t (x - b) = nG (s + t) (a - b) := by
  simpa [← sub_eq_add_neg, add_comm t] using (heat_nG hs ht 1 a (-b)).2
lemma ip_gs : ip (gs s a) (gs t b) = nG (s + t) (a - b) := by
  simp only [ip, gs_apply hs, gs_apply ht, conv_nG hs ht]
omit ht in
lemma conv_cG (ht : 0 ≤ t) : ∫ x, nG s (x - a) * cG t (x - b) = cG (s + t) (a - b) := by
  simpa [← sub_eq_add_neg, add_comm t] using (heat_cG hs ht 1 (by positivity) a (-b)).2
lemma I2_gs {v} (h : Adm v) : I2 v (gs s a) (gs t b) = ∫ y, nG t (y - b) * ∫ x, nG s (x - a) * v (x - y) := by
  rw [I2, Measure.volume_eq_prod, integral_prod_symm _ (h.int2 _ _)]
  --> ⊢ ∫ (y : Space) (x : Space), v ((x, y).1 - (x, y).2) * ((gs s a) (x, y).1 * (gs t b) (x, y).2) = …
  simp only [gs_apply hs, gs_apply ht, ← integral_const_mul]
  --> ⊢ ∫ (y : Space) (x : Space), v (x - y) * (nG s (x - a) * nG t (y - b)) = ∫ (y : Space) (a_1 : Space), nG t (y - b) * (nG s (a_1 - a) * v (a_1 - y))
  congr 1; ext; congr 1; ext; /-> ⊢ v (x✝ - x✝¹) * (nG s (x✝ - a) * nG t (x✝¹ - b)) = nG t (x✝¹ - b) * (nG s (x✝ - a) * v (x✝ - x✝¹)) -/ ring
lemma I2_nG {τ : ℝ} (h : 0 < τ) : I2 (nG τ) (gs s a) (gs t b) = nG (τ + (s + t)) (a - b) := by
  simp only [I2_gs hs ht a b (Adm.nG h), conv_nG hs h, nG_comm _ a, conv_nG ht (add_pos hs h)]
  --> ⊢ nG (t + (s + τ)) (b - a) = nG (τ + (s + t)) (b - a)
  congr 1; /-> ⊢ t + (s + τ) = τ + (s + t) -/ ring
lemma I2_cG : I2 (fun x => 1 / ‖x‖) (gs s a) (gs t b) = cG (s + t) (a - b) := by
  rw [I2_gs hs ht a b Adm.inv]
  --> ⊢ ∫ (y : Space), nG t (y - b) * ∫ (x : Space), nG s (x - a) * (1 / ‖x - y‖) = cG (s + t) (a - b)
  simp only [← cG_zero, conv_cG hs _ _ le_rfl, cG_comm _ a, add_zero, conv_cG ht _ _ hs.le, add_comm t]
end

lemma D_line (k) (f : SS) (x : Space) {d : ℝ}
    (h : HasDerivAt (fun t : ℝ => f (x + t • EuclideanSpace.single k 1)) d 0) : D k f x = d := by
  rw [D_apply, ← f.differentiableAt.lineDeriv_eq_fderiv]; /-> ⊢ lineDeriv ℝ (⇑f) x (EuclideanSpace.single k 1) = d -/ exact h.deriv
lemma line_D (k) (f : SS) (x : Space) (u : ℝ) :
    HasDerivAt (fun t : ℝ => f (x + t • EuclideanSpace.single k 1)) (D k f (x + u • EuclideanSpace.single k 1)) u :=
  f.differentiableAt.hasFDerivAt.comp_hasDerivAt u
    (by simpa using ((hasDerivAt_id u).smul_const (EuclideanSpace.single k 1 : Space)).const_add x)

lemma D_gs {s : ℝ} (hs : 0 < s) (k) (a x : Space) : D k (gs s a) x = -2 * (x k - a k) / s * gs s a x := by
  apply D_line
  --> ⊢ HasDerivAt (fun t => (gs s a) (x + t • EuclideanSpace.single k 1)) (-2 * (x.ofLp k - a.ofLp k) / s * (gs s a) x) 0
  have e : ∀ t : ℝ, ‖x + t • EuclideanSpace.single k 1 - a‖ ^ 2 = ‖x - a‖ ^ 2 + t * (t + 2 * (x k - a k)) := by
    intro t; simp only [nsq]; /-> t : ℝ  ⊢ (x + t • EuclideanSpace.single k 1 - a).ofLp 0 ^ 2 + (x + t • EuclideanSpace.single k 1 - a).ofLp 1 ^ 2 + (x + t • EuclideanSpace.single k 1 - a).ofLp 2 ^ 2 = (x - a).ofLp 0 ^ 2 + (x - a).ofLp 1 ^ 2 + (x - a).ofLp 2 ^ 2 + t * (t + 2 * (x.ofLp k - a.ofLp k)) -/ fin_cases k <;> simp <;> ring
  simp only [gs_apply hs, nG, e, nd]
  --> ⊢ HasDerivAt (fun t => rexp (-(‖x - a‖ ^ 2 + t * (t + 2 * (x.ofLp k - a.ofLp k))) / s) / (π * s * √(π * s))) (-2 * (x.ofLp k - a.ofLp k) / s * (rexp (-‖x - a‖ ^ 2 / s) / (π * s * √(π * s)))) 0
  refine ((((((hasDerivAt_id (0:ℝ)).mul ((hasDerivAt_id (0:ℝ)).add_const _)).const_add _).neg.div_const s).exp).div_const _).congr_deriv ?_
  --> ⊢ rexp ((-fun x_1 => ‖x - a‖ ^ 2 + (id * fun x_2 => id x_2 + 2 * (x.ofLp k - a.ofLp k)) x_1) 0 / s) * (-(1 * (id 0 + 2 * (x.ofLp k - a.ofLp k)) + id 0 * 1) / s) / (π * s * √(π * s)) = -2 * (x.ofLp k - a.ofLp k) / s * …
  simp; /-> ⊢ rexp (-‖x - a‖ ^ 2 / s) * (-(2 * (x.ofLp k - a.ofLp k)) / s) / (π * s * √(π * s)) = -(2 * (x.ofLp k - a.ofLp k)) / s * … -/ ring

lemma DD_gs {s : ℝ} (hs : 0 < s) (k l) (a x : Space) : D k (D l (gs s a)) x =
    (4 * (x k - a k) * (x l - a l) / s ^ 2 - 2 * (if l = k then 1 else 0) / s) * gs s a x := by
  apply D_line
  --> ⊢ HasDerivAt (fun t => ((D l) (gs s a)) (x + t • EuclideanSpace.single k 1)) (… * (gs s a) x) 0
  simp only [D_gs hs, PiLp.add_apply, PiLp.smul_apply, EuclideanSpace.single_apply, smul_eq_mul]
  --> ⊢ HasDerivAt (fun t => -2 * ((x.ofLp l + t * if l = k then 1 else 0) - a.ofLp l) / s * (gs s a) (x + t • EuclideanSpace.single k 1)) … 0
  refine (((((((hasDerivAt_id (0:ℝ)).mul_const _).const_add _).sub_const _).const_mul _).div_const _).mul (line_D k _ x 0)).congr_deriv ?_
  --> ⊢ -2 * (1 * if l = k then 1 else 0) / s * (gs s a) (x + 0 • EuclideanSpace.single k 1) + -2 * ((x.ofLp l + id 0 * if l = k then 1 else 0) - a.ofLp l) / s * ((D k) (gs s a)) (x + 0 • EuclideanSpace.single k 1) = … * (gs s a) x
  simp only [zero_smul, add_zero, D_gs hs, id]; /-> ⊢ … * (gs s a) x + -2 * ((x.ofLp l + 0 * if l = k then 1 else 0) - a.ofLp l) / s * (-2 * (x.ofLp k - a.ofLp k) / s * (gs s a) x) = … -/ ring

lemma ip_Dgs {s t : ℝ} (hs : 0 < s) (ht : 0 < t) (a b : Space) (k) :
    ip (D k (gs s a)) (gs t b) = 2 * (a k - b k) * (nG (s + t) (a - b) / (s + t)) := by
  have h : ip (s • D k (gs s a) - (2 * (a k - b k)) • gs s a) (gs t b) = ip (gs s a) (t • D k (gs t b)) := by
    unfold ip; congr 1; ext x; simp [D_gs hs, D_gs ht]; field_simp; /-> x : Space  ⊢ (gs s a) x * (-(x.ofLp k - a.ofLp k) - (a.ofLp k - b.ofLp k)) * (gs t b) x = -((gs s a) x * (gs t b) x * (x.ofLp k - b.ofLp k)) -/ ring
  simp only [ipB.sub, ipB.smul, ipB.smul', ip_D, ip_gs hs ht] at h
  --> h : s * ip ((D k) (gs s a)) (gs t b) - 2 * (a.ofLp k - b.ofLp k) * nG (s + t) (a - b) = t * -ip ((D k) (gs s a)) (gs t b)
  field_simp; /-> ⊢ ip ((D k) (gs s a)) (gs t b) * (s + t) = 2 * (a.ofLp k - b.ofLp k) * nG (s + t) (a - b) -/ linarith

lemma ip_DDgs {s t : ℝ} (hs : 0 < s) (ht : 0 < t) (a b : Space) (k l) :
    ip (D k (gs s a)) (D l (gs t b)) = 2 * (if l = k then 1 else 0) * (nG (s + t) (a - b) / (s + t)) -
      4 * (a k - b k) * (a l - b l) * (nG (s + t) (a - b) / (s + t) ^ 2) := by
  have h : ip (s • D k (gs s a) - (2 * (a k - b k)) • gs s a) (D l (gs t b)) =
      ip (gs s a) (t • D k (D l (gs t b)) + (2 * (if l = k then 1 else 0) : ℝ) • gs t b) := by
    unfold ip; congr 1; ext x
    --> x : Space  ⊢ … x * ((D l) (gs t b)) x = (gs s a) x * … x
    simp only [SchwartzMap.add_apply, SchwartzMap.sub_apply, SchwartzMap.smul_apply, smul_eq_mul, DD_gs ht, D_gs hs, D_gs ht]
    --> ⊢ (s * (-2 * (x.ofLp k - a.ofLp k) / s * (gs s a) x) - 2 * (a.ofLp k - b.ofLp k) * (gs s a) x) * (-2 * (x.ofLp l - b.ofLp l) / t * (gs t b) x) = (gs s a) x * (t * ((4 * (x.ofLp k - b.ofLp k) * (x.ofLp l - b.ofLp l) / t ^ 2 - (2 * if l = k then 1 else 0) / t) * (gs t b) x) + (2 * if l = k then 1 else 0) * (gs t b) x)
    field_simp; /-> ⊢ -(2 ^ 2 * (gs s a) x * (-(x.ofLp k - a.ofLp k) - (a.ofLp k - b.ofLp k)) * (x.ofLp l - b.ofLp l) * (gs t b) x) = (gs s a) x * (gs t b) x * (((x.ofLp l - b.ofLp l) * 4 * (x.ofLp k - b.ofLp k) - 2 * t * if l = k then 1 else 0) + 2 * t * if l = k then 1 else 0) -/ ring
  simp only [ipB.sub, ipB.add', ipB.smul, ipB.smul', ip_D _ (gs s a), ip_gs hs ht, ip_Dgs hs ht] at h
  --> h : s * ip ((D k) (gs s a)) ((D l) (gs t b)) - 2 * (a.ofLp k - b.ofLp k) * -(2 * (a.ofLp l - b.ofLp l) * (nG (s + t) (a - b) / (s + t))) = t * -ip ((D k) (gs s a)) ((D l) (gs t b)) + (2 * if l = k then 1 else 0) * nG (s + t) (a - b)
  field_simp at h ⊢; /-> h : … * (s + t) - -(2 ^ 2 * (a.ofLp k - b.ofLp k) * (a.ofLp l - b.ofLp l) * nG (s + t) (a - b)) = (s + t) * (-(… * t) + 2 * nG (s + t) (a - b) * if l = k then 1 else 0)  ⊢ … * (s + t) ^ 2 = nG (s + t) (a - b) * ((2 * (s + t) * if l = k then 1 else 0) - (a.ofLp k - b.ofLp k) * (a.ofLp l - b.ofLp l) * 4) -/ linarith

end Pf
end


noncomputable section
namespace Pf
open MeasureTheory Real Finset
open scoped SchwartzMap FourierTransform

def toC : SS →L[ℝ] 𝓢(Space, ℂ) := SchwartzMap.postcompCLM Complex.ofRealCLM
def FT : SS →L[ℝ] 𝓢(Space, ℂ) := (SchwartzMap.fourierTransformCLM ℝ).comp toC
def Fr : SS →L[ℝ] SS := (SchwartzMap.postcompCLM Complex.reCLM).comp FT
def Fi : SS →L[ℝ] SS := (SchwartzMap.postcompCLM Complex.imCLM).comp FT
lemma Fr_apply (f x) : Fr f x = (FT f x).re := rfl
lemma Fi_apply (f x) : Fi f x = (FT f x).im := rfl
lemma toC_apply (f x) : toC f x = (f x : ℂ) := rfl
lemma FT_eq (f) : FT f = 𝓕 (toC f) := rfl
def fp (f g : SS) : SS := ml (Fr f) (Fr g) + ml (Fi f) (Fi g)
lemma fp_apply (f g x) : fp f g x = (FT f x).re * (FT g x).re + (FT f x).im * (FT g x).im := rfl

lemma planch (f g : SS) : ∫ x, fp f g x = ip f g := by
  have h0 : ∀ f g, ∫ x, fp f g x = ip (Fr f) (Fr g) + ip (Fi f) (Fi g) := fun f g =>
    integral_add (intm _ _) (intm _ _)
  have h : ∀ f, ∫ x, fp f f x = ip f f := fun f => by
    --> ⊢ ∫ (x : Space), (fp f f) x = ip f f
    have := SchwartzMap.integral_norm_sq_fourier (toC f)
    --> this : ∫ (ξ : Space), ‖(𝓕 (toC f)) ξ‖ ^ 2 = ∫ (x : Space), ‖(toC f) x‖ ^ 2
    simp only [Complex.sq_norm, Complex.normSq_apply, toC_apply] at this
    --> this : ∫ (ξ : Space), ((𝓕 (toC f)) ξ).re * ((𝓕 (toC f)) ξ).re + ((𝓕 (toC f)) ξ).im * ((𝓕 (toC f)) ξ).im = ∫ (x : Space), (↑(f x)).re * (↑(f x)).re + (↑(f x)).im * (↑(f x)).im
    simpa [fp_apply, FT_eq, ip] using this
  have h1 := h (f + g); have h2 := h f; have h3 := h g
  --> h1 : ∫ (x : Space), (fp (f + g) (f + g)) x = ip (f + g) (f + g)
  --> h2 : ∫ (x : Space), (fp f f) x = ip f f;  h3 : ∫ (x : Space), (fp g g) x = ip g g
  simp only [h0, map_add, ipB.add, ipB.add'] at h1 h2 h3 ⊢
  --> h1 : ip (Fr f) (Fr f) + ip (Fr f) (Fr g) + (ip (Fr g) (Fr f) + ip (Fr g) (Fr g)) + (ip (Fi f) (Fi f) + ip (Fi f) (Fi g) + (ip (Fi g) (Fi f) + ip (Fi g) (Fi g))) = ip f f + ip f g + (ip g f + ip g g)
  --> h2 : ip (Fr f) (Fr f) + ip (Fi f) (Fi f) = ip f f;  h3 : ip (Fr g) (Fr g) + ip (Fi g) (Fi g) = ip g g
  --> ⊢ ip (Fr f) (Fr g) + ip (Fi f) (Fi g) = ip f g
  linarith [ipB.symm f g, ipB.symm (Fr f) (Fr g), ipB.symm (Fi f) (Fi g)]

lemma FT_D (k) (f : SS) (x : Space) : FT (D k f) x = (2 * π * x k : ℝ) * Complex.I * FT f x := by
  have : toC (D k f) = LineDeriv.lineDerivOp (EuclideanSpace.single k 1 : Space) (toC f) := by
    ext x
    --> ⊢ (toC ((D k) f)) x = (LineDeriv.lineDerivOp (EuclideanSpace.single k 1) (toC f)) x
    have h : HasFDerivAt (toC f) _ x := Complex.ofRealCLM.hasFDerivAt.comp x (f.hasFDerivAt x)
    --> h : HasFDerivAt (⇑(toC f)) (Complex.ofRealCLM ∘SL fderiv ℝ (⇑f) x) x
    rw [SchwartzMap.lineDerivOp_apply_eq_fderiv, h.fderiv]; /-> ⊢ (toC ((D k) f)) x = (Complex.ofRealCLM ∘SL fderiv ℝ (⇑f) x) (EuclideanSpace.single k 1) -/ rfl
  have h : (inner ℝ · (EuclideanSpace.single k 1 : Space)).HasTemperateGrowth := ((innerSL ℝ).flip _).hasTemperateGrowth
  rw [FT_eq, this, SchwartzMap.fourier_lineDerivOp_eq, SchwartzMap.smul_apply, SchwartzMap.smulLeftCLM_apply_apply h, FT_eq]
  --> ⊢ (2 * ↑π * Complex.I) • inner ℝ x (EuclideanSpace.single k 1) • (𝓕 (toC f)) x = ↑(2 * π * x.ofLp k) * Complex.I * (𝓕 (toC f)) x
  simp [EuclideanSpace.inner_single_right]; /-> ⊢ 2 * ↑π * Complex.I * (↑(x.ofLp k) * (𝓕 (toC f)) x) = 2 * ↑π * ↑(x.ofLp k) * Complex.I * (𝓕 (toC f)) x -/ ring

def Cg (f g : SS) : ℝ := π⁻¹ * ∫ x : Space, 1 / ‖x‖ ^ 2 * fp f g x
lemma adm2 : Adm fun x => 1 / ‖x‖ ^ 2 := Adm.invp (by norm_num)

lemma CgB : Bil Cg := by
  have h : ∀ f g, Cg f g = π⁻¹ * (pot (fun x => 1 / ‖x‖ ^ 2) (Fr f) (Fr g) + pot (fun x => 1 / ‖x‖ ^ 2) (Fi f) (Fi g)) := by
    intro f g; unfold Cg pot
    --> f g : SS
    --> ⊢ π⁻¹ * ∫ (x : Space), 1 / ‖x‖ ^ 2 * (fp f g) x = π⁻¹ * ((∫ (x : Space), (fun x => 1 / ‖x‖ ^ 2) x * ((Fr f) x * (Fr g) x)) + ∫ (x : Space), (fun x => 1 / ‖x‖ ^ 2) x * ((Fi f) x * (Fi g) x))
    rw [← integral_add (adm2.intp _ _) (adm2.intp _ _)]; simp only [← mul_add]; /-> ⊢ … = π⁻¹ * ∫ (a : Space), 1 / ‖a‖ ^ 2 * ((Fr f) a * (Fr g) a + (Fi f) a * (Fi g) a) -/ rfl
  refine ⟨fun f g k => ?_, fun c f g => ?_, fun f g => ?_⟩
  --> f g k : SS  ⊢ Cg (f + g) k = Cg f k + Cg g k
  · simp only [h, map_add, adm2.bil.add]; /-> ⊢ π⁻¹ * (pot (fun x => 1 / ‖x‖ ^ 2) (Fr f) (Fr k) + pot (fun x => 1 / ‖x‖ ^ 2) (Fr g) (Fr k) + (pot (fun x => 1 / ‖x‖ ^ 2) (Fi f) (Fi k) + pot (fun x => 1 / ‖x‖ ^ 2) (Fi g) (Fi k))) = π⁻¹ * (pot (fun x => 1 / ‖x‖ ^ 2) (Fr f) (Fr k) + pot (fun x => 1 / ‖x‖ ^ 2) (Fi f) (Fi k)) + π⁻¹ * (pot (fun x => 1 / ‖x‖ ^ 2) (Fr g) (Fr k) + pot (fun x => 1 / ‖x‖ ^ 2) (Fi g) (Fi k)) -/ ring
  --> c : ℝ;  f g : SS  ⊢ Cg (c • f) g = c * Cg f g
  · simp only [h, map_smul, adm2.bil.smul]; /-> ⊢ π⁻¹ * (c * pot (fun x => 1 / ‖x‖ ^ 2) (Fr f) (Fr g) + c * pot (fun x => 1 / ‖x‖ ^ 2) (Fi f) (Fi g)) = c * (π⁻¹ * (pot (fun x => 1 / ‖x‖ ^ 2) (Fr f) (Fr g) + pot (fun x => 1 / ‖x‖ ^ 2) (Fi f) (Fi g))) -/ ring
  --> f g : SS  ⊢ Cg f g = Cg g f
  · rw [h, h, adm2.bil.symm, adm2.bil.symm (Fi f)]

lemma Cg_nonneg (f) : 0 ≤ Cg f f :=
  mul_nonneg (by positivity) (integral_nonneg fun x => by simp only [fp_apply, ← sq]; /-> ⊢ 0 x ≤ 1 / ‖x‖ ^ 2 * (((FT f) x).re ^ 2 + ((FT f) x).im ^ 2) -/ positivity)

lemma Cg_ineq (r f : SS) : 2 * ip r f ≤ kin f f + Cg r r / (4 * π) := by
  have e : Cg r r / (4 * π) = ∫ x : Space, (4 * π ^ 2)⁻¹ * (1 / ‖x‖ ^ 2 * fp r r x) := by
    rw [integral_const_mul, Cg]; /-> ⊢ (π⁻¹ * ∫ (x : Space), 1 / ‖x‖ ^ 2 * (fp r r) x) / (4 * π) = (4 * π ^ 2)⁻¹ * ∫ (a : Space), 1 / ‖a‖ ^ 2 * (fp r r) a -/ ring
  have i1 : Integrable fun x => ∑ k, fp (D k f) (D k f) x := integrable_finset_sum _ fun _ _ => SchwartzMap.integrable _
  have i2 := (adm2.int (fp r r)).const_mul (4 * π ^ 2)⁻¹
  --> i2 : Integrable (fun x => (4 * π ^ 2)⁻¹ * (1 / ‖x‖ ^ 2 * (fp r r) x)) volume
  simp only [kin, ← planch]
  --> ⊢ 2 * ∫ (x : Space), (fp r f) x ≤ (∑ x, ∫ (x_1 : Space), (fp ((D x) f) ((D x) f)) x_1) + Cg r r / (4 * π)
  rw [e, ← integral_finset_sum _ fun _ _ => SchwartzMap.integrable _, ← integral_const_mul, ← integral_add i1 i2]
  --> ⊢ ∫ (a : Space), 2 * (fp r f) a ≤ ∫ (a : Space), ∑ k, (fp ((D k) f) ((D k) f)) a + (4 * π ^ 2)⁻¹ * (1 / ‖a‖ ^ 2 * (fp r r) a)
  refine integral_mono_ae ((SchwartzMap.integrable _).const_mul _) (i1.add i2) ?_
  --> ⊢ (fun a => 2 * (fp r f) a) ≤ᵐ[volume] fun a => …
  filter_upwards [Measure.ae_ne volume (0 : Space)] with x hx
  --> x : Space;  hx : x ≠ 0
  --> ⊢ 2 * (fp r f) x ≤ ∑ k, (fp ((D k) f) ((D k) f)) x + (4 * π ^ 2)⁻¹ * (1 / ‖x‖ ^ 2 * (fp r r) x)
  have hp : 0 < 4 * π ^ 2 * ‖x‖ ^ 2 := by positivity
  have : ∑ k, fp (D k f) (D k f) x = 4 * π ^ 2 * ‖x‖ ^ 2 * fp f f x := by
    simp [fp_apply, FT_D, Fin.sum_univ_three, nsq]; ring
  rw [this, ← mul_assoc, one_div, ← mul_inv]
  --> ⊢ 2 * (fp r f) x ≤ 4 * π ^ 2 * ‖x‖ ^ 2 * (fp f f) x + (4 * π ^ 2 * ‖x‖ ^ 2)⁻¹ * (fp r r) x
  generalize 4 * π ^ 2 * ‖x‖ ^ 2 = a at hp
  --> a : ℝ;  hp : 0 < a  ⊢ 2 * (fp r f) x ≤ a * (fp f f) x + a⁻¹ * (fp r r) x
  simp only [fp_apply]
  --> ⊢ 2 * (((FT r) x).re * ((FT f) x).re + ((FT r) x).im * ((FT f) x).im) ≤ a * (((FT f) x).re * ((FT f) x).re + ((FT f) x).im * ((FT f) x).im) + a⁻¹ * (((FT r) x).re * ((FT r) x).re + ((FT r) x).im * ((FT r) x).im)
  have : 0 ≤ ((a * (FT f x).re - (FT r x).re) ^ 2 + (a * (FT f x).im - (FT r x).im) ^ 2) / a := by positivity
  rw [← sub_nonneg]; refine this.trans_eq ?_; field_simp; /-> ⊢ (a * ((FT f) x).re - ((FT r) x).re) ^ 2 + (a * ((FT f) x).im - ((FT r) x).im) ^ 2 = a ^ 2 * (((FT f) x).re ^ 2 + ((FT f) x).im ^ 2) + (((FT r) x).re ^ 2 + ((FT r) x).im ^ 2) - a * 2 * (((FT f) x).re * ((FT r) x).re + ((FT f) x).im * ((FT r) x).im) -/ ring

def HF (r : SS) (q : ℝ → SS) : Prop := ∀ τ > 0, ∀ x : Space, FT (q τ) x = (exp (-(π ^ 2 * ‖x‖ ^ 2) * τ) : ℝ) * FT r x

lemma HF.D {r q} (h : HF r q) (k) : HF (D k r) fun τ => D k (q τ) := fun τ hτ x => by
  --> ⊢ (FT ((fun τ => (Pf.D k) (q τ)) τ)) x = ↑(rexp (-(π ^ 2 * ‖x‖ ^ 2) * τ)) * (FT ((Pf.D k) r)) x
  rw [FT_D, FT_D, h τ hτ]; /-> ⊢ ↑(2 * π * x.ofLp k) * Complex.I * (↑(rexp (-(π ^ 2 * ‖x‖ ^ 2) * τ)) * (FT r) x) = ↑(rexp (-(π ^ 2 * ‖x‖ ^ 2) * τ)) * (↑(2 * π * x.ofLp k) * Complex.I * (FT r) x) -/ ring

lemma FT_gs {s : ℝ} (hs : 0 < s) (a x : Space) :
    FT (gs s a) x = (exp (-(π ^ 2 * ‖x‖ ^ 2) * s) : ℝ) * Complex.exp ((-2 * π * inner ℝ a x : ℝ) * Complex.I) := by
  have hs' : (s : ℂ) ≠ 0 := by exact_mod_cast hs.ne'
  have H : ∀ x : Space, FT (gs s a) x = (nd s 0 * (π / ((s⁻¹ : ℝ) : ℂ)) ^ (Module.finrank ℝ Space / 2 : ℂ)) *
      ((exp (-(π ^ 2 * ‖x‖ ^ 2) * s) : ℝ) * Complex.exp ((-2 * π * inner ℝ a x : ℝ) * Complex.I)) := by
    intro x
    have h := GaussianFourier.integral_cexp_neg_mul_sq_norm_add (b := (s⁻¹ : ℝ)) (by rw [Complex.ofReal_re]; positivity) (-2 * π * Complex.I) x
    --> h : ∫ (v : Space), Complex.exp (-↑s⁻¹ * ↑‖v‖ ^ 2 + -2 * ↑π * Complex.I * ↑(inner ℝ x v)) = (↑π / ↑s⁻¹) ^ (↑(Module.finrank ℝ Space) / 2) * Complex.exp ((-2 * ↑π * Complex.I) ^ 2 * ↑‖x‖ ^ 2 / (4 * ↑s⁻¹))
    rw [FT_eq, SchwartzMap.fourier_coe, fourier_eq', ← integral_add_right_eq_self _ a]
    --> ⊢ ∫ (x_1 : Space), Complex.exp (↑(-2 * π * inner ℝ (x_1 + a) x) * Complex.I) • (toC (gs s a)) (x_1 + a) ∂volume = …
    trans (nd s 0 * Complex.exp ((-2 * π * inner ℝ a x : ℝ) * Complex.I)) *
      ∫ v : Space, Complex.exp (-((s⁻¹ : ℝ) : ℂ) * ‖v‖ ^ 2 + -2 * π * Complex.I * (inner ℝ x v : ℝ))
    --> ⊢ … = ↑(nd s 0) * … * ∫ (v : Space), Complex.exp (-↑s⁻¹ * ↑‖v‖ ^ 2 + -2 * ↑π * Complex.I * ↑(inner ℝ x v))
    · rw [← integral_const_mul]; congr 1; ext v
      --> v : Space  ⊢ Complex.exp (↑(-2 * π * inner ℝ (v + a) x) * Complex.I) • (toC (gs s a)) (v + a) = … * …
      rw [toC_apply, gs_apply hs, add_sub_cancel_right, nG, nd_eq, inner_add_left, real_inner_comm x v]
      --> ⊢ Complex.exp (↑(-2 * π * (inner ℝ x v + inner ℝ a x)) * Complex.I) • ↑(nd s 0 * rexp (-‖v‖ ^ 2 / s)) = …
      push_cast
      --> ⊢ Complex.exp (-2 * ↑π * (↑(inner ℝ x v) + ↑(inner ℝ a x)) * Complex.I) • (↑(nd s 0) * Complex.exp (-↑‖v‖ ^ 2 / ↑s)) = ↑(nd s 0) * Complex.exp (-2 * ↑π * ↑(inner ℝ a x) * Complex.I) * Complex.exp (-(↑s)⁻¹ * ↑‖v‖ ^ 2 + …)
      rw [smul_eq_mul, mul_left_comm, mul_assoc (nd s 0 : ℂ), ← Complex.exp_add, ← Complex.exp_add]
      --> ⊢ ↑(nd s 0) * Complex.exp (… * Complex.I + -↑‖v‖ ^ 2 / ↑s) = ↑(nd s 0) * Complex.exp (-2 * ↑π * ↑(inner ℝ a x) * Complex.I + …)
      congr 2; /-> ⊢ … + -↑‖v‖ ^ 2 / ↑s = … + … -/ ring
    --> ⊢ ↑(nd s 0) * … * ∫ (v : Space), Complex.exp (-↑s⁻¹ * ↑‖v‖ ^ 2 + -2 * ↑π * Complex.I * ↑(inner ℝ x v)) = ↑(nd s 0) * (↑π / ↑s⁻¹) ^ (↑(Module.finrank ℝ Space) / 2) * (↑(rexp (-(π ^ 2 * ‖x‖ ^ 2) * s)) * Complex.exp (↑(-2 * π * inner ℝ a x) * Complex.I))
    · rw [h, Complex.ofReal_exp, show (-2 * π * Complex.I) ^ 2 * (‖x‖ : ℂ) ^ 2 / (4 * ((s⁻¹ : ℝ) : ℂ)) = ((-(π ^ 2 * ‖x‖ ^ 2) * s : ℝ) : ℂ) by
        rw [mul_pow, Complex.I_sq]; push_cast; field_simp; /-> ⊢ -(2 ^ 2 * ↑‖x‖ ^ 2) = -(↑‖x‖ ^ 2 * 4) -/ ring]
      --> ⊢ … * (… * Complex.exp ↑(-(π ^ 2 * ‖x‖ ^ 2) * s)) = ↑(nd s 0) * (↑π / ↑s⁻¹) ^ (↑(Module.finrank ℝ Space) / 2) * (Complex.exp ↑(-(π ^ 2 * ‖x‖ ^ 2) * s) * …)
      ring
  have h0 : FT (gs s a) 0 = 1 := by
    rw [FT_eq, SchwartzMap.fourier_coe, fourier_eq']
    --> ⊢ ∫ (v : Space), Complex.exp (↑(-2 * π * inner ℝ v 0) * Complex.I) • (toC (gs s a)) v = 1
    simp [toC_apply, gs_apply hs, integral_complex_ofReal, int_nG hs]
  generalize (nd s 0 * (π / ((s⁻¹ : ℝ) : ℂ)) ^ (Module.finrank ℝ Space / 2 : ℂ)) = z at H
  --> z : ℂ;  H : ∀ (x : Space), (FT (gs s a)) x = z * …
  have : z = 1 := by simpa [H] using h0
  rw [H, this, one_mul]

lemma HF_gs {s : ℝ} (hs : 0 < s) (a) : HF (gs s a) fun τ => gs (s + τ) a := fun τ hτ x => by
  --> ⊢ (FT ((fun τ => gs (s + τ) a) τ)) x = ↑(rexp (-(π ^ 2 * ‖x‖ ^ 2) * τ)) * (FT (gs s a)) x
  rw [FT_gs hs, FT_gs (add_pos hs hτ), mul_add, exp_add, Complex.ofReal_mul]; /-> ⊢ ↑(rexp (-(π ^ 2 * ‖x‖ ^ 2) * s)) * ↑(rexp (-(π ^ 2 * ‖x‖ ^ 2) * τ)) * Complex.exp (↑(-2 * π * inner ℝ a x) * Complex.I) = ↑(rexp (-(π ^ 2 * ‖x‖ ^ 2) * τ)) * (↑(rexp (-(π ^ 2 * ‖x‖ ^ 2) * s)) * Complex.exp (↑(-2 * π * inner ℝ a x) * Complex.I)) -/ ring

lemma HF.Cg {r q} (h : HF r q) (g : SS) : Cg r g = π * ∫ τ in Set.Ioi 0, ip (q τ) g := by
  have hv : ∀ x : Space, x ≠ 0 → ∫ τ in Set.Ioi 0, exp (-(π ^ 2 * ‖x‖ ^ 2) * τ) = (π ^ 2)⁻¹ * (1 / ‖x‖ ^ 2) := by
    intro x hx
    --> x : Space;  hx : x ≠ 0
    rw [integral_exp_mul_Ioi (by rw [neg_lt_zero]; positivity)]; simp; /-> ⊢ (‖x‖ ^ 2)⁻¹ * (π ^ 2)⁻¹ = (π ^ 2)⁻¹ * (‖x‖ ^ 2)⁻¹ -/ ring
  have hI : Integrable (Function.uncurry fun (x : Space) τ => exp (-(π ^ 2 * ‖x‖ ^ 2) * τ) * fp r g x)
      (volume.prod (volume.restrict (Set.Ioi 0))) := by
    have := (fp r g).continuous
    --> this : Continuous ⇑(fp r g)
    rw [integrable_prod_iff (by apply Continuous.aestronglyMeasurable; unfold Function.uncurry; /-> ⊢ Continuous fun a => (fun x τ => rexp (-(π ^ 2 * ‖x‖ ^ 2) * τ) * (fp r g) x) a.1 a.2 -/ fun_prop)]
    --> ⊢ (∀ᵐ (x : Space), Integrable (fun y => Function.uncurry (fun x τ => …) (x, y)) (volume.restrict (Set.Ioi 0))) ∧ Integrable (fun x => ∫ (y : ℝ) in Set.Ioi 0, ‖Function.uncurry (fun x τ => rexp (-(π ^ 2 * ‖x‖ ^ 2) * τ) * (fp r g) x) (x, y)‖) volume
    constructor
    --> ⊢ ∀ᵐ (x : Space), …
    · filter_upwards [Measure.ae_ne volume (0 : Space)] with x hx
      --> x : Space;  hx : x ≠ 0
      exact (exp_neg_integrableOn_Ioi 0 (b := π ^ 2 * ‖x‖ ^ 2) (by positivity)).mul_const (fp r g x)
    --> ⊢ Integrable (fun x => ∫ (y : ℝ) in Set.Ioi 0, ‖Function.uncurry (fun x τ => rexp (-(π ^ 2 * ‖x‖ ^ 2) * τ) * (fp r g) x) (x, y)‖) volume
    · refine ((adm2.int (fp r g)).abs.const_mul (π ^ 2)⁻¹).congr ?_
      --> ⊢ (fun x => (π ^ 2)⁻¹ * |1 / ‖x‖ ^ 2 * (fp r g) x|) =ᵐ[volume] fun x => …
      filter_upwards [Measure.ae_ne volume (0 : Space)] with x hx
      --> x : Space;  hx : x ≠ 0
      --> ⊢ (π ^ 2)⁻¹ * |1 / ‖x‖ ^ 2 * (fp r g) x| = ∫ (y : ℝ) in Set.Ioi 0, ‖Function.uncurry (fun x τ => rexp (-(π ^ 2 * ‖x‖ ^ 2) * τ) * (fp r g) x) (x, y)‖
      simp only [Function.uncurry, norm_mul, norm_eq_abs, abs_exp, integral_mul_const, hv x hx]
      --> ⊢ (π ^ 2)⁻¹ * |1 / ‖x‖ ^ 2 * (fp r g) x| = (π ^ 2)⁻¹ * (1 / ‖x‖ ^ 2) * |(fp r g) x|
      simp [mul_assoc]
  rw [setIntegral_congr_fun measurableSet_Ioi (g := fun τ => ∫ x : Space, exp (-(π ^ 2 * ‖x‖ ^ 2) * τ) * fp r g x)]
  --> ⊢ Pf.Cg r g = π * ∫ (x : ℝ) in Set.Ioi 0, ∫ (x_1 : Space), rexp (-(π ^ 2 * ‖x_1‖ ^ 2) * x) * (fp r g) x_1 ∂volume
  · rw [← integral_integral_swap hI, Pf.Cg, ← integral_const_mul, ← integral_const_mul]
    --> ⊢ ∫ (a : Space), π⁻¹ * (1 / ‖a‖ ^ 2 * (fp r g) a) = ∫ (a : Space), π * ∫ (y : ℝ) in Set.Ioi 0, rexp (-(π ^ 2 * ‖a‖ ^ 2) * y) * (fp r g) a
    apply integral_congr_ae
    --> ⊢ (fun a => π⁻¹ * (1 / ‖a‖ ^ 2 * (fp r g) a)) =ᵐ[volume] fun a => …
    filter_upwards [Measure.ae_ne volume (0 : Space)] with x hx
    --> x : Space;  hx : x ≠ 0
    --> ⊢ π⁻¹ * (1 / ‖x‖ ^ 2 * (fp r g) x) = π * ∫ (y : ℝ) in Set.Ioi 0, rexp (-(π ^ 2 * ‖x‖ ^ 2) * y) * (fp r g) x
    rw [integral_mul_const, hv x hx]; /-> ⊢ π⁻¹ * (1 / ‖x‖ ^ 2 * (fp r g) x) = π * ((π ^ 2)⁻¹ * (1 / ‖x‖ ^ 2) * (fp r g) x) -/ field_simp
  --> ⊢ Set.EqOn (fun τ => ip (q τ) g) (fun τ => ∫ (x : Space), rexp (-(π ^ 2 * ‖x‖ ^ 2) * τ) * (fp r g) x) (Set.Ioi 0)
  · intro τ hτ
    --> τ : ℝ;  hτ : τ ∈ Set.Ioi 0
    --> ⊢ (fun τ => ip (q τ) g) τ = (fun τ => ∫ (x : Space), rexp (-(π ^ 2 * ‖x‖ ^ 2) * τ) * (fp r g) x) τ
    simp only [← planch]; congr 1; ext x
    --> x : Space  ⊢ (fp (q τ) g) x = rexp (-(π ^ 2 * ‖x‖ ^ 2) * τ) * (fp r g) x
    simp only [fp_apply, h τ hτ, Complex.re_ofReal_mul, Complex.im_ofReal_mul]; /-> ⊢ rexp (-(π ^ 2 * ‖x‖ ^ 2) * τ) * ((FT r) x).re * ((FT g) x).re + rexp (-(π ^ 2 * ‖x‖ ^ 2) * τ) * ((FT r) x).im * ((FT g) x).im = rexp (-(π ^ 2 * ‖x‖ ^ 2) * τ) * (((FT r) x).re * ((FT g) x).re + ((FT r) x).im * ((FT g) x).im) -/ ring

section
variable {s t : ℝ} (hs : 0 < s) (ht : 0 < t) (a b : Space)
include hs ht
lemma Cg_gs : Cg (gs s a) (gs t b) = cG (s + t) (a - b) := by
  rw [(HF_gs hs a).Cg, cG]; congr 1
  --> ⊢ ∫ (τ : ℝ) in Set.Ioi 0, ip (gs (s + τ) a) (gs t b) = ∫ (τ : ℝ) in Set.Ioi 0, nG (s + t + τ) (a - b)
  exact setIntegral_congr_fun measurableSet_Ioi fun τ hτ => by rw [ip_gs (add_pos hs hτ) ht, add_right_comm]

lemma Cg_Dgs (k) : Cg (D k (gs s a)) (gs t b) = 2 * (a k - b k) * cf 1 (s + t) (‖a - b‖ ^ 2) := by
  rw [((HF_gs hs a).D k).Cg, ← (cf_int 1 (add_pos hs ht) _).2, mul_left_comm, ← integral_const_mul (2 * _)]; congr 1
  --> ⊢ ∫ (τ : ℝ) in Set.Ioi 0, ip ((D k) (gs (s + τ) a)) (gs t b) = ∫ (a_1 : ℝ) in Set.Ioi 0, 2 * (a.ofLp k - b.ofLp k) * (nd (s + t + a_1) (‖a - b‖ ^ 2) / (s + t + a_1) ^ 1)
  exact setIntegral_congr_fun measurableSet_Ioi fun τ hτ => by rw [ip_Dgs (add_pos hs hτ) ht, add_right_comm, pow_one]; /-> τ : ℝ;  hτ : τ ∈ Set.Ioi 0  ⊢ 2 * (a.ofLp k - b.ofLp k) * (nG (s + t + τ) (a - b) / (s + t + τ)) = 2 * (a.ofLp k - b.ofLp k) * (nd (s + t + τ) (‖a - b‖ ^ 2) / (s + t + τ)) -/ rfl

lemma Cg_DDgs (k l) : Cg (D k (gs s a)) (D l (gs t b)) = 2 * (if l = k then 1 else 0) * cf 1 (s + t) (‖a - b‖ ^ 2) -
    4 * (a k - b k) * (a l - b l) * cf 2 (s + t) (‖a - b‖ ^ 2) := by
  have h := fun n => cf_int n (add_pos hs ht) (‖a - b‖ ^ 2)
  --> h : ∀ (n : ℕ), IntegrableOn (fun τ => nd (s + t + τ) (‖a - b‖ ^ 2) / (s + t + τ) ^ n) (Set.Ioi 0) volume ∧ π * ∫ (τ : ℝ) in Set.Ioi 0, nd (s + t + τ) (‖a - b‖ ^ 2) / (s + t + τ) ^ n = cf n (s + t) (‖a - b‖ ^ 2)
  rw [((HF_gs hs a).D k).Cg, ← (h 1).2, ← (h 2).2, mul_left_comm _ π, mul_left_comm _ π, ← mul_sub,
    ← integral_const_mul (2 * _), ← integral_const_mul (4 * _ * _), ← integral_sub ((h 1).1.const_mul _) ((h 2).1.const_mul _)]
  --> ⊢ π * ∫ (τ : ℝ) in Set.Ioi 0, ip ((D k) (gs (s + τ) a)) ((D l) (gs t b)) = π * ∫ (a_1 : ℝ) in Set.Ioi 0, (2 * if l = k then 1 else 0) * (nd (s + t + a_1) (‖a - b‖ ^ 2) / (s + t + a_1) ^ 1) - … * (nd (s + t + a_1) (‖a - b‖ ^ 2) / (s + t + a_1) ^ 2)
  congr 1
  --> ⊢ ∫ (τ : ℝ) in Set.Ioi 0, ip ((D k) (gs (s + τ) a)) ((D l) (gs t b)) = ∫ (a_1 : ℝ) in Set.Ioi 0, (2 * if l = k then 1 else 0) * (nd (s + t + a_1) (‖a - b‖ ^ 2) / (s + t + a_1) ^ 1) - 4 * (a.ofLp k - b.ofLp k) * (a.ofLp l - b.ofLp l) * (nd (s + t + a_1) (‖a - b‖ ^ 2) / (s + t + a_1) ^ 2)
  exact setIntegral_congr_fun measurableSet_Ioi fun τ hτ => by rw [ip_DDgs (add_pos hs hτ) ht, add_right_comm, pow_one]; /-> τ : ℝ;  hτ : τ ∈ Set.Ioi 0  ⊢ (2 * if l = k then 1 else 0) * (nG (s + t + τ) (a - b) / (s + t + τ)) - … * (nG (s + t + τ) (a - b) / (s + t + τ) ^ 2) = (2 * if l = k then 1 else 0) * (nd (s + t + τ) (‖a - b‖ ^ 2) / (s + t + τ)) - 4 * (a.ofLp k - b.ofLp k) * (a.ofLp l - b.ofLp l) * (nd (s + t + τ) (‖a - b‖ ^ 2) / (s + t + τ) ^ 2) -/ rfl
end

/-! Gaussian Poincaré inequality -/
open ProbabilityTheory

def BM {X} [MeasurableSpace X] (F : X → ℝ) : Prop := Measurable F ∧ ∃ C, ∀ x, |F x| ≤ C

section
variable {X Y : Type} [MeasurableSpace X] [MeasurableSpace Y]
lemma BM.int {F : X → ℝ} (h : BM F) {μ : Measure X} [IsFiniteMeasure μ] : Integrable F μ :=
  h.2.elim fun C hC => (integrable_const C).mono' h.1.aestronglyMeasurable (ae_of_all _ hC)
lemma BM.const (c : ℝ) : BM fun _ : X => c := ⟨measurable_const, _, fun _ => le_rfl⟩
lemma BM.mul {F G : X → ℝ} : BM F → BM G → BM fun x => F x * G x := fun ⟨m, C, h⟩ ⟨m', C', h'⟩ =>
  ⟨m.mul m', C * C', fun x => by rw [abs_mul]; exact mul_le_mul (h x) (h' x) (abs_nonneg _) ((abs_nonneg _).trans (h x))⟩
lemma BM.add {F G : X → ℝ} : BM F → BM G → BM fun x => F x + G x := fun ⟨m, C, h⟩ ⟨m', C', h'⟩ =>
  ⟨m.add m', C + C', fun x => (abs_add_le _ _).trans (add_le_add (h x) (h' x))⟩
lemma BM.comp {F : X → ℝ} (h : BM F) {g : Y → X} (hg : Measurable g) : BM fun y => F (g y) :=
  ⟨h.1.comp hg, h.2.imp fun _ h _ => h _⟩

def Po (μ : Measure X) (F G : X → ℝ) : Prop := ∫ x, F x * F x ∂μ ≤ (∫ x, F x ∂μ) ^ 2 + ∫ x, G x ∂μ

lemma var_le {F G : X → ℝ} (hF : BM F) (hG : BM G) (μ : Measure X) [IsProbabilityMeasure μ] (c : ℝ) :
    2 * ∫ x, F x * G x ∂μ + 2 * c * ∫ x, G x ∂μ ≤ ∫ x, F x * F x ∂μ + ∫ x, G x * G x ∂μ + 2 * c * ∫ x, F x ∂μ + c ^ 2 := by
  have a1 := (BM.const 2).mul (hF.mul hG); have a2 := (BM.const (2 * c)).mul hG
  --> a1 : BM fun x => 2 * (F x * G x);  a2 : BM fun x => 2 * c * G x
  have b1 := hF.mul hF; have b2 := hG.mul hG; have b3 := (BM.const (2 * c)).mul hF; have b4 := BM.const (X := X) (c ^ 2)
  --> b1 : BM fun x => F x * F x;  b2 : BM fun x => G x * G x;  b3 : BM fun x => 2 * c * F x
  --> b4 : BM fun x => c ^ 2
  have := integral_mono (μ := μ) (a1.add a2).int (((b1.add b2).add b3).add b4).int fun x => by
    --> x : X  ⊢ 2 * (F x * G x) + 2 * c * G x ≤ F x * F x + G x * G x + 2 * c * F x + c ^ 2
    nlinarith [sq_nonneg (F x - G x + c)]
  --> this : ∫ (x : X), 2 * (F x * G x) + 2 * c * G x ∂μ ≤ ∫ (x : X), F x * F x + G x * G x + 2 * c * F x + c ^ 2 ∂μ
  rw [integral_add a1.int a2.int, integral_add ((b1.add b2).add b3).int b4.int, integral_add (b1.add b2).int b3.int,
    integral_add b1.int b2.int] at this
  --> this : ∫ (a : X), 2 * (F a * G a) ∂μ + ∫ (a : X), 2 * c * G a ∂μ ≤ ∫ (a : X), F a * F a ∂μ + ∫ (a : X), G a * G a ∂μ + ∫ (a : X), 2 * c * F a ∂μ + ∫ (a : X), c ^ 2 ∂μ
  simpa [integral_const_mul] using this

lemma Po.prod {μ : Measure X} {ν : Measure Y} [IsProbabilityMeasure μ] [IsProbabilityMeasure ν] {F G H : X × Y → ℝ}
    (hF : BM F) (hG : BM G) (hH : BM H) (h1 : ∀ y, Po μ (fun x => F (x, y)) fun x => G (x, y))
    (h2 : ∀ x, Po ν (fun y => F (x, y)) fun y => H (x, y)) : Po (μ.prod ν) F fun z => G z + H z := by
  set m := fun x => ∫ y, F (x, y) ∂ν with hm
  have bm : BM m := ⟨(hF.1.stronglyMeasurable.integral_prod_right' (ν := ν)).measurable, hF.2.imp fun C h x => by
    --> C : ℝ;  h : ∀ (x : X × Y), |F x| ≤ C;  x : X  ⊢ |m x| ≤ C
    simpa using norm_integral_le_of_norm_le_const (μ := ν) (f := fun y => F (x, y)) (ae_of_all _ fun y => h (x, y))⟩
  have I : ∀ {F : X × Y → ℝ}, BM F → Integrable F (μ.prod ν) := fun h => h.int
  have a : ∫ z, F z * F z ∂μ.prod ν ≤ ∫ x, m x * m x ∂μ + ∫ z, H z ∂μ.prod ν := by
    rw [integral_prod _ (hF.mul hF).int, integral_prod _ hH.int, ← integral_add (bm.mul bm).int (I hH).integral_prod_left]
    --> ⊢ ∫ (x : X), ∫ (y : Y), F (x, y) * F (x, y) ∂ν ∂μ ≤ ∫ (a : X), m a * m a + ∫ (y : Y), H (a, y) ∂ν ∂μ
    exact integral_mono (I (hF.mul hF)).integral_prod_left ((bm.mul bm).int.add (I hH).integral_prod_left) fun x => by
      --> x : X  ⊢ ∫ (y : Y), F (x, y) * F (x, y) ∂ν ≤ m x * m x + ∫ (y : Y), H (x, y) ∂ν
      simpa [Po, sq] using h2 x
  have mF := I ((bm.comp measurable_fst).mul hF)
  --> mF : Integrable (fun x => m x.1 * F x) (μ.prod ν)
  set M := ∫ x, m x ∂μ
  have e1 : ∫ z, F z ∂μ.prod ν = M := integral_prod _ hF.int
  have e2 : ∫ z, m z.1 * F z ∂μ.prod ν = ∫ x, m x * m x ∂μ := by rw [integral_prod _ mF]; simp only [integral_const_mul]; /-> ⊢ ∫ (x : X), m x * ∫ (a : Y), F (x, a) ∂ν ∂μ = ∫ (x : X), m x * m x ∂μ -/ rfl
  have i2 := (I hG).integral_prod_right.fun_add ((I hF).integral_prod_right.const_mul (2 * M))
  --> i2 : Integrable (fun i => ∫ (x : X), G (x, i) ∂μ + 2 * M * ∫ (x : X), F (x, i) ∂μ) ν
  have b := integral_mono (mF.integral_prod_right.const_mul 2) (i2.fun_add (integrable_const (∫ x, m x * m x ∂μ - M ^ 2))) fun y => by
    --> y : Y
    --> ⊢ 2 * ∫ (x : X), m (x, y).1 * F (x, y) ∂μ ≤ ∫ (x : X), G (x, y) ∂μ + 2 * M * ∫ (x : X), F (x, y) ∂μ + (∫ (x : X), m x * m x ∂μ - M ^ 2)
    have := var_le bm (hF.comp (measurable_prodMk_right (y := y))) μ (∫ x, F (x, y) ∂μ - M)
    --> this : 2 * ∫ (x : X), m x * F (x, y) ∂μ + 2 * (∫ (x : X), F (x, y) ∂μ - M) * ∫ (x : X), F (x, y) ∂μ ≤ ∫ (x : X), m x * m x ∂μ + ∫ (x : X), F (x, y) * F (x, y) ∂μ + 2 * (∫ (x : X), F (x, y) ∂μ - M) * ∫ (x : X), m x ∂μ + (∫ (x : X), F (x, y) ∂μ - M) ^ 2
    have h := h1 y
    --> h : Po μ (fun x => F (x, y)) fun x => G (x, y)
    simp only [Po] at h ⊢
    --> h : ∫ (x : X), F (x, y) * F (x, y) ∂μ ≤ (∫ (x : X), F (x, y) ∂μ) ^ 2 + ∫ (x : X), G (x, y) ∂μ
    --> ⊢ 2 * ∫ (x : X), m x * F (x, y) ∂μ ≤ …
    nlinarith
  --> b : ∫ (x : Y), 2 * ∫ (x_1 : X), m (x_1, x).1 * F (x_1, x) ∂μ ∂ν ≤ ∫ (x : Y), ∫ (x_1 : X), G (x_1, x) ∂μ + 2 * M * ∫ (x_1 : X), F (x_1, x) ∂μ + (∫ (x : X), m x * m x ∂μ - M ^ 2) ∂ν
  rw [integral_add i2 (integrable_const _), integral_add (I hG).integral_prod_right ((I hF).integral_prod_right.const_mul (2 * M)),
    integral_const_mul, integral_const_mul, ← integral_prod_symm _ mF, ← integral_prod_symm _ hF.int, ← integral_prod_symm _ hG.int, e1, e2] at b
  --> b : 2 * ∫ (x : X), m x * m x ∂μ ≤ ∫ (z : X × Y), G z ∂μ.prod ν + 2 * M * M + ∫ (a : Y), ∫ (x : X), m x * m x ∂μ - M ^ 2 ∂ν
  simp only [integral_const, probReal_univ, one_smul] at b
  --> b : 2 * ∫ (x : X), m x * m x ∂μ ≤ ∫ (z : X × Y), G z ∂μ.prod ν + 2 * M * M + (∫ (x : X), m x * m x ∂μ - M ^ 2)
  rw [Po, integral_add hG.int hH.int, e1]; /-> ⊢ ∫ (x : X × Y), F x * F x ∂μ.prod ν ≤ M ^ 2 + (∫ (a : X × Y), G a ∂μ.prod ν + ∫ (a : X × Y), H a ∂μ.prod ν) -/ nlinarith
end

lemma Po1 {v : NNReal} (hv : v ≠ 0) (c : ℝ) {h d : ℝ → ℝ} (hd : ∀ x, HasDerivAt h (d x) x) (cd : Continuous d)
    (bh : BM h) (bd : BM d) : Po (gaussianReal c v) h fun x => v * (d x * d x) := by
  set F := fun x => ∫ t in c..x, d t * d t with hF
  have dF : ∀ x, HasDerivAt F (d x * d x) x := fun x => ((cd.mul cd).integral_hasStrictDerivAt c x).hasDerivAt
  have cF : Continuous F := continuous_iff_continuousAt.2 fun x => (dF x).continuousAt
  have key : ∀ x, (h x - h c) ^ 2 ≤ (x - c) * F x := by
    intro x
    --> x : ℝ
    by_cases hx : x = c
    --> hx : x = c
    · simp [hx]
    --> hx : ¬x = c
    obtain ⟨m, hm⟩ : ∃ m, h x = h c + m * (x - c) := ⟨(h x - h c) / (x - c), by field_simp [sub_ne_zero.2 hx]; /-> ⊢ h x = h c + (h x - h c) -/ ring⟩
    have mono : Monotone fun t => F t - 2 * m * h t + m ^ 2 * t :=
      monotone_of_hasDerivAt_nonneg (fun t => ((dF t).fun_sub ((hd t).const_mul _)).fun_add ((hasDerivAt_id' t).const_mul _))
        fun t => by simp only [Pi.zero_apply]; /-> t : ℝ  ⊢ 0 ≤ d t * d t - 2 * m * d t + m ^ 2 * 1 -/ nlinarith [sq_nonneg (d t - m)]
    have F0 : F c = 0 := by simp [F]
    rcases le_total x c with k | k <;> have := mono k <;> simp only [F0, hm] at this ⊢ <;> nlinarith
  have m1 : MemLp (fun x => x - c) 2 (gaussianReal c v) := (memLp_id_gaussianReal 2).sub (memLp_const c)
  obtain ⟨C, hC⟩ := (bd.mul bd).2
  --> C : ℝ;  hC : ∀ (x : ℝ), |(fun x => d x * d x) x| ≤ C
  have m2 : MemLp F 2 (gaussianReal c v) := m1.of_le_mul (c := C) cF.aestronglyMeasurable
    (ae_of_all _ fun x => intervalIntegral.norm_integral_le_of_norm_le_const fun t _ => hC t)
  have i3 : Integrable (fun x => (x - c) * F x) (gaussianReal c v) := m1.integrable_mul m2
  have tr : ∀ {f : ℝ → ℝ}, Integrable f (gaussianReal c v) → Integrable fun x => f x * gaussianPDFReal c v x := by
    intro f hf
    --> f : ℝ → ℝ;  hf : Integrable f (gaussianReal c v)
    rw [gaussianReal_of_var_ne_zero _ hv, integrable_withDensity_iff (measurable_gaussianPDF _ _) (ae_of_all _ fun _ => gaussianPDF_lt_top)] at hf
    --> hf : Integrable (fun x => f x * (gaussianPDF c v x).toReal) ℙ
    simpa using hf
  have v0 : (v : ℝ) ≠ 0 := by exact_mod_cast hv
  have dp : ∀ x, HasDerivAt (fun x => v * gaussianPDFReal c v x) (-((x - c) * gaussianPDFReal c v x)) x := by
    intro x; unfold gaussianPDFReal
    --> x : ℝ
    --> ⊢ HasDerivAt (fun x => ↑v * ((√(2 * π * ↑v))⁻¹ * rexp (-(x - c) ^ 2 / (2 * ↑v)))) (-((x - c) * ((√(2 * π * ↑v))⁻¹ * rexp (-(x - c) ^ 2 / (2 * ↑v))))) x
    refine (((((((hasDerivAt_id' x).sub_const c).fun_pow 2).fun_neg.div_const _).exp).const_mul _).const_mul _).congr_deriv ?_
    --> ⊢ ↑v * ((√(2 * π * ↑v))⁻¹ * (rexp (-(x - c) ^ 2 / (2 * ↑v)) * (-(↑2 * (x - c) ^ (2 - 1) * 1) / (2 * ↑v)))) = -…
    generalize (√(2 * π * v))⁻¹ = z
    --> z : ℝ  ⊢ ↑v * (z * …) = -((x - c) * (z * rexp (-(x - c) ^ 2 / (2 * ↑v))))
    field_simp; /-> ⊢ -(z * ↑2 * (x - c) ^ (2 - 1)) = -(z * (x - c) * 2) -/ ring
  have i4 := ((BM.const v).mul (bd.mul bd)).int (μ := gaussianReal c v)
  --> i4 : Integrable (fun x => ↑v * (d x * d x)) (gaussianReal c v)
  have st := integral_eq_zero_of_hasDerivAt_of_integrable (f := fun x => F x * (v * gaussianPDFReal c v x))
    (fun x => ((dF x).fun_mul (dp x)).congr_deriv (by simp only [Pi.sub_apply]; ring)) ((tr i4).sub (tr i3))
    (by simpa only [mul_assoc] using tr ((m2.integrable (by norm_num)).mul_const (v : ℝ)))
  --> st : ∫ (x : ℝ), ((fun x => ↑v * (d x * d x) * gaussianPDFReal c v x) - fun x => (x - c) * F x * gaussianPDFReal c v x) x = 0
  rw [integral_sub' (tr i4) (tr i3), sub_eq_zero] at st
  --> st : ∫ (a : ℝ), ↑v * (d a * d a) * gaussianPDFReal c v a ∂ℙ = ∫ (a : ℝ), (a - c) * F a * gaussianPDFReal c v a ∂ℙ
  have st' : ∫ x, v * (d x * d x) ∂gaussianReal c v = ∫ x, (x - c) * F x ∂gaussianReal c v := by
    simpa only [integral_gaussianReal_eq_integral_smul hv, smul_eq_mul, mul_comm (gaussianPDFReal _ _ _)] using st
  have b1 := (BM.const (2 * h c)).mul bh
  --> b1 : BM fun x => 2 * h c * h x
  have := integral_mono ((bh.mul bh).add (BM.const (h c ^ 2))).int (i3.fun_add b1.int) fun x => by nlinarith [key x]
  --> this : ∫ (x : ℝ), h x * h x + h c ^ 2 ∂gaussianReal c v ≤ ∫ (x : ℝ), (x - c) * F x + 2 * h c * h x ∂gaussianReal c v
  rw [integral_add (bh.mul bh).int (integrable_const _), integral_add i3 b1.int, integral_const_mul] at this
  --> this : ∫ (a : ℝ), h a * h a ∂gaussianReal c v + ∫ (a : ℝ), h c ^ 2 ∂gaussianReal c v ≤ ∫ (a : ℝ), (a - c) * F a ∂gaussianReal c v + 2 * h c * ∫ (a : ℝ), h a ∂gaussianReal c v
  simp only [integral_const, probReal_univ, one_smul] at this
  --> this : … + h c ^ 2 ≤ …
  rw [Po, st']; /-> ⊢ ∫ (x : ℝ), h x * h x ∂gaussianReal c v ≤ (∫ (x : ℝ), h x ∂gaussianReal c v) ^ 2 + ∫ (x : ℝ), (x - c) * F x ∂gaussianReal c v -/ nlinarith [sq_nonneg (∫ x, h x ∂gaussianReal c v - h c)]

def tri : ℝ × ℝ × ℝ ≃ᵐ Space :=
  (((MeasurableEquiv.refl ℝ).prodCongr MeasurableEquiv.finTwoArrow.symm).trans
    (MeasurableEquiv.piFinSuccAbove (fun _ : Fin 3 => ℝ) 0).symm).trans (MeasurableEquiv.toLp 2 _)
lemma tri_mp : MeasurePreserving tri :=
  (PiLp.volume_preserving_toLp (Fin 3)).comp ((volume_preserving_piFinSuccAbove (fun _ : Fin 3 => ℝ) 0).symm.comp
    ((MeasurePreserving.id volume).prod (volume_preserving_finTwoArrow ℝ).symm))
lemma tri_apply (z) : tri z = !₂[z.1, z.2.1, z.2.2] := by ext i; fin_cases i <;> rfl

lemma poincare {s : ℝ} (hs : 0 < s) (a : Space) (f : SS) :
    pot (gs s a) f f ≤ ip (gs s a) f ^ 2 + s / 2 * ∑ k, pot (gs s a) (D k f) (D k f) := by
  obtain ⟨v, hv⟩ : ∃ v : NNReal, (v : ℝ) = s / 2 := ⟨⟨s / 2, by positivity⟩, rfl⟩
  have v0 : v ≠ 0 := by rintro rfl; simp at hv; /-> hv : 0 = s / 2  ⊢ False -/ linarith
  have tr : ∀ H : Space → ℝ, ∫ z, H (tri z) ∂(gaussianReal (a 0) v).prod ((gaussianReal (a 1) v).prod (gaussianReal (a 2) v)) = ∫ x, gs s a x * H x := by
    intro H
    --> H : Space → ℝ
    simp only [gaussianReal_of_var_ne_zero _ v0]
    --> ⊢ ∫ (z : ℝ × ℝ × ℝ), H (tri z) ∂(ℙ.withDensity (gaussianPDF (a.ofLp 0) v)).prod ((ℙ.withDensity (gaussianPDF (a.ofLp 1) v)).prod (ℙ.withDensity (gaussianPDF (a.ofLp 2) v))) = ∫ (x : Space), (gs s a) x * H x
    rw [prod_withDensity (by fun_prop) (by fun_prop), prod_withDensity (by fun_prop) (by fun_prop),
      integral_withDensity_eq_integral_toReal_smul (by fun_prop) (ae_of_all _ fun _ =>
        ENNReal.mul_lt_top gaussianPDF_lt_top (ENNReal.mul_lt_top gaussianPDF_lt_top gaussianPDF_lt_top)), ← tri_mp.integral_comp']
    --> ⊢ ∫ (x : ℝ × ℝ × ℝ), (gaussianPDF (a.ofLp 0) v x.1 * (gaussianPDF (a.ofLp 1) v x.2.1 * gaussianPDF (a.ofLp 2) v x.2.2)).toReal • H (tri x) ∂ℙ.prod (ℙ.prod ℙ) = ∫ (x : ℝ × ℝ × ℝ), (gs s a) (tri x) * H (tri x) ∂ℙ
    congr 1; ext z
    --> z : ℝ × ℝ × ℝ
    --> ⊢ (gaussianPDF (a.ofLp 0) v z.1 * (gaussianPDF (a.ofLp 1) v z.2.1 * gaussianPDF (a.ofLp 2) v z.2.2)).toReal • H (tri z) = (gs s a) (tri z) * H (tri z)
    simp only [ENNReal.toReal_mul, toReal_gaussianPDF, smul_eq_mul, gs_apply hs, nG, nd, nsq, gaussianPDFReal, hv]
    --> ⊢ (√(2 * π * (s / 2)))⁻¹ * rexp (-(z.1 - a.ofLp 0) ^ 2 / (2 * (s / 2))) * ((√(2 * π * (s / 2)))⁻¹ * rexp (-(z.2.1 - a.ofLp 1) ^ 2 / (2 * (s / 2))) * ((√(2 * π * (s / 2)))⁻¹ * rexp (-(z.2.2 - a.ofLp 2) ^ 2 / (2 * (s / 2))))) * H (tri z) = rexp (-((tri z - a).ofLp 0 ^ 2 + (tri z - a).ofLp 1 ^ 2 + (tri z - a).ofLp 2 ^ 2) / s) / (π * s * √(π * s)) * H (tri z)
    congr 1
    --> ⊢ (√(2 * π * (s / 2)))⁻¹ * rexp (-(z.1 - a.ofLp 0) ^ 2 / (2 * (s / 2))) * ((√(2 * π * (s / 2)))⁻¹ * rexp (-(z.2.1 - a.ofLp 1) ^ 2 / (2 * (s / 2))) * ((√(2 * π * (s / 2)))⁻¹ * rexp (-(z.2.2 - a.ofLp 2) ^ 2 / (2 * (s / 2))))) = rexp (-((tri z - a).ofLp 0 ^ 2 + (tri z - a).ofLp 1 ^ 2 + (tri z - a).ofLp 2 ^ 2) / s) / (π * s * √(π * s))
    rw [show 2 * π * (s / 2) = π * s by ring, show 2 * (s / 2) = s by ring]
    --> ⊢ (√(π * s))⁻¹ * rexp (-(z.1 - a.ofLp 0) ^ 2 / s) * ((√(π * s))⁻¹ * rexp (-(z.2.1 - a.ofLp 1) ^ 2 / s) * ((√(π * s))⁻¹ * rexp (-(z.2.2 - a.ofLp 2) ^ 2 / s))) = …
    have := mul_self_sqrt (show 0 ≤ π * s by positivity)
    --> this : √(π * s) * √(π * s) = π * s
    generalize √(π * s) = q at this
    --> q : ℝ;  this : q * q = π * s
    --> ⊢ q⁻¹ * rexp (-(z.1 - a.ofLp 0) ^ 2 / s) * (q⁻¹ * rexp (-(z.2.1 - a.ofLp 1) ^ 2 / s) * (q⁻¹ * rexp (-(z.2.2 - a.ofLp 2) ^ 2 / s))) = … / (π * s * q)
    simp only [← this, neg_add, add_div, exp_add]
    --> ⊢ … = rexp (-(tri z - a).ofLp 0 ^ 2 / s) * rexp (-(tri z - a).ofLp 1 ^ 2 / s) * rexp (-(tri z - a).ofLp 2 ^ 2 / s) / (q * q * q)
    simp [tri_apply]; /-> ⊢ … = rexp (-(z.1 - a.ofLp 0) ^ 2 / s) * rexp (-(z.2.1 - a.ofLp 1) ^ 2 / s) * rexp (-(z.2.2 - a.ofLp 2) ^ 2 / s) / (q * q * q) -/ ring
  have bs : ∀ g : SS, BM g := fun g => ⟨g.continuous.measurable, ss_bdd g⟩
  have one : ∀ k c (p : ℝ → Space), (∀ t, p t = p 0 + t • EuclideanSpace.single k 1) →
      Po (gaussianReal c v) (fun t => f (p t)) fun t => v * (D k f (p t) * D k f (p t)) := by
    intro k c p hp
    --> k : Fin 3;  c : ℝ;  p : ℝ → Space;  hp : ∀ (t : ℝ), p t = p 0 + t • EuclideanSpace.single k 1
    rw [funext hp]
    --> ⊢ Po (gaussianReal c v) (fun t => f ((fun x => p 0 + x • EuclideanSpace.single k 1) t)) fun t => ↑v * (((D k) f) ((fun x => p 0 + x • EuclideanSpace.single k 1) t) * ((D k) f) ((fun x => p 0 + x • EuclideanSpace.single k 1) t))
    exact Po1 v0 c (line_D k f _) ((D k f).continuous.comp (by fun_prop)) ((bs _).comp (by fun_prop)) ((bs _).comp (by fun_prop))
  have bF := (bs f).comp tri.measurable
  --> bF : BM fun y => f (tri y)
  have bG := fun k => ((BM.const v).mul ((bs (D k f)).mul (bs (D k f)))).comp tri.measurable
  --> bG : ∀ (k : Fin 3), BM fun y => ↑v * (((D k) f) (tri y) * ((D k) f) (tri y))
  have := Po.prod bF (bG 0) ((bG 1).add (bG 2))
    (fun y => one 0 (a 0) (fun t => tri (t, y)) fun t => by ext i; /-> y : ℝ × ℝ;  t : ℝ;  i : Fin 3  ⊢ (tri (t, y)).ofLp i = (tri (0, y) + t • EuclideanSpace.single 0 1).ofLp i -/ fin_cases i <;> simp [tri_apply])
    fun x => Po.prod (bF.comp (measurable_prodMk_left (x := x))) ((bG 1).comp (measurable_prodMk_left (x := x))) ((bG 2).comp (measurable_prodMk_left (x := x)))
      (fun y => one 1 (a 1) (fun t => tri (x, t, y)) fun t => by ext i; /-> x y t : ℝ;  i : Fin 3  ⊢ (tri (x, t, y)).ofLp i = (tri (x, 0, y) + t • EuclideanSpace.single 1 1).ofLp i -/ fin_cases i <;> simp [tri_apply])
      (fun y => one 2 (a 2) (fun t => tri (x, y, t)) fun t => by ext i; /-> x y t : ℝ;  i : Fin 3  ⊢ (tri (x, y, t)).ofLp i = (tri (x, y, 0) + t • EuclideanSpace.single 2 1).ofLp i -/ fin_cases i <;> simp [tri_apply])
  --> this : Po ((gaussianReal (a.ofLp 0) v).prod ((gaussianReal (a.ofLp 1) v).prod (gaussianReal (a.ofLp 2) v))) (fun y => f (tri y)) fun z => ↑v * (((D 0) f) (tri z) * ((D 0) f) (tri z)) + (↑v * (((D 1) f) (tri z) * ((D 1) f) (tri z)) + ↑v * (((D 2) f) (tri z) * ((D 2) f) (tri z)))
  rw [Po, integral_add (bG 0).int ((bG 1).add (bG 2)).int, integral_add (bG 1).int (bG 2).int] at this
  have tr2 := fun g : SS => tr fun x => g x * g x
  --> tr2 : ∀ (g : SS), ∫ (z : ℝ × ℝ × ℝ), g (tri z) * g (tri z) ∂(gaussianReal (a.ofLp 0) v).prod ((gaussianReal (a.ofLp 1) v).prod (gaussianReal (a.ofLp 2) v)) = ∫ (x : Space), (gs s a) x * (g x * g x)
  simp only [integral_const_mul, tr2, tr f, hv] at this
  --> this : ∫ (x : Space), (gs s a) x * (f x * f x) ≤ (∫ (x : Space), (gs s a) x * f x) ^ 2 + ((s / 2 * ∫ (x : Space), (gs s a) x * (((D 0) f) x * ((D 0) f) x)) + ((s / 2 * ∫ (x : Space), (gs s a) x * (((D 1) f) x * ((D 1) f) x)) + s / 2 * ∫ (x : Space), (gs s a) x * (((D 2) f) x * ((D 2) f) x)))
  simp only [pot, ip, Fin.sum_univ_three]; /-> ⊢ ∫ (x : Space), (gs s a) x * (f x * f x) ≤ (∫ (x : Space), (gs s a) x * f x) ^ 2 + s / 2 * (((∫ (x : Space), (gs s a) x * (((D 0) f) x * ((D 0) f) x)) + ∫ (x : Space), (gs s a) x * (((D 1) f) x * ((D 1) f) x)) + ∫ (x : Space), (gs s a) x * (((D 2) f) x * ((D 2) f) x)) -/ linarith

lemma pot_gs_le {s : ℝ} (hs : 0 < s) (a : Space) (f : SS) : pot (gs s a) f f ≤ kin f f / √(π * s) := by
  have h1 := poincare hs a f
  --> h1 : pot (⇑(gs s a)) f f ≤ ip (gs s a) f ^ 2 + s / 2 * ∑ k, pot (⇑(gs s a)) ((D k) f) ((D k) f)
  have h2 : ∑ k, pot (gs s a) (D k f) (D k f) ≤ nd s 0 * kin f f := by
    rw [kin, mul_sum]; gcongr with k
    --> k : Fin 3;  a✝ : k ∈ univ  ⊢ pot (⇑(gs s a)) ((D k) f) ((D k) f) ≤ nd s 0 * ip ((D k) f) ((D k) f)
    rw [← pot_const]; /-> ⊢ pot (⇑(gs s a)) ((D k) f) ((D k) f) ≤ pot (fun x => nd s 0) ((D k) f) ((D k) f) -/ exact pot_mono (Adm.ss _) (Adm.const _) (fun x => by rw [gs_apply hs]; exact nG_le hs _) _
  have q0 : 0 < √(π * s) := by positivity
  have h3 : Cg (gs s a) (gs s a) / (4 * π) ≤ 2 / √(π * s) / (4 * 1) := by
    rw [Cg_gs hs hs, cG_eq (by positivity)]
    --> ⊢ cf 0 (s + s) (‖a - a‖ ^ 2) / (4 * π) ≤ 2 / √(π * s) / (4 * 1)
    simp only [cf, Numerics.boys, sub_self, norm_zero]; norm_num only [zero_div, neg_zero, zero_mul, exp_zero, pow_zero, intervalIntegral.integral_const, smul_eq_mul, one_mul]
    --> ⊢ 2 / √(π * (s + s)) / (4 * π) ≤ 2 / √(π * s) / 4
    gcongr <;> linarith [pi_gt_three]
  have h4 := Cg_ineq ((2 * √(π * s) * ip (gs s a) f) • gs s a) f
  --> h4 : 2 * ip ((2 * √(π * s) * ip (gs s a) f) • gs s a) f ≤ kin f f + Cg ((2 * √(π * s) * ip (gs s a) f) • gs s a) ((2 * √(π * s) * ip (gs s a) f) • gs s a) / (4 * π)
  simp only [ipB.smul, CgB.smul, CgB.smul'] at h4
  --> h4 : 2 * (2 * √(π * s) * ip (gs s a) f * ip (gs s a) f) ≤ kin f f + 2 * √(π * s) * ip (gs s a) f * (2 * √(π * s) * ip (gs s a) f * Cg (gs s a) (gs s a)) / (4 * π)
  rw [← mul_assoc (2 * _ * _), mul_div_assoc] at h4
  --> h4 : … ≤ kin f f + 2 * √(π * s) * ip (gs s a) f * (2 * √(π * s) * ip (gs s a) f) * (Cg (gs s a) (gs s a) / (4 * π))
  have h5 := h4.trans (add_le_add le_rfl (mul_le_mul_of_nonneg_left h3 (mul_self_nonneg _)))
  --> h5 : 2 * (2 * √(π * s) * ip (gs s a) f * ip (gs s a) f) ≤ kin f f + 2 * √(π * s) * ip (gs s a) f * (2 * √(π * s) * ip (gs s a) f) * (2 / √(π * s) / (4 * 1))
  have h6 : s / 2 * nd s 0 ≤ 1 / (2 * √(π * s)) := by
    simp only [nd, neg_zero, zero_div, exp_zero]; generalize √(π * s) = q at q0; field_simp; /-> q : ℝ;  q0 : 0 < q  ⊢ 1 ≤ π -/ linarith [pi_gt_three]
  generalize √(π * s) = q at *
  --> q : ℝ;  q0 : 0 < q;  h3 : Cg (gs s a) (gs s a) / (4 * π) ≤ 2 / q / (4 * 1)
  --> h4 : 2 * (2 * q * ip (gs s a) f * ip (gs s a) f) ≤ kin f f + 2 * q * ip (gs s a) f * (2 * q * ip (gs s a) f) * (Cg (gs s a) (gs s a) / (4 * π))
  --> h5 : 2 * (2 * q * ip (gs s a) f * ip (gs s a) f) ≤ kin f f + 2 * q * ip (gs s a) f * (2 * q * ip (gs s a) f) * (2 / q / (4 * 1))
  --> h6 : s / 2 * nd s 0 ≤ 1 / (2 * q)  ⊢ pot (⇑(gs s a)) f f ≤ kin f f / q
  have h7 : ip (gs s a) f ^ 2 ≤ 1 / (2 * q) * kin f f := by field_simp at h5 ⊢; /-> h5 : 2 ^ 2 * q * ip (gs s a) f ^ 2 * 4 ≤ kin f f * 4 + 2 ^ 3 * q * ip (gs s a) f ^ 2  ⊢ 2 * q * ip (gs s a) f ^ 2 ≤ kin f f -/ linarith
  have : kin f f / q = 2 * (1 / (2 * q) * kin f f) := by field_simp
  nlinarith [kin_nonneg f]

def dlt (s : ℝ) (x : Space) : ℝ := if ‖x‖ ^ 2 ≤ s then 1 / ‖x‖ else 0

lemma Adm.dlt (s) : Adm (dlt s) := by
  obtain ⟨m, C, b, hb, h⟩ := Adm.inv
  --> m : Measurable fun x => 1 / ‖x‖;  C : ℝ;  b : Space → ℝ;  hb : Integrable b ℙ
  --> h : ∀ (x : Space), |(fun x => 1 / ‖x‖) x| ≤ C + b x
  refine ⟨Measurable.ite (measurableSet_le (by fun_prop) measurable_const) m measurable_const, C, b, hb, fun x => le_trans ?_ (h x)⟩
  --> x : Space  ⊢ |Pf.dlt s x| ≤ |(fun x => 1 / ‖x‖) x|
  unfold Pf.dlt; /-> ⊢ |if ‖x‖ ^ 2 ≤ s then 1 / ‖x‖ else 0| ≤ |(fun x => 1 / ‖x‖) x| -/ split_ifs <;> simp

lemma hardy {r : ℝ} (hr : 0 < r) (a : Space) (f : SS) : pot (fun x => dlt (r ^ 2) (x - a)) f f ≤ 40 * r * kin f f := by
  set P := fun r : ℝ => pot (fun x => dlt (r ^ 2) (x - a)) f f with hP
  have A := fun s => (Adm.dlt s).shift a
  --> A : ∀ (s : ℝ), Adm fun x => dlt s (x - a)
  have step : ∀ r > 0, P r ≤ P (r / 2) + 20 * r * kin f f := by
    intro r hr
    --> hr✝ : 0 < r✝;  hr : r > 0
    have hs : 0 < r ^ 2 := by positivity
    have q0 : 0 < √(π * r ^ 2) := by positivity
    have B := (Adm.ss (gs (r ^ 2) a)).mul (20 * r * √(π * r ^ 2))
    --> B : Adm fun x => 20 * r * √(π * r ^ 2) * (gs (r ^ 2) a) x
    refine (pot_mono (A _) ((A ((r / 2) ^ 2)).add B) (fun x => ?_) f).trans ?_
    --> x : Space
    --> ⊢ dlt (r ^ 2) (x - a) ≤ dlt ((r / 2) ^ 2) (x - a) + 20 * r * √(π * r ^ 2) * (gs (r ^ 2) a) x
    · rw [gs_apply hs]; generalize x - a = y
      --> y : Space  ⊢ dlt (r ^ 2) y ≤ dlt ((r / 2) ^ 2) y + 20 * r * √(π * r ^ 2) * nG (r ^ 2) y
      have := nG_pos hs y
      --> this : 0 < nG (r ^ 2) y
      unfold dlt; split_ifs with h1 h2
      --> h1 : ‖y‖ ^ 2 ≤ r ^ 2;  h2 : ‖y‖ ^ 2 ≤ (r / 2) ^ 2
      --> ⊢ 1 / ‖y‖ ≤ 1 / ‖y‖ + 20 * r * √(π * r ^ 2) * nG (r ^ 2) y
      · simp only [le_add_iff_nonneg_right]; /-> ⊢ 0 ≤ 20 * r * √(π * r ^ 2) * nG (r ^ 2) y -/ positivity
      --> h1 : ‖y‖ ^ 2 ≤ r ^ 2;  h2 : ¬‖y‖ ^ 2 ≤ (r / 2) ^ 2
      --> ⊢ 1 / ‖y‖ ≤ 0 + 20 * r * √(π * r ^ 2) * nG (r ^ 2) y
      · have y0 : r / 2 ≤ ‖y‖ := by nlinarith [norm_nonneg y]
        have e : 1 / 3 ≤ exp (-1) := by rw [exp_neg, one_div]; gcongr; /-> ⊢ rexp 1 ≤ 3 -/ linarith [exp_one_lt_d9]
        calc _ ≤ 1 / (r / 2) := by gcongr
          _ ≤ 0 + 20 * r * √(π * r ^ 2) * nd (r ^ 2) (r ^ 2) := by
            rw [nd, neg_div_self hs.ne']; generalize √(π * r ^ 2) = q at q0; field_simp; /-> q : ℝ;  q0 : 0 < q  ⊢ 2 * π ≤ r * 0 * π + 20 * rexp (-1) -/ linarith [pi_lt_d2]
          _ ≤ _ := by gcongr; /-> ⊢ nd (r ^ 2) (r ^ 2) ≤ nG (r ^ 2) y -/ exact nd_anti hs h1
      --> h1 : ¬‖y‖ ^ 2 ≤ r ^ 2;  h✝ : ‖y‖ ^ 2 ≤ (r / 2) ^ 2
      --> ⊢ 0 ≤ 1 / ‖y‖ + 20 * r * √(π * r ^ 2) * nG (r ^ 2) y
      all_goals positivity
    --> ⊢ pot (fun x => dlt ((r / 2) ^ 2) (x - a) + 20 * r * √(π * r ^ 2) * (gs (r ^ 2) a) x) f f ≤ P (r / 2) + 20 * r * kin f f
    · rw [pot_add (A _) B, pot_mul]
      --> ⊢ pot (fun x => dlt ((r / 2) ^ 2) (x - a)) f f + 20 * r * √(π * r ^ 2) * pot (⇑(gs (r ^ 2) a)) f f ≤ P (r / 2) + 20 * r * kin f f
      have := pot_gs_le hs a f
      --> this : pot (⇑(gs (r ^ 2) a)) f f ≤ kin f f / √(π * r ^ 2)
      rw [le_div_iff₀ q0] at this
      --> this : pot (⇑(gs (r ^ 2) a)) f f * √(π * r ^ 2) ≤ kin f f
      simp only [P]; /-> ⊢ … ≤ pot (fun x => dlt ((r / 2) ^ 2) (x - a)) f f + 20 * r * kin f f -/ nlinarith
  have it : ∀ n : ℕ, P r ≤ P (r * (1 / 2) ^ n) + 40 * (r - r * (1 / 2) ^ n) * kin f f := by
    intro n; induction n with
    --> ⊢ P r ≤ P (r * (1 / 2) ^ 0) + 40 * (r - r * (1 / 2) ^ 0) * kin f f
    | zero => simp
    | succ n ih =>
      --> n : ℕ;  ih : P r ≤ P (r * (1 / 2) ^ n) + 40 * (r - r * (1 / 2) ^ n) * kin f f
      --> ⊢ P r ≤ P (r * (1 / 2) ^ (n + 1)) + 40 * (r - r * (1 / 2) ^ (n + 1)) * kin f f
      have := step (r * (1 / 2) ^ n) (by positivity)
      --> this : P (r * (1 / 2) ^ n) ≤ P (r * (1 / 2) ^ n / 2) + 20 * (r * (1 / 2) ^ n) * kin f f
      rw [show r * (1 / 2) ^ (n + 1) = r * (1 / 2) ^ n / 2 by ring]; /-> ⊢ P r ≤ P (r * (1 / 2) ^ n / 2) + 40 * (r - r * (1 / 2) ^ n / 2) * kin f f -/ linarith
  have lim : Filter.Tendsto (fun n : ℕ => P (r * (1 / 2) ^ n)) Filter.atTop (nhds (∫ _ : Space, (0 : ℝ))) := by
    refine tendsto_integral_of_dominated_convergence _ (fun n => ((A _).intp f f).1) ((Adm.inv.shift a).intp f f).norm
      (fun n => ae_of_all _ fun x => ?_) ?_
    --> n : ℕ;  x : Space
    --> ⊢ ‖(fun x => dlt ((r * (1 / 2) ^ n) ^ 2) (x - a)) x * (f x * f x)‖ ≤ ‖1 / ‖x - a‖ * (f x * f x)‖
    · unfold dlt; beta_reduce; split_ifs
      --> h✝ : ‖x - a‖ ^ 2 ≤ (r * (1 / 2) ^ n) ^ 2  ⊢ ‖1 / ‖x - a‖ * (f x * f x)‖ ≤ ‖1 / ‖x - a‖ * (f x * f x)‖
      · rfl
      --> h✝ : ¬‖x - a‖ ^ 2 ≤ (r * (1 / 2) ^ n) ^ 2  ⊢ ‖0 * (f x * f x)‖ ≤ ‖1 / ‖x - a‖ * (f x * f x)‖
      · simp only [zero_mul, norm_zero, norm_nonneg]
    --> ⊢ ∀ᵐ (a_1 : Space), Filter.Tendsto (fun n => (fun x => dlt ((r * (1 / 2) ^ n) ^ 2) (x - a)) a_1 * (f a_1 * f a_1)) Filter.atTop (nhds 0)
    · filter_upwards [Measure.ae_ne volume a] with x hx
      --> x : Space;  hx : x ≠ a
      --> ⊢ Filter.Tendsto (fun n => dlt ((r * (1 / 2) ^ n) ^ 2) (x - a) * (f x * f x)) Filter.atTop (nhds 0)
      have h0 : 0 < ‖x - a‖ := by simpa [sub_eq_zero]
      have := (((tendsto_pow_atTop_nhds_zero_of_lt_one (r := (1 / 2 : ℝ)) (by norm_num) (by norm_num)).const_mul r).pow 2).eventually
        (gt_mem_nhds (show (r * 0) ^ 2 < ‖x - a‖ ^ 2 by nlinarith))
      --> this : ∀ᶠ (x_1 : ℕ) in Filter.atTop, (r * (1 / 2) ^ x_1) ^ 2 < ‖x - a‖ ^ 2
      refine tendsto_const_nhds.congr' (this.mono fun n hn => ?_)
      --> n : ℕ;  hn : (r * (1 / 2) ^ n) ^ 2 < ‖x - a‖ ^ 2
      --> ⊢ 0 = (fun n => dlt ((r * (1 / 2) ^ n) ^ 2) (x - a) * (f x * f x)) n
      simp only [dlt, if_neg (not_le.2 hn), zero_mul]
  --> lim : Filter.Tendsto (fun n => P (r * (1 / 2) ^ n)) Filter.atTop (nhds (∫ (x : Space), 0))
  have := ge_of_tendsto' lim (b := P r - 40 * r * kin f f) fun n => by
    --> n : ℕ  ⊢ P r - 40 * r * kin f f ≤ P (r * (1 / 2) ^ n)
    have : 0 ≤ r * (1 / 2) ^ n := by positivity
    nlinarith [it n, kin_nonneg f]
  --> this : P r - 40 * r * kin f f ≤ ∫ (x : Space), 0
  simpa using this

end Pf
end


noncomputable section
namespace Pf
open Finset Matrix
open scoped RealInnerProductSpace

structure CAR (ι : Type) [Fintype ι] (F : Type) [NormedAddCommGroup F] [InnerProductSpace ℝ F] where
  a : Bool → (ι → ℝ) →ₗ[ℝ] F →ₗ[ℝ] F
  c : Bool → (ι → ℝ) →ₗ[ℝ] F →ₗ[ℝ] F
  adj : ∀ s v x y, ⟪c s v x, y⟫ = ⟪x, a s v y⟫
  ac : ∀ s t u v x, a s u (c t v x) = (if s = t then u ⬝ᵥ v else 0) • x - c t v (a s u x)
  aa : ∀ s t u v x, a s u (a t v x) = -a t v (a s u x)
  ψ : F
  one : ⟪ψ, ψ⟫ = 1

variable {ι μ : Type} [Fintype ι] [DecidableEq ι] [Fintype μ] [DecidableEq μ] {F : Type} [NormedAddCommGroup F] [InnerProductSpace ℝ F]
abbrev Mat (ι : Type) := Matrix ι ι ℝ

def bv (p : ι) : ι → ℝ := Pi.single p 1
lemma bv_dot (p : ι) (v : ι → ℝ) : bv p ⬝ᵥ v = v p := by simp [bv]
lemma bv_apply (p q : ι) : bv p q = if q = p then 1 else 0 := Pi.single_apply _ _ _
lemma bv_sum (v : ι → ℝ) : ∑ p, v p • bv p = v := by ext; /-> x✝ : ι  ⊢ (∑ p, v p • bv p) x✝ = v x✝ -/ simp [bv_apply]

def qf (A : Mat ι) (x y : ι → ℝ) : ℝ := x ⬝ᵥ A *ᵥ y
def Pos (A : Mat ι) : Prop := ∀ x, 0 ≤ qf A x x
def Pos2 (A B C : Mat ι) : Prop := Aᵀ = A ∧ Cᵀ = C ∧ ∀ x y, 0 ≤ qf A x x + 2 * qf B x y + qf C y y

lemma qf_eq (A : Mat ι) (x y) : qf A x y = ∑ i, ∑ j, x i * A i j * y j := by
  simp [qf, dotProduct, mulVec, Finset.mul_sum, mul_assoc]
lemma qf_T (A : Mat ι) (x y) : qf Aᵀ x y = qf A y x := by
  rw [qf, mulVec_transpose, dotProduct_comm, ← dotProduct_mulVec, qf]
lemma qf_add (A B : Mat ι) (x y) : qf (A + B) x y = qf A x y + qf B x y := by simp [qf, add_mulVec]
lemma qf_sub (A B : Mat ι) (x y) : qf (A - B) x y = qf A x y - qf B x y := by simp [qf, sub_mulVec]
lemma qf_smul (c : ℝ) (A : Mat ι) (x y) : qf (c • A) x y = c * qf A x y := by simp [qf, smul_mulVec]
lemma qf_sum {κ} (s : Finset κ) (A : κ → Mat ι) (x y) : qf (∑ k ∈ s, A k) x y = ∑ k ∈ s, qf (A k) x y := by
  simp [qf, sum_mulVec, dotProduct_sum]
lemma qf_one (x y : ι → ℝ) : qf 1 x y = x ⬝ᵥ y := by simp [qf]
lemma qf_TM (A B : Matrix μ ι ℝ) (x y) : qf (Aᵀ * B) x y = A *ᵥ x ⬝ᵥ B *ᵥ y := by
  rw [qf, ← mulVec_mulVec, dotProduct_mulVec, vecMul_transpose]
lemma qf_conj (A B : Matrix μ ι ℝ) (N : Mat μ) (x y) : qf (Aᵀ * N * B) x y = qf N (A *ᵥ x) (B *ᵥ y) := by
  rw [Matrix.mul_assoc, qf_TM, qf, mulVec_mulVec]
lemma dot_nn (x : ι → ℝ) : 0 ≤ x ⬝ᵥ x := sum_nonneg fun _ _ => mul_self_nonneg _

open scoped MatrixOrder in
lemma Pos.fac {A : Mat ι} (h : Pos A) (hs : Aᵀ = A) : ∃ B : Mat ι, A = Bᵀ * B :=
  CStarAlgebra.nonneg_iff_eq_star_mul_self.mp (PosSemidef.of_dotProduct_mulVec_nonneg hs h).nonneg

lemma TM_eq (A B : Matrix μ ι ℝ) : Aᵀ * B = ∑ k, vecMulVec (A k) (B k) := by
  ext; /-> i✝ j✝ : ι  ⊢ (Aᵀ * B) i✝ j✝ = (∑ k, vecMulVec (A k) (B k)) i✝ j✝ -/ simp [mul_apply, Matrix.sum_apply, vecMulVec_apply]

lemma Pos2.fac {A B C : Mat ι} (h : Pos2 A B C) : ∃ X Y : Matrix (ι ⊕ ι) ι ℝ, A = Xᵀ * X ∧ B = Xᵀ * Y ∧ C = Yᵀ * Y := by
  obtain ⟨Z, hZ⟩ := Pos.fac (A := fromBlocks A B Bᵀ C) (fun x => by
    --> x : ι ⊕ ι → ℝ  ⊢ 0 ≤ qf (fromBlocks A B Bᵀ C) x x
    have := h.2.2 (x ∘ Sum.inl) (x ∘ Sum.inr)
    --> this : 0 ≤ qf A (x ∘ Sum.inl) (x ∘ Sum.inl) + 2 * qf B (x ∘ Sum.inl) (x ∘ Sum.inr) + qf C (x ∘ Sum.inr) (x ∘ Sum.inr)
    have e := qf_T B (x ∘ Sum.inr) (x ∘ Sum.inl)
    --> e : qf Bᵀ (x ∘ Sum.inr) (x ∘ Sum.inl) = qf B (x ∘ Sum.inl) (x ∘ Sum.inr)
    simp [qf_eq, sum_add_distrib] at this e ⊢; linarith) (by simp [fromBlocks_transpose, h.1, h.2.1])
  --> Z : Mat (ι ⊕ ι);  hZ : fromBlocks A B Bᵀ C = Zᵀ * Z
  refine ⟨Z.submatrix id Sum.inl, Z.submatrix id Sum.inr, ?_, ?_, ?_⟩ <;> ext i j
  --> i j : ι  ⊢ A i j = ((submatrix Z id Sum.inl)ᵀ * submatrix Z id Sum.inl) i j
  exacts [congrFun₂ hZ (.inl i) (.inl j), congrFun₂ hZ (.inl i) (.inr j), congrFun₂ hZ (.inr i) (.inr j)]

lemma Pos2.flip {A B C : Mat ι} (h : Pos2 A B C) : Pos2 C Bᵀ A :=
  ⟨h.2.1, h.1, fun x y => by rw [qf_T]; /-> ⊢ 0 ≤ qf C x x + 2 * qf B y x + qf A y y -/ linarith [h.2.2 y x]⟩

lemma sum_c3 {α β γ} (s : Finset α) (t : Finset β) (u : Finset γ) (f : α → β → γ → ℝ) :
    ∑ a ∈ s, ∑ b ∈ t, ∑ c ∈ u, f a b c = ∑ b ∈ t, ∑ c ∈ u, ∑ a ∈ s, f a b c := by
  rw [sum_comm]; exact sum_congr rfl fun _ _ => sum_comm

def S4 (f : ι → ι → ι → ι → ℝ) : ℝ := ∑ p, ∑ q, ∑ r, ∑ s, f p q r s
lemma S4_12 (f : ι → ι → ι → ι → ℝ) : S4 f = S4 fun p q r s => f q p r s := sum_comm
lemma S4_23 (f : ι → ι → ι → ι → ℝ) : S4 f = S4 fun p q r s => f p r q s := sum_congr rfl fun _ _ => sum_comm
lemma S4_34 (f : ι → ι → ι → ι → ℝ) : S4 f = S4 fun p q r s => f p q s r := sum_congr rfl fun _ _ => sum_congr rfl fun _ _ => sum_comm
lemma S4_sw (f : ι → ι → ι → ι → ℝ) : S4 f = S4 fun p q r s => f q p s r := (S4_12 _).trans (S4_34 _)
lemma S4_T (f : ι → ι → ι → ι → ℝ) : S4 f = S4 fun p q r s => f r s p q := (S4_23 _).trans ((S4_sw _).trans (S4_23 _))
lemma S4_congr {f g : ι → ι → ι → ι → ℝ} (h : ∀ p q r s, f p q r s = g p q r s) : S4 f = S4 g := by simp only [S4, h]
lemma S4_sum {κ} (t : Finset κ) (f : κ → ι → ι → ι → ι → ℝ) : (S4 fun p q r s => ∑ k ∈ t, f k p q r s) = ∑ k ∈ t, S4 (f k) := by
  unfold S4; rw [sum_c3 t]; simp only [sum_c3 t]
lemma S4_mul (f g : ι → ι → ℝ) : (S4 fun p q r s => f p q * g r s) = (∑ p, ∑ q, f p q) * ∑ r, ∑ s, g r s := by
  simp only [S4, ← Finset.mul_sum, ← Finset.sum_mul]

lemma two_inner (x y : F) : 2 * ⟪x, y⟫ ≤ ⟪x, x⟫ + ⟪y, y⟫ := by
  have := real_inner_self_nonneg (x := x - y); rw [real_inner_sub_sub_self] at this; linarith

namespace CAR
variable (S : CAR ι F)
lemma adj' (s v x y) : ⟪x, S.c s v y⟫ = ⟪S.a s v x, y⟫ := by rw [real_inner_comm, S.adj, real_inner_comm]
lemma cc (s t u v x) : S.c s u (S.c t v x) = -S.c t v (S.c s u x) :=
  ext_inner_right ℝ fun y => by simp only [inner_neg_left, S.adj]; /-> ⊢ ⟪x, ((S.a t) v) (((S.a s) u) y)⟫ = -⟪x, ((S.a s) u) (((S.a t) v) y)⟫ -/ rw [S.aa, inner_neg_right]
lemma ca (s t u v x) : S.c t v (S.a s u x) = (if s = t then u ⬝ᵥ v else 0) • x - S.a s u (S.c t v x) := by rw [S.ac]; /-> ⊢ ((S.c t) v) (((S.a s) u) x) = (if s = t then u ⬝ᵥ v else 0) • x - ((if s = t then u ⬝ᵥ v else 0) • x - ((S.c t) v) (((S.a s) u) x)) -/ abel
lemma icc (s u v x y) : ⟪S.c s u x, S.c s v y⟫ = u ⬝ᵥ v * ⟪x, y⟫ - ⟪S.a s v x, S.a s u y⟫ := by
  rw [S.adj, S.ac, inner_sub_right, S.adj', if_pos rfl, real_inner_smul_right]
lemma a_le (s u x) : ⟪S.a s u x, S.a s u x⟫ ≤ u ⬝ᵥ u * ⟪x, x⟫ := by
  linarith [S.icc s u u x x, real_inner_self_nonneg (x := S.c s u x)]
lemma c_le (s u x) : ⟪S.c s u x, S.c s u x⟫ ≤ u ⬝ᵥ u * ⟪x, x⟫ := by
  linarith [S.icc s u u x x, real_inner_self_nonneg (x := S.a s u x)]
lemma a_sum (s v x) : S.a s v x = ∑ p, v p • S.a s (bv p) x := by
  conv_lhs => rw [← bv_sum v]
  --> ⊢ ((S.a s) (∑ p, v p • bv p)) x = ∑ p, v p • ((S.a s) (bv p)) x
  simp

def g1 (u v : ι → ℝ) : ℝ := ∑ s, ⟪S.a s u S.ψ, S.a s v S.ψ⟫
def g2 (u v u' v' : ι → ℝ) : ℝ := ∑ s, ∑ t, ⟪S.a t v (S.a s u S.ψ), S.a t v' (S.a s u' S.ψ)⟫
def γ (p q : ι) : ℝ := S.g1 (bv p) (bv q)
def Γ (p q r s : ι) : ℝ := S.g2 (bv p) (bv q) (bv r) (bv s)
def w4 (Z : ι → ι → ι → ι → ℝ) : ℝ := S4 fun p q r s => Z p q r s * S.Γ p q r s

lemma γ_T (p q) : S.γ p q = S.γ q p := by unfold γ g1; /-> ⊢ ∑ s, ⟪((S.a s) (bv p)) S.ψ, ((S.a s) (bv q)) S.ψ⟫ = ∑ s, ⟪((S.a s) (bv q)) S.ψ, ((S.a s) (bv p)) S.ψ⟫ -/ exact sum_congr rfl fun _ _ => real_inner_comm _ _
lemma Γ_T (p q r s) : S.Γ p q r s = S.Γ r s p q := by unfold Γ g2; /-> ⊢ ∑ s_1, ∑ t, ⟪((S.a t) (bv q)) (((S.a s_1) (bv p)) S.ψ), ((S.a t) (bv s)) (((S.a s_1) (bv r)) S.ψ)⟫ = ∑ s_1, ∑ t, ⟪((S.a t) (bv s)) (((S.a s_1) (bv r)) S.ψ), ((S.a t) (bv q)) (((S.a s_1) (bv p)) S.ψ)⟫ -/ exact sum_congr rfl fun _ _ => sum_congr rfl fun _ _ => real_inner_comm _ _
lemma Γ_sw (p q r s) : S.Γ p q r s = S.Γ q p s r := by
  unfold Γ g2; rw [sum_comm]; /-> ⊢ ∑ y, ∑ x, ⟪((S.a y) (bv q)) (((S.a x) (bv p)) S.ψ), ((S.a y) (bv s)) (((S.a x) (bv r)) S.ψ)⟫ = ∑ s_1, ∑ t, ⟪((S.a t) (bv p)) (((S.a s_1) (bv q)) S.ψ), ((S.a t) (bv r)) (((S.a s_1) (bv s)) S.ψ)⟫ -/ exact (sum_congr rfl fun _ _ => sum_congr rfl fun _ _ => by rw [S.aa _ _ (bv q), S.aa _ _ (bv s), inner_neg_neg])

lemma w4_congr {Z Y : ι → ι → ι → ι → ℝ} (h : ∀ p q r s, Z p q r s = Y p q r s) : S.w4 Z = S.w4 Y := by simp only [w4, h]
lemma w4_add (Z Y : ι → ι → ι → ι → ℝ) : (S.w4 fun p q r s => Z p q r s + Y p q r s) = S.w4 Z + S.w4 Y := by
  simp only [w4, S4, add_mul, sum_add_distrib]
lemma w4_sub (Z Y : ι → ι → ι → ι → ℝ) : (S.w4 fun p q r s => Z p q r s - Y p q r s) = S.w4 Z - S.w4 Y := by
  simp only [w4, S4, sub_mul, sum_sub_distrib]
lemma w4_mul (c : ℝ) (Z : ι → ι → ι → ι → ℝ) : (S.w4 fun p q r s => c * Z p q r s) = c * S.w4 Z := by
  simp only [w4, S4, Finset.mul_sum, mul_assoc]
lemma w4_sum {κ} (t : Finset κ) (Z : κ → ι → ι → ι → ι → ℝ) : (S.w4 fun p q r s => ∑ k ∈ t, Z k p q r s) = ∑ k ∈ t, S.w4 (Z k) := by
  simp only [w4, Finset.sum_mul, S4_sum]
lemma w4_sw (Z : ι → ι → ι → ι → ℝ) : S.w4 Z = S.w4 fun p q r s => Z q p s r :=
  (S4_sw _).trans (S4_congr fun p q r s => by rw [S.Γ_sw])
lemma w4_T (Z : ι → ι → ι → ι → ℝ) : S.w4 Z = S.w4 fun p q r s => Z r s p q :=
  (S4_T _).trans (S4_congr fun p q r s => by rw [S.Γ_T])

def w1 : Mat ι →ₗ[ℝ] ℝ where
  toFun A := ∑ p, ∑ q, A p q * S.γ p q
  map_add' A B := by simp [add_mul, sum_add_distrib]
  map_smul' c A := by simp [Finset.mul_sum, mul_assoc]
def w2 : Mat ι →ₗ[ℝ] Mat ι →ₗ[ℝ] ℝ := LinearMap.mk₂ ℝ (fun A B => S.w4 fun p q r s => A p r * B q s)
  (by intros; simp [add_mul, w4_add]) (by intros; simp [mul_assoc, w4_mul]) (by intros; /-> m✝ n₁✝ n₂✝ : Mat ι  ⊢ (S.w4 fun p q r s => m✝ p r * (n₁✝ + n₂✝) q s) = (S.w4 fun p q r s => m✝ p r * n₁✝ q s) + S.w4 fun p q r s => m✝ p r * n₂✝ q s -/ simp [mul_add, w4_add])
  (by intro c A B; /-> c : ℝ;  A B : Mat ι  ⊢ (S.w4 fun p q r s => A p r * (c • B) q s) = c • S.w4 fun p q r s => A p r * B q s -/ simp [mul_left_comm _ c, w4_mul])
lemma w1_eq (A : Mat ι) : S.w1 A = ∑ p, ∑ q, A p q * S.γ p q := rfl
lemma w2_eq (A B : Mat ι) : S.w2 A B = S.w4 fun p q r s => A p r * B q s := rfl
lemma w1_T (A : Mat ι) : S.w1 Aᵀ = S.w1 A := by
  rw [w1_eq, sum_comm]; /-> ⊢ ∑ y, ∑ x, Aᵀ x y * S.γ x y = S.w1 A -/ exact sum_congr rfl fun _ _ => sum_congr rfl fun _ _ => by rw [S.γ_T]; /-> x✝³ : ι;  x✝² : x✝³ ∈ univ;  x✝¹ : ι;  x✝ : x✝¹ ∈ univ  ⊢ Aᵀ x✝¹ x✝³ * S.γ x✝³ x✝¹ = A x✝³ x✝¹ * S.γ x✝³ x✝¹ -/ rfl
lemma w2_comm (A B : Mat ι) : S.w2 A B = S.w2 B A := (S.w4_sw _).trans (S.w4_congr fun _ _ _ _ => mul_comm _ _)
lemma w2_T (A B : Mat ι) : S.w2 Aᵀ Bᵀ = S.w2 A B := S.w4_T _

lemma w1_vv (u v) : S.w1 (vecMulVec u v) = S.g1 u v := by
  simp only [g1, S.a_sum _ u, S.a_sum _ v, sum_inner]
  --> ⊢ S.w1 (vecMulVec u v) = ∑ x, ∑ i, ⟪u i • ((S.a x) (bv i)) S.ψ, ∑ p, v p • ((S.a x) (bv p)) S.ψ⟫
  simp only [inner_sum, real_inner_smul_left, real_inner_smul_right]
  --> ⊢ S.w1 (vecMulVec u v) = ∑ x, ∑ x_1, ∑ x_2, v x_2 * (u x_1 * ⟪((S.a x) (bv x_1)) S.ψ, ((S.a x) (bv x_2)) S.ψ⟫)
  rw [sum_c3]; simp only [w1_eq, γ, g1, Finset.mul_sum, vecMulVec_apply]; congr! 3; /-> x✝² : ι;  a✝² : x✝² ∈ univ;  x✝¹ : ι;  a✝¹ : x✝¹ ∈ univ;  x✝ : Bool;  a✝ : x✝ ∈ univ  ⊢ u x✝² * v x✝¹ * ⟪((S.a x✝) (bv x✝²)) S.ψ, ((S.a x✝) (bv x✝¹)) S.ψ⟫ = v x✝¹ * (u x✝² * ⟪((S.a x✝) (bv x✝²)) S.ψ, ((S.a x✝) (bv x✝¹)) S.ψ⟫) -/ ring
lemma w4_vv (u v u' v') : (S.w4 fun p q r s => u p * v q * u' r * v' s) = S.g2 u v u' v' := by
  have e : ∀ s t u v, S.a t v (S.a s u S.ψ) = ∑ p, ∑ q, (u p * v q) • S.a t (bv q) (S.a s (bv p) S.ψ) := by
    intro s t u v; simp only [S.a_sum s u, map_sum, map_smul]; /-> s t : Bool  ⊢ ∑ x, u x • ((S.a t) v) (((S.a s) (bv x)) S.ψ) = … -/ simp only [S.a_sum t v, Finset.smul_sum, mul_smul]
  simp only [w4, Γ, g2, Finset.mul_sum, S4_sum]
  --> ⊢ (∑ x, ∑ k, S4 fun p q r s => u p * v q * u' r * v' s * ⟪((S.a k) (bv q)) (((S.a x) (bv p)) S.ψ), ((S.a k) (bv s)) (((S.a x) (bv r)) S.ψ)⟫) = ∑ s, ∑ t, ⟪((S.a t) v) (((S.a s) u) S.ψ), ((S.a t) v') (((S.a s) u') S.ψ)⟫
  congr! 2
  --> x✝¹ : Bool;  a✝¹ : x✝¹ ∈ univ;  x✝ : Bool;  a✝ : x✝ ∈ univ
  --> ⊢ (S4 fun p q r s => u p * v q * u' r * v' s * ⟪((S.a x✝) (bv q)) (((S.a x✝¹) (bv p)) S.ψ), ((S.a x✝) (bv s)) (((S.a x✝¹) (bv r)) S.ψ)⟫) = ⟪((S.a x✝) v) (((S.a x✝¹) u) S.ψ), ((S.a x✝) v') (((S.a x✝¹) u') S.ψ)⟫
  simp only [e _ _ u, e _ _ u', sum_inner]
  --> ⊢ … = ∑ x, ∑ i, ⟪(u x * v i) • ((S.a x✝) (bv i)) (((S.a x✝¹) (bv x)) S.ψ), ∑ p, ∑ q, (u' p * v' q) • ((S.a x✝) (bv q)) (((S.a x✝¹) (bv p)) S.ψ)⟫
  simp only [inner_sum, real_inner_smul_left, real_inner_smul_right]
  --> ⊢ … = ∑ x, ∑ x_1, ∑ x_2, ∑ x_3, u' x_2 * v' x_3 * (u x * v x_1 * ⟪((S.a x✝) (bv x_1)) (((S.a x✝¹) (bv x)) S.ψ), ((S.a x✝) (bv x_3)) (((S.a x✝¹) (bv x_2)) S.ψ)⟫)
  exact S4_congr fun _ _ _ _ => by ring
lemma w2_vv (u v u' v') : S.w2 (vecMulVec u u') (vecMulVec v v') = S.g2 u v u' v' := by
  rw [← w4_vv]; /-> ⊢ (S.w2 (vecMulVec u u')) (vecMulVec v v') = S.w4 fun p q r s => u p * v q * u' r * v' s -/ exact S.w4_congr fun _ _ _ _ => by simp only [vecMulVec_apply]; /-> x✝³ x✝² x✝¹ x✝ : ι  ⊢ u x✝³ * u' x✝¹ * (v x✝² * v' x✝) = u x✝³ * v x✝² * u' x✝¹ * v' x✝ -/ ring

lemma w1_pos {A : Mat ι} (h : Pos A) : 0 ≤ S.w1 A := by
  obtain ⟨B, hB⟩ := Pos.fac (A := A + Aᵀ) (fun x => by rw [qf_add, qf_T]; linarith [h x]) (by simp [add_comm])
  --> B : Mat ι;  hB : A + Aᵀ = Bᵀ * B
  have : 0 ≤ S.w1 (A + Aᵀ) := by
    simp only [hB, TM_eq, map_sum, w1_vv]; /-> ⊢ 0 ≤ ∑ x, S.g1 (B x) (B x) -/ exact sum_nonneg fun _ _ => sum_nonneg fun _ _ => real_inner_self_nonneg
  rw [map_add, w1_T] at this; /-> this : 0 ≤ S.w1 A + S.w1 A -/ linarith
lemma w2_pos {A C : Mat ι} (h : Pos A) (k : Pos C) (hs : Cᵀ = C) : 0 ≤ S.w2 A C := by
  obtain ⟨B, hB⟩ := Pos.fac (A := A + Aᵀ) (fun x => by rw [qf_add, qf_T]; linarith [h x]) (by simp [add_comm])
  --> B : Mat ι;  hB : A + Aᵀ = Bᵀ * B
  obtain ⟨E, hE⟩ := k.fac hs
  --> E : Mat ι;  hE : C = Eᵀ * E
  have : 0 ≤ S.w2 (A + Aᵀ) C := by
    simp only [hB, hE, TM_eq, map_sum, LinearMap.sum_apply, w2_vv]
    --> ⊢ 0 ≤ ∑ x, ∑ x_1, S.g2 (B x_1) (E x) (B x_1) (E x)
    exact sum_nonneg fun _ _ => sum_nonneg fun _ _ => sum_nonneg fun _ _ => sum_nonneg fun _ _ => real_inner_self_nonneg
  have e := S.w2_T A C
  --> e : (S.w2 Aᵀ) Cᵀ = (S.w2 A) C
  rw [hs] at e; rw [map_add, LinearMap.add_apply] at this; /-> this : 0 ≤ (S.w2 A) C + (S.w2 Aᵀ) C;  e : (S.w2 Aᵀ) C = (S.w2 A) C -/ linarith
lemma w2_cs {A B C A' B' C' : Mat ι} (h : Pos2 A B C) (k : Pos2 A' B' C') : 2 * S.w2 B B' ≤ S.w2 A A' + S.w2 C C' := by
  obtain ⟨X, Y, rfl, rfl, rfl⟩ := h.fac
  --> X Y : Matrix (ι ⊕ ι) ι ℝ;  h : Pos2 (Xᵀ * X) (Xᵀ * Y) (Yᵀ * Y)
  --> ⊢ 2 * (S.w2 (Xᵀ * Y)) B' ≤ (S.w2 (Xᵀ * X)) A' + (S.w2 (Yᵀ * Y)) C'
  obtain ⟨X', Y', rfl, rfl, rfl⟩ := k.fac
  --> X' Y' : Matrix (ι ⊕ ι) ι ℝ;  k : Pos2 (X'ᵀ * X') (X'ᵀ * Y') (Y'ᵀ * Y')
  --> ⊢ 2 * (S.w2 (Xᵀ * Y)) (X'ᵀ * Y') ≤ (S.w2 (Xᵀ * X)) (X'ᵀ * X') + (S.w2 (Yᵀ * Y)) (Y'ᵀ * Y')
  simp only [TM_eq, map_sum, LinearMap.sum_apply, w2_vv, g2, Finset.mul_sum, ← sum_add_distrib]
  --> ⊢ ∑ x, ∑ x_1, ∑ x_2, ∑ i, 2 * ⟪((S.a i) (X' x)) (((S.a x_2) (X x_1)) S.ψ), ((S.a i) (Y' x)) (((S.a x_2) (Y x_1)) S.ψ)⟫ ≤ ∑ x, ∑ x_1, ∑ x_2, ∑ x_3, (⟪((S.a x_3) (X' x)) (((S.a x_2) (X x_1)) S.ψ), ((S.a x_3) (X' x)) (((S.a x_2) (X x_1)) S.ψ)⟫ + ⟪((S.a x_3) (Y' x)) (((S.a x_2) (Y x_1)) S.ψ), ((S.a x_3) (Y' x)) (((S.a x_2) (Y x_1)) S.ψ)⟫)
  gcongr; /-> x✝¹ : ι ⊕ ι;  a✝³ : x✝¹ ∈ univ;  x✝ : ι ⊕ ι;  a✝² : x✝ ∈ univ;  x : Bool;  a✝¹ : x ∈ univ;  i : Bool;  a✝ : i ∈ univ  ⊢ 2 * ⟪((S.a i) (X' x✝¹)) (((S.a x) (X x✝)) S.ψ), ((S.a i) (Y' x✝¹)) (((S.a x) (Y x✝)) S.ψ)⟫ ≤ ⟪((S.a i) (X' x✝¹)) (((S.a x) (X x✝)) S.ψ), ((S.a i) (X' x✝¹)) (((S.a x) (X x✝)) S.ψ)⟫ + ⟪((S.a i) (Y' x✝¹)) (((S.a x) (Y x✝)) S.ψ), ((S.a i) (Y' x✝¹)) (((S.a x) (Y x✝)) S.ψ)⟫ -/ exact two_inner _ _
lemma w2_pauli {A C : Mat ι} (h : Pos A) (ha : Aᵀ = A) (k : Pos C) (hs : Cᵀ = C) : S.w2 A C ≤ 2 * C.trace * S.w1 A := by
  obtain ⟨B, rfl⟩ := h.fac ha
  --> B : Mat ι;  h : Pos (Bᵀ * B);  ha : (Bᵀ * B)ᵀ = Bᵀ * B
  --> ⊢ (S.w2 (Bᵀ * B)) C ≤ 2 * trace C * S.w1 (Bᵀ * B)
  obtain ⟨E, rfl⟩ := k.fac hs
  --> E : Mat ι;  k : Pos (Eᵀ * E);  hs : (Eᵀ * E)ᵀ = Eᵀ * E
  --> ⊢ (S.w2 (Bᵀ * B)) (Eᵀ * E) ≤ 2 * (Eᵀ * E).trace * S.w1 (Bᵀ * B)
  simp only [TM_eq, map_sum, LinearMap.sum_apply, w2_vv, w1_vv, trace_sum, trace_vecMulVec]
  --> ⊢ ∑ x, ∑ x_1, S.g2 (B x_1) (E x) (B x_1) (E x) ≤ (2 * ∑ x, E x ⬝ᵥ E x) * ∑ x, S.g1 (B x) (B x)
  rw [Finset.mul_sum _ _ 2, sum_mul_sum]; gcongr with i _ j
  --> i : ι;  a✝¹ : i ∈ univ;  j : ι;  a✝ : j ∈ univ
  --> ⊢ S.g2 (B j) (E i) (B j) (E i) ≤ 2 * E i ⬝ᵥ E i * S.g1 (B j) (B j)
  rw [g2, g1, Finset.mul_sum]; gcongr with s
  --> s : Bool;  a✝ : s ∈ univ
  --> ⊢ ∑ t, ⟪((S.a t) (E i)) (((S.a s) (B j)) S.ψ), ((S.a t) (E i)) (((S.a s) (B j)) S.ψ)⟫ ≤ 2 * E i ⬝ᵥ E i * ⟪((S.a s) (B j)) S.ψ, ((S.a s) (B j)) S.ψ⟫
  rw [Fintype.sum_bool]; /-> ⊢ ⟪((S.a true) (E i)) (((S.a s) (B j)) S.ψ), ((S.a true) (E i)) (((S.a s) (B j)) S.ψ)⟫ + ⟪((S.a false) (E i)) (((S.a s) (B j)) S.ψ), ((S.a false) (E i)) (((S.a s) (B j)) S.ψ)⟫ ≤ … -/ linarith [S.a_le true (E i) (S.a s (B j) S.ψ), S.a_le false (E i) (S.a s (B j) S.ψ)]

lemma w4_pos [FiniteDimensional ℝ F] (Z : ι → ι → ι → ι → ℝ)
    (h : ∀ e : ℝ, e = 1 ∨ e = -1 → ∀ X : Mat ι, (∀ p q, X q p = e * X p q) → 0 ≤ S4 fun p q r s => Z p q r s * (X p q * X r s)) :
    0 ≤ S.w4 Z := by
  obtain ⟨κ, _, X, hX⟩ : ∃ (κ : Type) (_ : Fintype κ) (X : κ → ι → ι → ℝ), ∀ p q r s, S.Γ p q r s = ∑ m, X m p q * X m r s := by
    let b := stdOrthonormalBasis ℝ F
    refine ⟨Bool × Bool × Fin (Module.finrank ℝ F), inferInstance, fun m p q => ⟪b m.2.2, S.a m.2.1 (bv q) (S.a m.1 (bv p) S.ψ)⟫, fun p q r s => ?_⟩
    --> p q r s : ι
    --> ⊢ S.Γ p q r s = ∑ m, (fun m p q => ⟪b m.2.2, ((S.a m.2.1) (bv q)) (((S.a m.1) (bv p)) S.ψ)⟫) m p q * (fun m p q => ⟪b m.2.2, ((S.a m.2.1) (bv q)) (((S.a m.1) (bv p)) S.ψ)⟫) m r s
    simp only [Γ, g2, Fintype.sum_prod_type]; congr! 2
    --> x✝¹ : Bool;  a✝¹ : x✝¹ ∈ univ;  x✝ : Bool;  a✝ : x✝ ∈ univ
    --> ⊢ ⟪((S.a x✝) (bv q)) (((S.a x✝¹) (bv p)) S.ψ), ((S.a x✝) (bv s)) (((S.a x✝¹) (bv r)) S.ψ)⟫ = ∑ x, ⟪b x, ((S.a x✝) (bv q)) (((S.a x✝¹) (bv p)) S.ψ)⟫ * ⟪b x, ((S.a x✝) (bv s)) (((S.a x✝¹) (bv r)) S.ψ)⟫
    rw [← b.sum_inner_mul_inner]; /-> ⊢ ∑ i, ⟪…, b i⟫ * ⟪b i, …⟫ = … -/ simp only [real_inner_comm]
  --> κ : Type;  w✝ : Fintype κ;  X : κ → ι → ι → ℝ
  --> hX : ∀ (p q r s : ι), S.Γ p q r s = ∑ m, X m p q * X m r s
  have : 4 * S.w4 Z = ∑ m, ((S4 fun p q r s => Z p q r s * ((X m p q + X m q p) * (X m r s + X m s r))) +
      S4 fun p q r s => Z p q r s * ((X m p q - X m q p) * (X m r s - X m s r))) := by
    rw [sum_add_distrib, ← S4_sum, ← S4_sum, ← w4_mul]
    --> ⊢ (S.w4 fun p q r s => 4 * Z p q r s) = (S4 fun p q r s => ∑ k, Z p q r s * ((X k p q + X k q p) * (X k r s + X k s r))) + S4 fun p q r s => ∑ k, Z p q r s * ((X k p q - X k q p) * (X k r s - X k s r))
    simp only [w4, S4, ← sum_add_distrib]; congr! 4 with p _ q _ r _ s
    --> p : ι;  a✝³ : p ∈ univ;  q : ι;  a✝² : q ∈ univ;  r : ι;  a✝¹ : r ∈ univ;  s : ι;  a✝ : s ∈ univ
    --> ⊢ 4 * Z p q r s * S.Γ p q r s = ∑ x, (Z p q r s * ((X x p q + X x q p) * (X x r s + X x s r)) + Z p q r s * ((X x p q - X x q p) * (X x r s - X x s r)))
    trans 2 * Z p q r s * (S.Γ p q r s + S.Γ q p s r)
    --> ⊢ 4 * Z p q r s * S.Γ p q r s = 2 * Z p q r s * (S.Γ p q r s + S.Γ q p s r)
    · rw [S.Γ_sw q p]; /-> ⊢ 4 * Z p q r s * S.Γ p q r s = 2 * Z p q r s * (S.Γ p q r s + S.Γ p q r s) -/ ring
    --> ⊢ 2 * Z p q r s * (S.Γ p q r s + S.Γ q p s r) = …
    simp only [hX, ← sum_add_distrib, Finset.mul_sum]; congr! 1; /-> x✝ : κ;  a✝ : x✝ ∈ univ  ⊢ 2 * Z p q r s * (X x✝ p q * X x✝ r s + X x✝ q p * X x✝ s r) = Z p q r s * ((X x✝ p q + X x✝ q p) * (X x✝ r s + X x✝ s r)) + Z p q r s * ((X x✝ p q - X x✝ q p) * (X x✝ r s - X x✝ s r)) -/ ring
  have : 0 ≤ 4 * S.w4 Z := this ▸ sum_nonneg fun m _ => add_nonneg
    (h 1 (.inl rfl) (fun p q => X m p q + X m q p) fun _ _ => by ring) (h (-1) (.inr rfl) (fun p q => X m p q - X m q p) fun _ _ => by ring)
  linarith

lemma gram (b c : Mat ι) (x : ι → ι → F) : ⟪∑ p, ∑ q, b p q • x p q, ∑ p, ∑ q, c p q • x p q⟫ =
    S4 fun p q r s => b p q * c r s * ⟪x p q, x r s⟫ := by
  simp only [sum_inner]; simp only [inner_sum, real_inner_smul_left, real_inner_smul_right]
  --> ⊢ ∑ x_1, ∑ x_2, ∑ x_3, ∑ x_4, c x_3 x_4 * (b x_1 x_2 * ⟪x x_1 x_2, x x_3 x_4⟫) = …
  exact S4_congr fun _ _ _ _ => by ring

lemma gramk {κ} [Fintype κ] (b : Mat ι) (x : κ → ι → ι → F) : 0 ≤ S4 fun p q r s => b p q * b r s * ∑ k, ⟪x k p q, x k r s⟫ := by
  simp only [Finset.mul_sum, S4_sum, ← gram]; /-> ⊢ 0 ≤ ∑ x_1, ⟪∑ p, ∑ q, b p q • x x_1 p q, ∑ p, ∑ q, b p q • x x_1 p q⟫ -/ exact sum_nonneg fun _ _ => real_inner_self_nonneg

def ee (s t : Bool) (p q : ι) : F := S.c s (bv p) (S.a t (bv q) S.ψ)
def pp (s t : Bool) (p q : ι) : F := S.a t (bv q) (S.a s (bv p) S.ψ)
lemma pp_sw (s t p q) : S.pp s t p q = -S.pp t s q p := S.aa _ _ _ _ _
lemma Γ_eq (p q r s) : S.Γ p q r s = ∑ a, ∑ b, ⟪S.pp a b p q, S.pp a b r s⟫ := rfl
lemma ee_ee (a b c d p q r s) : ⟪S.ee a b p q, S.ee c d r s⟫ =
    (if a = c then bv r p else 0) * ⟪S.a b (bv q) S.ψ, S.a d (bv s) S.ψ⟫ + ⟪S.pp b c q r, S.pp a d p s⟫ := by
  rw [ee, ee, S.adj, S.ac, inner_sub_right, S.adj', real_inner_smul_right, bv_dot, S.aa a, inner_neg_right, sub_neg_eq_add]; /-> ⊢ … + ⟪((S.a c) (bv r)) (((S.a b) (bv q)) S.ψ), ((S.a d) (bv s)) (((S.a a) (bv p)) S.ψ)⟫ = (if a = c then bv r p else 0) * ⟪((S.a b) (bv q)) S.ψ, ((S.a d) (bv s)) S.ψ⟫ + ⟪S.pp b c q r, S.pp a d p s⟫ -/ rfl
def dG (b : Mat ι) : F := ∑ p, ∑ q, b p q • ∑ s, S.ee s s p q

lemma r1 (b c : Mat ι) : (S4 fun p q r s => b p q * c r s * (bv r p * S.γ q s)) = S.w1 (bᵀ * c) := by
  rw [S4_34, S4, sum_c3]; /-> ⊢ ∑ b_1, ∑ c_1, ∑ a, ∑ s, b a b_1 * c s c_1 * (bv s a * S.γ b_1 c_1) = S.w1 (bᵀ * c) -/ simp [w1_eq, bv_apply, mul_apply, Finset.sum_mul]
lemma r2 (b c : Mat ι) : (S4 fun p q r s => b p q * c r s * S.Γ q r p s) = S.w2 bᵀ c := (S4_12 _).trans (S4_23 _)

lemma dG_dG (b c : Mat ι) : ⟪S.dG b, S.dG c⟫ = S.w1 (bᵀ * c) + S.w2 bᵀ c := by
  rw [dG, dG, gram, ← r1, ← r2]
  --> ⊢ (S4 fun p q r s => b p q * c r s * ⟪∑ s, S.ee s s p q, ∑ s_1, S.ee s_1 s_1 r s⟫) = (S4 fun p q r s => b p q * c r s * (bv r p * S.γ q s)) + S4 fun p q r s => b p q * c r s * S.Γ q r p s
  simp only [S4, ← sum_add_distrib]; congr! 4
  --> x✝³ : ι;  a✝³ : x✝³ ∈ univ;  x✝² : ι;  a✝² : x✝² ∈ univ;  x✝¹ : ι;  a✝¹ : x✝¹ ∈ univ;  x✝ : ι
  --> a✝ : x✝ ∈ univ
  --> ⊢ b x✝³ x✝² * c x✝¹ x✝ * ⟪∑ s, S.ee s s x✝³ x✝², ∑ s, S.ee s s x✝¹ x✝⟫ = b x✝³ x✝² * c x✝¹ x✝ * (bv x✝¹ x✝³ * S.γ x✝² x✝) + b x✝³ x✝² * c x✝¹ x✝ * S.Γ x✝² x✝¹ x✝³ x✝
  simp [inner_add_left, inner_add_right, ee_ee, Γ_eq, γ, g1]; ring
lemma psi_dG (b : Mat ι) : ⟪S.ψ, S.dG b⟫ = S.w1 b := by
  simp only [dG, inner_sum, real_inner_smul_right, ee, adj']; /-> ⊢ ∑ x, ∑ x_1, b x x_1 * ∑ x_2, ⟪((S.a x_2) (bv x)) S.ψ, ((S.a x_2) (bv x_1)) S.ψ⟫ = S.w1 b -/ rfl
lemma G0 (b : Mat ι) (c : ℝ) : 0 ≤ S.w1 (bᵀ * b) + S.w2 bᵀ b + 2 * c * S.w1 b + c ^ 2 := by
  have := real_inner_self_nonneg (x := c • S.ψ + S.dG b)
  --> this : 0 ≤ ⟪c • S.ψ + S.dG b, c • S.ψ + S.dG b⟫
  simp only [real_inner_add_add_self, real_inner_smul_left, real_inner_smul_right, S.one, psi_dG, dG_dG] at this
  --> this : 0 ≤ c * (c * 1) + 2 * (c * S.w1 b) + (S.w1 (bᵀ * b) + (S.w2 bᵀ) b)
  linarith
lemma G1 (b : Mat ι) : 0 ≤ 3 * S.w1 (bᵀ * b) - S.w2 bᵀ b - 2 * S.w4 fun p q r s => b s p * b q r := by
  have r3 : (S4 fun p q r s => b p q * b r s * S.Γ q r s p) = S.w4 fun p q r s => b s p * b q r :=
    (S4_12 _).trans ((S4_23 _).trans (S4_34 _))
  refine (gramk b ![fun p q => S.ee true true p q - S.ee false false p q, S.ee true false, S.ee true false, S.ee false true, S.ee false true]).trans_eq ?_
  --> ⊢ (S4 fun p q r s => b p q * b r s * ∑ k, ⟪![fun p q => S.ee true true p q - S.ee false false p q, S.ee true false, S.ee true false, S.ee false true, S.ee false true] k p q, ![fun p q => S.ee true true p q - S.ee false false p q, S.ee true false, S.ee true false, S.ee false true, S.ee false true] k r s⟫) = …
  rw [← r1, ← r2, ← r3]
  --> ⊢ … = ((3 * S4 fun p q r s => b p q * b r s * (bv r p * S.γ q s)) - S4 fun p q r s => b p q * b r s * S.Γ q r p s) - 2 * S4 fun p q r s => b p q * b r s * S.Γ q r s p
  simp only [Fin.sum_univ_five]
  simp only [S4, Finset.mul_sum, ← sum_sub_distrib]; congr! 4 with p _ q _ r _ s
  --> p : ι;  a✝³ : p ∈ univ;  q : ι;  a✝² : q ∈ univ;  r : ι;  a✝¹ : r ∈ univ;  s : ι;  a✝ : s ∈ univ
  --> ⊢ (long)
  simp [inner_sub_left, inner_sub_right, ee_ee, Γ_eq, γ, g1, S.pp_sw _ _ s p]; ring
lemma Qc (t : Mat ι) : 0 ≤ (S.w4 fun p q r s => t p q * t r s) + ∑ p, ∑ q, t p q * (4 * t p q - 2 * t q p) +
    S.w1 (of fun p q => ∑ r, 2 * (t p r * t r q - t p r * t q r - t r p * t r q)) := by
  have e : (of fun p q => ∑ r, 2 * (t p r * t r q - t p r * t q r - t r p * t r q)) = (2 : ℝ) • (t * t - t * tᵀ - tᵀ * t) := by
    ext; /-> i✝ j✝ : ι  ⊢ of (fun p q => …) i✝ j✝ = (2 • (t * t - t * tᵀ - tᵀ * t)) i✝ j✝ -/ simp [mul_apply, ← Finset.mul_sum]
  have a1 := S.r1 t t
  --> a1 : (S4 fun p q r s => t p q * t r s * (bv r p * S.γ q s)) = S.w1 (tᵀ * t)
  have a2 := (S4_sw _).symm.trans (S.r1 tᵀ tᵀ)
  --> a2 : (S4 fun p q r s => tᵀ q p * tᵀ s r * (bv s q * S.γ p r)) = S.w1 (tᵀᵀ * tᵀ)
  have a3 := (S4_12 _).symm.trans (S.r1 tᵀ t)
  --> a3 : (S4 fun p q r s => tᵀ q p * t r s * (bv r q * S.γ p s)) = S.w1 (tᵀᵀ * t)
  have a4 := (S4_34 _).symm.trans (S.r1 t tᵀ)
  --> a4 : (S4 fun p q r s => t p q * tᵀ s r * (bv s p * S.γ q r)) = S.w1 (tᵀ * tᵀ)
  have a5 : (S4 fun p q r s => t p q * (4 * (t r s * bv r p * bv s q) - 2 * (t r s * bv r q * bv s p))) = ∑ p, ∑ q, t p q * (4 * t p q - 2 * t q p) := by
    simp only [S4, ← Finset.mul_sum, sum_sub_distrib]; /-> ⊢ ∑ x, ∑ x_1, t x x_1 * (4 * ∑ i, ∑ i_1, t i i_1 * bv i x * bv i_1 x_1 - 2 * ∑ i, ∑ i_1, t i i_1 * bv i x_1 * bv i_1 x) = … -/ simp [bv_apply]
  rw [← transpose_mul, w1_T] at a4
  --> a4 : (S4 fun p q r s => t p q * tᵀ s r * (bv s p * S.γ q r)) = S.w1 (t * t)
  rw [transpose_transpose] at a2 a3
  --> a2 : (S4 fun p q r s => tᵀ q p * tᵀ s r * (bv s q * S.γ p r)) = S.w1 (t * tᵀ)
  --> a3 : (S4 fun p q r s => tᵀ q p * t r s * (bv r q * S.γ p s)) = S.w1 (t * t)
  refine (gramk t fun (k : Bool × Bool) p q => S.c k.1 (bv p) (S.c k.2 (bv q) S.ψ)).trans_eq ?_
  --> ⊢ (S4 fun p q r s => t p q * t r s * ∑ k, ⟪((S.c k.1) (bv p)) (((S.c k.2) (bv q)) S.ψ), ((S.c k.1) (bv r)) (((S.c k.2) (bv s)) S.ψ)⟫) = …
  rw [e, map_smul, map_sub, map_sub, smul_eq_mul, mul_sub 2, mul_sub 2, two_mul (S.w1 (t * t))]
  --> ⊢ … = … + (S.w1 (t * t) + S.w1 (t * t) - 2 * S.w1 (t * tᵀ) - 2 * S.w1 (tᵀ * t))
  nth_rw 1 [← a3]
  --> ⊢ … = … + ((S4 fun p q r s => tᵀ q p * t r s * (bv r q * S.γ p s)) + S.w1 (t * t) - 2 * S.w1 (t * tᵀ) - 2 * S.w1 (tᵀ * t))
  rw [← a1, ← a2, ← a4, ← a5]
  --> ⊢ … = ((S.w4 fun p q r s => t p q * t r s) + S4 fun p q r s => t p q * (4 * (t r s * bv r p * bv s q) - 2 * (t r s * bv r q * bv s p))) + (((… + S4 fun p q r s => t p q * tᵀ s r * (bv s p * S.γ q r)) - 2 * S4 fun p q r s => tᵀ q p * tᵀ s r * (bv s q * S.γ p r)) - 2 * S4 fun p q r s => t p q * t r s * (bv r p * S.γ q s))
  simp only [Fintype.sum_prod_type, Fintype.sum_bool]
  simp only [w4, S4, Finset.mul_sum, ← sum_sub_distrib, ← sum_add_distrib]; congr! 4 with p _ q _ r _ s
  --> p : ι;  a✝³ : p ∈ univ;  q : ι;  a✝² : q ∈ univ;  r : ι;  a✝¹ : r ∈ univ;  s : ι;  a✝ : s ∈ univ
  --> ⊢ (long)
  rw [S.Γ_T, S.γ_T q s, S.γ_T p s, S.γ_T q r, S.γ_T p r]
  simp only [S.adj]
  simp only [S.ac, map_sub, map_smul, inner_sub_right, real_inner_smul_right, S.adj', S.one, bv_dot]
  simp [Γ, g2, γ, g1]; ring

section
variable (o : Fin 5 → ι → ℝ) (ho : ∀ g h, o g ⬝ᵥ o h = if g = h then 1 else 0)
include ho

def ex (s : Bool) (z u : ι → ℝ) (x : F) : F := S.c (!s) z (S.a (!s) u x)
lemma ex_le (s z g x) : ⟪S.ex s z (o g) x, S.ex s z (o g) x⟫ ≤ z ⬝ᵥ z * ⟪x, x⟫ :=
  (S.c_le _ _ _).trans (mul_le_mul_of_nonneg_left (by simpa only [ho, if_true, one_mul] using S.a_le (!s) (o g) x) (dot_nn z))
omit ho in
lemma a_ex (s z u v x) : S.a s v (S.ex s z u x) = S.ex s z u (S.a s v x) := by
  simp [ex, S.ac, S.aa s (!s)]
omit ho in
lemma c_ex (s z u v x) : S.c s v (S.ex s z u x) = S.ex s z u (S.c s v x) := by
  simp [ex, S.ac, S.cc s (!s)]
omit ho in
lemma g2_ex (v z u) : S.g2 v z u u = ∑ s, ⟪S.a s v S.ψ, S.a s u (S.ex s z u S.ψ)⟫ := by
  have z0 : ∀ s y, ⟪y, S.a s u (S.a s u S.ψ)⟫ = 0 := fun s y => by
    --> s : Bool;  y : F  ⊢ ⟪y, ((S.a s) u) (((S.a s) u) S.ψ)⟫ = 0
    have := congrArg (⟪y, ·⟫) (S.aa s s u u S.ψ); simp only [inner_neg_right] at this; /-> this : ⟪y, ((S.a s) u) (((S.a s) u) S.ψ)⟫ = -⟪y, ((S.a s) u) (((S.a s) u) S.ψ)⟫ -/ linarith
  simp only [a_ex]; /-> ⊢ S.g2 v z u u = ∑ x, ⟪((S.a x) v) S.ψ, S.ex x z u (((S.a x) u) S.ψ)⟫ -/ simp [g2, ex, adj', z0]
lemma hole (s h) : ⟪S.c s (o h) S.ψ, S.c s (o h) S.ψ⟫ = 1 - ⟪S.a s (o h) S.ψ, S.a s (o h) S.ψ⟫ := by
  rw [icc, ho, S.one]; /-> ⊢ (if h = h then 1 else 0) * 1 - … = 1 - ⟪((S.a s) (o h)) S.ψ, ((S.a s) (o h)) S.ψ⟫ -/ simp

lemma bessel (v : ι → ℝ) (z : Fin 5 → ι → ℝ) :
    2 * ∑ g, S.g2 v (z g) (o g) (o g) ≤ S.g1 v v + (12 - ∑ h, S.g1 (o h) (o h)) * ∑ g, z g ⬝ᵥ z g := by
  have key : ∀ s, 2 * ∑ g, ⟪S.a s v S.ψ, S.a s (o g) (S.ex s (z g) (o g) S.ψ)⟫ ≤
      ⟪S.a s v S.ψ, S.a s v S.ψ⟫ + (6 - ∑ h, ⟪S.a s (o h) S.ψ, S.a s (o h) S.ψ⟫) * ∑ g, z g ⬝ᵥ z g := by
    intro s
    --> s : Bool
    rw [← inner_sum]; refine (two_inner _ _).trans (add_le_add le_rfl ?_)
    --> ⊢ ⟪∑ i, ((S.a s) (o i)) (S.ex s (z i) (o i) S.ψ), ∑ i, ((S.a s) (o i)) (S.ex s (z i) (o i) S.ψ)⟫ ≤ …
    set n := fun h => ⟪S.a s (o h) S.ψ, S.a s (o h) S.ψ⟫
    --> ⊢ … ≤ (6 - univ.sum n) * ∑ g, z g ⬝ᵥ z g
    have b : ∀ g h, ⟪S.c s (o h) (S.ex s (z g) (o g) S.ψ), S.c s (o h) (S.ex s (z g) (o g) S.ψ)⟫ ≤ z g ⬝ᵥ z g * (1 - n h) := by
      intro g h; rw [c_ex, ← S.hole o ho]; /-> g h : Fin 5  ⊢ ⟪S.ex s (z g) (o g) (((S.c s) (o h)) S.ψ), S.ex s (z g) (o g) (((S.c s) (o h)) S.ψ)⟫ ≤ z g ⬝ᵥ z g * ⟪((S.c s) (o h)) S.ψ, ((S.c s) (o h)) S.ψ⟫ -/ exact S.ex_le o ho _ _ _ _
    rw [sum_inner]; simp only [inner_sum]
    --> ⊢ ∑ x, ∑ i, ⟪((S.a s) (o x)) (S.ex s (z x) (o x) S.ψ), …⟫ ≤ (6 - univ.sum n) * ∑ g, z g ⬝ᵥ z g
    trans ∑ g, ∑ h, ((if h = g then z g ⬝ᵥ z g else 0) + (z g ⬝ᵥ z g * (1 - n h) + z h ⬝ᵥ z h * (1 - n g)) / 2)
    --> ⊢ … ≤ ∑ g, ∑ h, ((if h = g then z g ⬝ᵥ z g else 0) + (z g ⬝ᵥ z g * (1 - n h) + z h ⬝ᵥ z h * (1 - n g)) / 2)
    · gcongr with g _ h
      --> g : Fin 5;  a✝¹ : g ∈ univ;  h : Fin 5;  a✝ : h ∈ univ
      --> ⊢ ⟪((S.a s) (o g)) (S.ex s (z g) (o g) S.ψ), ((S.a s) (o h)) (S.ex s (z h) (o h) S.ψ)⟫ ≤ (if h = g then z g ⬝ᵥ z g else 0) + …
      have h1 := S.icc s (o h) (o g) (S.ex s (z g) (o g) S.ψ) (S.ex s (z h) (o h) S.ψ)
      --> h1 : ⟪((S.c s) (o h)) (S.ex s (z g) (o g) S.ψ), ((S.c s) (o g)) (S.ex s (z h) (o h) S.ψ)⟫ = o h ⬝ᵥ o g * ⟪S.ex s (z g) (o g) S.ψ, S.ex s (z h) (o h) S.ψ⟫ - ⟪((S.a s) (o g)) (S.ex s (z g) (o g) S.ψ), ((S.a s) (o h)) (S.ex s (z h) (o h) S.ψ)⟫
      have h2 := two_inner (S.c s (o h) (S.ex s (z g) (o g) S.ψ)) (-S.c s (o g) (S.ex s (z h) (o h) S.ψ))
      --> h2 : 2 * ⟪((S.c s) (o h)) (S.ex s (z g) (o g) S.ψ), -((S.c s) (o g)) (S.ex s (z h) (o h) S.ψ)⟫ ≤ ⟪((S.c s) (o h)) (S.ex s (z g) (o g) S.ψ), ((S.c s) (o h)) (S.ex s (z g) (o g) S.ψ)⟫ + ⟪-((S.c s) (o g)) (S.ex s (z h) (o h) S.ψ), -((S.c s) (o g)) (S.ex s (z h) (o h) S.ψ)⟫
      rw [inner_neg_neg, inner_neg_right] at h2
      --> h2 : 2 * -⟪…, …⟫ ≤ … + ⟪…, …⟫
      have h3 := S.ex_le o ho s (z g) g S.ψ
      --> h3 : ⟪S.ex s (z g) (o g) S.ψ, S.ex s (z g) (o g) S.ψ⟫ ≤ z g ⬝ᵥ z g * ⟪S.ψ, S.ψ⟫
      have b1 := b g h; have b2 := b h g
      --> b1 : ⟪((S.c s) (o h)) (S.ex s (z g) (o g) S.ψ), ((S.c s) (o h)) (S.ex s (z g) (o g) S.ψ)⟫ ≤ z g ⬝ᵥ z g * (1 - n h)
      --> b2 : ⟪((S.c s) (o g)) (S.ex s (z h) (o h) S.ψ), ((S.c s) (o g)) (S.ex s (z h) (o h) S.ψ)⟫ ≤ z h ⬝ᵥ z h * (1 - n g)
      rw [ho] at h1; rw [S.one] at h3
      --> h1 : … = (if h = g then 1 else 0) * … - …
      --> h3 : ⟪S.ex s (z g) (o g) S.ψ, S.ex s (z g) (o g) S.ψ⟫ ≤ z g ⬝ᵥ z g * 1
      split_ifs at h1 ⊢ with e
      --> e : h = g
      --> h1 : ⟪((S.c s) (o h)) (S.ex s (z g) (o g) S.ψ), ((S.c s) (o g)) (S.ex s (z h) (o h) S.ψ)⟫ = 1 * ⟪S.ex s (z g) (o g) S.ψ, S.ex s (z h) (o h) S.ψ⟫ - ⟪((S.a s) (o g)) (S.ex s (z g) (o g) S.ψ), ((S.a s) (o h)) (S.ex s (z h) (o h) S.ψ)⟫
      --> ⊢ … ≤ z g ⬝ᵥ z g + …
      · subst e; linarith
      --> e : ¬h = g
      --> h1 : ⟪((S.c s) (o h)) (S.ex s (z g) (o g) S.ψ), ((S.c s) (o g)) (S.ex s (z h) (o h) S.ψ)⟫ = 0 * ⟪S.ex s (z g) (o g) S.ψ, S.ex s (z h) (o h) S.ψ⟫ - ⟪((S.a s) (o g)) (S.ex s (z g) (o g) S.ψ), ((S.a s) (o h)) (S.ex s (z h) (o h) S.ψ)⟫
      --> ⊢ ⟪((S.a s) (o g)) (S.ex s (z g) (o g) S.ψ), ((S.a s) (o h)) (S.ex s (z h) (o h) S.ψ)⟫ ≤ 0 + (z g ⬝ᵥ z g * (1 - n h) + z h ⬝ᵥ z h * (1 - n g)) / 2
      · linarith
    --> ⊢ ∑ g, ∑ h, ((if h = g then z g ⬝ᵥ z g else 0) + (z g ⬝ᵥ z g * (1 - n h) + z h ⬝ᵥ z h * (1 - n g)) / 2) ≤ (6 - univ.sum n) * ∑ g, z g ⬝ᵥ z g
    · simp only [sum_add_distrib, sum_ite_eq', mem_univ, if_true]
      --> ⊢ ∑ x, z x ⬝ᵥ z x + ∑ x, ∑ x_1, (z x ⬝ᵥ z x * (1 - n x_1) + z x_1 ⬝ᵥ z x_1 * (1 - n x)) / 2 ≤ (6 - univ.sum n) * ∑ x, z x ⬝ᵥ z x
      simp only [Fin.sum_univ_five, n]; linarith
  simp only [g2_ex, g1, Fintype.sum_bool, sum_add_distrib]
  --> ⊢ 2 * (∑ x, ⟪((S.a true) v) S.ψ, ((S.a true) (o x)) (S.ex true (z x) (o x) S.ψ)⟫ + ∑ x, ⟪((S.a false) v) S.ψ, ((S.a false) (o x)) (S.ex false (z x) (o x) S.ψ)⟫) ≤ ⟪((S.a true) v) S.ψ, ((S.a true) v) S.ψ⟫ + ⟪((S.a false) v) S.ψ, ((S.a false) v) S.ψ⟫ + (12 - (∑ x, ⟪((S.a true) (o x)) S.ψ, ((S.a true) (o x)) S.ψ⟫ + ∑ x, ⟪((S.a false) (o x)) S.ψ, ((S.a false) (o x)) S.ψ⟫)) * ∑ g, z g ⬝ᵥ z g
  linarith [key true, key false]

lemma g1_le (g) : S.g1 (o g) (o g) ≤ 2 := by
  have := fun s => S.a_le s (o g) S.ψ
  --> this : ∀ (s : Bool), ⟪((S.a s) (o g)) S.ψ, ((S.a s) (o g)) S.ψ⟫ ≤ o g ⬝ᵥ o g * ⟪S.ψ, S.ψ⟫
  simp only [ho, S.one, if_true] at this
  --> this : ∀ (s : Bool), ⟪((S.a s) (o g)) S.ψ, ((S.a s) (o g)) S.ψ⟫ ≤ 1 * 1
  rw [g1, Fintype.sum_bool]; /-> ⊢ ⟪((S.a true) (o g)) S.ψ, ((S.a true) (o g)) S.ψ⟫ + ⟪((S.a false) (o g)) S.ψ, ((S.a false) (o g)) S.ψ⟫ ≤ 2 -/ linarith [this true, this false]

lemma infl {d : ℝ} (d0 : 0 < d) (d1 : d ≤ 1) (v z : ι → ℝ) {g h : Fin 5} (hg : g ≠ h) :
    0 ≤ d * S.g1 v v + (1 - d) / 2 * S.g2 v (o h) v (o h) + 2 * S.g2 v z (o g) (o g) +
      z ⬝ᵥ z * (S.g1 (o g) (o g) + (1 / d - 1) * (2 - S.g1 (o h) (o h))) := by
  have k0 : 0 ≤ 1 / d - 1 := by rw [sub_nonneg, le_div_iff₀ d0]; /-> ⊢ 1 * d ≤ 1 -/ linarith
  have key : ∀ s t, 0 ≤ d * ⟪S.a s v S.ψ, S.a s v S.ψ⟫ + (1 - d) * ⟪S.a t (o h) (S.a s v S.ψ), S.a t (o h) (S.a s v S.ψ)⟫ +
      2 * ⟪S.a s v S.ψ, S.a s (o g) (S.ex s z (o g) S.ψ)⟫ +
      z ⬝ᵥ z * (⟪S.a s (o g) S.ψ, S.a s (o g) S.ψ⟫ + (1 / d - 1) * (1 - ⟪S.a t (o h) S.ψ, S.a t (o h) S.ψ⟫)) := by
    intro s t
    --> s t : Bool
    rw [a_ex]
    --> ⊢ 0 ≤ … + 2 * ⟪((S.a s) v) S.ψ, S.ex s z (o g) (((S.a s) (o g)) S.ψ)⟫ + …
    have y1 := S.ex_le o ho s z g (S.a s (o g) S.ψ)
    --> y1 : ⟪S.ex s z (o g) (((S.a s) (o g)) S.ψ), S.ex s z (o g) (((S.a s) (o g)) S.ψ)⟫ ≤ z ⬝ᵥ z * ⟪((S.a s) (o g)) S.ψ, ((S.a s) (o g)) S.ψ⟫
    have e : S.c t (o h) (S.ex s z (o g) (S.a s (o g) S.ψ)) = -S.ex s z (o g) (S.a s (o g) (S.c t (o h) S.ψ)) := by
      simp [ex, S.ac, ho, hg, S.cc t (!s)]
    have y2 := (S.ex_le o ho s z g _).trans (mul_le_mul_of_nonneg_left (S.a_le s (o g) (S.c t (o h) S.ψ)) (dot_nn z))
    --> y2 : ⟪S.ex s z (o g) (((S.a s) (o g)) (((S.c t) (o h)) S.ψ)), S.ex s z (o g) (((S.a s) (o g)) (((S.c t) (o h)) S.ψ))⟫ ≤ z ⬝ᵥ z * (o g ⬝ᵥ o g * ⟪((S.c t) (o h)) S.ψ, ((S.c t) (o h)) S.ψ⟫)
    rw [← inner_neg_neg, ← e, S.hole o ho, ho, if_pos rfl] at y2
    --> y2 : ⟪((S.c t) (o h)) (S.ex s z (o g) (((S.a s) (o g)) S.ψ)), ((S.c t) (o h)) (S.ex s z (o g) (((S.a s) (o g)) S.ψ))⟫ ≤ z ⬝ᵥ z * (1 * (1 - ⟪((S.a t) (o h)) S.ψ, ((S.a t) (o h)) S.ψ⟫))
    generalize S.ex s z (o g) (S.a s (o g) S.ψ) = y at y1 y2
    --> y : F;  y1 : ⟪y, y⟫ ≤ z ⬝ᵥ z * ⟪((S.a s) (o g)) S.ψ, ((S.a s) (o g)) S.ψ⟫
    --> y2 : ⟪((S.c t) (o h)) y, ((S.c t) (o h)) y⟫ ≤ z ⬝ᵥ z * (1 * (1 - ⟪((S.a t) (o h)) S.ψ, ((S.a t) (o h)) S.ψ⟫))
    --> ⊢ 0 ≤ … + 2 * ⟪((S.a s) v) S.ψ, y⟫ + …
    generalize S.a s v S.ψ = x
    --> x : F  ⊢ 0 ≤ d * ⟪x, x⟫ + (1 - d) * ⟪((S.a t) (o h)) x, ((S.a t) (o h)) x⟫ + 2 * ⟪x, y⟫ + …
    have i := S.icc t (o h) (o h)
    --> i : ∀ (x y : F), ⟪((S.c t) (o h)) x, ((S.c t) (o h)) y⟫ = o h ⬝ᵥ o h * ⟪x, y⟫ - ⟪((S.a t) (o h)) x, ((S.a t) (o h)) y⟫
    simp only [ho, if_true, one_mul] at i
    --> i : ∀ (x y : F), ⟪((S.c t) (o h)) x, ((S.c t) (o h)) y⟫ = ⟪x, y⟫ - ⟪((S.a t) (o h)) x, ((S.a t) (o h)) y⟫
    have p1 := real_inner_self_nonneg (x := S.a t (o h) x + S.a t (o h) y)
    --> p1 : 0 ≤ ⟪((S.a t) (o h)) x + ((S.a t) (o h)) y, ((S.a t) (o h)) x + ((S.a t) (o h)) y⟫
    have p2 := div_nonneg (real_inner_self_nonneg (x := d • S.c t (o h) x + S.c t (o h) y)) d0.le
    --> p2 : 0 ≤ ⟪d • ((S.c t) (o h)) x + ((S.c t) (o h)) y, d • ((S.c t) (o h)) x + ((S.c t) (o h)) y⟫ / d
    simp only [real_inner_add_add_self, real_inner_smul_left, real_inner_smul_right] at p1 p2
    --> p1 : 0 ≤ ⟪((S.a t) (o h)) x, ((S.a t) (o h)) x⟫ + 2 * ⟪((S.a t) (o h)) x, ((S.a t) (o h)) y⟫ + ⟪((S.a t) (o h)) y, ((S.a t) (o h)) y⟫
    --> p2 : 0 ≤ (d * (d * ⟪((S.c t) (o h)) x, ((S.c t) (o h)) x⟫) + 2 * (d * ⟪((S.c t) (o h)) x, ((S.c t) (o h)) y⟫) + ⟪((S.c t) (o h)) y, ((S.c t) (o h)) y⟫) / d
    have p3 : 0 ≤ d * ⟪S.c t (o h) x, S.c t (o h) x⟫ + 2 * ⟪S.c t (o h) x, S.c t (o h) y⟫ + 1 / d * ⟪S.c t (o h) y, S.c t (o h) y⟫ :=
      p2.trans_eq (by field_simp)
    rw [i x x, i x y] at p3
    --> p3 : 0 ≤ d * (⟪x, x⟫ - ⟪((S.a t) (o h)) x, ((S.a t) (o h)) x⟫) + 2 * (⟪x, y⟫ - ⟪((S.a t) (o h)) x, ((S.a t) (o h)) y⟫) + …
    linarith [mul_le_mul_of_nonneg_left y2 k0, i y y]
  rw [g2_ex]; simp only [g1, g2, Fintype.sum_bool]
  linarith [key true true, key true false, key false true, key false false]
end

def res (P : Matrix μ ι ℝ) (h : P * Pᵀ = 1) : CAR μ F where
  a s := S.a s ∘ₗ Pᵀ.mulVecLin
  c s := S.c s ∘ₗ Pᵀ.mulVecLin
  adj s v := S.adj _ _
  ac s t u v x := (S.ac _ _ _ _ _).trans (by
    --> ⊢ (if s = t then Pᵀ.mulVecLin u ⬝ᵥ Pᵀ.mulVecLin v else 0) • x - ((S.c t) (Pᵀ.mulVecLin v)) (((S.a s) (Pᵀ.mulVecLin u)) x) = (if s = t then u ⬝ᵥ v else 0) • x - ((S.c t ∘ₗ Pᵀ.mulVecLin) v) (((S.a s ∘ₗ Pᵀ.mulVecLin) u) x)
    rw [mulVecLin_apply, mulVecLin_apply, ← qf_TM, transpose_transpose, h, qf_one]; /-> ⊢ (if s = t then u ⬝ᵥ v else 0) • x - ((S.c t) (Pᵀ *ᵥ v)) (((S.a s) (Pᵀ *ᵥ u)) x) = … -/ rfl)
  aa s t u v := S.aa _ _ _ _
  ψ := S.ψ
  one := S.one

lemma mat_sum (A : Mat μ) : A = ∑ p, vecMulVec (bv p) (A p) := by ext; /-> i✝ j✝ : μ  ⊢ A i✝ j✝ = (∑ p, vecMulVec (bv p) (A p)) i✝ j✝ -/ simp [Matrix.sum_apply, vecMulVec_apply, bv_apply]
lemma conj_sum (P : Matrix μ ι ℝ) (A : Mat μ) : Pᵀ * A * P = ∑ p, vecMulVec (Pᵀ *ᵥ bv p) (Pᵀ *ᵥ A p) := by
  conv_lhs => rw [mat_sum A]
  --> ⊢ (Pᵀ * ∑ p, vecMulVec (bv p) (A p)) * P = ∑ p, vecMulVec (Pᵀ *ᵥ bv p) (Pᵀ *ᵥ A p)
  simp only [Matrix.mul_sum, Matrix.sum_mul, mul_vecMulVec, vecMulVec_mul, mulVec_transpose]
lemma res_w1 (P : Matrix μ ι ℝ) (h) (A : Mat μ) : S.w1 (Pᵀ * A * P) = (S.res P h).w1 A := by
  conv_rhs => rw [mat_sum A]
  --> ⊢ S.w1 (Pᵀ * A * P) = (S.res P h).w1 (∑ p, vecMulVec (bv p) (A p))
  simp only [conj_sum, map_sum, w1_vv]; /-> ⊢ ∑ x, S.g1 (Pᵀ *ᵥ bv x) (Pᵀ *ᵥ A x) = ∑ x, (S.res P h).g1 (bv x) (A x) -/ rfl
lemma res_w2 (P : Matrix μ ι ℝ) (h) (A B : Mat μ) : S.w2 (Pᵀ * A * P) (Pᵀ * B * P) = (S.res P h).w2 A B := by
  conv_rhs => rw [mat_sum A, mat_sum B]
  --> ⊢ (S.w2 (Pᵀ * A * P)) (Pᵀ * B * P) = ((S.res P h).w2 (∑ p, vecMulVec (bv p) (A p))) (∑ p, vecMulVec (bv p) (B p))
  simp only [conj_sum, map_sum, LinearMap.sum_apply, w2_vv]; /-> ⊢ ∑ x, ∑ x_1, S.g2 (Pᵀ *ᵥ bv x_1) (Pᵀ *ᵥ bv x) (Pᵀ *ᵥ A x_1) (Pᵀ *ᵥ B x) = ∑ x, ∑ x_1, (S.res P h).g2 (bv x_1) (bv x) (A x_1) (B x) -/ rfl

end CAR
end Pf
end


noncomputable section
namespace Pf
open MeasureTheory Finset Matrix

abbrev Conf := Fin 10 → Space
variable {ι : Type} [Fintype ι] [DecidableEq ι]
abbrev Ten (ι : Type) := (Fin 10 → ι) → ℝ

def TT (c d : Ten ι) (A : Fin 10 → Mat ι) : ℝ := ∑ k, ∑ l, c k * d l * ∏ m, A m (k m) (l m)
def at1 (i : Fin 10) (A : Mat ι) : Fin 10 → Mat ι := fun m => if m = i then A else 1
def at2 (i j : Fin 10) (A B : Mat ι) : Fin 10 → Mat ι := fun m => if m = i then A else if m = j then B else 1
def t1 (c d : Ten ι) (A : Mat ι) : ℝ := ∑ i, TT c d (at1 i A)
def t2 (c d : Ten ι) (A B : Mat ι) : ℝ := ∑ i, ∑ j, if i = j then 0 else TT c d (at2 i j A B)

def spin (i : Fin 10) : Bool := decide (i.val < 5)
def HH : Subgroup (Equiv.Perm (Fin 10)) where
  carrier := {π | ∀ i, spin (π i) = spin i}
  mul_mem' ha hb i := (ha _).trans (hb i)
  one_mem' _ := rfl
  inv_mem' {π} h i := by simpa using (h (π⁻¹ i)).symm
@[irreducible] instance HHf : Fintype HH := Fintype.ofFinite _
def sg (π : Equiv.Perm (Fin 10)) : ℝ := ((Equiv.Perm.sign π : ℤ) : ℝ)
lemma sg_mul (a b) : sg (a * b) = sg a * sg b := by simp [sg]
lemma sg_sq (a) : sg a * sg a = 1 := by rw [← sg_mul]; simp [sg]
def Anti {X : Type} (c : (Fin 10 → X) → ℝ) : Prop := ∀ π ∈ HH, ∀ k, c (k ∘ π) = sg π * c k
def asym {X : Type} (c : (Fin 10 → X) → ℝ) (k : Fin 10 → X) : ℝ := ∑ π : HH, sg π * c (k ∘ π.1)
def nH : ℝ := Fintype.card HH
lemma nH_pos : 0 < nH := by unfold nH; /-> ⊢ 0 < ↑(Fintype.card ↥HH) -/ exact_mod_cast Fintype.card_pos
lemma sum_HH (a : ℝ) : ∑ _π : HH, a = nH * a := by rw [sum_const, card_univ, nsmul_eq_mul, nH]

lemma asym_anti {X : Type} (c : (Fin 10 → X) → ℝ) : Anti (asym c) := fun π h k => by
  --> ⊢ asym c (k ∘ ⇑π) = sg π * asym c k
  unfold asym; rw [Finset.mul_sum]
  --> ⊢ ∑ π_1, sg ↑π_1 * c ((k ∘ ⇑π) ∘ ⇑↑π_1) = ∑ i, sg π * (sg ↑i * c (k ∘ ⇑↑i))
  refine Fintype.sum_equiv (Equiv.mulLeft ⟨π, h⟩) _ _ fun σ => ?_
  --> σ : ↥HH
  --> ⊢ sg ↑σ * c ((k ∘ ⇑π) ∘ ⇑↑σ) = sg π * (sg ↑((Equiv.mulLeft ⟨π, h⟩) σ) * c (k ∘ ⇑↑((Equiv.mulLeft ⟨π, h⟩) σ)))
  simp only [Equiv.coe_mulLeft, Subgroup.coe_mul, sg_mul, ← mul_assoc, sg_sq, one_mul]; /-> ⊢ sg ↑σ * c ((k ∘ ⇑π) ∘ ⇑↑σ) = sg ↑σ * c (k ∘ ⇑(π * ↑σ)) -/ rfl
lemma Anti.asym {X : Type} {c : (Fin 10 → X) → ℝ} (h : Anti c) (k) : asym c k = nH * c k := by
  rw [← sum_HH]; /-> ⊢ Pf.asym c k = ∑ _π, c k -/ exact sum_congr rfl fun π _ => by rw [h _ π.2, ← mul_assoc, sg_sq, one_mul]
lemma swap_mem {i j : Fin 10} : Equiv.swap i j ∈ HH ↔ spin i = spin j :=
  ⟨fun h => by simpa using h j, fun h m => by rw [Equiv.swap_apply_def]; /-> ⊢ spin (if m = i then j else if m = j then i else m) = spin m -/ split_ifs <;> simp [*]⟩

lemma pauli_iff (ψ : Conf → ℝ) : Pauli 5 ψ ↔ Anti ψ := by
  constructor
  --> ⊢ Pauli 5 ψ → Anti ψ
  · intro h π
    --> h : Pauli 5 ψ;  π : Equiv.Perm (Fin 10)  ⊢ π ∈ HH → ∀ (k : Fin 10 → Space), ψ (k ∘ ⇑π) = sg π * ψ k
    induction' hn : π.support.card using Nat.strong_induction_on with n ih generalizing π
    --> n : ℕ
    --> ih : ∀ m < n, ∀ (π : Equiv.Perm (Fin 10)), #π.support = m → π ∈ HH → ∀ (k : Fin 10 → Space), ψ (k ∘ ⇑π) = sg π * ψ k
    --> hn : #π.support = n
    intro hπ x
    --> hπ : π ∈ HH;  x : Fin 10 → Space  ⊢ ψ (x ∘ ⇑π) = sg π * ψ x
    by_cases h1 : π = 1
    --> h1 : π = 1
    · simp [h1, sg]
    --> h1 : ¬π = 1
    obtain ⟨i, hi⟩ : ∃ i, π i ≠ i := by by_contra! k; /-> k : ∀ (i : Fin 10), π i = i  ⊢ False -/ exact h1 (Equiv.ext k)
    have := ih _ (hn ▸ Equiv.Perm.card_support_swap_mul hi) _ rfl (HH.mul_mem (swap_mem.2 (hπ i).symm) hπ) (x ∘ Equiv.swap i (π i))
    --> this : ψ ((x ∘ ⇑(Equiv.swap i (π i))) ∘ ⇑(Equiv.swap i (π i) * π)) = sg (Equiv.swap i (π i) * π) * ψ (x ∘ ⇑(Equiv.swap i (π i)))
    rw [h i (π i) hi.symm (decide_eq_decide.1 (hπ i).symm), sg_mul] at this
    --> this : ψ ((x ∘ ⇑(Equiv.swap i (π i))) ∘ ⇑(Equiv.swap i (π i) * π)) = sg (Equiv.swap i (π i)) * sg π * -ψ x
    simpa [Function.comp_def, sg, hi.symm] using this
  --> ⊢ Anti ψ → Pauli 5 ψ
  · intro h i j hij hs x
    --> h : Anti ψ;  i j : Fin 10;  hij : i ≠ j;  hs : ↑i < 5 ↔ ↑j < 5;  x : Fin 10 → Space
    --> ⊢ ψ (x ∘ ⇑(Equiv.swap i j)) = -ψ x
    rw [h _ (swap_mem.2 (decide_eq_decide.2 hs))]; /-> ⊢ sg (Equiv.swap i j) * ψ x = -ψ x -/ simp [sg, hij]

def pw (f : Fin 10 → SS) (x : Conf) : ℝ := ∏ m, f m (x m)
def wv (c : Ten ι) (e : Fin 10 → ι → SS) (x : Conf) : ℝ := ∑ k, c k * pw (fun m => e m (k m)) x
def wave (c : Ten ι) (e : ι → SS) : Conf → ℝ := wv c fun _ => e
def ON (e : ι → SS) : Prop := ∀ p q, ip (e p) (e q) = if p = q then 1 else 0
def mx (e : ι → SS) (B : SS → SS → ℝ) : Mat ι := of fun p q => B (e p) (e q)
def dir (i : Fin 10) (k : Fin 3) : Conf := Pi.single i (EuclideanSpace.single k 1)

lemma wave_perm (c : Ten ι) (e) (π : Equiv.Perm (Fin 10)) (x : Conf) : wave c e (x ∘ π) = wave (fun k => c (k ∘ π)) e x := by
  symm; unfold wave wv
  --> ⊢ ∑ k, (fun k => c (k ∘ ⇑π)) k * pw (fun m => (fun x => e) m (k m)) x = ∑ k, c k * pw (fun m => (fun x => e) m (k m)) (x ∘ ⇑π)
  refine Fintype.sum_equiv (π.symm.arrowCongr (Equiv.refl ι)) _ _ fun k => ?_
  --> k : Fin 10 → ι
  --> ⊢ … = c (((Equiv.symm π).arrowCongr (Equiv.refl ι)) k) * pw (fun m => (fun x => e) m (((Equiv.symm π).arrowCongr (Equiv.refl ι)) k m)) (x ∘ ⇑π)
  congr 1; /-> ⊢ pw (fun m => (fun x => e) m (k m)) x = pw (fun m => (fun x => e) m (((Equiv.symm π).arrowCongr (Equiv.refl ι)) k m)) (x ∘ ⇑π) -/ exact (Equiv.prod_comp π _).symm
lemma wave_asym (c : Ten ι) (e) : wave (asym c) e = asym (wave c e) := by
  ext x; simp only [asym, wave_perm]; simp only [wave, wv, asym, Finset.sum_mul, Finset.mul_sum, mul_assoc]; /-> x : Conf  ⊢ ∑ k, ∑ x_1, sg ↑x_1 * (c (k ∘ ⇑↑x_1) * pw (fun m => e (k m)) x) = ∑ x_1, ∑ i, sg ↑x_1 * (c (i ∘ ⇑↑x_1) * pw (fun m => e (i m)) x) -/ exact sum_comm
lemma wave_smooth (c : Ten ι) (e) : ContDiff ℝ (⊤ : ℕ∞) (wave c e) :=
  ContDiff.sum fun k _ => contDiff_const.mul (contDiff_prod fun m _ => ((e (k m)).smooth ⊤).comp (contDiff_apply ℝ Space m))

lemma wave_deriv (c : Ten ι) (e i k x) : fderiv ℝ (wave c e) x (dir i k) = wv c (fun m p => if m = i then D k (e p) else e p) x := by
  have h : HasFDerivAt (wave c e) _ x := HasFDerivAt.fun_sum fun (l : Fin 10 → ι) _ => (HasFDerivAt.finset_prod (u := univ) (g := fun m (x : Conf) => e (l m) (x m))
    fun m _ => ((e (l m)).hasFDerivAt (x m)).comp x (hasFDerivAt_apply (𝕜 := ℝ) m x)).const_mul (c l)
  --> h : HasFDerivAt (wave c e) (∑ i, c i • ∑ i_1, (∏ j ∈ univ.erase i_1, (e (i j)) (x j)) • fderiv ℝ (⇑(e (i i_1))) (x i_1) ∘SL ContinuousLinearMap.proj i_1) x
  rw [h.fderiv, ContinuousLinearMap.sum_apply]
  --> ⊢ ∑ i_1, (c i_1 • ∑ i, (∏ j ∈ univ.erase i, (e (i_1 j)) (x j)) • fderiv ℝ (⇑(e (i_1 i))) (x i) ∘SL ContinuousLinearMap.proj i) (dir i k) = …
  refine sum_congr rfl fun l _ => ?_
  --> l : Fin 10 → ι;  x✝ : l ∈ univ
  --> ⊢ (c l • ∑ i, (∏ j ∈ univ.erase i, (e (l j)) (x j)) • fderiv ℝ (⇑(e (l i))) (x i) ∘SL ContinuousLinearMap.proj i) (dir i k) = c l * pw (fun m => … m (l m)) x
  rw [ContinuousLinearMap.smul_apply, ContinuousLinearMap.sum_apply, sum_eq_single i (fun m _ hm => by simp [dir, hm]) (by simp),
    pw, ← prod_erase_mul _ _ (mem_univ i), ContinuousLinearMap.smul_apply, smul_eq_mul, smul_eq_mul]
  --> ⊢ c l * (… * (fderiv ℝ (⇑(e (l i))) (x i) ∘SL ContinuousLinearMap.proj i) (dir i k)) = c l * ((∏ x_1 ∈ univ.erase i, (… x_1 (l x_1)) (x x_1)) * ((fun m p => if m = i then (D k) (e p) else e p) i (l i)) (x i))
  congr 2
  --> ⊢ ∏ j ∈ univ.erase i, (e (l j)) (x j) = ∏ x_1 ∈ univ.erase i, …
  · exact prod_congr rfl fun m hm => by simp [ne_of_mem_erase hm]
  --> ⊢ (fderiv ℝ (⇑(e (l i))) (x i) ∘SL ContinuousLinearMap.proj i) (dir i k) = ((fun m p => if m = i then (D k) (e p) else e p) i (l i)) (x i)
  · simp [dir, D_apply]

def HasI {X} [MeasureSpace X] (f : X → ℝ) (a : ℝ) : Prop := Integrable f ∧ ∫ x, f x = a
section
variable {X : Type} [MeasureSpace X] {f g : X → ℝ} {a b : ℝ}
lemma HasI.add (h : HasI f a) (k : HasI g b) : HasI (fun x => f x + g x) (a + b) := ⟨h.1.add k.1, by rw [integral_add h.1 k.1, h.2, k.2]⟩
lemma HasI.sub (h : HasI f a) (k : HasI g b) : HasI (fun x => f x - g x) (a - b) := ⟨h.1.sub k.1, by rw [integral_sub h.1 k.1, h.2, k.2]⟩
lemma HasI.mul (h : HasI f a) (c : ℝ) : HasI (fun x => c * f x) (c * a) := ⟨h.1.const_mul c, by rw [integral_const_mul, h.2]⟩
lemma HasI.sum {κ} {s : Finset κ} {f : κ → X → ℝ} {a : κ → ℝ} (h : ∀ i ∈ s, HasI (f i) (a i)) : HasI (fun x => ∑ i ∈ s, f i x) (∑ i ∈ s, a i) :=
  ⟨integrable_finset_sum _ fun i hi => (h i hi).1, by rw [integral_finset_sum _ fun i hi => (h i hi).1]; exact sum_congr rfl fun i hi => (h i hi).2⟩
lemma HasI.cg (h : HasI f a) (e : ∀ x, f x = g x) (e' : a = b) : HasI g b := by rwa [← funext e, ← e']
lemma HasI.le (h : HasI f a) (k : HasI g b) (e : ∀ᵐ x, f x ≤ g x) : a ≤ b := h.2 ▸ k.2 ▸ integral_mono_ae h.1 k.1 e
lemma HasI.mp {Y : Type} [MeasureSpace Y] (h : HasI f a) (T : Y ≃ᵐ X) (hT : MeasurePreserving T) : HasI (fun y => f (T y)) a :=
  ⟨(hT.integrable_comp_emb T.measurableEmbedding).2 h.1, (hT.integral_comp' f).trans h.2⟩
end
lemma HasI.pi {n} {f : Fin n → Space → ℝ} (h : ∀ m, Integrable (f m)) : HasI (fun x : Fin n → Space => ∏ m, f m (x m)) (∏ m, ∫ x, f m x) :=
  ⟨Integrable.fintype_prod h, integral_fintype_prod_volume_eq_prod f⟩

lemma pw_two {v} (hv : Adm v) (f : Fin 10 → SS) {i j : Fin 10} (h : i ≠ j) :
    HasI (fun x : Conf => v (x i - x j) * pw f x) (I2 v (f i) (f j) * ∏ m, if m = i then 1 else if m = j then 1 else ∫ x, f m x) := by
  obtain ⟨j, rfl⟩ := Fin.exists_succAbove_eq h.symm
  --> j : Fin 9;  h : i ≠ i.succAbove j
  --> ⊢ HasI (fun x => v (x i - x (i.succAbove j)) * pw f x) (I2 v (f i) (f (i.succAbove j)) * ∏ m, if m = i then 1 else if m = i.succAbove j then 1 else ∫ (x : Space), (f m) x)
  have h0 := HasI.pi fun m : Fin 8 => (f (i.succAbove (j.succAbove m))).integrable
  --> h0 : HasI (fun x => ∏ m, (f (i.succAbove (j.succAbove m))) (x m)) (∏ m, ∫ (x : Space), (f (i.succAbove (j.succAbove m))) x)
  have h1 : HasI (fun z : (Space × Space) × (Fin 8 → Space) => _) _ :=
    ⟨(hv.int2 (f i) (f (i.succAbove j))).mul_prod h0.1, integral_prod_mul (fun z : Space × Space => v (z.1 - z.2) * (f i z.1 * f (i.succAbove j) z.2))
      (fun x : Fin 8 → Space => ∏ m, f (i.succAbove (j.succAbove m)) (x m))⟩
  --> h1 : HasI (fun z => v (z.1.1 - z.1.2) * ((f i) z.1.1 * (f (i.succAbove j)) z.1.2) * ∏ m, (f (i.succAbove (j.succAbove m))) (z.2 m)) ((∫ (x : Space × Space), v (x.1 - x.2) * ((f i) x.1 * (f (i.succAbove j)) x.2) ∂volume) * ∫ (y : Fin 8 → Space), ∏ m, (f (i.succAbove (j.succAbove m))) (y m) ∂volume)
  refine (((h1.mp MeasurableEquiv.prodAssoc.symm volume_preserving_prodAssoc.symm).mp
    ((MeasurableEquiv.refl Space).prodCongr (MeasurableEquiv.piFinSuccAbove (fun _ => Space) j))
    ((MeasurePreserving.id volume).prod (volume_preserving_piFinSuccAbove (fun _ => Space) j))).mp _ (volume_preserving_piFinSuccAbove (fun _ => Space) i)).cg (fun x => ?_) ?_
  --> x : Fin (9 + 1) → Space  ⊢ (long)
  · rw [pw, Fin.prod_univ_succAbove _ i, Fin.prod_univ_succAbove _ j, ← mul_assoc (f i (x i)), ← mul_assoc (v (x i - _)) (f i (x i) * _)]; rfl
  --> ⊢ (∫ (x : Space × Space), v (x.1 - x.2) * ((f i) x.1 * (f (i.succAbove j)) x.2) ∂volume) * ∫ (y : Fin 8 → Space), ∏ m, (f (i.succAbove (j.succAbove m))) (y m) ∂volume = I2 v (f i) (f (i.succAbove j)) * …
  · rw [Fin.prod_univ_succAbove _ i, Fin.prod_univ_succAbove _ j, h0.2]; simp [I2]

lemma wv_mul (c : Ten ι) (e e' x) : wv c e x * wv c e' x = ∑ k, ∑ l, c k * c l * pw (fun m => ml (e m (k m)) (e' m (l m))) x := by
  simp only [wv, sum_mul_sum, pw, ml_apply, prod_mul_distrib]; congr! 2; /-> x✝¹ : Fin 10 → ι;  a✝¹ : x✝¹ ∈ univ;  x✝ : Fin 10 → ι;  a✝ : x✝ ∈ univ  ⊢ (c x✝¹ * ∏ x_1, (e x_1 (x✝¹ x_1)) (x x_1)) * (c x✝ * ∏ x_1, (e' x_1 (x✝ x_1)) (x x_1)) = c x✝¹ * c x✝ * ((∏ x_1, (e x_1 (x✝¹ x_1)) (x x_1)) * ∏ x_1, (e' x_1 (x✝ x_1)) (x x_1)) -/ ring

lemma wv_int (c : Ten ι) (e e') {v : Fin 10 → Space → ℝ} (hv : ∀ m, Adm (v m)) :
    HasI (fun x : Conf => (∏ m, v m (x m)) * (wv c e x * wv c e' x)) (TT c c fun m => of fun p q => pot (v m) (e m p) (e' m q)) := by
  refine (HasI.sum fun k _ => HasI.sum fun l _ => (HasI.pi fun m => (hv m).intp (e m (k m)) (e' m (l m))).mul (c k * c l)).cg (fun x => ?_) rfl
  --> x : Fin 10 → Space
  --> ⊢ ∑ i, ∑ i_1, c i * c i_1 * ∏ m, v m (x m) * ((e m (i m)) (x m) * (e' m (i_1 m)) (x m)) = …
  simp only [wv_mul, Finset.mul_sum, pw, ml_apply, prod_mul_distrib]; congr! 2; /-> x✝¹ : Fin 10 → ι;  a✝¹ : x✝¹ ∈ univ;  x✝ : Fin 10 → ι;  a✝ : x✝ ∈ univ  ⊢ c x✝¹ * c x✝ * ((∏ x_1, v x_1 (x x_1)) * ((∏ x_1, (e x_1 (x✝¹ x_1)) (x x_1)) * ∏ x_1, (e' x_1 (x✝ x_1)) (x x_1))) = (∏ x_1, v x_1 (x x_1)) * (c x✝¹ * c x✝ * ((∏ x_1, (e x_1 (x✝¹ x_1)) (x x_1)) * ∏ x_1, (e' x_1 (x✝ x_1)) (x x_1))) -/ ring
lemma wv_int0 (c : Ten ι) (e e') : HasI (fun x : Conf => wv c e x * wv c e' x) (TT c c fun m => of fun p q => ip (e m p) (e' m q)) := by
  simpa only [prod_const_one, one_mul, pot_const] using wv_int c e e' fun _ => Adm.const 1

def EE (p q : ι) : Mat ι := vecMulVec (bv p) (bv q)
def V4 (e : ι → SS) (v : Space → ℝ) (p q r s : ι) : ℝ := I2 v (ml (e p) (e r)) (ml (e q) (e s))
def Dm (e : ι → SS) (k : Fin 3) : Mat ι := mx e fun f g => ip f (D k g)
def S2 (f : Fin 10 → Fin 10 → ℝ) : ℝ := ∑ i, ∑ j, if i = j then 0 else f i j

lemma HasI.S2 {f : Fin 10 → Fin 10 → Conf → ℝ} {a : Fin 10 → Fin 10 → ℝ} (h : ∀ i j, i ≠ j → HasI (f i j) (a i j)) :
    HasI (fun x => S2 fun i j => f i j x) (S2 a) :=
  HasI.sum fun i _ => HasI.sum fun j _ => by
    --> ⊢ HasI (fun x => if i = j then 0 else (fun i j => f i j x) i j) (if i = j then 0 else a i j)
    by_cases e : i = j
    --> e : i = j
    · simp [e, HasI]
    --> e : ¬i = j
    · simpa only [if_neg e] using h i j e

lemma prod_at2 {i j : Fin 10} (h : i ≠ j) (A B : Mat ι) (k l : Fin 10 → ι) : ∏ m, at2 i j A B m (k m) (l m) =
    A (k i) (l i) * B (k j) (l j) * ∏ m, if m = i then 1 else if m = j then 1 else if k m = l m then (1 : ℝ) else 0 := by
  trans ∏ m, ((if m = i then A (k m) (l m) else 1) * (if m = j then B (k m) (l m) else 1) * if m = i then 1 else if m = j then 1 else if k m = l m then (1 : ℝ) else 0)
  --> ⊢ ∏ m, at2 i j A B m (k m) (l m) = ∏ m, ((if m = i then A (k m) (l m) else 1) * if m = j then B (k m) (l m) else 1) * …
  · refine prod_congr rfl fun m _ => ?_
    --> m : Fin 10;  x✝ : m ∈ univ  ⊢ at2 i j A B m (k m) (l m) = …
    by_cases a : m = i
    --> a : m = i
    · simp [at2, a, h]
    --> a : ¬m = i
    by_cases b : m = j <;> simp [at2, a, b, h.symm, one_apply]
  --> ⊢ (∏ m, ((if m = i then A (k m) (l m) else 1) * if m = j then B (k m) (l m) else 1) * …) = A (k i) (l i) * B (k j) (l j) * ∏ m, if m = i then 1 else if m = j then 1 else if k m = l m then 1 else 0
  · simp only [prod_mul_distrib, prod_ite_eq', mem_univ, if_true]

section
variable (c : Ten ι) {e : ι → SS} (he : ON e)
include he
lemma I_norm : HasI (fun x => wave c e x ^ 2) (TT c c 1) :=
  (wv_int0 c _ _).cg (fun _ => (sq _).symm) (by congr; ext; /-> x✝ : Fin 10;  i✝ j✝ : ι  ⊢ of (fun p q => ip (e p) (e q)) i✝ j✝ = 1 x✝ i✝ j✝ -/ exact he _ _)
lemma I_pot {v} (hv : Adm v) : HasI (fun x : Conf => (∑ i, v (x i)) * wave c e x ^ 2) (t1 c c (mx e (pot v))) := by
  simp only [Finset.sum_mul]
  --> ⊢ HasI (fun x => ∑ i, v (x i) * wave c e x ^ 2) (t1 c c (mx e (pot v)))
  refine HasI.sum fun i _ => (wv_int c (fun _ => e) (fun _ => e) (v := fun m x => if m = i then v x else 1) fun m => ?_).cg (fun x => ?_) ?_
  --> i : Fin 10;  x✝ : i ∈ univ;  m : Fin 10  ⊢ Adm fun x => if m = i then v x else 1
  · split_ifs; /-> h✝ : m = i  ⊢ Adm fun x => v x -/ exacts [hv, Adm.const 1]
  --> i : Fin 10;  x✝ : i ∈ univ;  x : Conf
  --> ⊢ (∏ m, if m = i then v (x m) else 1) * (wv c (fun x => e) x * wv c (fun x => e) x) = v (x i) * wave c e x ^ 2
  · simp [wave, sq]
  --> i : Fin 10;  x✝ : i ∈ univ
  --> ⊢ (TT c c fun m => of fun p q => pot (fun x => if m = i then v x else 1) (e p) (e q)) = TT c c (at1 i (mx e (pot v)))
  · congr; ext m p q; unfold at1; /-> m : Fin 10;  p q : ι  ⊢ of (fun p q => …) p q = (if m = i then mx e (pot v) else 1) p q -/ split_ifs <;> simp [mx, pot_const, he p q, one_apply]
lemma I_kin (k) : HasI (fun x : Conf => ∑ i, fderiv ℝ (wave c e) x (dir i k) ^ 2) (t1 c c (mx e fun f g => ip (D k f) (D k g))) := by
  simp only [wave_deriv, sq]
  --> ⊢ HasI (fun x => ∑ x_1, wv c (fun m p => if m = x_1 then (D k) (e p) else e p) x * wv c (fun m p => if m = x_1 then (D k) (e p) else e p) x) …
  refine HasI.sum fun i _ => (wv_int0 c _ _).cg (fun _ => rfl) ?_
  --> i : Fin 10;  x✝ : i ∈ univ
  --> ⊢ (TT c c fun m => of fun p q => ip (if m = i then (D k) (e p) else e p) (if m = i then (D k) (e q) else e q)) = TT c c (at1 i …)
  congr; ext m p q; unfold at1; /-> m : Fin 10;  p q : ι  ⊢ of (fun p q => …) p q = (if m = i then mx e fun f g => ip ((D k) f) ((D k) g) else 1) p q -/ split_ifs <;> simp [mx, he p q, one_apply]
lemma I_mom (k) : HasI (fun x : Conf => S2 fun i j => fderiv ℝ (wave c e) x (dir i k) * fderiv ℝ (wave c e) x (dir j k)) (t2 c c (Dm e k)ᵀ (Dm e k)) := by
  simp only [wave_deriv]
  --> ⊢ HasI (fun x => S2 fun i j => wv c (fun m p => if m = i then (D k) (e p) else e p) x * wv c (fun m p => if m = j then (D k) (e p) else e p) x) (t2 c c (Dm e k)ᵀ (Dm e k))
  refine HasI.S2 fun i j h => (wv_int0 c _ _).cg (fun _ => rfl) ?_
  --> i j : Fin 10;  h : i ≠ j
  --> ⊢ (TT c c fun m => of fun p q => ip (if m = i then (D k) (e p) else e p) (if m = j then (D k) (e q) else e q)) = TT c c (at2 i j (Dm e k)ᵀ (Dm e k))
  congr; ext m p q; unfold at2
  --> m : Fin 10;  p q : ι
  --> ⊢ of (fun p q => …) p q = (if m = i then (Dm e k)ᵀ else if m = j then Dm e k else 1) p q
  by_cases a : m = i
  --> a : m = i
  · simp [a, h, Dm, mx, ipB.symm (e q)]
  --> a : ¬m = i
  by_cases b : m = j <;> simp [a, b, h.symm, Dm, mx, he p q, one_apply]
lemma I_two {v} (hv : Adm v) : HasI (fun x : Conf => (S2 fun i j => v (x i - x j)) * wave c e x ^ 2)
    (S4 fun p q r s => V4 e v p q r s * t2 c c (EE p r) (EE q s)) := by
  refine (HasI.S2 (f := fun i j x => v (x i - x j) * wave c e x ^ 2)
    (a := fun i j => S4 fun p q r s => V4 e v p q r s * TT c c (at2 i j (EE p r) (EE q s))) fun i j h => ?_).cg (fun x => ?_) ?_
  --> i j : Fin 10;  h : i ≠ j
  --> ⊢ HasI (fun x => v (x i - x j) * wave c e x ^ 2) (S4 fun p q r s => V4 e v p q r s * TT c c (at2 i j (EE p r) (EE q s)))
  · refine (HasI.sum (s := univ) fun (k : Fin 10 → ι) _ => HasI.sum (s := univ) fun (l : Fin 10 → ι) _ =>
      (pw_two hv (fun m => ml (e (k m)) (e (l m))) h).mul (c k * c l)).cg (fun x => ?_) ?_
    --> x : Conf
    --> ⊢ ∑ i_1, ∑ i_2, c i_1 * c i_2 * (v (x i - x j) * pw (fun m => ml (e (i_1 m)) (e (i_2 m))) x) = v (x i - x j) * wave c e x ^ 2
    · simp only [wave, sq, wv_mul, Finset.mul_sum]; congr! 2; /-> x✝¹ : Fin 10 → ι;  a✝¹ : x✝¹ ∈ univ;  x✝ : Fin 10 → ι;  a✝ : x✝ ∈ univ  ⊢ c x✝¹ * c x✝ * (v (x i - x j) * pw (fun m => ml (e (x✝¹ m)) (e (x✝ m))) x) = v (x i - x j) * (c x✝¹ * c x✝ * pw (fun m => ml (e (x✝¹ m)) (e (x✝ m))) x) -/ ring
    --> ⊢ ∑ i_1, ∑ i_2, c i_1 * c i_2 * (I2 v (ml (e (i_1 i)) (e (i_2 i))) (ml (e (i_1 j)) (e (i_2 j))) * ∏ m, if m = i then 1 else if m = j then 1 else ∫ (x : Space), (ml (e (i_1 m)) (e (i_2 m))) x) = S4 …
    · have : ∀ p q, ∫ x, ml (e p) (e q) x = if p = q then 1 else 0 := he
      simp only [TT, Finset.mul_sum, S4_sum, prod_at2 h, this]; congr! 2 with k _ l
      --> k : Fin 10 → ι;  a✝¹ : k ∈ univ;  l : Fin 10 → ι;  a✝ : l ∈ univ
      --> ⊢ c k * c l * (I2 v (ml (e (k i)) (e (l i))) (ml (e (k j)) (e (l j))) * ∏ x, if x = i then 1 else if x = j then 1 else if k x = l x then 1 else 0) = S4 fun p q r s => V4 e v p q r s * (c k * c l * (EE p r (k i) (l i) * EE q s (k j) (l j) * ∏ m, if m = i then 1 else if m = j then 1 else if k m = l m then 1 else 0))
      generalize (∏ m : Fin 10, (_ : ℝ)) = z
      --> z : ℝ  ⊢ c k * c l * (… * z) = S4 fun p q r s => V4 e v p q r s * (c k * c l * (… * z))
      simp [S4, EE, vecMulVec_apply, bv_apply, V4]; /-> ⊢ … = I2 v (ml (e (k i)) (e (l i))) (ml (e (k j)) (e (l j))) * (c k * c l * z) -/ ring
  --> x : Conf
  --> ⊢ (S2 fun i j => v (x i - x j) * wave c e x ^ 2) = (S2 fun i j => v (x i - x j)) * wave c e x ^ 2
  · simp only [S2, Finset.sum_mul, ite_mul, zero_mul]
  --> ⊢ (S2 fun i j => S4 fun p q r s => V4 e v p q r s * TT c c (at2 i j (EE p r) (EE q s))) = S4 …
  · simp only [t2, S2, Finset.mul_sum, S4_sum]; congr! 2; /-> x✝¹ : Fin 10;  a✝¹ : x✝¹ ∈ univ;  x✝ : Fin 10;  a✝ : x✝ ∈ univ  ⊢ (if x✝¹ = x✝ then 0 else S4 fun p q r s => V4 e v p q r s * TT c c (at2 x✝¹ x✝ (EE p r) (EE q s))) = S4 fun p q r s => V4 e v p q r s * if x✝¹ = x✝ then 0 else TT c c (at2 x✝¹ x✝ (EE p r) (EE q s)) -/ split_ifs <;> simp [S4]
end

def Un (x : Space) : ℝ := (nuclei.map fun n => n.1 / ‖x - n.2‖).sum
lemma Adm.Un : Adm Un := by
  unfold Pf.Un; induction nuclei with
  --> ⊢ Adm fun x => (List.map (fun n => n.1 / ‖x - n.2‖) []).sum
  | nil => exact Adm.const 0
  --> n : ℝ × Space;  l : List (ℝ × Space);  ih : Adm fun x => (List.map (fun n => n.1 / ‖x - n.2‖) l).sum
  --> ⊢ Adm fun x => (List.map (fun n => n.1 / ‖x - n.2‖) (n :: l)).sum
  | cons n l ih => simpa only [List.map_cons, List.sum_cons, mul_one_div] using ((Adm.inv.shift n.2).mul n.1).add ih

lemma half_S2 (f : Fin 10 → Fin 10 → ℝ) (h : ∀ i j, f i j = f j i) : ∑ i, ∑ j ∈ Iio i, f i j = 1 / 2 * S2 f := by
  have a : ∑ i, ∑ j ∈ Iio i, f i j = ∑ i, ∑ j, if j < i then f i j else 0 := by simp only [← sum_filter, filter_gt_eq_Iio]
  have b := a.trans sum_comm
  have : S2 f = (∑ i, ∑ j, if j < i then f i j else 0) + ∑ i, ∑ j, if i < j then f j i else 0 := by
    simp only [S2, ← sum_add_distrib]; congr! 2 with i _ j
    split_ifs <;> first | omega | simp [h i j]
  linarith

abbrev Mol := molecule 10 5 nuclei
def Enn : ℝ := nuclearRepulsion nuclei
lemma pot_eq (x : Conf) : Mol.potential x = 1 / 2 * (S2 fun i j => 1 / ‖x i - x j‖) - ∑ i, Un (x i) + Enn := by
  rw [← half_S2 _ fun i j => by rw [norm_sub_rev], ← sum_sub_distrib]; /-> ⊢ Mol.potential x = ∑ x_1, (∑ j < x_1, 1 / ‖x x_1 - x j‖ - Un (x x_1)) + Enn -/ rfl

def qk (l : ℝ) (d : Fin 10 → Fin 3 → ℝ) : ℝ := ∑ i, ∑ k, d i k ^ 2 / (2 * 1) + l * ∑ i, ∑ j ∈ Iio i, ∑ k, d i k * d j k
def dens (l E : ℝ) (ψ : Conf → ℝ) (x : Conf) : ℝ := qk l (fun i k => fderiv ℝ ψ x (dir i k)) + (Mol.potential x - E) * ψ x ^ 2

def enF (l E n : ℝ) (e : ι → SS) (w1 : Mat ι → ℝ) (w2 : Mat ι → Mat ι → ℝ) : ℝ :=
  ∑ k, (1 / 2 * w1 (mx e fun f g => ip (D k f) (D k g)) + l / 2 * w2 (Dm e k)ᵀ (Dm e k)) +
    1 / 2 * (S4 fun p q r s => V4 e (fun x => 1 / ‖x‖) p q r s * w2 (EE p r) (EE q s)) - w1 (mx e (pot Un)) + (Enn - E) * n

lemma I_dens (c : Ten ι) {e : ι → SS} (he : ON e) (l E : ℝ) : HasI (dens l E (wave c e)) (enF l E (TT c c 1) e (t1 c c) (t2 c c)) := by
  refine ((((HasI.sum fun k _ => ((I_kin c he k).mul (1 / 2)).add ((I_mom c he k).mul (l / 2))).add
    ((I_two c he Adm.inv).mul (1 / 2))).sub (I_pot c he Adm.Un)).add ((I_norm c he).mul (Enn - E))).cg (fun x => ?_) rfl
  --> x : Conf
  --> ⊢ ∑ i, (1 / 2 * ∑ i_1, (fderiv ℝ (wave c e) x) (dir i_1 i) ^ 2 + l / 2 * S2 fun i_1 j => (fderiv ℝ (wave c e) x) (dir i_1 i) * (fderiv ℝ (wave c e) x) (dir j i)) + 1 / 2 * ((S2 fun i j => 1 / ‖x i - x j‖) * wave c e x ^ 2) - (∑ i, Un (x i)) * wave c e x ^ 2 + (Enn - E) * wave c e x ^ 2 = dens l E (wave c e) x
  have := fun k => half_S2 (fun i j => fderiv ℝ (wave c e) x (dir i k) * fderiv ℝ (wave c e) x (dir j k)) fun _ _ => mul_comm _ _
  --> this : ∀ (k : Fin 3), ∑ i, ∑ j < i, (fderiv ℝ (wave c e) x) (dir i k) * (fderiv ℝ (wave c e) x) (dir j k) = 1 / 2 * S2 fun i j => (fderiv ℝ (wave c e) x) (dir i k) * (fderiv ℝ (wave c e) x) (dir j k)
  simp only [dens, qk, pot_eq, Fin.sum_univ_three, sum_add_distrib, this, ← Finset.sum_div]; ring

lemma I_V (c : Ten ι) {e : ι → SS} (he : ON e) (E : ℝ) : Integrable fun x => (Mol.potential x - E) * wave c e x ^ 2 :=
  (((((I_two c he Adm.inv).mul (1 / 2)).sub (I_pot c he Adm.Un)).add ((I_norm c he).mul (Enn - E))).cg (fun x => by rw [pot_eq]; ring) rfl).1

def InS (e : ι → SS) (f : SS) : Prop := ∑ a, ip (e a) f • e a = f

lemma ex_basis (s : Set SS) (hs : s.Finite) : ∃ (n : ℕ) (e : Fin n → SS), ON e ∧ ∀ f ∈ s, InS e f := by
  let T : SS →ₗ[ℝ] Lp ℝ 2 (volume : Measure Space) := (SchwartzMap.toLpCLM ℝ ℝ 2 volume).toLinearMap
  have hT : ∀ f g, inner ℝ (T f) (T g) = ip f g := fun f g => by
    --> f g : SS  ⊢ inner ℝ (T f) (T g) = ip f g
    rw [L2.inner_def]; apply integral_congr_ae
    --> ⊢ (fun a => inner ℝ (↑↑(T f) a) (↑↑(T g) a)) =ᵐ[volume] fun a => f a * g a
    filter_upwards [f.coeFn_toLp 2 volume, g.coeFn_toLp 2 volume] with x a b
    --> x : Space;  a : ↑↑(SchwartzMap.toLp f 2 volume) x = f x;  b : ↑↑(SchwartzMap.toLp g 2 volume) x = g x
    --> ⊢ inner ℝ (↑↑(T f) x) (↑↑(T g) x) = f x * g x
    rw [← a, ← b]; /-> ⊢ inner ℝ (↑↑(T f) x) (↑↑(T g) x) = ↑↑(SchwartzMap.toLp f 2 volume) x * ↑↑(SchwartzMap.toLp g 2 volume) x -/ exact mul_comm _ _
  have := FiniteDimensional.span_of_finite ℝ hs
  --> this : FiniteDimensional ℝ ↥(Submodule.span ℝ s)
  let W := (Submodule.span ℝ s).map T
  let b := stdOrthonormalBasis ℝ W
  choose e _ he using fun a => Submodule.mem_map.1 (b a).2
  --> e : Fin (Module.finrank ℝ ↥W) → SS;  h✝ : ∀ (a : Fin (Module.finrank ℝ ↥W)), e a ∈ Submodule.span ℝ s
  --> he : ∀ (a : Fin (Module.finrank ℝ ↥W)), T (e a) = ↑(b a)
  refine ⟨_, e, fun p q => ?_, fun f hf => ?_⟩
  --> p q : Fin (Module.finrank ℝ ↥W)  ⊢ ip (e p) (e q) = if p = q then 1 else 0
  · rw [← hT, he, he]; /-> ⊢ inner ℝ ↑(b p) ↑(b q) = if p = q then 1 else 0 -/ exact orthonormal_iff_ite.1 b.orthonormal p q
  --> f : SS;  hf : f ∈ s
  · refine (show Function.Injective T from SchwartzMap.injective_toLp 2 volume) ?_
    --> ⊢ T (∑ a, ip (e a) f • e a) = T f
    have := congrArg Subtype.val (b.sum_repr' ⟨T f, f, Submodule.subset_span hf, rfl⟩)
    --> this : ↑(∑ i, inner ℝ (b i) ⟨T f, ⋯⟩ • b i) = ↑⟨T f, ⋯⟩
    simpa only [map_sum, map_smul, ← hT, he, Submodule.coe_sum, Submodule.coe_smul, Submodule.coe_inner] using this

lemma ex_wave {ψ : Conf → ℝ} (h : ψ ∈ Submodule.span ℝ (Set.range pw)) (s : Set SS) (hs : s.Finite) :
    ∃ (n : ℕ) (e : Fin n → SS) (c : Ten (Fin n)), ON e ∧ (∀ f ∈ s, InS e f) ∧ wave c e = ψ := by
  obtain ⟨w, rfl⟩ := Finsupp.mem_span_range_iff_exists_finsupp.1 h
  --> w : (Fin 10 → SS) →₀ ℝ;  h : (w.sum fun i a => a • pw i) ∈ Submodule.span ℝ (Set.range pw)
  --> ⊢ ∃ n e c, ON e ∧ (∀ f ∈ s, InS e f) ∧ wave c e = w.sum fun i a => a • pw i
  obtain ⟨n, e, he, H⟩ := ex_basis (s ∪ ⋃ f ∈ w.support, Set.range f) (hs.union (w.support.finite_toSet.biUnion fun f _ => Set.finite_range f))
  --> n : ℕ;  e : Fin n → SS;  he : ON e;  H : ∀ f ∈ s ∪ ⋃ f ∈ w.support, Set.range f, InS e f
  refine ⟨n, e, fun k => ∑ f ∈ w.support, w f * ∏ m, ip (e (k m)) (f m), he, fun f hf => H f (.inl hf), ?_⟩
  --> ⊢ wave (fun k => ∑ f ∈ w.support, w f * ∏ m, ip (e (k m)) (f m)) e = w.sum fun i a => a • pw i
  ext x
  --> x : Conf
  --> ⊢ wave (fun k => ∑ f ∈ w.support, w f * ∏ m, ip (e (k m)) (f m)) e x = w.sum (fun i a => a • pw i) x
  simp only [wave, wv, Finsupp.sum, Finset.sum_apply, Finset.sum_mul, Pi.smul_apply, smul_eq_mul]
  --> ⊢ ∑ x_1, ∑ i ∈ w.support, (w i * ∏ m, ip (e (x_1 m)) (i m)) * pw (fun m => e (x_1 m)) x = ∑ x_1 ∈ w.support, w x_1 * pw x_1 x
  rw [sum_comm]; refine sum_congr rfl fun f hf => ?_
  --> f : Fin 10 → SS;  hf : f ∈ w.support
  --> ⊢ ∑ x_1, (w f * ∏ m, ip (e (x_1 m)) (f m)) * pw (fun m => e (x_1 m)) x = w f * pw f x
  simp only [mul_assoc, ← Finset.mul_sum, pw, ← prod_mul_distrib]
  --> ⊢ w f * ∑ i, ∏ x_1, ip (e (i x_1)) (f x_1) * (e (i x_1)) (x x_1) = w f * ∏ m, (f m) (x m)
  rw [← Fintype.prod_sum fun m a => ip (e a) (f m) * e a (x m)]; congr! 2 with m
  --> m : Fin 10;  a✝ : m ∈ univ  ⊢ ∑ j, ip (e j) (f m) * (e j) (x m) = (f m) (x m)
  conv_rhs => rw [← H (f m) (.inr (Set.mem_biUnion hf ⟨m, rfl⟩))]
  --> ⊢ ∑ j, ip (e j) (f m) * (e j) (x m) = (∑ a, ip (e a) (f m) • e a) (x m)
  simp

end Pf
end


noncomputable section
namespace Pf
open Finset Matrix
open scoped RealInnerProductSpace

section JW
variable {σ : Type} [Fintype σ] [LinearOrder σ]
def js (p : σ) (S : Finset σ) : ℝ := ∏ x ∈ S, if x < p then -1 else 1
lemma js_ins (p q : σ) {S} (h : q ∉ S) : js p (insert q S) = (if q < p then -1 else 1) * js p S := prod_insert h
lemma js_sq (p : σ) (S) : js p S * js p S = 1 := by
  rw [js, ← prod_mul_distrib]; exact prod_eq_one fun _ _ => by split_ifs <;> simp
def ja (p : σ) : EuclideanSpace ℝ (Finset σ) →ₗ[ℝ] EuclideanSpace ℝ (Finset σ) where
  toFun u := WithLp.toLp 2 fun S => (if p ∈ S then 0 else js p S) * u (insert p S)
  map_add' _ _ := by ext; /-> i✝ : Finset σ  ⊢ (WithLp.toLp 2 fun S => (if p ∈ S then 0 else js p S) * (x✝¹ + x✝).ofLp (insert p S)).ofLp i✝ = ((WithLp.toLp 2 fun S => (if p ∈ S then 0 else js p S) * x✝¹.ofLp (insert p S)) + WithLp.toLp 2 fun S => (if p ∈ S then 0 else js p S) * x✝.ofLp (insert p S)).ofLp i✝ -/ exact mul_add _ _ _
  map_smul' _ _ := by ext; /-> i✝ : Finset σ  ⊢ (WithLp.toLp 2 fun S => (if p ∈ S then 0 else js p S) * (x✝¹ • x✝).ofLp (insert p S)).ofLp i✝ = ((RingHom.id ℝ) x✝¹ • WithLp.toLp 2 fun S => (if p ∈ S then 0 else js p S) * x✝.ofLp (insert p S)).ofLp i✝ -/ exact mul_left_comm _ _ _
def jc (p : σ) : EuclideanSpace ℝ (Finset σ) →ₗ[ℝ] EuclideanSpace ℝ (Finset σ) where
  toFun u := WithLp.toLp 2 fun S => (if p ∈ S then js p (S.erase p) else 0) * u (S.erase p)
  map_add' _ _ := by ext; /-> i✝ : Finset σ  ⊢ (WithLp.toLp 2 fun S => (if p ∈ S then js p (S.erase p) else 0) * (x✝¹ + x✝).ofLp (S.erase p)).ofLp i✝ = ((WithLp.toLp 2 fun S => (if p ∈ S then js p (S.erase p) else 0) * x✝¹.ofLp (S.erase p)) + WithLp.toLp 2 fun S => (if p ∈ S then js p (S.erase p) else 0) * x✝.ofLp (S.erase p)).ofLp i✝ -/ exact mul_add _ _ _
  map_smul' _ _ := by ext; /-> i✝ : Finset σ  ⊢ (WithLp.toLp 2 fun S => (if p ∈ S then js p (S.erase p) else 0) * (x✝¹ • x✝).ofLp (S.erase p)).ofLp i✝ = ((RingHom.id ℝ) x✝¹ • WithLp.toLp 2 fun S => (if p ∈ S then js p (S.erase p) else 0) * x✝.ofLp (S.erase p)).ofLp i✝ -/ exact mul_left_comm _ _ _
lemma ja_apply (p : σ) (u S) : ja p u S = (if p ∈ S then 0 else js p S) * u (insert p S) := rfl
lemma jc_apply (p : σ) (u S) : jc p u S = (if p ∈ S then js p (S.erase p) else 0) * u (S.erase p) := rfl
lemma j_adj (p : σ) (x y) : ⟪jc p x, y⟫ = ⟪x, ja p y⟫ := by
  have e : (univ : Finset (Finset σ)) = (insert p (univ.erase p)).powerset := by simp
  simp only [PiLp.inner_apply]
  --> ⊢ ∑ i, ⟪((jc p) x).ofLp i, y.ofLp i⟫ = ∑ i, ⟪x.ofLp i, ((ja p) y).ofLp i⟫
  rw [e, sum_powerset_insert (by simp), sum_powerset_insert (by simp), ← sum_add_distrib, ← sum_add_distrib]
  --> ⊢ ∑ x_1 ∈ (univ.erase p).powerset, (⟪((jc p) x).ofLp x_1, y.ofLp x_1⟫ + ⟪((jc p) x).ofLp (insert p x_1), y.ofLp (insert p x_1)⟫) = ∑ x_1 ∈ (univ.erase p).powerset, (⟪x.ofLp x_1, ((ja p) y).ofLp x_1⟫ + ⟪x.ofLp (insert p x_1), ((ja p) y).ofLp (insert p x_1)⟫)
  refine sum_congr rfl fun S hS => ?_
  --> S : Finset σ;  hS : S ∈ (univ.erase p).powerset
  --> ⊢ ⟪((jc p) x).ofLp S, y.ofLp S⟫ + ⟪((jc p) x).ofLp (insert p S), y.ofLp (insert p S)⟫ = ⟪x.ofLp S, ((ja p) y).ofLp S⟫ + ⟪x.ofLp (insert p S), ((ja p) y).ofLp (insert p S)⟫
  have : p ∉ S := fun h => by simpa using mem_powerset.1 hS h
  simp [ja_apply, jc_apply, this]; /-> ⊢ y.ofLp (insert p S) * (js p S * x.ofLp S) = js p S * y.ofLp (insert p S) * x.ofLp S -/ ring
lemma j_aa (p q : σ) (x) : ja p (ja q x) = -ja q (ja p x) := by
  ext S
  --> S : Finset σ  ⊢ ((ja p) ((ja q) x)).ofLp S = (-(ja q) ((ja p) x)).ofLp S
  by_cases hp : p ∈ S; /-> hp : p ∈ S -/ · simp [ja_apply, hp]
  --> hp : p ∉ S
  by_cases hq : q ∈ S; /-> hq : q ∈ S -/ · simp [ja_apply, hq]
  --> hq : q ∉ S
  rcases lt_trichotomy p q with h | h | h
  --> h : p < q
  · simp [ja_apply, hp, hq, js_ins, h, h.ne, h.ne', h.not_gt, insert_comm]; /-> ⊢ js p S * (js q S * x.ofLp (insert p (insert q S))) = js q S * (js p S * x.ofLp (insert p (insert q S))) -/ ring
  --> h : p = q
  · simp [ja_apply, h]
  --> h : q < p
  · simp [ja_apply, hp, hq, js_ins, h, h.ne, h.ne', h.not_gt, insert_comm]; ring
lemma j_ac (p q : σ) (x) : ja p (jc q x) = (if p = q then x else 0) - jc q (ja p x) := by
  ext S
  --> S : Finset σ  ⊢ ((ja p) ((jc q) x)).ofLp S = ((if p = q then x else 0) - (jc q) ((ja p) x)).ofLp S
  by_cases e : p = q
  --> e : p = q
  · subst e; /-> ⊢ ((ja p) ((jc p) x)).ofLp S = ((if p = p then x else 0) - (jc p) ((ja p) x)).ofLp S -/ by_cases hp : p ∈ S <;> simp [ja_apply, jc_apply, hp, ← mul_assoc, js_sq]
  --> e : ¬p = q
  by_cases hp : p ∈ S; · simp [ja_apply, jc_apply, hp, e]
  --> hp : p ∉ S
  by_cases hq : q ∈ S
  --> hq : q ∈ S
  · obtain ⟨T, hT, rfl⟩ : ∃ T, q ∉ T ∧ insert q T = S := ⟨S.erase q, by simp, insert_erase hq⟩
    --> ⊢ ((ja p) ((jc q) x)).ofLp (insert q T) = ((if p = q then x else 0) - (jc q) ((ja p) x)).ofLp (insert q T)
    have hp' : p ∉ T := fun h => hp (mem_insert_of_mem h)
    rcases lt_or_gt_of_ne e with h | h <;>
      simp [ja_apply, jc_apply, hp', hT, e, erase_insert_of_ne e, js_ins, h, h.not_gt] <;> ring
  --> hq : q ∉ S
  · simp [ja_apply, jc_apply, hq, e, Ne.symm e]
end JW

variable {ι : Type} [Fintype ι] [DecidableEq ι]

lemma ex_CAR (ι : Type) [Fintype ι] [DecidableEq ι] : ∃ (n : ℕ) (S : CAR ι (EuclideanSpace ℝ (Finset (Fin n)))), ∀ s v, S.a s v S.ψ = 0 := by
  obtain ⟨n, ⟨g⟩⟩ := Finite.exists_equiv_fin (Bool × ι)
  --> n : ℕ;  g : Bool × ι ≃ Fin n
  refine ⟨n, ⟨fun s => Fintype.linearCombination ℝ fun p => ja (g (s, p)), fun s => Fintype.linearCombination ℝ fun p => jc (g (s, p)),
    ?_, ?_, ?_, EuclideanSpace.single ∅ 1, by simp⟩, ?_⟩
  --> ⊢ ∀ (s : Bool) (v : ι → ℝ) (x y : EuclideanSpace ℝ (Finset (Fin n))), ⟪((Fintype.linearCombination ℝ fun p => jc (g (s, p))) v) x, y⟫ = ⟪x, ((Fintype.linearCombination ℝ fun p => ja (g (s, p))) v) y⟫
  · intros; /-> s✝ : Bool;  v✝ : ι → ℝ;  x✝ y✝ : EuclideanSpace ℝ (Finset (Fin n))  ⊢ ⟪((Fintype.linearCombination ℝ fun p => jc (g (s✝, p))) v✝) x✝, y✝⟫ = ⟪x✝, ((Fintype.linearCombination ℝ fun p => ja (g (s✝, p))) v✝) y✝⟫ -/ simp [Fintype.linearCombination_apply, sum_inner, inner_sum, real_inner_smul_left, real_inner_smul_right, j_adj]
  --> ⊢ ∀ (s t : Bool) (u v : ι → ℝ) (x : EuclideanSpace ℝ (Finset (Fin n))), ((Fintype.linearCombination ℝ fun p => ja (g (s, p))) u) (((Fintype.linearCombination ℝ fun p => jc (g (t, p))) v) x) = (if s = t then u ⬝ᵥ v else 0) • x - ((Fintype.linearCombination ℝ fun p => jc (g (t, p))) v) (((Fintype.linearCombination ℝ fun p => ja (g (s, p))) u) x)
  · intro s t u v x
    --> s t : Bool;  u v : ι → ℝ;  x : EuclideanSpace ℝ (Finset (Fin n))
    simp only [Fintype.linearCombination_apply, LinearMap.sum_apply, LinearMap.smul_apply, map_sum, map_smul, j_ac, smul_sub, sum_sub_distrib, Finset.smul_sum, smul_smul]
    --> ⊢ (∑ x_1, ∑ x_2, (v x_1 * u x_2) • if g (s, x_2) = g (t, x_1) then x else 0) - ∑ x_1, ∑ x_2, (v x_1 * u x_2) • (jc (g (t, x_1))) ((ja (g (s, x_2))) x) = (if s = t then u ⬝ᵥ v else 0) • x - ∑ x_1, ∑ x_2, (u x_1 * v x_2) • (jc (g (t, x_2))) ((ja (g (s, x_1))) x)
    congr 1
    --> ⊢ (∑ x_1, ∑ x_2, (v x_1 * u x_2) • if g (s, x_2) = g (t, x_1) then x else 0) = (if s = t then u ⬝ᵥ v else 0) • x
    · by_cases h : s = t <;> simp [h, dotProduct, Finset.sum_smul, mul_comm]
    --> ⊢ ∑ x_1, ∑ x_2, (v x_1 * u x_2) • (jc (g (t, x_1))) ((ja (g (s, x_2))) x) = ∑ x_1, ∑ x_2, (u x_1 * v x_2) • (jc (g (t, x_2))) ((ja (g (s, x_1))) x)
    · rw [sum_comm]; /-> ⊢ ∑ y, ∑ x_1, (v x_1 * u y) • (jc (g (t, x_1))) ((ja (g (s, y))) x) = … -/ simp only [mul_comm]
  --> ⊢ ∀ (s t : Bool) (u v : ι → ℝ) (x : EuclideanSpace ℝ (Finset (Fin n))), ((Fintype.linearCombination ℝ fun p => ja (g (s, p))) u) (((Fintype.linearCombination ℝ fun p => ja (g (t, p))) v) x) = -((Fintype.linearCombination ℝ fun p => ja (g (t, p))) v) (((Fintype.linearCombination ℝ fun p => ja (g (s, p))) u) x)
  · intro s t u v x
    --> s t : Bool;  u v : ι → ℝ;  x : EuclideanSpace ℝ (Finset (Fin n))
    simp only [Fintype.linearCombination_apply, LinearMap.sum_apply, LinearMap.smul_apply, map_sum, map_smul, Finset.smul_sum, smul_smul, ← sum_neg_distrib]
    --> ⊢ ∑ x_1, ∑ x_2, (v x_1 * u x_2) • (ja (g (s, x_2))) ((ja (g (t, x_1))) x) = ∑ x_1, ∑ x_2, -((u x_1 * v x_2) • (ja (g (t, x_2))) ((ja (g (s, x_1))) x))
    rw [sum_comm]; congr! 2; /-> x✝¹ : ι;  a✝¹ : x✝¹ ∈ univ;  x✝ : ι;  a✝ : x✝ ∈ univ  ⊢ (v x✝ * u x✝¹) • (ja (g (s, x✝¹))) ((ja (g (t, x✝))) x) = -((u x✝¹ * v x✝) • (ja (g (t, x✝))) ((ja (g (s, x✝¹))) x)) -/ rw [j_aa, mul_comm, smul_neg]
  · intro s v; ext S; /-> s : Bool;  v : ι → ℝ;  S : Finset (Fin n)  ⊢ (long) -/ simp [Fintype.linearCombination_apply, ja_apply]

variable {F : Type} [NormedAddCommGroup F] [InnerProductSpace ℝ F] (S : CAR ι F)

def sl : ∀ {n : ℕ}, (Fin n → Bool) → (Fin n → ι → ℝ) → F
  | 0, _, _ => S.ψ
  | _ + 1, t, v => S.c (t 0) (v 0) (sl (fun i => t i.succ) fun i => v i.succ)

def dGam (A : Mat ι) : F →ₗ[ℝ] F := ∑ p, ∑ q, A p q • ∑ s, S.c s (bv p) ∘ₗ S.a s (bv q)
lemma dGam_c (A : Mat ι) (t v x) : dGam S A (S.c t v x) = S.c t (A *ᵥ v) x + S.c t v (dGam S A x) := by
  have : ∀ p q, ∑ s, S.c s (bv p) (S.a s (bv q) (S.c t v x)) = v q • S.c t (bv p) x + ∑ s, S.c t v (S.c s (bv p) (S.a s (bv q) x)) := by
    intro p q
    --> p q : ι
    simp only [S.ac, map_sub, S.cc _ t (bv p) v, sub_neg_eq_add, sum_add_distrib, map_smul, bv_dot]
    --> ⊢ ∑ x_1, (if x_1 = t then v q else 0) • ((S.c x_1) (bv p)) x + ∑ x_1, ((S.c t) v) (((S.c x_1) (bv p)) (((S.a x_1) (bv q)) x)) = v q • ((S.c t) (bv p)) x + ∑ x_1, ((S.c t) v) (((S.c x_1) (bv p)) (((S.a x_1) (bv q)) x))
    congr 1; /-> ⊢ ∑ x_1, (if x_1 = t then v q else 0) • ((S.c x_1) (bv p)) x = v q • ((S.c t) (bv p)) x -/ cases t <;> simp
  rw [← bv_sum (A *ᵥ v)]
  --> ⊢ (dGam S A) (((S.c t) v) x) = ((S.c t) (∑ p, (A *ᵥ v) p • bv p)) x + ((S.c t) v) ((dGam S A) x)
  simp only [dGam, LinearMap.sum_apply, LinearMap.smul_apply, LinearMap.comp_apply, this, smul_add, sum_add_distrib, map_sum, map_smul,
    mulVec, dotProduct, Finset.sum_smul, smul_smul]

variable (vac : ∀ s v, S.a s v S.ψ = 0)
include vac

lemma a_sl (s u) : ∀ {n : ℕ} (t : Fin (n + 1) → Bool) (v), S.a s u (sl S t v) =
    ∑ j : Fin (n + 1), ((-1) ^ (j : ℕ) * if s = t j then u ⬝ᵥ v j else 0) • sl S (fun i => t (j.succAbove i)) fun i => v (j.succAbove i)
  | 0, t, v => by simp [sl, S.ac, vac]
  | n + 1, t, v => by
    --> ⊢ ((S.a s) u) (sl S t v) = ∑ j, ((-1) ^ ↑j * if s = t j then u ⬝ᵥ v j else 0) • sl S (fun i => t (j.succAbove i)) fun i => v (j.succAbove i)
    rw [sl, S.ac, a_sl s u (n := n), Fin.sum_univ_succ (n := n + 1), sub_eq_add_neg, map_sum, ← sum_neg_distrib]
    congr 1
    --> ⊢ ((if s = t 0 then u ⬝ᵥ v 0 else 0) • sl S (fun i => t i.succ) fun i => v i.succ) = ((-1) ^ ↑0 * if s = t 0 then u ⬝ᵥ v 0 else 0) • sl S (fun i => t (Fin.succAbove 0 i)) fun i => v (Fin.succAbove 0 i)
    · simp only [Fin.val_zero, pow_zero, one_mul, Fin.zero_succAbove]
    --> ⊢ ∑ x, -((S.c (t 0)) (v 0)) (((-1) ^ ↑x * if s = t x.succ then u ⬝ᵥ v x.succ else 0) • sl S (fun i => t (x.succAbove i).succ) fun i => v (x.succAbove i).succ) = ∑ i, ((-1) ^ ↑i.succ * if s = t i.succ then u ⬝ᵥ v i.succ else 0) • sl S (fun i_1 => t (i.succ.succAbove i_1)) fun i_1 => v (i.succ.succAbove i_1)
    · congr! 1 with j
      --> j : Fin (n + 1);  a✝ : j ∈ univ
      --> ⊢ -((S.c (t 0)) (v 0)) (((-1) ^ ↑j * if s = t j.succ then u ⬝ᵥ v j.succ else 0) • sl S (fun i => t (j.succAbove i).succ) fun i => v (j.succAbove i).succ) = ((-1) ^ ↑j.succ * if s = t j.succ then u ⬝ᵥ v j.succ else 0) • sl S (fun i => t (j.succ.succAbove i)) fun i => v (j.succ.succAbove i)
      simp only [sl, Fin.succ_succAbove_zero, Fin.succ_succAbove_succ, map_smul, Fin.val_succ, ← neg_smul]
      --> ⊢ -… • ((S.c (t 0)) (v 0)) (sl S (fun i => t (j.succAbove i).succ) fun i => v (j.succAbove i).succ) = ((-1) ^ (↑j + 1) * …) • ((S.c (t 0)) (v 0)) (sl S (fun i => t (j.succAbove i).succ) fun i => v (j.succAbove i).succ)
      congr 1; /-> ⊢ … = (-1) ^ (↑j + 1) * … -/ ring

lemma wick : ∀ {n : ℕ} (s t : Fin n → Bool) (u v), ⟪sl S s u, sl S t v⟫ = det (of fun i j => if s i = t j then u i ⬝ᵥ v j else 0)
  | 0, _, _, _, _ => by simp only [sl, S.one, det_fin_zero]
  | n + 1, s, t, u, v => by
    --> ⊢ ⟪sl S s u, sl S t v⟫ = (of fun i j => if s i = t j then u i ⬝ᵥ v j else 0).det
    rw [sl, S.adj, a_sl S vac, det_succ_row_zero, inner_sum]
    --> ⊢ ∑ i, ⟪sl S (fun i => s i.succ) fun i => u i.succ, ((-1) ^ ↑i * if s 0 = t i then u 0 ⬝ᵥ v i else 0) • sl S (fun i_1 => t (i.succAbove i_1)) fun i_1 => v (i.succAbove i_1)⟫ = ∑ j, (-1) ^ ↑j * of (fun i j => if s i = t j then u i ⬝ᵥ v j else 0) 0 j * (….submatrix Fin.succ j.succAbove).det
    congr! 1 with j
    --> j : Fin (n + 1);  a✝ : j ∈ univ
    --> ⊢ ⟪…, ((-1) ^ ↑j * if s 0 = t j then u 0 ⬝ᵥ v j else 0) • sl S (fun i => t (j.succAbove i)) fun i => v (j.succAbove i)⟫ = …
    rw [real_inner_smul_right, wick (n := n)]; /-> ⊢ … * (of fun i j_1 => if s i.succ = t (j.succAbove j_1) then u i.succ ⬝ᵥ v (j.succAbove j_1) else 0).det = … -/ rfl

lemma dGam_sl (A : Mat ι) : ∀ {n : ℕ} (t : Fin n → Bool) (v), dGam S A (sl S t v) = ∑ i, sl S t fun m => if m = i then A *ᵥ v m else v m
  | 0, _, _ => by simp [sl, dGam, vac]
  | n + 1, t, v => by rw [sl, dGam_c, dGam_sl A (n := n), Fin.sum_univ_succ]; /-> ⊢ ((S.c (t 0)) (A *ᵥ v 0)) (sl S (fun i => t i.succ) fun i => v i.succ) + ((S.c (t 0)) (v 0)) (∑ i, sl S (fun i => t i.succ) fun m => if m = i then A *ᵥ v m.succ else v m.succ) = (sl S t fun m => if m = 0 then A *ᵥ v m else v m) + ∑ i, sl S t fun m => if m = i.succ then A *ᵥ v m else v m -/ simp [sl, (Fin.succ_ne_zero _).symm]

def Lam (c : Ten ι) (A : Fin 10 → Mat ι) : F := ∑ l, c l • sl S spin fun m p => A m p (l m)

lemma dGam_Lam (c : Ten ι) (A B) : dGam S A (Lam S c B) = ∑ i, Lam S c (at1 i A * B) := by
  simp only [Lam, map_sum, map_smul, dGam_sl S vac, Finset.smul_sum]
  --> ⊢ (∑ x, ∑ x_1, c x • sl S spin fun m => if m = x_1 then A *ᵥ fun p => B m p (x m) else fun p => B m p (x m)) = ∑ i, ∑ l, c l • sl S spin fun m p => (at1 i A * B) m p (l m)
  rw [sum_comm]; congr! 4 with i _ l; funext m
  --> i : Fin 10;  a✝¹ : i ∈ univ;  l : Fin 10 → ι;  a✝ : l ∈ univ;  m : Fin 10
  --> ⊢ (if m = i then A *ᵥ fun p => B m p (l m) else fun p => B m p (l m)) = fun p => (at1 i A * B) m p (l m)
  simp only [Pi.mul_apply, at1]; split_ifs
  --> h✝ : m = i  ⊢ (A *ᵥ fun p => B m p (l m)) = fun p => (A * B m) p (l m)
  · rfl
  --> h✝ : ¬m = i  ⊢ (fun p => B m p (l m)) = fun p => (1 * B m) p (l m)
  · simp

lemma Lam_Lam {c : Ten ι} (hc : Anti c) (A) : ⟪Lam S c 1, Lam S c A⟫ = nH * TT c c A := by
  have key : ∀ v, ⟪Lam S c 1, sl S spin v⟫ = nH * ∑ k, c k * ∏ m, v m (k m) := by
    intro v
    --> v : Fin 10 → ι → ℝ
    have : ∀ (a : ι) (v : ι → ℝ), (fun p => (1 : Mat ι) p a) ⬝ᵥ v = v a := by simp [dotProduct, one_apply]
    simp only [Lam, sum_inner, real_inner_smul_left, wick S vac, det_apply', of_apply, Pi.one_apply, this]
    --> ⊢ (∑ x, c x * ∑ σ, ↑↑(Equiv.Perm.sign σ) * ∏ i, if spin (σ i) = spin i then v i (x (σ i)) else 0) = nH * ∑ k, c k * ∏ m, v m (k m)
    rw [← sum_HH]; simp only [Finset.mul_sum]; rw [sum_comm]; symm
    --> ⊢ ∑ _π, ∑ k, c k * ∏ m, v m (k m) = ∑ y, ∑ x, c x * (↑↑(Equiv.Perm.sign y) * ∏ i, if spin (y i) = spin i then v i (x (y i)) else 0)
    refine Fintype.sum_of_injective Subtype.val Subtype.val_injective _ _ (fun π h => ?_) fun π => ?_
    --> π : Equiv.Perm (Fin 10);  h : π ∉ Set.range Subtype.val
    --> ⊢ ∑ x, c x * (↑↑(Equiv.Perm.sign π) * ∏ i, if spin (π i) = spin i then v i (x (π i)) else 0) = 0
    · obtain ⟨i, hi⟩ := not_forall.1 (show π ∉ HH from fun k => h ⟨⟨π, k⟩, rfl⟩)
      --> i : Fin 10;  hi : ¬spin (π i) = spin i
      exact sum_eq_zero fun k _ => by rw [prod_eq_zero (mem_univ i) (if_neg hi)]; /-> k : Fin 10 → ι;  x✝ : k ∈ univ  ⊢ c k * (↑↑(Equiv.Perm.sign π) * 0) = 0 -/ simp
    --> π : ↥HH
    --> ⊢ ∑ k, c k * ∏ m, v m (k m) = ∑ x, c x * (↑↑(Equiv.Perm.sign ↑π) * ∏ i, if spin (↑π i) = spin i then v i (x (↑π i)) else 0)
    · symm; refine Fintype.sum_equiv (π.1.symm.arrowCongr (Equiv.refl ι)) _ _ fun k => ?_
      --> k : Fin 10 → ι
      --> ⊢ c k * (↑↑(Equiv.Perm.sign ↑π) * ∏ i, if spin (↑π i) = spin i then v i (k (↑π i)) else 0) = c (((Equiv.symm ↑π).arrowCongr (Equiv.refl ι)) k) * ∏ m, v m (((Equiv.symm ↑π).arrowCongr (Equiv.refl ι)) k m)
      change _ = c (k ∘ π.1) * ∏ m, v m (k (π.1 m))
      --> ⊢ … = c (k ∘ ⇑↑π) * ∏ m, v m (k (↑π m))
      have h : ∀ i, spin (π.1 i) = spin i := π.2
      simp only [hc _ π.2, h, if_true, sg]; /-> ⊢ c k * (↑↑(Equiv.Perm.sign ↑π) * ∏ x, v x (k (↑π x))) = ↑↑(Equiv.Perm.sign ↑π) * c k * ∏ x, v x (k (↑π x)) -/ ring
  rw [Lam.eq_1 S c A, inner_sum, TT, sum_comm]
  --> ⊢ ∑ i, ⟪Lam S c 1, c i • sl S spin fun m p => A m p (i m)⟫ = nH * ∑ y, ∑ x, c x * c y * ∏ m, A m (x m) (y m)
  simp only [real_inner_smul_right, key, Finset.mul_sum]; congr! 2; /-> x✝¹ : Fin 10 → ι;  a✝¹ : x✝¹ ∈ univ;  x✝ : Fin 10 → ι;  a✝ : x✝ ∈ univ  ⊢ c x✝¹ * (nH * (c x✝ * ∏ m, A m (x✝ m) (x✝¹ m))) = nH * (c x✝ * c x✝¹ * ∏ m, A m (x✝ m) (x✝¹ m)) -/ ring

omit vac

lemma t2_one (c d : Ten ι) (A) : t2 c d A 1 = 9 * t1 c d A := by
  rw [t2, t1, Finset.mul_sum]; congr! 1 with i
  --> i : Fin 10;  a✝ : i ∈ univ  ⊢ (∑ j, if i = j then 0 else TT c d (at2 i j A 1)) = 9 * TT c d (at1 i A)
  have : ∀ j, at2 i j A 1 = at1 i A := fun j => by unfold at1 at2; /-> j : Fin 10  ⊢ (fun m => if m = i then A else if m = j then 1 else 1) = fun m => if m = i then A else 1 -/ simp
  simp [this, sum_ite, filter_ne]
lemma t1_one (c d : Ten ι) : t1 c d 1 = 10 * TT c d 1 := by
  have : ∀ i, at1 i (1 : Mat ι) = 1 := fun i => funext fun _ => ite_self _
  simp [t1, this]

lemma ex_state {c : Ten ι} (hc : Anti c) (h : 0 < TT c c 1) : ∃ (n : ℕ) (S : CAR ι (EuclideanSpace ℝ (Finset (Fin n)))),
    (∀ A, t1 c c A = TT c c 1 * S.w1 A) ∧ ∀ A B, t2 c c A B = TT c c 1 * S.w2 A B := by
  obtain ⟨n, S, vac⟩ := ex_CAR ι
  --> n : ℕ;  S : CAR ι (EuclideanSpace ℝ (Finset (Fin n)))
  --> vac : ∀ (s : Bool) (v : ι → ℝ), ((S.a s) v) S.ψ = 0
  have := nH_pos
  --> this : 0 < nH
  obtain ⟨r, hr⟩ : ∃ r : ℝ, r * r * (nH * TT c c 1) = 1 := ⟨√(nH * TT c c 1)⁻¹, by rw [Real.mul_self_sqrt (by positivity)]; /-> ⊢ (nH * TT c c 1)⁻¹ * (nH * TT c c 1) = 1 -/ field_simp⟩
  let S' : CAR ι _ := { S with ψ := r • Lam S c 1, one := by rw [real_inner_smul_left, real_inner_smul_right, Lam_Lam S vac hc]; linarith }
  have e : ∀ A, S'.dG A = dGam S A (r • Lam S c 1) := fun A => by
    --> A : Mat ι  ⊢ S'.dG A = (dGam S A) (r • Lam S c 1)
    simp only [dGam, LinearMap.sum_apply, LinearMap.smul_apply, LinearMap.comp_apply]; /-> ⊢ S'.dG A = ∑ x, ∑ x_1, A x x_1 • ∑ x_2, ((S.c x_2) (bv x)) (((S.a x_2) (bv x_1)) (r • Lam S c 1)) -/ rfl
  have h1 : ∀ A, t1 c c A = TT c c 1 * S'.w1 A := fun A => by
    --> A : Mat ι  ⊢ t1 c c A = TT c c 1 * S'.w1 A
    rw [← CAR.psi_dG, e]
    --> ⊢ t1 c c A = TT c c 1 * ⟪S'.ψ, (dGam S A) (r • Lam S c 1)⟫
    simp only [S', map_smul, real_inner_smul_left, real_inner_smul_right]
    --> ⊢ t1 c c A = TT c c 1 * (r * (r * ⟪Lam S c 1, (dGam S A) (Lam S c 1)⟫))
    simp only [dGam_Lam S vac, inner_sum, Lam_Lam S vac hc, mul_one, ← Finset.mul_sum]
    --> ⊢ t1 c c A = TT c c 1 * (r * (r * (nH * ∑ i, TT c c (at1 i A))))
    rw [← t1]; /-> ⊢ t1 c c A = TT c c 1 * (r * (r * (nH * t1 c c A))) -/ linear_combination (-t1 c c A) * hr
  refine ⟨n, S', h1, fun A B => ?_⟩
  --> A B : Mat ι  ⊢ t2 c c A B = TT c c 1 * (S'.w2 A) B
  have ad : ∀ x y, ⟪dGam S Aᵀ x, y⟫ = ⟪x, dGam S A y⟫ := fun x y => by
    --> x y : EuclideanSpace ℝ (Finset (Fin n))  ⊢ ⟪(dGam S Aᵀ) x, y⟫ = ⟪x, (dGam S A) y⟫
    simp only [dGam, LinearMap.sum_apply, LinearMap.smul_apply, LinearMap.comp_apply, sum_inner, inner_sum, real_inner_smul_left, real_inner_smul_right, S.adj, S.adj']
    --> ⊢ ∑ x_1, ∑ x_2, Aᵀ x_1 x_2 * ∑ x_3, ⟪((S.a x_3) (bv x_2)) x, ((S.a x_3) (bv x_1)) y⟫ = ∑ x_1, ∑ x_2, A x_1 x_2 * ∑ x_3, ⟪((S.a x_3) (bv x_1)) x, ((S.a x_3) (bv x_2)) y⟫
    exact sum_comm
  have k := S'.dG_dG Aᵀ B
  --> k : ⟪S'.dG Aᵀ, S'.dG B⟫ = S'.w1 (Aᵀᵀ * B) + (S'.w2 Aᵀᵀ) B
  simp only [e, map_smul, real_inner_smul_left, real_inner_smul_right, ad, transpose_transpose] at k
  --> k : r * (r * ⟪Lam S c 1, (dGam S A) ((dGam S B) (Lam S c 1))⟫) = S'.w1 (A * B) + (S'.w2 A) B
  simp only [dGam_Lam S vac, map_sum, inner_sum, Lam_Lam S vac hc, mul_one, ← Finset.mul_sum] at k
  --> k : r * (r * (nH * ∑ i, ∑ i_1, TT c c (at1 i_1 A * at1 i B))) = S'.w1 (A * B) + (S'.w2 A) B
  have s : ∑ j, ∑ i, TT c c (at1 i A * at1 j B) = t1 c c (A * B) + t2 c c A B := by
    rw [sum_comm, t1, t2, ← sum_add_distrib]; congr! 1 with i
    --> i : Fin 10;  a✝ : i ∈ univ
    --> ⊢ ∑ x, TT c c (at1 i A * at1 x B) = TT c c (at1 i (A * B)) + ∑ j, if i = j then 0 else TT c c (at2 i j A B)
    rw [← Fintype.sum_ite_eq i fun _ => TT c c (at1 i (A * B)), ← sum_add_distrib]; congr! 1 with j
    --> j : Fin 10;  a✝ : j ∈ univ
    --> ⊢ TT c c (at1 i A * at1 j B) = (if i = j then TT c c (at1 i (A * B)) else 0) + …
    split_ifs with h
    --> h : i = j  ⊢ TT c c (at1 i A * at1 j B) = TT c c (at1 i (A * B)) + 0
    · subst h; rw [add_zero]; congr 1; funext m; /-> h : 0 < TT c c 1;  m : Fin 10  ⊢ (at1 i A * at1 i B) m = at1 i (A * B) m -/ by_cases a : m = i <;> simp [at1, a]
    --> h : ¬i = j  ⊢ TT c c (at1 i A * at1 j B) = 0 + TT c c (at2 i j A B)
    · rw [zero_add]; congr 1; funext m; /-> m : Fin 10  ⊢ (at1 i A * at1 j B) m = at2 i j A B m -/ by_cases a : m = i <;> simp [at1, at2, a, h]
  rw [s] at k
  --> k : r * (r * (nH * (t1 c c (A * B) + t2 c c A B))) = S'.w1 (A * B) + (S'.w2 A) B
  linear_combination TT c c 1 * k - h1 (A * B) - (t1 c c (A * B) + t2 c c A B) * hr

/-! The trial state: a product of strongly orthogonal geminals. -/

lemma S2_perm (f : Fin 10 → Fin 10 → ℝ) (π : Equiv.Perm (Fin 10)) : (S2 fun i j => f (π i) (π j)) = S2 f := by
  unfold S2; /-> ⊢ (∑ i, ∑ j, if i = j then 0 else (fun i j => f (π i) (π j)) i j) = ∑ i, ∑ j, if i = j then 0 else f i j -/ exact Fintype.sum_equiv π _ _ fun i => Fintype.sum_equiv π _ _ fun j => by simp
lemma S2_mul (c : ℝ) (f : Fin 10 → Fin 10 → ℝ) : (S2 fun i j => c * f i j) = c * S2 f := by
  simp only [S2, Finset.mul_sum, mul_ite, mul_zero]

lemma t2_asym {c : Ten ι} (hc : Anti c) (b : Ten ι) (A B) : t2 c (asym b) A B = nH * t2 c b A B := by
  have : ∀ C, TT c (asym b) C = ∑ π : HH, TT c b (C ∘ π.1) := by
    intro C
    --> C : Fin 10 → Mat ι
    simp only [TT, asym, Finset.mul_sum, Finset.sum_mul]; rw [← sum_c3]; congr! 1 with π
    --> π : ↥HH;  a✝ : π ∈ univ
    --> ⊢ ∑ b_1, ∑ c_1, c b_1 * (sg ↑π * b (c_1 ∘ ⇑↑π)) * ∏ m, C m (b_1 m) (c_1 m) = ∑ k, ∑ l, c k * b l * ∏ m, (C ∘ ⇑↑π) m (k m) (l m)
    refine Fintype.sum_equiv (π.1.symm.arrowCongr (Equiv.refl ι)) _ _ fun k => Fintype.sum_equiv (π.1.symm.arrowCongr (Equiv.refl ι)) _ _ fun l => ?_
    --> k l : Fin 10 → ι
    --> ⊢ c k * (sg ↑π * b (l ∘ ⇑↑π)) * ∏ m, C m (k m) (l m) = c (((Equiv.symm ↑π).arrowCongr (Equiv.refl ι)) k) * b (((Equiv.symm ↑π).arrowCongr (Equiv.refl ι)) l) * ∏ m, (C ∘ ⇑↑π) m (((Equiv.symm ↑π).arrowCongr (Equiv.refl ι)) k m) (((Equiv.symm ↑π).arrowCongr (Equiv.refl ι)) l m)
    change _ = c (k ∘ π.1) * b (l ∘ π.1) * ∏ m, C (π.1 m) (k (π.1 m)) (l (π.1 m))
    --> ⊢ … = c (k ∘ ⇑↑π) * b (l ∘ ⇑↑π) * ∏ m, C (↑π m) (k (↑π m)) (l (↑π m))
    rw [hc _ π.2, Equiv.prod_comp π.1 fun m => C m (k m) (l m)]; /-> ⊢ c k * (sg ↑π * b (l ∘ ⇑↑π)) * ∏ m, C m (k m) (l m) = sg ↑π * c k * b (l ∘ ⇑↑π) * ∏ i, C i (k i) (l i) -/ ring
  rw [← sum_HH]; trans ∑ π : HH, S2 fun i j => TT c b (at2 i j A B ∘ π.1)
  --> ⊢ t2 c (asym b) A B = ∑ π, S2 fun i j => TT c b (at2 i j A B ∘ ⇑↑π)
  · simp only [t2, S2, this]; rw [sum_c3 (univ : Finset HH)]; congr! 2; /-> x✝¹ : Fin 10;  a✝¹ : x✝¹ ∈ univ;  x✝ : Fin 10;  a✝ : x✝ ∈ univ  ⊢ (if x✝¹ = x✝ then 0 else ∑ π, TT c b (at2 x✝¹ x✝ A B ∘ ⇑↑π)) = ∑ a, if x✝¹ = x✝ then 0 else TT c b (at2 x✝¹ x✝ A B ∘ ⇑↑a) -/ split_ifs <;> simp only [sum_const_zero]
  --> ⊢ (∑ π, S2 fun i j => TT c b (at2 i j A B ∘ ⇑↑π)) = ∑ _π, t2 c b A B
  · congr! 1 with π; rw [← S2_perm _ π.1]
    --> π : ↥HH;  a✝ : π ∈ univ  ⊢ (S2 fun i j => TT c b (at2 (↑π i) (↑π j) A B ∘ ⇑↑π)) = t2 c b A B
    unfold S2 t2 at2; /-> ⊢ (∑ i, ∑ j, if i = j then 0 else (fun i j => TT c b ((fun m => if m = ↑π i then A else if m = ↑π j then B else 1) ∘ ⇑↑π)) i j) = ∑ i, ∑ j, if i = j then 0 else TT c b fun m => if m = i then A else if m = j then B else 1 -/ simp only [Function.comp_def, EmbeddingLike.apply_eq_iff_eq]

def gr (i : Fin 10) : Fin 5 := ⟨i % 5, Nat.mod_lt _ (by norm_num)⟩
def up (g : Fin 5) : Fin 10 := ⟨g, by omega⟩
def dn (g : Fin 5) : Fin 10 := ⟨g + 5, by omega⟩
def gem (C : Fin 5 → ι → ℝ) : Ten ι := fun k => ∑ κ : Fin 5 → ι, if κ ∘ gr = k then ∏ g, C g (κ g) else 0
def bet (C : ι → ℝ) (A B : Mat ι) : ℝ := ∑ p, ∑ q, C p * C q * (A p q * B p q)
def PP (C : Fin 5 → ι → ℝ) (π : Equiv.Perm (Fin 10)) (A : Fin 10 → Mat ι) : ℝ :=
  ∑ κ : Fin 5 → ι, ∑ l : Fin 5 → ι, (∏ g, C g (κ g)) * ((∏ g, C g (l g)) * ∏ m, A m (κ (gr (π m))) (l (gr m)))

lemma gem_sum (C : Fin 5 → ι → ℝ) (f : Ten ι) : ∑ k, gem C k * f k = ∑ κ : Fin 5 → ι, (∏ g, C g (κ g)) * f (κ ∘ gr) := by
  simp only [gem, Finset.sum_mul]; rw [sum_comm]; /-> ⊢ ∑ y, ∑ x, (if y ∘ gr = x then ∏ g, C g (y g) else 0) * f x = ∑ κ, (∏ g, C g (κ g)) * f (κ ∘ gr) -/ simp

lemma TT_gem (C : Fin 5 → ι → ℝ) (A) : TT (asym (gem C)) (gem C) A = ∑ π : HH, sg π * PP C π.1⁻¹ A := by
  simp only [TT, asym, Finset.sum_mul]; rw [← sum_c3]; congr! 1 with π
  --> π : ↥HH;  a✝ : π ∈ univ
  --> ⊢ ∑ b, ∑ c, sg ↑π * gem C (b ∘ ⇑↑π) * gem C c * ∏ m, A m (b m) (c m) = sg ↑π * PP C (↑π)⁻¹ A
  simp only [PP, mul_assoc, ← Finset.mul_sum, gem_sum]; congr 1
  --> ⊢ ∑ i, gem C (i ∘ ⇑↑π) * ∑ κ, (∏ g, C g (κ g)) * ∏ m, A m (i m) ((κ ∘ gr) m) = ∑ x, (∏ g, C g (x g)) * ∑ i, (∏ g, C g (i g)) * ∏ m, A m (x (gr ((↑π)⁻¹ m))) (i (gr m))
  refine Eq.trans ?_ (gem_sum C fun k => ∑ l : Fin 5 → ι, (∏ g, C g (l g)) * ∏ m, A m (k (π.1⁻¹ m)) (l (gr m)))
  --> ⊢ … = ∑ k, gem C k * ∑ l, (∏ g, C g (l g)) * ∏ m, A m (k ((↑π)⁻¹ m)) (l (gr m))
  refine Fintype.sum_equiv (π.1.symm.arrowCongr (Equiv.refl ι)) _ _ fun k => ?_
  --> k : Fin 10 → ι
  --> ⊢ gem C (k ∘ ⇑↑π) * ∑ κ, (∏ g, C g (κ g)) * ∏ m, A m (k m) ((κ ∘ gr) m) = gem C (((Equiv.symm ↑π).arrowCongr (Equiv.refl ι)) k) * ∑ l, (∏ g, C g (l g)) * ∏ m, A m (((Equiv.symm ↑π).arrowCongr (Equiv.refl ι)) k ((↑π)⁻¹ m)) (l (gr m))
  congr 1; /-> ⊢ ∑ κ, (∏ g, C g (κ g)) * ∏ m, A m (k m) ((κ ∘ gr) m) = ∑ l, (∏ g, C g (l g)) * ∏ m, A m (((Equiv.symm ↑π).arrowCongr (Equiv.refl ι)) k ((↑π)⁻¹ m)) (l (gr m)) -/ simp

lemma PP_one (C : Fin 5 → ι → ℝ) (A) : PP C 1 A = ∏ g, bet (C g) (A (up g)) (A (dn g)) := by
  simp only [bet, Fintype.prod_sum, PP]; congr! 2 with κ _ l
  --> κ : Fin 5 → ι;  a✝¹ : κ ∈ univ;  l : Fin 5 → ι;  a✝ : l ∈ univ
  --> ⊢ (∏ g, C g (κ g)) * ((∏ g, C g (l g)) * ∏ m, A m (κ (gr (1 m))) (l (gr m))) = ∏ i, C i (κ i) * C i (l i) * (A (up i) (κ i) (l i) * A (dn i) (κ i) (l i))
  simp only [prod_mul_distrib, mul_assoc]; congr 2
  --> ⊢ ∏ m, A m (κ (gr (1 m))) (l (gr m)) = (∏ x, A (up x) (κ x) (l x)) * ∏ x, A (dn x) (κ x) (l x)
  rw [Fin.prod_univ_add (a := 5) (b := 5)]; simp only [Fin.prod_univ_five]; rfl

variable (C : Fin 5 → ι → ℝ) (grp : ι → Fin 5) (hg : ∀ g p, C g p ≠ 0 → grp p = g) (hn : ∀ g, ∑ p, C g p * C g p = 1)

include hn in
lemma PP_two {i j : Fin 10} (h : i ≠ j) (A B) : PP C 1 (at2 i j A B) =
    if gr i = gr j then bet (C (gr i)) A B else bet (C (gr i)) A 1 * bet (C (gr j)) B 1 := by
  have b1 : ∀ g, bet (C g) 1 1 = 1 := fun g => by simp [bet, one_apply, hn]
  have bc : ∀ g A B, bet (C g) A B = bet (C g) B A := fun g A B => by simp only [bet, mul_comm]
  have : ∀ g, bet (C g) (at2 i j A B (up g)) (at2 i j A B (dn g)) = bet (C g) (if g = gr i then A else 1) (if g = gr j then B else 1) := by
    intro g
    --> g : Fin 5
    simp only [at2, up, dn, gr, Fin.ext_iff, ne_eq] at h ⊢
    --> h : ¬↑i = ↑j
    --> ⊢ bet (C g) (if ↑g = ↑i then A else if ↑g = ↑j then B else 1) (if ↑g + 5 = ↑i then A else if ↑g + 5 = ↑j then B else 1) = bet (C g) (if ↑g = ↑i % 5 then A else 1) (if ↑g = ↑j % 5 then B else 1)
    split_ifs <;> first | (exfalso; omega) | with_reducible rfl | exact bc _ _ _
  simp only [PP_one, this]
  --> ⊢ ∏ x, bet (C x) (if x = gr i then A else 1) (if x = gr j then B else 1) = …
  split_ifs with e
  --> e : gr i = gr j
  --> ⊢ ∏ x, bet (C x) (if x = gr i then A else 1) (if x = gr j then B else 1) = bet (C (gr i)) A B
  · rw [prod_eq_single (gr i)] <;> simp +contextual [e, b1]
  --> e : ¬gr i = gr j
  --> ⊢ ∏ x, bet (C x) (if x = gr i then A else 1) (if x = gr j then B else 1) = bet (C (gr i)) A 1 * bet (C (gr j)) B 1
  · rw [prod_eq_mul (gr i) (gr j) e] <;> simp +contextual [e, Ne.symm e, b1, bc _ 1 B]

include hg in
lemma TT_two {i j : Fin 10} (h : i ≠ j) (p q r s) : TT (asym (gem C)) (gem C) (at2 i j (EE p r) (EE q s)) =
    PP C 1 (at2 i j (EE p r) (EE q s)) - if spin i = spin j then PP C 1 (at2 i j (EE q r) (EE p s)) else 0 := by
  have z : ∀ π : HH, π.1 ≠ 1 → π.1 ≠ Equiv.swap i j → sg π * PP C π.1⁻¹ (at2 i j (EE p r) (EE q s)) = 0 := by
    intro π n1 n2
    --> π : ↥HH;  n1 : ↑π ≠ 1;  n2 : ↑π ≠ Equiv.swap i j
    refine mul_eq_zero_of_right _ (sum_eq_zero fun κ _ => sum_eq_zero fun l _ => ?_)
    --> κ : Fin 5 → ι;  x✝¹ : κ ∈ univ;  l : Fin 5 → ι;  x✝ : l ∈ univ
    --> ⊢ (∏ g, C g (κ g)) * ((∏ g, C g (l g)) * ∏ m, at2 i j (EE p r) (EE q s) m (κ (gr ((↑π)⁻¹ m))) (l (gr m))) = 0
    by_contra hne
    --> hne : ¬(∏ g, C g (κ g)) * ((∏ g, C g (l g)) * ∏ m, at2 i j (EE p r) (EE q s) m (κ (gr ((↑π)⁻¹ m))) (l (gr m))) = 0
    --> ⊢ False
    simp only [mul_eq_zero, prod_eq_zero_iff, mem_univ, true_and, not_or, not_exists] at hne
    --> hne : (∀ (x : Fin 5), ¬C x (κ x) = 0) ∧ (∀ (x : Fin 5), ¬C x (l x) = 0) ∧ ∀ (x : Fin 10), ¬at2 i j (EE p r) (EE q s) x (κ (gr ((↑π)⁻¹ x))) (l (gr x)) = 0
    have fx : ∀ m, m ≠ i → m ≠ j → π.1 m = m := fun m a b => by
      --> m : Fin 10;  a : m ≠ i;  b : m ≠ j  ⊢ ↑π m = m
      have e : κ (gr (π.1⁻¹ m)) = l (gr m) := by simpa [at2, a, b, one_apply] using hne.2.2 m
      have e2 := congrArg grp e
      --> e2 : grp (κ (gr ((↑π)⁻¹ m))) = grp (l (gr m))
      rw [hg _ _ (hne.1 _), hg _ _ (hne.2.1 _)] at e2
      --> e2 : gr ((↑π)⁻¹ m) = gr m
      have := (by decide : ∀ a b : Fin 10, gr a = gr b → spin a = spin b → a = b) _ _ e2 (HH.inv_mem π.2 m)
      --> this : (↑π)⁻¹ m = m
      exact (Equiv.Perm.inv_eq_iff_eq.1 this).symm
    have inj : ∀ a b, π.1 a = π.1 b → a = b := fun _ _ h => π.1.injective h
    have fi := fx (π.1 i); have fj := fx (π.1 j)
    --> fi : ↑π i ≠ i → ↑π i ≠ j → ↑π (↑π i) = ↑π i;  fj : ↑π j ≠ i → ↑π j ≠ j → ↑π (↑π j) = ↑π j
    by_cases e : π.1 i = i
    --> e : ↑π i = i
    · exact n1 (Equiv.ext fun m => by change _ = m; /-> m : Fin 10  ⊢ ↑π m = m -/ grind)
    --> e : ¬↑π i = i
    · exact n2 (Equiv.ext fun m => by rw [Equiv.swap_apply_def]; /-> m : Fin 10  ⊢ ↑π m = if m = i then j else if m = j then i else m -/ grind)
  rw [TT_gem]; split_ifs with e
  --> e : spin i = spin j
  --> ⊢ ∑ π, sg ↑π * PP C (↑π)⁻¹ (at2 i j (EE p r) (EE q s)) = PP C 1 (at2 i j (EE p r) (EE q s)) - PP C 1 (at2 i j (EE q r) (EE p s))
  · rw [Fintype.sum_eq_add (1 : HH) ⟨_, swap_mem.2 e⟩ (fun k => h (Equiv.swap_eq_one_iff.1 (congrArg Subtype.val k).symm))
      fun π k => z π (fun a => k.1 (Subtype.ext a)) fun a => k.2 (Subtype.ext a)]
    --> ⊢ sg ↑1 * PP C (↑1)⁻¹ (at2 i j (EE p r) (EE q s)) + sg ↑⟨Equiv.swap i j, ⋯⟩ * PP C (↑⟨Equiv.swap i j, ⋯⟩)⁻¹ (at2 i j (EE p r) (EE q s)) = …
    have : PP C (Equiv.swap i j) (at2 i j (EE p r) (EE q s)) = PP C 1 (at2 i j (EE q r) (EE p s)) := by
      simp only [PP, prod_at2 h]; congr! 5 with κ _ l
      --> κ : Fin 5 → ι;  a✝¹ : κ ∈ univ;  l : Fin 5 → ι;  a✝ : l ∈ univ
      --> ⊢ EE p r (κ (gr ((Equiv.swap i j) i))) (l (gr i)) * EE q s (κ (gr ((Equiv.swap i j) j))) (l (gr j)) = EE q r (κ (gr (1 i))) (l (gr i)) * EE p s (κ (gr (1 j))) (l (gr j))
      · simp [EE, vecMulVec_apply]; /-> ⊢ bv p (κ (gr j)) * bv r (l (gr i)) * (bv q (κ (gr i)) * bv s (l (gr j))) = bv q (κ (gr i)) * bv r (l (gr i)) * (bv p (κ (gr j)) * bv s (l (gr j))) -/ ring
      --> κ : Fin 5 → ι;  a✝¹ : κ ∈ univ;  l : Fin 5 → ι;  a✝ : l ∈ univ
      --> ⊢ (∏ m, if m = i then 1 else if m = j then 1 else if κ (gr ((Equiv.swap i j) m)) = l (gr m) then 1 else 0) = ∏ m, if m = i then 1 else if m = j then 1 else if κ (gr (1 m)) = l (gr m) then 1 else 0
      · refine prod_congr rfl fun m _ => ?_
        --> m : Fin 10;  x✝ : m ∈ univ  ⊢ (if m = i then 1 else …) = …
        by_cases a : m = i; /-> a : m = i -/ · simp [a]
        --> a : ¬m = i
        by_cases b : m = j; /-> b : m = j -/ · simp [b]
        --> b : ¬m = j
        rw [Equiv.swap_apply_of_ne_of_ne a b]; /-> ⊢ (if m = i then 1 else if m = j then 1 else if κ (gr m) = l (gr m) then 1 else 0) = … -/ rfl
    simp [sg, h, this, sub_eq_add_neg]
  --> e : ¬spin i = spin j
  --> ⊢ ∑ π, sg ↑π * PP C (↑π)⁻¹ (at2 i j (EE p r) (EE q s)) = PP C 1 (at2 i j (EE p r) (EE q s)) - 0
  · rw [Fintype.sum_eq_single (1 : HH) fun π k => z π (fun a => k (Subtype.ext a)) fun a => e (swap_mem.1 (a ▸ π.2))]
    --> ⊢ sg ↑1 * PP C (↑1)⁻¹ (at2 i j (EE p r) (EE q s)) = PP C 1 (at2 i j (EE p r) (EE q s)) - 0
    simp [sg]

def dg (C : ι → ℝ) (p q : ι) : ℝ := if p = q then C p else 0
def gemG (a d : Fin 5 → ι → ι → ℝ) (p q r s : ι) : ℝ :=
  ∑ g, (a g p q * a g r s - 2 * (d g p r * d g q s) + d g q r * d g p s) +
    2 * ((∑ g, d g p r) * ∑ g, d g q s) - (∑ g, d g q r) * ∑ g, d g p s

include hg hn in
lemma t2_gem (p q r s) : t2 (asym (gem C)) (asym (gem C)) (EE p r) (EE q s) =
    nH * (2 * gemG (fun g => dg (C g)) (fun g => dg fun p => C g p * C g p) p q r s) := by
  rw [t2_asym (asym_anti _)]; congr 1
  --> ⊢ t2 (asym (gem C)) (gem C) (EE p r) (EE q s) = 2 * …
  have b1 : ∀ g p r, bet (C g) (EE p r) 1 = dg (fun p => C g p * C g p) p r := fun g p r => by
    --> g : Fin 5  ⊢ bet (C g) (EE p r) 1 = dg (fun p => C g p * C g p) p r
    by_cases h : p = r <;> simp [bet, EE, vecMulVec_apply, bv_apply, one_apply, dg, h, Ne.symm]
  have b2 : ∀ g p q, bet (C g) (EE p r) (EE q s) = dg (C g) p q * dg (C g) r s := fun g p q => by
    --> g : Fin 5  ⊢ bet (C g) (EE p r) (EE q s) = dg (C g) p q * dg (C g) r s
    by_cases h : p = q <;> by_cases k : r = s <;> simp [bet, EE, vecMulVec_apply, bv_apply, dg, h, k, Ne.symm]
  simp +contextual only [t2, TT_two C grp hg, PP_two C hn, ne_eq, not_false_eq_true, b1, b2, gemG]
  have e : ∀ f : Fin 10 → ℝ, ∑ i, f i = ∑ g, (f (up g) + f (dn g)) := fun f => by
    --> f : Fin 10 → ℝ  ⊢ ∑ i, f i = ∑ g, (f (up g) + f (dn g))
    rw [sum_add_distrib, Fin.sum_univ_add (a := 5) (b := 5)]; simp only [Fin.sum_univ_five]; /-> ⊢ f (Fin.castAdd 5 0) + f (Fin.castAdd 5 1) + f (Fin.castAdd 5 2) + f (Fin.castAdd 5 3) + f (Fin.castAdd 5 4) + (f (Fin.natAdd 5 0) + f (Fin.natAdd 5 1) + f (Fin.natAdd 5 2) + f (Fin.natAdd 5 3) + f (Fin.natAdd 5 4)) = f (up 0) + f (up 1) + f (up 2) + f (up 3) + f (up 4) + (f (dn 0) + f (dn 1) + f (dn 2) + f (dn 3) + f (dn 4)) -/ rfl
  have u : ∀ g h, (up g = up h ↔ g = h) ∧ (dn g = dn h ↔ g = h) ∧ ¬up g = dn h ∧ ¬dn g = up h := by decide
  have v : ∀ g, gr (up g) = g ∧ gr (dn g) = g ∧ spin (up g) = true ∧ spin (dn g) = false := by decide
  simp only [e, u, v]
  simp [Fin.sum_univ_five]; ring

lemma TT_at1 (c d : Ten ι) (A : Mat ι) (C : Fin 10 → Mat ι) (i) : TT c d (fun m => if m = i then A else C m) =
    ∑ p, ∑ q, A p q * TT c d fun m => if m = i then EE p q else C m := by
  simp only [TT, Finset.mul_sum]; rw [sum_c3 (univ : Finset (Fin 10 → ι)) univ univ (fun _ _ _ => ∑ _, _) |>.symm]
  --> ⊢ ∑ x, ∑ x_1, c x * d x_1 * ∏ x_2, (if x_2 = i then A else C x_2) (x x_2) (x_1 x_2) = ∑ a, ∑ b, ∑ c_1, ∑ x, A b c_1 * (c a * d x * ∏ x_1, (if x_1 = i then EE b c_1 else C x_1) (a x_1) (x x_1))
  congr! 1 with k; rw [← sum_c3]; congr! 1 with l
  --> k : Fin 10 → ι;  a✝¹ : k ∈ univ;  l : Fin 10 → ι;  a✝ : l ∈ univ
  --> ⊢ c k * d l * ∏ x, (if x = i then A else C x) (k x) (l x) = ∑ b, ∑ c_1, A b c_1 * (c k * d l * ∏ x, (if x = i then EE b c_1 else C x) (k x) (l x))
  simp [Fin.prod_univ_succAbove _ i, EE, vecMulVec_apply, bv_apply]; /-> ⊢ c k * d l * (A (k i) (l i) * ∏ x, C (i.succAbove x) (k (i.succAbove x)) (l (i.succAbove x))) = A (k i) (l i) * (c k * d l * ∏ x, C (i.succAbove x) (k (i.succAbove x)) (l (i.succAbove x))) -/ ring

lemma t1_lin (c d : Ten ι) (A : Mat ι) : 9 * t1 c d A = ∑ p, ∑ r, A p r * ∑ q, t2 c d (EE p r) (EE q q) := by
  have a : ∀ A, ∑ q, t2 c d A (EE q q) = t2 c d A 1 := fun A => by
    --> ⊢ ∑ q, t2 c d A (EE q q) = t2 c d A 1
    unfold t2; rw [sum_c3]; congr! 2 with i _ j; split_ifs with h
    --> i : Fin 10;  a✝¹ : i ∈ univ;  j : Fin 10;  a✝ : j ∈ univ;  h : i = j  ⊢ ∑ x, 0 = 0
    · simp
    --> i : Fin 10;  a✝¹ : i ∈ univ;  j : Fin 10;  a✝ : j ∈ univ;  h : ¬i = j
    --> ⊢ ∑ x, TT c d (at2 i j A (EE x x)) = TT c d (at2 i j A 1)
    · have : ∀ B, at2 i j A B = fun m => if m = j then B else at1 i A m := fun B => by
        --> B : Mat ι  ⊢ at2 i j A B = fun m => if m = j then B else at1 i A m
        funext m; /-> m : Fin 10  ⊢ at2 i j A B m = if m = j then B else at1 i A m -/ by_cases a : m = i <;> simp [at1, at2, a, h]
      simp only [this]; rw [TT_at1 c d 1]; /-> ⊢ (∑ x, TT c d fun m => if m = j then EE x x else at1 i A m) = ∑ p, ∑ q, 1 p q * TT c d fun m => if m = j then EE p q else at1 i A m -/ simp [one_apply]
  simp only [a, t2_one, t1]; unfold at1
  --> ⊢ (9 * ∑ i, TT c d fun m => if m = i then A else 1) = ∑ x, ∑ x_1, A x x_1 * (9 * ∑ i, TT c d fun m => if m = i then EE x x_1 else 1)
  simp only [TT_at1 c d A, Finset.mul_sum]; rw [sum_c3]; congr! 3; /-> x✝² : ι;  a✝² : x✝² ∈ univ;  x✝¹ : ι;  a✝¹ : x✝¹ ∈ univ;  x✝ : Fin 10;  a✝ : x✝ ∈ univ  ⊢ 9 * (A x✝² x✝¹ * TT c d fun m => if m = x✝ then EE x✝² x✝¹ else 1) = A x✝² x✝¹ * (9 * TT c d fun m => if m = x✝ then EE x✝² x✝¹ else 1) -/ ring

include hg hn in
lemma t1_gem (A : Mat ι) : t1 (asym (gem C)) (asym (gem C)) A = nH * (2 * ∑ p, A p p * ∑ g, C g p * C g p) := by
  have k : ∀ p r, ∑ q, gemG (fun g => dg (C g)) (fun g => dg fun p => C g p * C g p) p q r q = if p = r then 9 * ∑ g, C g p * C g p else 0 := by
    intro p r
    --> p r : ι
    have z : (∑ g, C g p * C g p) ^ 2 = ∑ g, C g p ^ 4 := by
      have : ∀ g, g ≠ grp p → C g p = 0 := fun g h => by_contra fun k => h (hg g p k).symm
      rw [Fintype.sum_eq_single (grp p), Fintype.sum_eq_single (grp p)]
      --> ⊢ (C (grp p) p * C (grp p) p) ^ 2 = C (grp p) p ^ 4
      · ring
      --> ⊢ ∀ (x : Fin 5), x ≠ grp p → C x p ^ 4 = 0
      all_goals simp +contextual [this]
    simp only [gemG, Fin.sum_univ_five, sum_add_distrib, sum_sub_distrib, add_mul, mul_add, ← Finset.mul_sum] at z ⊢
    --> z : (C 0 p * C 0 p + C 1 p * C 1 p + C 2 p * C 2 p + C 3 p * C 3 p + C 4 p * C 4 p) ^ 2 = C 0 p ^ 4 + C 1 p ^ 4 + C 2 p ^ 4 + C 3 p ^ 4 + C 4 p ^ 4
    --> ⊢ (long)
    by_cases h : p = r
    --> h : p = r  ⊢ (long)
    · subst h; simp [dg, hn]; linarith
    --> h : ¬p = r  ⊢ (long)
    · simp [dg, h, Ne.symm h]
  apply mul_left_cancel₀ (show (9 : ℝ) ≠ 0 by norm_num)
  --> ⊢ 9 * t1 (asym (gem C)) (asym (gem C)) A = 9 * (nH * (2 * ∑ p, A p p * ∑ g, C g p * C g p))
  simp only [t1_lin, t2_gem C grp hg hn, ← Finset.mul_sum, k, mul_ite, mul_zero, sum_ite_eq, mem_univ, if_true]
  --> ⊢ ∑ x, A x x * (nH * (2 * (9 * ∑ g, C g x * C g x))) = 9 * (nH * (2 * ∑ p, A p p * ∑ g, C g p * C g p))
  simp only [Finset.mul_sum (univ : Finset ι)]; congr! 1; /-> x✝ : ι;  a✝ : x✝ ∈ univ  ⊢ A x✝ x✝ * (nH * (2 * (9 * ∑ g, C g x✝ * C g x✝))) = 9 * (nH * (2 * (A x✝ x✝ * ∑ g, C g x✝ * C g x✝))) -/ ring

end Pf
end


noncomputable section
namespace Pf
open MeasureTheory Finset Filter Topology
open scoped Convolution

lemma qk_bound (l : ℝ) : ∃ C, ∀ (d : Fin 10 → Fin 3 → ℝ) (G : ℝ), (∀ i k, d i k ^ 2 ≤ G) → |qk l d| ≤ C * G := by
  refine ⟨∑ _i : Fin 10, ∑ _k : Fin 3, 1 + |l| * ∑ i : Fin 10, ∑ _j ∈ Iio i, ∑ _k : Fin 3, 1, fun d G h => ?_⟩
  --> d : Fin 10 → Fin 3 → ℝ;  G : ℝ;  h : ∀ (i : Fin 10) (k : Fin 3), d i k ^ 2 ≤ G
  --> ⊢ |qk l d| ≤ (∑ _i, ∑ _k, 1 + |l| * ∑ i, ∑ _j < i, ∑ _k, 1) * G
  simp only [add_mul, mul_assoc, Finset.sum_mul, one_mul]
  --> ⊢ |qk l d| ≤ ∑ x, ∑ x, G + |l| * ∑ x, ∑ x < x, ∑ x, G
  have S : ∀ {κ : Type} {s : Finset κ} {f g : κ → ℝ}, (∀ i, |f i| ≤ g i) → |∑ i ∈ s, f i| ≤ ∑ i ∈ s, g i :=
    fun h => (abs_sum_le_sum_abs _ _).trans (sum_le_sum fun i _ => h i)
  refine (abs_add_le _ _).trans (add_le_add (S fun i => S fun k => ?_) ?_)
  --> i : Fin 10;  k : Fin 3  ⊢ |d i k ^ 2 / (2 * 1)| ≤ G
  · rw [abs_of_nonneg (by positivity)]; /-> ⊢ d i k ^ 2 / (2 * 1) ≤ G -/ linarith [h i k, sq_nonneg (d i k)]
  --> ⊢ |l * ∑ i, ∑ j < i, ∑ k, d i k * d j k| ≤ |l| * ∑ x, ∑ x < x, ∑ x, G
  · rw [abs_mul]; refine mul_le_mul_of_nonneg_left (S fun i => S fun j => S fun k => abs_le.2 ⟨?_, ?_⟩) (abs_nonneg _) <;>
      nlinarith [h i k, h j k, sq_nonneg (d i k - d j k), sq_nonneg (d i k + d j k)]

lemma V_meas : Measurable Mol.potential := by
  have := Adm.Un.1
  --> this : Measurable Un
  change Measurable fun x : Conf => ∑ i, ((∑ j ∈ Iio i, 1 / ‖x i - x j‖) - Un (x i)) + Enn
  fun_prop
lemma qk_cont (l) : Continuous (qk l) := by unfold qk; /-> ⊢ Continuous fun d => ∑ i, ∑ k, d i k ^ 2 / (2 * 1) + l * ∑ i, ∑ j < i, ∑ k, d i k * d j k -/ fun_prop

lemma dens_lim (l E : ℝ) {φ : ℕ → Conf → ℝ} {ψ G0 G1 : Conf → ℝ} (sm : ∀ n, ContDiff ℝ (⊤ : ℕ∞) (φ n))
    (i0 : Integrable fun x => (Mol.potential x - E) * G0 x) (i1 : Integrable G1)
    (b0 : ∀ n x, φ n x ^ 2 ≤ G0 x) (b1 : ∀ n x i k, fderiv ℝ (φ n) x (dir i k) ^ 2 ≤ G1 x)
    (c0 : ∀ x, Tendsto (fun n => φ n x) atTop (𝓝 (ψ x)))
    (c1 : ∀ x, Tendsto (fun n => fderiv ℝ (φ n) x) atTop (𝓝 (fderiv ℝ ψ x))) :
    Tendsto (fun n => ∫ x, dens l E (φ n) x) atTop (𝓝 (∫ x, dens l E ψ x)) := by
  obtain ⟨C, hC⟩ := qk_bound l
  --> C : ℝ
  --> hC : ∀ (d : Fin 10 → Fin 3 → ℝ) (G : ℝ), (∀ (i : Fin 10) (k : Fin 3), d i k ^ 2 ≤ G) → |qk l d| ≤ C * G
  refine tendsto_integral_of_dominated_convergence _ (fun n => ?_) ((i1.const_mul C).fun_add i0.abs) (fun n => ae_of_all _ fun x => ?_) (ae_of_all _ fun x => ?_)
  --> n : ℕ  ⊢ AEStronglyMeasurable (dens l E (φ n)) volume
  · have := (sm n).continuous_fderiv (by simp)
    --> this : Continuous (fderiv ℝ (φ n))
    exact (((qk_cont l).comp (by fun_prop : Continuous fun x i k => fderiv ℝ (φ n) x (dir i k))).measurable.add
      ((V_meas.sub_const E).mul ((sm n).continuous.measurable.pow_const 2))).aestronglyMeasurable
  --> n : ℕ;  x : Conf  ⊢ ‖dens l E (φ n) x‖ ≤ C * G1 x + |(Mol.potential x - E) * G0 x|
  · refine (abs_add_le _ _).trans (add_le_add (hC _ _ (b1 n x)) ?_)
    --> ⊢ |(Mol.potential x - E) * φ n x ^ 2| ≤ |(Mol.potential x - E) * G0 x|
    rw [abs_mul, abs_mul, abs_sq]; gcongr; /-> ⊢ φ n x ^ 2 ≤ |G0 x| -/ exact (b0 n x).trans (le_abs_self _)
  --> x : Conf  ⊢ Tendsto (fun n => dens l E (φ n) x) atTop (𝓝 (dens l E ψ x))
  · exact ((((qk_cont l).comp (by fun_prop : Continuous fun (L : Conf →L[ℝ] ℝ) i k => L (dir i k))).tendsto _).comp (c1 x)).add (((c0 x).pow 2).const_mul _)

lemma dir_le (L : Conf →L[ℝ] ℝ) (i k) : |L (dir i k)| ≤ ‖L‖ := by
  simpa [dir, Pi.norm_single] using L.le_opNorm (dir i k)

def bump (R : ℕ) : ContDiffBump (0 : Space) := ⟨R + 1, R + 2, by positivity, by linarith⟩
def bS (R : ℕ) : SS := (bump R).hasCompactSupport.toSchwartzMap (bump R).contDiff
def cut (R : ℕ) : Conf → ℝ := pw fun _ => bS R
lemma cut_one (R : ℕ) {x : Conf} (h : ‖x‖ ≤ R + 1) : cut R x = 1 := by
  unfold cut pw; /-> ⊢ ∏ m, ((fun x => bS R) m) (x m) = 1 -/ exact prod_eq_one fun i _ => (bump R).one_of_mem_closedBall (mem_closedBall_zero_iff.2 ((norm_le_pi_norm x i).trans h))
lemma cut_cs (R : ℕ) : HasCompactSupport (cut R) := HasCompactSupport.intro (isCompact_closedBall 0 (R + 2)) fun x h => by
  --> ⊢ cut R x = 0
  rw [mem_closedBall_zero_iff, pi_norm_le_iff_of_nonneg (by positivity)] at h
  --> h : ¬∀ (i : Fin 10), ‖x i‖ ≤ ↑R + 2
  obtain ⟨i, hi⟩ := not_forall.1 h
  --> i : Fin 10;  hi : ¬‖x i‖ ≤ ↑R + 2
  unfold cut pw; refine prod_eq_zero (mem_univ i) ?_; /-> ⊢ ((fun x => bS R) i) (x i) = 0 -/ exact ((bump R).zero_of_le_dist (by rw [dist_zero_right]; /-> ⊢ (bump R).rOut ≤ ‖x i‖ -/ exact (not_le.1 hi).le))
lemma cut_sm (R : ℕ) : ContDiff ℝ (⊤ : ℕ∞) (cut R) := by unfold cut pw; /-> ⊢ ContDiff ℝ ↑⊤ fun x => ∏ m, ((fun x => bS R) m) (x m) -/ exact contDiff_prod fun m _ => ((bS R).smooth ⊤).comp (contDiff_apply ℝ Space m)
lemma cut_le (R : ℕ) (x) : |cut R x| ≤ 1 := by
  rw [cut, pw, abs_prod]
  --> ⊢ ∏ x_1, |(bS R) (x x_1)| ≤ 1
  exact prod_le_one (fun _ _ => abs_nonneg _) fun i _ => (abs_of_nonneg (bump R).nonneg).trans_le (bump R).le_one
lemma cut_perm (R : ℕ) (x : Conf) (π : Equiv.Perm (Fin 10)) : cut R (x ∘ π) = cut R x := Equiv.prod_comp π fun m => bS R (x m)
lemma ex_cut {K : Set Conf} (h : IsCompact K) : ∃ R, ∀ x ∈ K, cut R x = 1 := by
  obtain ⟨C, hC⟩ := h.isBounded.exists_norm_le
  --> C : ℝ;  hC : ∀ x ∈ K, ‖x‖ ≤ C
  exact ⟨⌈C⌉₊, fun x hx => cut_one _ (by linarith [hC x hx, Nat.le_ceil C])⟩
lemma cut_V (R E) : (Integrable fun x => (Mol.potential x - E) * cut R x ^ 2) ∧ Integrable fun x => cut R x ^ 2 := by
  obtain ⟨n, e, c, he, _, h⟩ := ex_wave (ψ := cut R) (Submodule.subset_span ⟨_, rfl⟩) ∅ Set.finite_empty
  --> n : ℕ;  e : Fin n → SS;  c : Ten (Fin n);  he : ON e;  left✝ : ∀ f ∈ ∅, InS e f;  h : wave c e = cut R
  exact h ▸ ⟨I_V c he E, (I_norm c he).1⟩

lemma dens_int (l E : ℝ) {ψ : Conf → ℝ} (sm : ContDiff ℝ (⊤ : ℕ∞) ψ) (cs : HasCompactSupport ψ) :
    ∫ x, dens l E ψ x = Mol.energy ψ + l * momentumCorrelation ψ - E * ∫ x, ψ x ^ 2 := by
  have I : ∀ g : (Conf →L[ℝ] ℝ) → ℝ, Continuous g → g 0 = 0 → Integrable fun x => g (fderiv ℝ ψ x) := fun g h h0 =>
    (h.comp (sm.continuous_fderiv (by simp))).integrable_of_hasCompactSupport ((cs.fderiv ℝ).comp_left h0)
  have c2 : HasCompactSupport fun x => ψ x ^ 2 := cs.comp_left (g := (· ^ 2)) (by simp)
  have k2 : Continuous fun x => ψ x ^ 2 := sm.continuous.pow 2
  have iV : Integrable fun x => Mol.potential x * ψ x ^ 2 := by
    obtain ⟨R, hR⟩ := ex_cut cs
    --> R : ℕ;  hR : ∀ x ∈ tsupport ψ, cut R x = 1
    obtain ⟨C, hC⟩ := k2.bounded_above_of_compact_support c2
    --> C : ℝ;  hC : ∀ (x : Conf), ‖ψ x ^ 2‖ ≤ C
    refine ((cut_V R 0).1.mul_bdd k2.aestronglyMeasurable (ae_of_all _ hC)).congr (ae_of_all _ fun x => ?_)
    --> x : Fin 10 → Space
    --> ⊢ (fun x => (Mol.potential x - 0) * cut R x ^ 2 * ψ x ^ 2) x = (fun x => Mol.potential x * ψ x ^ 2) x
    by_cases h : x ∈ tsupport ψ
    --> h : x ∈ tsupport ψ
    · simp [hR x h]
    --> h : x ∉ tsupport ψ
    · simp [image_eq_zero_of_notMem_tsupport h]
  have a : HasI _ (Mol.energy ψ) := ⟨(I (fun L => ∑ i, ∑ k, L (dir i k) ^ 2 / (2 * 1)) (by fun_prop) (by simp)).fun_add iV, rfl⟩
  --> a : HasI (fun i => ∑ i_1, ∑ k, (fderiv ℝ ψ i) (dir i_1 k) ^ 2 / (2 * 1) + Mol.potential i * ψ i ^ 2) (Mol.energy ψ)
  have b : HasI _ (momentumCorrelation ψ) := ⟨I (fun L => ∑ i, ∑ j ∈ Iio i, ∑ k, L (dir i k) * L (dir j k)) (by fun_prop) (by simp), rfl⟩
  --> b : HasI (fun x => ∑ i, ∑ j < i, ∑ k, (fderiv ℝ ψ x) (dir i k) * (fderiv ℝ ψ x) (dir j k)) (momentumCorrelation ψ)
  exact (((a.add (b.mul l)).sub (HasI.mul ⟨k2.integrable_of_hasCompactSupport c2, rfl⟩ E)).cg (fun x => by unfold dens qk; ring) rfl).2

lemma dens_smul (l E c : ℝ) (ψ : Conf → ℝ) (x) : dens l E (fun x => c * ψ x) x = c ^ 2 * dens l E ψ x := by
  have : fderiv ℝ (fun x => c * ψ x) = c • fderiv ℝ ψ := fderiv_const_smul_field c
  simp only [dens, qk, this, Pi.smul_apply, ContinuousLinearMap.smul_apply, smul_eq_mul, mul_pow, mul_div_assoc, mul_mul_mul_comm c, ← Finset.mul_sum]; /-> ⊢ c ^ 2 * ∑ i, ∑ i_1, (fderiv ℝ ψ x) (dir i i_1) ^ 2 / (2 * 1) + l * (c * c * ∑ i, ∑ i_1 < i, ∑ i_2, (fderiv ℝ ψ x) (dir i i_2) * (fderiv ℝ ψ x) (dir i_1 i_2)) + (Mol.potential x - E) * (c ^ 2 * ψ x ^ 2) = c ^ 2 * (∑ x_1, ∑ x_2, (fderiv ℝ ψ x) (dir x_1 x_2) ^ 2 / (2 * 1) + l * ∑ x_1, ∑ x_2 < x_1, ∑ x_3, (fderiv ℝ ψ x) (dir x_1 x_3) * (fderiv ℝ ψ x) (dir x_2 x_3) + (Mol.potential x - E) * ψ x ^ 2) -/ ring

lemma dens_zero (l E : ℝ) {ψ : Conf → ℝ} (k : Continuous ψ) (i : Integrable fun x => ψ x ^ 2) (h : ¬0 < ∫ x, ψ x ^ 2) : ∫ x, dens l E ψ x = 0 := by
  have : ψ = fun _ => 0 := funext fun x => by_contra fun hx =>
    h (integral_pos_of_integrable_nonneg_nonzero (x := x) (k.pow 2) i (fun _ => sq_nonneg _) (pow_ne_zero 2 hx))
  --> this : ψ = fun x => 0
  simp [this, dens, qk]

lemma upper_state {ι : Type} [Fintype ι] [DecidableEq ι] {c : Ten ι} {e : ι → SS} (he : ON e) {E : ℝ}
    (h : ∫ x, dens 0 E (wave (asym c) e) x < 0) : ∃ ψ, Mol.IsState ψ ∧ Mol.energy ψ < E := by
  have an : Anti (wave (asym c) e) := wave_asym c e ▸ asym_anti _
  have sm := wave_smooth (asym c) e
  --> sm : ContDiff ℝ (↑⊤) (wave (asym c) e)
  have iV := I_V (asym c) he E
  --> iV : Integrable (fun x => (Mol.potential x - E) * wave (asym c) e x ^ 2) volume
  have i0 := (I_norm (asym c) he).1
  --> i0 : Integrable (fun x => wave (asym c) e x ^ 2) volume
  have i1 := (HasI.sum (s := univ) fun k _ => I_kin (asym c) he k).1
  --> i1 : Integrable (fun x => ∑ i, ∑ i_1, (fderiv ℝ (wave (asym c) e) x) (dir i_1 i) ^ 2) volume
  generalize wave (asym c) e = ψ at *
  --> ψ : Conf → ℝ;  h : ∫ (x : Conf), dens 0 E ψ x < 0;  an : Anti ψ;  sm : ContDiff ℝ (↑⊤) ψ
  --> iV : Integrable (fun x => (Mol.potential x - E) * ψ x ^ 2) volume
  --> i0 : Integrable (fun x => ψ x ^ 2) volume
  --> i1 : Integrable (fun x => ∑ i, ∑ i_1, (fderiv ℝ ψ x) (dir i_1 i) ^ 2) volume
  obtain ⟨C, hC⟩ := ((cut_sm 0).continuous_fderiv (by simp)).bounded_above_of_compact_support ((cut_cs 0).fderiv ℝ)
  --> C : ℝ;  hC : ∀ (x : Conf), ‖fderiv ℝ (cut 0) x‖ ≤ C
  let φ := fun (n : ℕ) (x : Conf) => cut 0 ((1 / (n + 1) : ℝ) • x) * ψ x
  have s1 : ∀ n, ContDiff ℝ (⊤ : ℕ∞) (φ n) := fun n => ((cut_sm 0).comp (contDiff_const_smul _)).mul sm
  have ev : ∀ x, ∀ᶠ n in atTop, φ n =ᶠ[𝓝 x] ψ := fun x => by
    --> x : Conf  ⊢ ∀ᶠ (n : ℕ) in atTop, φ n =ᶠ[𝓝 x] ψ
    filter_upwards [tendsto_natCast_atTop_atTop.eventually_gt_atTop ‖x‖] with n hn
    --> n : ℕ;  hn : ‖x‖ < ↑n
    filter_upwards [(continuous_norm.tendsto x).eventually (gt_mem_nhds hn)] with y hy
    --> y : Conf;  hy : ‖y‖ < ↑n  ⊢ φ n y = ψ y
    simp only [φ]; rw [cut_one, one_mul]
    --> ⊢ ‖(1 / (↑n + 1)) • y‖ ≤ ↑0 + 1
    rw [norm_smul, Real.norm_of_nonneg (by positivity)]; field_simp; push_cast; /-> ⊢ ‖y‖ ≤ (↑n + 1) * (0 + 1) -/ linarith
  have := dens_lim 0 E (ψ := ψ) s1 iV ((i1.const_mul 2).fun_add (i0.const_mul (2 * C ^ 2))) (fun n x => ?_) (fun n x i k => ?_)
    (fun x => tendsto_const_nhds.congr' ((ev x).mono fun n h => h.eq_of_nhds.symm))
    (fun x => tendsto_const_nhds.congr' ((ev x).mono fun n h => h.fderiv_eq.symm))
  --> this : Tendsto (fun n => ∫ (x : Conf), dens 0 E (φ n) x) atTop (𝓝 (∫ (x : Conf), dens 0 E ψ x))
  · obtain ⟨n, hn⟩ := (this.eventually (gt_mem_nhds h)).exists
    --> n : ℕ;  hn : ∫ (x : Conf), dens 0 E (φ n) x < 0
    have cs : HasCompactSupport (φ n) := ((cut_cs 0).comp_smul (show (1 / (n + 1) : ℝ) ≠ 0 by positivity)).mul_right
    have p : 0 < ∫ x, φ n x ^ 2 := by_contra fun k => hn.ne (dens_zero _ _ (s1 n).continuous
      ((s1 n).continuous.memLp_of_hasCompactSupport cs).integrable_sq k)
    obtain ⟨r, hr⟩ : ∃ r : ℝ, r ^ 2 = (∫ x, φ n x ^ 2)⁻¹ := ⟨√_, Real.sq_sqrt (by positivity)⟩
    have st : Mol.IsState fun x => r * φ n x := ⟨contDiff_const.mul (s1 n), cs.mul_left, (pauli_iff fun x => r * φ n x).2 fun π hπ x => by
      --> π : Equiv.Perm (Fin 10);  hπ : π ∈ HH;  x : Fin 10 → Space
      --> ⊢ (fun x => r * φ n x) (x ∘ ⇑π) = sg π * (fun x => r * φ n x) x
      simp only [φ, an π hπ]; rw [show cut 0 ((1 / (n + 1) : ℝ) • x ∘ π) = _ from cut_perm 0 ((1 / (n + 1) : ℝ) • x) π]; generalize cut 0 _ = u; generalize sg π = w; /-> u w : ℝ  ⊢ r * (u * (w * ψ x)) = w * (r * (u * ψ x)) -/ ring,
      by simp only [mul_pow r, integral_const_mul, hr]; /-> ⊢ (∫ (x : Conf), φ n x ^ 2)⁻¹ * ∫ (a : Fin 10 → Space), φ n a ^ 2 = 1 -/ exact inv_mul_cancel₀ p.ne'⟩
    refine ⟨_, st, ?_⟩
    --> ⊢ (Mol.energy fun x => r * φ n x) < E
    have := dens_int 0 E st.1 st.2.1
    --> this : ∫ (x : Conf), dens 0 E (fun x => r * φ n x) x = ((Mol.energy fun x => r * φ n x) + 0 * momentumCorrelation fun x => r * φ n x) - E * ∫ (x : Conf), (r * φ n x) ^ 2
    simp only [dens_smul _ _ r, st.2.2.2, integral_const_mul, hr] at this
    --> this : (∫ (x : Conf), φ n x ^ 2)⁻¹ * ∫ (a : Conf), dens 0 E (φ n) a = … - E * 1
    linarith [mul_neg_of_pos_of_neg (inv_pos.2 p) hn]
  --> n : ℕ;  x : Conf  ⊢ φ n x ^ 2 ≤ ψ x ^ 2
  · simp only [φ, mul_pow]; /-> ⊢ cut 0 ((1 / (↑n + 1)) • x) ^ 2 * ψ x ^ 2 ≤ ψ x ^ 2 -/ exact mul_le_of_le_one_left (sq_nonneg _) ((sq_le_one_iff_abs_le_one _).2 (cut_le _ _))
  --> n : ℕ;  x : Conf;  i : Fin 10;  k : Fin 3
  --> ⊢ (fderiv ℝ (φ n) x) (dir i k) ^ 2 ≤ 2 * ∑ i, ∑ i_1, (fderiv ℝ ψ x) (dir i_1 i) ^ 2 + 2 * C ^ 2 * ψ x ^ 2
  · have d : HasFDerivAt (φ n) _ x := ((((cut_sm 0).differentiable (by simp)) _).hasFDerivAt.comp x ((hasFDerivAt_id x).const_smul (1 / (n + 1) : ℝ))).mul
      (sm.differentiable (by simp) x).hasFDerivAt
    --> d : HasFDerivAt (φ n) ((cut 0 ∘ ((1 / (↑n + 1)) • id)) x • fderiv ℝ ψ x + ψ x • fderiv ℝ (cut 0) (((1 / (↑n + 1)) • id) x) ∘SL ((1 / (↑n + 1)) • ContinuousLinearMap.id ℝ Conf)) x
    obtain ⟨a, b, ha, hb, e⟩ : ∃ a b : ℝ, |a| ≤ 1 ∧ |b| ≤ C ∧ fderiv ℝ (φ n) x (dir i k) = a * fderiv ℝ ψ x (dir i k) + ψ x * b := by
      refine ⟨_, (1 / (n + 1) : ℝ) * fderiv ℝ (cut 0) ((1 / (n + 1) : ℝ) • x) (dir i k), cut_le 0 ((1 / (n + 1) : ℝ) • x), ?_, by rw [d.fderiv]; /-> ⊢ ((cut 0 ∘ ((1 / (↑n + 1)) • id)) x • fderiv ℝ ψ x + ψ x • fderiv ℝ (cut 0) (((1 / (↑n + 1)) • id) x) ∘SL ((1 / (↑n + 1)) • ContinuousLinearMap.id ℝ Conf)) (dir i k) = cut 0 ((1 / (↑n + 1)) • x) * (fderiv ℝ ψ x) (dir i k) + ψ x * (1 / (↑n + 1) * (fderiv ℝ (cut 0) ((1 / (↑n + 1)) • x)) (dir i k)) -/ simp⟩
      --> ⊢ |1 / (↑n + 1) * (fderiv ℝ (cut 0) ((1 / (↑n + 1)) • x)) (dir i k)| ≤ C
      rw [abs_mul]; refine (mul_le_of_le_one_left (abs_nonneg _) ?_).trans ((dir_le _ _ _).trans (hC _))
      --> ⊢ |1 / (↑n + 1)| ≤ 1
      rw [abs_of_pos (by positivity)]; field_simp; /-> ⊢ 1 ≤ ↑n + 1 -/ simp
    have : fderiv ℝ ψ x (dir i k) ^ 2 ≤ ∑ k, ∑ i, fderiv ℝ ψ x (dir i k) ^ 2 :=
      (single_le_sum (f := fun i => fderiv ℝ ψ x (dir i k) ^ 2) (fun _ _ => sq_nonneg _) (mem_univ i)).trans
      (single_le_sum (f := fun k => ∑ i, fderiv ℝ ψ x (dir i k) ^ 2) (fun _ _ => by positivity) (mem_univ k))
    rw [e]; generalize fderiv ℝ ψ x (dir i k) = u at this
    --> u : ℝ;  this : u ^ 2 ≤ ∑ k, ∑ i, (fderiv ℝ ψ x) (dir i k) ^ 2
    --> ⊢ (a * u + ψ x * b) ^ 2 ≤ 2 * ∑ i, ∑ i_1, (fderiv ℝ ψ x) (dir i_1 i) ^ 2 + 2 * C ^ 2 * ψ x ^ 2
    nlinarith [sq_nonneg (a * u - ψ x * b), mul_le_mul_of_nonneg_right ((sq_le_one_iff_abs_le_one _).2 ha) (sq_nonneg u),
      mul_le_mul_of_nonneg_right (sq_le_sq.2 (hb.trans (le_abs_self _))) (sq_nonneg (ψ x))]

instance : (volume : Measure Conf).IsNegInvariant := ⟨(volume_preserving_pi fun _ : Fin 10 => Measure.measurePreserving_neg (volume : Measure Space)).map_eq⟩
def Ex (L : Conf →L[ℝ] ℝ) : C(Conf, ℝ) := ⟨fun x => Real.exp (L x), by fun_prop⟩
def ExM : Submonoid C(Conf, ℝ) where
  carrier := Set.range Ex
  mul_mem' := by rintro _ _ ⟨a, rfl⟩ ⟨b, rfl⟩; /-> a b : Conf →L[ℝ] ℝ  ⊢ Ex a * Ex b ∈ Set.range Ex -/ exact ⟨a + b, by ext; /-> a✝ : Conf  ⊢ (Ex (a + b)) a✝ = (Ex a * Ex b) a✝ -/ simp [Ex, Real.exp_add]⟩
  one_mem' := ⟨0, by ext; /-> a✝ : Conf  ⊢ (Ex 0) a✝ = 1 a✝ -/ simp [Ex]⟩

def Near (K : Set Conf) (ε : ℝ) (q : Conf → ℝ) : Prop := ∀ x ∈ K, |q x| ≤ ε ∧ ∃ L : Conf →L[ℝ] ℝ, HasFDerivAt q L x ∧ ‖L‖ ≤ ε

lemma approx_exp {ψ : Conf → ℝ} (sm : ContDiff ℝ (⊤ : ℕ∞) ψ) (cs : HasCompactSupport ψ) (R : ℝ) {ε : ℝ} (hε : 0 < ε) :
    ∃ (s : Finset (Conf →L[ℝ] ℝ)) (w : (Conf →L[ℝ] ℝ) → ℝ), Near (Metric.closedBall 0 R) (ε + ε) fun x => ∑ L ∈ s, w L * Real.exp (L x) - ψ x := by
  have cd := sm.continuous_fderiv (by simp)
  --> cd : Continuous (fderiv ℝ ψ)
  obtain ⟨d1, p1, h1⟩ := Metric.uniformContinuous_iff.1 (cs.uniformContinuous_of_continuous sm.continuous) ε hε
  --> d1 : ℝ;  p1 : d1 > 0;  h1 : ∀ ⦃a b : Conf⦄, dist a b < d1 → dist (ψ a) (ψ b) < ε
  obtain ⟨d2, p2, h2⟩ := Metric.uniformContinuous_iff.1 ((cs.fderiv ℝ).uniformContinuous_of_continuous cd) ε hε
  --> d2 : ℝ;  p2 : d2 > 0;  h2 : ∀ ⦃a b : Conf⦄, dist a b < d2 → dist (fderiv ℝ ψ a) (fderiv ℝ ψ b) < ε
  let b : ContDiffBump (0 : Conf) := ⟨min d1 d2 / 2, min d1 d2, by positivity, half_lt_self (by positivity)⟩
  have a0 := fun x => b.dist_normed_convolution_le (μ := volume) (x₀ := x) sm.continuous.aestronglyMeasurable fun y hy => (h1 (lt_min_iff.1 hy).1).le
  --> a0 : ∀ (x : Conf), dist ((b.normed volume ⋆[ContinuousLinearMap.lsmul ℝ ℝ, volume] ψ) x) (ψ x) ≤ ε
  have a1 := fun x => b.dist_normed_convolution_le (μ := volume) (x₀ := x) cd.aestronglyMeasurable fun y hy => (h2 (lt_min_iff.1 hy).2).le
  --> a1 : ∀ (x : Conf), dist ((b.normed volume ⋆[ContinuousLinearMap.lsmul ℝ ℝ, volume] fderiv ℝ ψ) x) (fderiv ℝ ψ x) ≤ ε
  have jc : HasCompactSupport (b.normed volume) := b.hasCompactSupport_normed
  have js : ContDiff ℝ 1 (b.normed volume) := b.contDiff_normed
  generalize b.normed volume = j at *
  --> j : Conf → ℝ;  a0 : ∀ (x : Conf), dist ((j ⋆[ContinuousLinearMap.lsmul ℝ ℝ, volume] ψ) x) (ψ x) ≤ ε
  --> a1 : ∀ (x : Conf), dist ((j ⋆[ContinuousLinearMap.lsmul ℝ ℝ, volume] fderiv ℝ ψ) x) (fderiv ℝ ψ x) ≤ ε
  --> jc : HasCompactSupport j;  js : ContDiff ℝ 1 j
  have ji : Integrable j := js.continuous.integrable_of_hasCompactSupport jc
  have jd : Integrable (fderiv ℝ j) := (js.continuous_fderiv (by simp)).integrable_of_hasCompactSupport (jc.fderiv ℝ)
  obtain ⟨δ, δ0, hδ⟩ := exists_pos_mul_lt hε (max (∫ t, ‖j t‖) (∫ t, ‖fderiv ℝ j t‖))
  --> δ : ℝ;  δ0 : 0 < δ;  hδ : max (∫ (t : Conf), ‖j t‖) (∫ (t : Conf), ‖fderiv ℝ j t‖) * δ < ε
  obtain ⟨r, hr⟩ := jc.isBounded.exists_norm_le
  --> r : ℝ;  hr : ∀ x ∈ tsupport j, ‖x‖ ≤ r
  obtain ⟨p, hp, ap⟩ := ContinuousMap.exists_mem_subalgebra_near_continuous_of_isCompact_of_separatesPoints (A := Algebra.adjoin ℝ (ExM : Set C(Conf, ℝ)))
    (fun x y h => by
      --> x y : Conf;  h : x ≠ y  ⊢ ∃ f ∈ (fun f => ⇑f) '' ↑(Algebra.adjoin ℝ ↑ExM), f x ≠ f y
      obtain ⟨L, hL⟩ := SeparatingDual.exists_separating_of_ne (R := ℝ) h
      --> L : StrongDual ℝ Conf;  hL : L x ≠ L y
      exact ⟨_, ⟨Ex L, Algebra.subset_adjoin ⟨L, rfl⟩, rfl⟩, by simpa [Ex]⟩) ⟨ψ, sm.continuous⟩ (isCompact_closedBall 0 (R + r)) δ0
  --> p : C(Conf, ℝ);  hp : p ∈ Algebra.adjoin ℝ ↑ExM
  --> ap : ∀ x ∈ Metric.closedBall 0 (R + r), ‖p x - { toFun := ψ, continuous_toFun := ⋯ } x‖ < δ
  rw [← Subalgebra.mem_toSubmodule, Algebra.adjoin_eq_span, Submonoid.closure_eq] at hp
  --> hp : p ∈ Submodule.span ℝ ↑ExM
  obtain ⟨w, hw⟩ := (Finsupp.mem_span_range_iff_exists_finsupp (v := Ex)).1 hp
  --> w : (Conf →L[ℝ] ℝ) →₀ ℝ;  hw : (w.sum fun i a => a • Ex i) = p
  refine ⟨w.support, fun L => w L * ∫ t, j t * Real.exp (-L t), ?_⟩
  --> ⊢ Near (Metric.closedBall 0 R) (ε + ε) fun x => ∑ L ∈ w.support, (fun L => w L * ∫ (t : Conf), j t * Real.exp (-L t)) L * Real.exp (L x) - ψ x
  set q := fun x => p x - ψ x
  have cq : Continuous q := p.continuous.sub sm.continuous
  have I : ∀ g : Conf → ℝ, Continuous g → Integrable fun t => j t * g t := fun g h => (js.continuous.mul h).integrable_of_hasCompactSupport jc.mul_right
  have e : (fun x => ∑ L ∈ w.support, (w L * ∫ t, j t * Real.exp (-L t)) * Real.exp (L x) - ψ x) =
      fun x => (j ⋆[ContinuousLinearMap.lsmul ℝ ℝ] q) x + ((j ⋆[ContinuousLinearMap.lsmul ℝ ℝ] ψ) x - ψ x) := by
    ext x; rw [← add_sub_assoc]; congr 1
    --> x : Conf
    --> ⊢ ∑ L ∈ w.support, (w L * ∫ (t : Conf), j t * Real.exp (-L t)) * Real.exp (L x) = (j ⋆[ContinuousLinearMap.lsmul ℝ ℝ, volume] q) x + (j ⋆[ContinuousLinearMap.lsmul ℝ ℝ, volume] ψ) x
    have := sm.continuous
    --> this : Continuous ψ
    simp only [convolution_lsmul, smul_eq_mul]
    --> ⊢ … = (∫ (t : Conf), j t * q (x - t)) + ∫ (t : Conf), j t * ψ (x - t)
    rw [← integral_add (I _ (by fun_prop)) (I _ (by fun_prop))]
    --> ⊢ … = ∫ (a : Conf), j a * q (x - a) + j a * ψ (x - a) ∂volume
    refine ((HasI.sum (s := w.support) fun L _ => HasI.mul ⟨I (fun t => Real.exp (-L t)) (by fun_prop), rfl⟩ (w L * Real.exp (L x))).cg (fun t => ?_) ?_).2.symm
    --> t : Conf
    --> ⊢ ∑ i ∈ w.support, w i * Real.exp (i x) * (j t * Real.exp (-i t)) = j t * q (x - t) + j t * ψ (x - t)
    · simp [q, ← mul_add, ← hw, Finsupp.sum, Finset.mul_sum, Ex, Real.exp_sub, Real.exp_neg]; congr! 1; /-> x✝ : Conf →L[ℝ] ℝ;  a✝ : x✝ ∈ w.support  ⊢ w x✝ * Real.exp (x✝ x) * (j t * (Real.exp (x✝ t))⁻¹) = j t * (w x✝ * (Real.exp (x✝ x) / Real.exp (x✝ t))) -/ ring
    --> ⊢ ∑ i ∈ w.support, w i * Real.exp (i x) * ∫ (x : Conf), j x * Real.exp (-i x) = …
    · congr! 1; /-> x✝ : Conf →L[ℝ] ℝ;  a✝ : x✝ ∈ w.support  ⊢ w x✝ * Real.exp (x✝ x) * ∫ (x : Conf), j x * Real.exp (-x✝ x) = (w x✝ * ∫ (t : Conf), j t * Real.exp (-x✝ t)) * Real.exp (x✝ x) -/ ring
  rw [e]; intro x hx
  --> x : Conf;  hx : x ∈ Metric.closedBall 0 R
  --> ⊢ |(fun x => (j ⋆[ContinuousLinearMap.lsmul ℝ ℝ, volume] q) x + ((j ⋆[ContinuousLinearMap.lsmul ℝ ℝ, volume] ψ) x - ψ x)) x| ≤ ε + ε ∧ ∃ L, HasFDerivAt (fun x => (j ⋆[ContinuousLinearMap.lsmul ℝ ℝ, volume] q) x + ((j ⋆[ContinuousLinearMap.lsmul ℝ ℝ, volume] ψ) x - ψ x)) L x ∧ ‖L‖ ≤ ε + ε
  have qb : ∀ t ∈ tsupport j, ‖q (x - t)‖ ≤ δ := fun t ht =>
    (ap _ (mem_closedBall_zero_iff.2 ((norm_sub_le _ _).trans (add_le_add (mem_closedBall_zero_iff.1 hx) (hr t ht))))).le
  refine ⟨(abs_add_le _ _).trans (add_le_add ?_ (a0 x)), _, (jc.hasFDerivAt_convolution_left _ js cq.locallyIntegrable x).fun_add
    ((cs.hasFDerivAt_convolution_right _ ji.locallyIntegrable (sm.of_le (by simp)) x).fun_sub (sm.differentiable (by simp) x).hasFDerivAt),
    (norm_add_le _ _).trans (add_le_add ?_ ?_)⟩
  --> ⊢ |(j ⋆[ContinuousLinearMap.lsmul ℝ ℝ, volume] q) x| ≤ ε
  · rw [← Real.norm_eq_abs, convolution_lsmul]
    --> ⊢ ‖∫ (t : Conf), j t • q (x - t)‖ ≤ ε
    refine (norm_integral_le_of_norm_le (ji.norm.mul_const δ) (ae_of_all _ fun t => ?_)).trans ?_
    --> t : Conf  ⊢ ‖j t • q (x - t)‖ ≤ ‖j t‖ * δ
    · by_cases ht : t ∈ tsupport j
      --> ht : t ∈ tsupport j
      · rw [norm_smul]; gcongr; /-> ⊢ ‖q (x - t)‖ ≤ δ -/ exact qb t ht
      --> ht : t ∉ tsupport j
      · simp [image_eq_zero_of_notMem_tsupport ht]
    --> ⊢ ∫ (x : Conf), ‖j x‖ * δ ≤ ε
    · rw [integral_mul_const]; /-> ⊢ (∫ (a : Conf), ‖j a‖) * δ ≤ ε -/ exact le_trans (by gcongr; exact le_max_left _ _) hδ.le
  --> ⊢ ‖(fderiv ℝ j ⋆[ContinuousLinearMap.precompL Conf (ContinuousLinearMap.lsmul ℝ ℝ), volume] q) x‖ ≤ ε
  · rw [convolution_def]
    --> ⊢ ‖∫ (t : Conf), ((ContinuousLinearMap.precompL Conf (ContinuousLinearMap.lsmul ℝ ℝ)) (fderiv ℝ j t)) (q (x - t)) ∂volume‖ ≤ ε
    refine (norm_integral_le_of_norm_le (jd.norm.mul_const δ) (ae_of_all _ fun t => ?_)).trans ?_
    --> t : Conf  ⊢ ‖…‖ ≤ ‖fderiv ℝ j t‖ * δ
    · by_cases ht : t ∈ tsupport j
      --> ht : t ∈ tsupport j
      · refine ContinuousLinearMap.opNorm_le_bound _ (by positivity) fun v => ?_
        --> v : Conf  ⊢ ‖(… (q (x - t))) v‖ ≤ ‖fderiv ℝ j t‖ * δ * ‖v‖
        change ‖fderiv ℝ j t v * q (x - t)‖ ≤ _
        --> ⊢ ‖(fderiv ℝ j t) v * q (x - t)‖ ≤ ‖fderiv ℝ j t‖ * δ * ‖v‖
        rw [norm_mul, mul_right_comm]; gcongr; /-> ⊢ ‖(fderiv ℝ j t) v‖ ≤ ‖fderiv ℝ j t‖ * ‖v‖ -/ exacts [ContinuousLinearMap.le_opNorm _ _, qb t ht]
      --> ht : t ∉ tsupport j
      · simp [fderiv_of_notMem_tsupport ℝ ht]
    --> ⊢ ∫ (x : Conf), ‖fderiv ℝ j x‖ * δ ≤ ε
    · rw [integral_mul_const]; /-> ⊢ (∫ (a : Conf), ‖fderiv ℝ j a‖) * δ ≤ ε -/ exact le_trans (by gcongr; exact le_max_right _ _) hδ.le
  --> ⊢ ‖(j ⋆[ContinuousLinearMap.precompR Conf (ContinuousLinearMap.lsmul ℝ ℝ), volume] fderiv ℝ ψ) x - fderiv ℝ ψ x‖ ≤ ε
  · refine le_of_eq_of_le ?_ (a1 x)
    --> ⊢ … = dist ((j ⋆[ContinuousLinearMap.lsmul ℝ ℝ, volume] fderiv ℝ ψ) x) (fderiv ℝ ψ x)
    rw [dist_eq_norm]; /-> ⊢ … = ‖… x - fderiv ℝ ψ x‖ -/ rfl

lemma Near.asym {R ε q} (h : Near (Metric.closedBall 0 R) ε q) : Near (Metric.closedBall 0 R) (nH * ε) (asym q) := fun x hx => by
  --> ⊢ |Pf.asym q x| ≤ nH * ε ∧ ∃ L, HasFDerivAt (Pf.asym q) L x ∧ ‖L‖ ≤ nH * ε
  have nl : ∀ (π : HH) (x : Conf), ‖x ∘ π.1‖ ≤ ‖x‖ := fun π x => (pi_norm_le_iff_of_nonneg (norm_nonneg _)).2 fun i => norm_le_pi_norm x _
  choose a L d b using fun π : HH => h (x ∘ π.1) (mem_closedBall_zero_iff.2 ((nl π x).trans (mem_closedBall_zero_iff.1 hx)))
  --> a : ∀ (π : ↥HH), |q (x ∘ ⇑↑π)| ≤ ε;  L : ↥HH → Conf →L[ℝ] ℝ
  --> d : ∀ (π : ↥HH), HasFDerivAt q (L π) (x ∘ ⇑↑π);  b : ∀ (π : ↥HH), ‖L π‖ ≤ ε
  have s1 : ∀ π, |sg π| = 1 := fun π => by rcases mul_self_eq_one_iff.1 (sg_sq π) with h | h <;> simp [h]
  let P : HH → Conf →L[ℝ] Conf := fun π => ContinuousLinearMap.pi fun i => ContinuousLinearMap.proj (π.1 i)
  rw [← sum_HH]
  --> ⊢ |Pf.asym q x| ≤ ∑ _π, ε ∧ ∃ L, HasFDerivAt (Pf.asym q) L x ∧ ‖L‖ ≤ ∑ _π, ε
  refine ⟨(abs_sum_le_sum_abs _ _).trans (sum_le_sum fun π _ => by rw [abs_mul, s1, one_mul]; exact a π), _,
    HasFDerivAt.fun_sum fun π _ => ((d π).comp x (P π).hasFDerivAt).const_mul (sg π), (norm_sum_le _ _).trans (sum_le_sum fun π _ => ?_)⟩
  --> π : ↥HH;  x✝ : π ∈ univ  ⊢ ‖sg ↑π • L π ∘SL P π‖ ≤ ε
  rw [norm_smul, Real.norm_eq_abs, s1, one_mul]
  --> ⊢ ‖L π ∘SL P π‖ ≤ ε
  exact (ContinuousLinearMap.opNorm_le_bound ((L π).comp (P π)) (norm_nonneg (L π)) fun v => (L π).le_opNorm_of_le (nl π v)).trans (b π)

lemma lower_state (l E : ℝ) (s : Set SS) (hs : s.Finite)
    (H : ∀ (n : ℕ) (e : Fin n → SS) (c : Ten (Fin n)), ON e → (∀ f ∈ s, InS e f) → Anti c → 0 < TT c c 1 → 0 ≤ enF l E (TT c c 1) e (t1 c c) (t2 c c))
    {ψ : Conf → ℝ} (st : Mol.IsState ψ) : E ≤ Mol.energy ψ + l * momentumCorrelation ψ := by
  obtain ⟨sm, cs, pa, no⟩ := st
  --> sm : ContDiff ℝ (↑⊤) ψ;  cs : HasCompactSupport ψ;  pa : Mol.Allowed ψ
  --> no : ∫ (x : Fin 10 → Space), ψ x ^ 2 = 1
  suffices 0 ≤ ∫ x, dens l E ψ x by rw [dens_int l E sm cs, no] at this; /-> this : 0 ≤ Mol.energy ψ + l * momentumCorrelation ψ - E * 1 -/ linarith
  obtain ⟨R, hR⟩ := ex_cut cs
  --> R : ℕ;  hR : ∀ x ∈ tsupport ψ, cut R x = 1
  obtain ⟨R2, hR2⟩ := ex_cut (cut_cs R)
  --> R2 : ℕ;  hR2 : ∀ x ∈ tsupport (cut R), cut R2 x = 1
  obtain ⟨r, hr⟩ := (cut_cs R).isBounded.subset_closedBall 0
  --> r : ℝ;  hr : tsupport (cut R) ⊆ Metric.closedBall 0 r
  have nH0 := nH_pos
  --> nH0 : 0 < nH
  have cψ : ∀ x, cut R x * ψ x = ψ x := fun x => by
    --> x : Conf  ⊢ cut R x * ψ x = ψ x
    by_cases h : x ∈ tsupport ψ
    --> h : x ∈ tsupport ψ
    · simp [hR x h]
    --> h : x ∉ tsupport ψ
    · simp [image_eq_zero_of_notMem_tsupport h]
  obtain ⟨C, hC⟩ := ((cut_sm R).continuous_fderiv (by simp)).bounded_above_of_compact_support ((cut_cs R).fderiv ℝ)
  --> C : ℝ;  hC : ∀ (x : Conf), ‖fderiv ℝ (cut R) x‖ ≤ C
  have C0 : 0 ≤ C := (norm_nonneg _).trans (hC 0)
  have key : ∀ ε > 0, ∃ φ : Conf → ℝ, ContDiff ℝ (⊤ : ℕ∞) φ ∧ 0 ≤ ∫ x, dens l E φ x ∧ tsupport φ ⊆ tsupport (cut R) ∧
      ∀ x, ‖φ x - ψ x‖ ≤ ε ∧ ‖fderiv ℝ φ x - fderiv ℝ ψ x‖ ≤ ε := by
    intro ε hε
    --> ε : ℝ;  hε : ε > 0
    obtain ⟨δ, δ0, hδ⟩ := exists_pos_mul_lt hε (2 * nH * (1 + C))
    --> δ : ℝ;  δ0 : 0 < δ;  hδ : 2 * nH * (1 + C) * δ < ε
    obtain ⟨t, w, ne⟩ := approx_exp (ψ := fun x => nH⁻¹ * ψ x) (contDiff_const.mul sm) cs.mul_left r δ0
    --> t : Finset (Conf →L[ℝ] ℝ);  w : (Conf →L[ℝ] ℝ) → ℝ
    --> ne : Near (Metric.closedBall 0 r) (δ + δ) fun x => ∑ L ∈ t, w L * Real.exp (L x) - nH⁻¹ * ψ x
    have mem : (∑ L ∈ t, w L • fun x => cut R x * Real.exp (L x)) ∈ Submodule.span ℝ (Set.range pw) := by
      refine Submodule.sum_mem _ fun L _ => Submodule.smul_mem _ _ (Submodule.subset_span ⟨fun m =>
        HasCompactSupport.toSchwartzMap (f := fun y => bump R y * Real.exp (L (Pi.single m y))) (bump R).hasCompactSupport.mul_right
          ((bump R).contDiff.mul (L.comp (ContinuousLinearMap.single ℝ _ m)).contDiff.exp), funext fun x => ?_⟩)
      --> L : Conf →L[ℝ] ℝ;  x✝ : L ∈ t;  x : Conf
      --> ⊢ pw (fun m => ⋯.toSchwartzMap ⋯) x = cut R x * Real.exp (L x)
      change ∏ m, (bump R (x m) * Real.exp (L (Pi.single m (x m)))) = _
      --> ⊢ ∏ m, ↑(bump R) (x m) * Real.exp (L (Pi.single m (x m))) = cut R x * Real.exp (L x)
      rw [prod_mul_distrib, ← Real.exp_sum, ← map_sum, Finset.univ_sum_single]; /-> ⊢ (∏ x_1, ↑(bump R) (x x_1)) * Real.exp (L x) = cut R x * Real.exp (L x) -/ rfl
    obtain ⟨n, e, c, he, hin, hc⟩ := ex_wave mem s hs
    --> n : ℕ;  e : Fin n → SS;  c : Ten (Fin n);  he : ON e;  hin : ∀ f ∈ s, InS e f
    --> hc : wave c e = ∑ L ∈ t, w L • fun x => cut R x * Real.exp (L x)
    have ne' := ne.asym
    --> ne' : Near (Metric.closedBall 0 r) (nH * (δ + δ)) (asym fun x => ∑ L ∈ t, w L * Real.exp (L x) - nH⁻¹ * ψ x)
    generalize hq : (Pf.asym fun x => ∑ L ∈ t, w L * Real.exp (L x) - nH⁻¹ * ψ x) = q at ne'
    --> q : (Fin 10 → Space) → ℝ;  hq : (asym fun x => ∑ L ∈ t, w L * Real.exp (L x) - nH⁻¹ * ψ x) = q
    --> ne' : Near (Metric.closedBall 0 r) (nH * (δ + δ)) q
    have eq : wave (asym c) e = fun x => ψ x + cut R x * q x := by
      ext x
      --> x : Conf  ⊢ wave (asym c) e x = ψ x + cut R x * q x
      have a : Anti fun x => nH⁻¹ * ψ x := fun π h x => by simp only [(pauli_iff ψ).1 pa π h]; /-> π : Equiv.Perm (Fin 10);  h : π ∈ HH;  x : Fin 10 → Space  ⊢ nH⁻¹ * (sg π * ψ x) = sg π * (nH⁻¹ * ψ x) -/ ring
      have := a.asym x
      --> this : asym (fun x => nH⁻¹ * ψ x) x = nH * (nH⁻¹ * ψ x)
      rw [mul_inv_cancel_left₀ nH0.ne', asym] at this
      --> this : ∑ π, sg ↑π * (nH⁻¹ * ψ (x ∘ ⇑↑π)) = ψ x
      rw [wave_asym, hc, ← hq]
      --> ⊢ asym (∑ L ∈ t, w L • fun x => cut R x * Real.exp (L x)) x = ψ x + cut R x * asym (fun x => ∑ L ∈ t, w L * Real.exp (L x) - nH⁻¹ * ψ x) x
      simp only [asym, mul_sub, sum_sub_distrib, this, cψ, add_sub_cancel, Finset.sum_apply, Pi.smul_apply, smul_eq_mul, cut_perm, Finset.mul_sum]
      --> ⊢ ∑ x_1, ∑ i ∈ t, sg ↑x_1 * (w i * (cut R x * Real.exp (i (x ∘ ⇑↑x_1)))) = ∑ x_1, ∑ i ∈ t, cut R x * (sg ↑x_1 * (w i * Real.exp (i (x ∘ ⇑↑x_1))))
      congr! 2; /-> x✝¹ : ↥HH;  a✝¹ : x✝¹ ∈ univ;  x✝ : Conf →L[ℝ] ℝ;  a✝ : x✝ ∈ t  ⊢ sg ↑x✝¹ * (w x✝ * (cut R x * Real.exp (x✝ (x ∘ ⇑↑x✝¹)))) = cut R x * (sg ↑x✝¹ * (w x✝ * Real.exp (x✝ (x ∘ ⇑↑x✝¹)))) -/ ring
    refine ⟨_, wave_smooth (asym c) e, ?_, ?_, fun x => ?_⟩
    --> ⊢ 0 ≤ ∫ (x : Conf), dens l E (wave (asym c) e) x
    · by_cases p : 0 < TT (asym c) (asym c) 1
      --> p : 0 < TT (asym c) (asym c) 1
      · rw [(I_dens _ he l E).2]; /-> ⊢ 0 ≤ enF l E (TT (asym c) (asym c) 1) e (t1 (asym c) (asym c)) (t2 (asym c) (asym c)) -/ exact H n e _ he hin (asym_anti _) p
      --> p : ¬0 < TT (asym c) (asym c) 1
      · exact (dens_zero l E (wave_smooth _ e).continuous (I_norm _ he).1 (by rwa [(I_norm _ he).2])).ge
    --> ⊢ tsupport (wave (asym c) e) ⊆ tsupport (cut R)
    · rw [eq]; refine closure_mono fun x hx h0 => hx ?_
      --> x : Conf;  hx : x ∈ Function.support fun x => ψ x + cut R x * q x;  h0 : cut R x = 0
      --> ⊢ (fun x => ψ x + cut R x * q x) x = 0
      beta_reduce; rw [← cψ, h0]; /-> ⊢ 0 * ψ x + 0 * q x = 0 -/ simp
    --> x : Conf  ⊢ ‖wave (asym c) e x - ψ x‖ ≤ ε ∧ ‖fderiv ℝ (wave (asym c) e) x - fderiv ℝ ψ x‖ ≤ ε
    rw [eq]; simp only [add_sub_cancel_left]
    --> ⊢ ‖cut R x * q x‖ ≤ ε ∧ ‖fderiv ℝ (fun x => ψ x + cut R x * q x) x - fderiv ℝ ψ x‖ ≤ ε
    have dψ := (sm.differentiable (by simp) x).hasFDerivAt
    --> dψ : HasFDerivAt ψ (fderiv ℝ ψ x) x
    by_cases hx : x ∈ tsupport (cut R)
    --> hx : x ∈ tsupport (cut R)
    · obtain ⟨a, L, d, b⟩ := ne' x (hr hx)
      --> a : |q x| ≤ nH * (δ + δ);  L : Conf →L[ℝ] ℝ;  d : HasFDerivAt q L x;  b : ‖L‖ ≤ nH * (δ + δ)
      have c1 := cut_le R x; have c2 := hC x
      --> c1 : |cut R x| ≤ 1;  c2 : ‖fderiv ℝ (cut R) x‖ ≤ C
      rw [(dψ.fun_add (((cut_sm R).differentiable (by simp) x).hasFDerivAt.fun_mul d)).fderiv, add_sub_cancel_left]
      --> ⊢ ‖cut R x * q x‖ ≤ ε ∧ ‖cut R x • L + q x • fderiv ℝ (cut R) x‖ ≤ ε
      constructor
      --> ⊢ ‖cut R x * q x‖ ≤ ε
      · rw [Real.norm_eq_abs, abs_mul]
        --> ⊢ |cut R x| * |q x| ≤ ε
        calc _ ≤ 1 * (nH * (δ + δ)) := by gcongr
          _ ≤ _ := by nlinarith [mul_pos nH0 δ0]
      --> ⊢ ‖cut R x • L + q x • fderiv ℝ (cut R) x‖ ≤ ε
      · refine (norm_add_le _ _).trans ?_
        --> ⊢ ‖cut R x • L‖ + ‖q x • fderiv ℝ (cut R) x‖ ≤ ε
        simp only [norm_smul, Real.norm_eq_abs]
        --> ⊢ |cut R x| * ‖L‖ + |q x| * ‖fderiv ℝ (cut R) x‖ ≤ ε
        calc _ ≤ 1 * (nH * (δ + δ)) + nH * (δ + δ) * C := by gcongr
          _ ≤ _ := by linarith
    --> hx : x ∉ tsupport (cut R)
    · rw [(dψ.fun_add (HasFDerivAt.of_notMem_tsupport ℝ (f := fun x => cut R x * q x) fun h => hx (tsupport_mul_subset_left h))).fderiv]
      --> ⊢ ‖cut R x * q x‖ ≤ ε ∧ ‖fderiv ℝ ψ x + 0 - fderiv ℝ ψ x‖ ≤ ε
      simp [image_eq_zero_of_notMem_tsupport hx, hε.le]
  choose φ s1 pos sup cl using fun n : ℕ => key (1 / (n + 1)) (by positivity)
  --> φ : ℕ → Conf → ℝ;  s1 : ∀ (n : ℕ), ContDiff ℝ (↑⊤) (φ n)
  --> pos : ∀ (n : ℕ), 0 ≤ ∫ (x : Conf), dens l E (φ n) x
  --> sup : ∀ (n : ℕ), tsupport (φ n) ⊆ tsupport (cut R)
  --> cl : ∀ (n : ℕ) (x : Conf), ‖φ n x - ψ x‖ ≤ 1 / (↑n + 1) ∧ ‖fderiv ℝ (φ n) x - fderiv ℝ ψ x‖ ≤ 1 / (↑n + 1)
  obtain ⟨K0, hK0⟩ := sm.continuous.bounded_above_of_compact_support cs
  --> K0 : ℝ;  hK0 : ∀ (x : Fin 10 → Space), ‖ψ x‖ ≤ K0
  obtain ⟨K1, hK1⟩ := (sm.continuous_fderiv (by simp)).bounded_above_of_compact_support (cs.fderiv ℝ)
  --> K1 : ℝ;  hK1 : ∀ (x : Fin 10 → Space), ‖fderiv ℝ ψ x‖ ≤ K1
  have le1 : ∀ n : ℕ, (1 / (n + 1) : ℝ) ≤ 1 := fun n => by field_simp; /-> n : ℕ  ⊢ 1 ≤ ↑n + 1 -/ simp
  refine ge_of_tendsto' (dens_lim l E (G0 := fun x => cut R2 x ^ 2 * (K0 + 1) ^ 2) s1
    (by simpa only [mul_assoc] using (cut_V R2 E).1.mul_const ((K0 + 1) ^ 2)) ((cut_V R2 E).2.mul_const ((K1 + 1) ^ 2)) (fun n x => ?_) (fun n x i k => ?_)
    (fun x => tendsto_sub_nhds_zero_iff.1 (squeeze_zero_norm (fun n => (cl n x).1) tendsto_one_div_add_atTop_nhds_zero_nat))
    (fun x => tendsto_sub_nhds_zero_iff.1 (squeeze_zero_norm (fun n => (cl n x).2) tendsto_one_div_add_atTop_nhds_zero_nat))) pos
  --> n : ℕ;  x : Conf  ⊢ φ n x ^ 2 ≤ cut R2 x ^ 2 * (K0 + 1) ^ 2
  · by_cases hx : x ∈ tsupport (φ n)
    --> hx : x ∈ tsupport (φ n)
    · rw [hR2 x (sup n hx), one_pow, one_mul, sq_le_sq, ← Real.norm_eq_abs]
      --> ⊢ ‖φ n x‖ ≤ |K0 + 1|
      linarith [norm_le_insert' (φ n x) (ψ x), (cl n x).1, le1 n, hK0 x, le_abs_self (K0 + 1)]
    --> hx : x ∉ tsupport (φ n)
    · rw [image_eq_zero_of_notMem_tsupport hx, zero_pow two_ne_zero]; /-> ⊢ 0 ≤ cut R2 x ^ 2 * (K0 + 1) ^ 2 -/ positivity
  --> n : ℕ;  x : Conf;  i : Fin 10;  k : Fin 3
  --> ⊢ (fderiv ℝ (φ n) x) (dir i k) ^ 2 ≤ cut R2 x ^ 2 * (K1 + 1) ^ 2
  · by_cases hx : x ∈ tsupport (φ n)
    --> hx : x ∈ tsupport (φ n)
    · rw [hR2 x (sup n hx), one_pow, one_mul, sq_le_sq]
      --> ⊢ |(fderiv ℝ (φ n) x) (dir i k)| ≤ |K1 + 1|
      linarith [norm_le_insert' (fderiv ℝ (φ n) x) (fderiv ℝ ψ x), (cl n x).2, le1 n, hK1 x, le_abs_self (K1 + 1), dir_le (fderiv ℝ (φ n) x) i k]
    --> hx : x ∉ tsupport (φ n)
    · rw [fderiv_of_notMem_tsupport ℝ hx, ContinuousLinearMap.zero_apply, zero_pow two_ne_zero]; /-> ⊢ 0 ≤ cut R2 x ^ 2 * (K1 + 1) ^ 2 -/ positivity

lemma final {l1 l2 E1 E2 Eu lo hi : ℝ} (p1 : 0 < l1) (p2 : l2 < 0)
    (h1 : ∀ ψ, Mol.IsState ψ → E1 ≤ Mol.energy ψ + l1 * momentumCorrelation ψ)
    (h2 : ∀ ψ, Mol.IsState ψ → E2 ≤ Mol.energy ψ + l2 * momentumCorrelation ψ)
    (hu : ∃ ψ, Mol.IsState ψ ∧ Mol.energy ψ < Eu) (a : Eu + l1 * lo ≤ E1) (b : Eu + l2 * hi < E2) : Claim lo ∧ ¬Claim hi := by
  obtain ⟨φ, st, hφ⟩ := hu
  --> φ : (Fin 10 → Space) → ℝ;  st : Mol.IsState φ;  hφ : Mol.energy φ < Eu
  have bd : BddBelow (Mol.energy '' {ψ | Mol.IsState ψ}) := ⟨min E1 E2, by
    --> ⊢ min E1 E2 ∈ lowerBounds (Mol.energy '' {ψ | Mol.IsState ψ})
    rintro _ ⟨ψ, h, rfl⟩
    --> ψ : (Fin 10 → Space) → ℝ;  h : ψ ∈ {ψ | Mol.IsState ψ}  ⊢ min E1 E2 ≤ Mol.energy ψ
    rcases le_total 0 (momentumCorrelation ψ) with k | k
    --> k : 0 ≤ momentumCorrelation ψ
    · exact min_le_of_right_le (by nlinarith [h2 ψ h])
    --> k : momentumCorrelation ψ ≤ 0
    · exact min_le_of_left_le (by nlinarith [h1 ψ h])⟩
  have g : Mol.groundEnergy < Eu := (csInf_le bd ⟨φ, st, rfl⟩).trans_lt hφ
  let S := {a | ∃ ε > 0, ∀ ψ, Mol.IsState ψ → Mol.energy ψ ≤ Mol.groundEnergy + ε → a ≤ momentumCorrelation ψ}
  have m : lo ∈ S := ⟨Eu - Mol.groundEnergy, by linarith, fun ψ h k => by nlinarith [h1 ψ h]⟩
  have u : ∀ x ∈ S, x ≤ (E2 - Eu) / l2 := by
    rintro x ⟨ε, hε, h⟩
    --> x ε : ℝ;  hε : ε > 0
    --> h : ∀ (ψ : (Fin 10 → Space) → ℝ), Mol.IsState ψ → Mol.energy ψ ≤ Mol.groundEnergy + ε → x ≤ momentumCorrelation ψ
    obtain ⟨_, ⟨ψ, s, rfl⟩, k⟩ := exists_lt_of_csInf_lt (s := Mol.energy '' {ψ | Mol.IsState ψ}) ⟨_, φ, st, rfl⟩ (lt_min g (lt_add_of_pos_right _ hε))
    --> ψ : (Fin 10 → Space) → ℝ;  s : ψ ∈ {ψ | Mol.IsState ψ}
    --> k : Mol.energy ψ < min Eu (sInf (Mol.energy '' {ψ | Mol.IsState ψ}) + ε)
    rw [lt_min_iff] at k
    --> k : Mol.energy ψ < Eu ∧ Mol.energy ψ < sInf (Mol.energy '' {ψ | Mol.IsState ψ}) + ε
    rw [le_div_iff_of_neg p2]; /-> ⊢ E2 - Eu ≤ x * l2 -/ nlinarith [h ψ s k.2.le, h2 ψ s, k.1]
  refine ⟨le_csSup (s := S) ⟨_, u⟩ m, fun h => ?_⟩
  --> h : Claim hi  ⊢ False
  have := le_trans h (csSup_le (s := S) ⟨_, m⟩ u)
  --> this : hi ≤ (E2 - Eu) / l2
  rw [le_div_iff_of_neg p2] at this; /-> this : E2 - Eu ≤ hi * l2 -/ linarith

end Pf
end


noncomputable section
namespace Pf
open MeasureTheory Finset Matrix
open scoped RealInnerProductSpace

variable {ι μ : Type} [Fintype ι] [DecidableEq ι] [Fintype μ] [DecidableEq μ] {F : Type} [NormedAddCommGroup F] [InnerProductSpace ℝ F]

def lc (e : ι → SS) (x : ι → ℝ) : SS := ∑ a, x a • e a
def cv (e : ι → SS) (f : SS) : ι → ℝ := fun a => ip (e a) f
def Pm (φ : μ → SS) (e : ι → SS) : Matrix μ ι ℝ := of fun p a => ip (φ p) (e a)

lemma qf_mx (e : ι → SS) {B} (hB : Bil B) (x y) : qf (mx e B) x y = B (lc e x) (lc e y) := by
  rw [lc, hB.lc]; simp only [lc, hB.lc', qf_eq, Finset.mul_sum, mx, of_apply]; congr! 2; /-> x✝¹ : ι;  a✝¹ : x✝¹ ∈ univ;  x✝ : ι;  a✝ : x✝ ∈ univ  ⊢ x x✝¹ * B (e x✝¹) (e x✝) * y x✝ = x x✝¹ * (y x✝ * B (e x✝¹) (e x✝)) -/ ring
lemma lc_sub (e : ι → SS) (x y) : lc e (x - y) = lc e x - lc e y := by simp [lc, sub_smul]
lemma Pm_mul (φ : μ → SS) (e : ι → SS) (x) : Pm φ e *ᵥ x = cv φ (lc e x) := by
  ext; /-> x✝ : μ  ⊢ (Pm φ e *ᵥ x) x✝ = cv φ (lc e x) x✝ -/ simp [cv, lc, ipB.lc', mulVec, dotProduct, Pm, mul_comm]
lemma ON.cv {e : ι → SS} (he : ON e) (x) : cv e (lc e x) = x := by ext a; /-> a : ι  ⊢ Pf.cv e (lc e x) a = x a -/ simp [Pf.cv, lc, ipB.lc', he a]
lemma ip_lc (e : ι → SS) (x f) : ip (lc e x) f = x ⬝ᵥ cv e f := ipB.lc _ _ _ _
lemma ON.bessel {e : ι → SS} (he : ON e) (f) : Pf.cv e f ⬝ᵥ Pf.cv e f ≤ ip f f := by
  have := ip_nonneg (f - lc e (Pf.cv e f))
  --> this : 0 ≤ ip (f - lc e (Pf.cv e f)) (f - lc e (Pf.cv e f))
  simp only [ipB.sub, ipB.sub', ipB.symm f (lc _ _), ip_lc, he.cv] at this; /-> this : 0 ≤ ip f f - Pf.cv e f ⬝ᵥ Pf.cv e f - (Pf.cv e f ⬝ᵥ Pf.cv e f - Pf.cv e f ⬝ᵥ Pf.cv e f) -/ linarith
lemma InS.ip {e : ι → SS} {f} (h : InS e f) (g) : ∑ a, ip f (e a) * ip (e a) g = ip f g := by
  conv_rhs => rw [← h, ipB.lc]
  --> ⊢ ∑ a, Pf.ip f (e a) * Pf.ip (e a) g = ∑ i, Pf.ip (e i) f * Pf.ip (e i) g
  simp only [ipB.symm f]
lemma lc_Pm {φ : μ → SS} {e : ι → SS} (h : ∀ p, InS e (φ p)) (u) : lc e ((Pm φ e)ᵀ *ᵥ u) = lc φ u := by
  simp only [lc, mulVec, dotProduct, Finset.sum_smul]; rw [sum_comm]; congr! 1 with p
  --> p : μ;  a✝ : p ∈ univ  ⊢ ∑ x, ((Pm φ e)ᵀ x p * u p) • e x = u p • φ p
  conv_rhs => rw [← h p]
  --> ⊢ ∑ x, ((Pm φ e)ᵀ x p * u p) • e x = u p • ∑ a, ip (e a) (φ p) • e a
  simp [Finset.smul_sum, smul_smul, Pm, ipB.symm (φ p), mul_comm]
lemma Pm_orth {φ : μ → SS} {e : ι → SS} (h : ∀ p, InS e (φ p)) (k : ON φ) : Pm φ e * (Pm φ e)ᵀ = 1 := by
  ext p q; rw [one_apply, ← k, ← (h p).ip, mul_apply]; /-> p q : μ  ⊢ ∑ j, Pm φ e p j * (Pm φ e)ᵀ j q = ∑ a, ip (φ p) (e a) * ip (e a) (φ q) -/ simp [Pm, ipB.symm (φ q)]
lemma PD_mul {φ : μ → SS} {e : ι → SS} (h : ∀ p, InS e (φ p)) (k x) : (Pm φ e * Dm e k) *ᵥ x = cv φ (D k (lc e x)) := by
  ext p; /-> p : μ  ⊢ ((Pm φ e * Dm e k) *ᵥ x) p = cv φ ((D k) (lc e x)) p -/ simp [cv, lc, ipB.lc', mulVec, dotProduct, Pm, mul_apply, Dm, mx, (h p).ip, mul_comm (x _)]
lemma Dm_mul (e : ι → SS) (k x) : Dm e k *ᵥ x = cv e (D k (lc e x)) := by
  ext p; /-> p : ι  ⊢ (Dm e k *ᵥ x) p = cv e ((D k) (lc e x)) p -/ simp [cv, lc, ipB.lc', mulVec, dotProduct, Dm, mx, mul_comm (x _)]
lemma Dm_T (e : ι → SS) (k) : (Dm e k)ᵀ = -Dm e k := by ext p q; /-> p q : ι  ⊢ (Dm e k)ᵀ p q = (-Dm e k) p q -/ simp [Dm, mx, ip_D k (e q), ipB.symm (e p)]
lemma DB (k) : Bil fun f g => ip (D k f) (D k g) := ⟨by simp [ipB.add], by simp [ipB.smul], fun _ _ => ipB.symm _ _⟩
def Km (e : ι → SS) (k : Fin 3) : Mat ι := mx e fun f g => ip (D k f) (D k g)
lemma mx_T (e : ι → SS) {B} (hB : Bil B) : (mx e B)ᵀ = mx e B := by ext; /-> i✝ j✝ : ι  ⊢ (mx e B)ᵀ i✝ j✝ = mx e B i✝ j✝ -/ exact hB.symm _ _

def emb (P : Matrix μ ι ℝ) : Mat μ →ₗ[ℝ] Mat ι where
  toFun A := Pᵀ * A * P
  map_add' _ _ := by simp [Matrix.mul_add, Matrix.add_mul]
  map_smul' _ _ := by simp
lemma emb_eq (P : Matrix μ ι ℝ) (A) : emb P A = Pᵀ * A * P := rfl
lemma emb_T (P : Matrix μ ι ℝ) (A) : (emb P A)ᵀ = emb P Aᵀ := by simp [emb_eq, Matrix.mul_assoc]
lemma emb_mul {P : Matrix μ ι ℝ} (h : P * Pᵀ = 1) (A B) : emb P A * emb P B = emb P (A * B) := by
  simp only [emb_eq, Matrix.mul_assoc]; /-> ⊢ Pᵀ * (A * (P * (Pᵀ * (B * P)))) = Pᵀ * (A * (B * P)) -/ rw [← Matrix.mul_assoc P, h, Matrix.one_mul]
lemma qf_emb (P : Matrix μ ι ℝ) (A x y) : qf (emb P A) x y = qf A (P *ᵥ x) (P *ᵥ y) := qf_conj _ _ _ _ _
lemma w1_emb (S : CAR ι F) {P : Matrix μ ι ℝ} (h) (A) : S.w1 (emb P A) = (S.res P h).w1 A := S.res_w1 _ _ _
lemma w2_emb (S : CAR ι F) {P : Matrix μ ι ℝ} (h) (A B) : S.w2 (emb P A) (emb P B) = (S.res P h).w2 A B := S.res_w2 _ _ _ _
lemma proj_le {P : Matrix μ ι ℝ} (h : P * Pᵀ = 1) (x) : P *ᵥ x ⬝ᵥ P *ᵥ x ≤ x ⬝ᵥ x := by
  have := dot_nn ((1 - emb P 1) *ᵥ x)
  --> this : 0 ≤ (1 - (emb P) 1) *ᵥ x ⬝ᵥ (1 - (emb P) 1) *ᵥ x
  rw [← qf_TM] at this
  --> this : 0 ≤ qf ((1 - (emb P) 1)ᵀ * (1 - (emb P) 1)) x x
  simp only [transpose_sub, emb_T, transpose_one, mul_sub, sub_mul, one_mul, mul_one, emb_mul h, qf_sub, qf_emb, qf_one] at this
  --> this : 0 ≤ x ⬝ᵥ x - P *ᵥ x ⬝ᵥ P *ᵥ x - (P *ᵥ x ⬝ᵥ P *ᵥ x - P *ᵥ x ⬝ᵥ P *ᵥ x)
  linarith
lemma w2_sa (S : CAR ι F) {W A : Mat ι} (hW : Wᵀ = W) (hA : Aᵀ = -A) : S.w2 W A = 0 := by
  have := S.w2_T W A; rw [hW, hA, map_neg] at this; /-> this : -(S.w2 W) A = (S.w2 W) A -/ linarith

lemma unc (S : CAR ι F) {W A : Mat ι} (hW : Wᵀ = W) (hA : Aᵀ = -A) (c : ℝ) :
    0 ≤ S.w1 (W * W) + S.w2 W W - S.w1 (A * A) - S.w2 A A - 2 * S.w1 (W * A) - 2 * c * S.w1 W + c ^ 2 := by
  have := S.G0 (W - A) (-c)
  --> this : 0 ≤ S.w1 ((W - A)ᵀ * (W - A)) + (S.w2 (W - A)ᵀ) (W - A) + 2 * -c * S.w1 (W - A) + (-c) ^ 2
  have a := S.w1_T A; have b := S.w1_T (W * A)
  --> a : S.w1 Aᵀ = S.w1 A;  b : S.w1 (W * A)ᵀ = S.w1 (W * A)
  simp only [transpose_sub, transpose_mul, hW, hA, sub_neg_eq_add, mul_sub, add_mul, neg_mul, map_add, map_sub, map_neg, LinearMap.add_apply] at this a b
  --> this : 0 ≤ S.w1 (W * W) + S.w1 (A * W) - (S.w1 (W * A) + S.w1 (A * A)) + ((S.w2 W) W + (S.w2 A) W - ((S.w2 W) A + (S.w2 A) A)) + (2 * -c * S.w1 W - 2 * -c * S.w1 A) + (-c) ^ 2
  --> a : -S.w1 A = S.w1 A;  b : -S.w1 (A * W) = S.w1 (W * A)
  rw [show S.w1 A = 0 by linarith] at this
  --> this : 0 ≤ … + (2 * -c * S.w1 W - 2 * -c * 0) + (-c) ^ 2
  linarith [w2_sa S hW hA, S.w2_comm W A]

lemma mom_neg (S : CAR ι F) (n2 : ∀ A, S.w2 A 1 = 9 * S.w1 A) {P : Matrix μ ι ℝ} (h : P * Pᵀ = 1) {D K : Mat ι} (hD : Dᵀ = -D) (hK : Kᵀ = K)
    (DK : ∀ x, D *ᵥ x ⬝ᵥ D *ᵥ x ≤ qf K x x) {W g gp gh gg N Ni C : Mat μ} {b ie : ℝ} (ie0 : 0 ≤ ie) (hg : g = (1 + ie) • gp + ie • gh) (hW : Wᵀ = W) (Nle : Pos (1 - N)) (p1 : Pos2 Ni 1 N) (p2 : Pos2 (1 - (1 - b) • C - N) gp gg) :
    let δ := K - (P * D)ᵀ * (P * D) + (P * D - (g + W) * P)ᵀ * Ni * (P * D - (g + W) * P)
    let T := S.res P h
    S.w2 Dᵀ D ≤ T.w2 gᵀ g - T.w2 W W + (1 + ie) * (9 * T.w1 gg + T.w2 (N - 1) gg + 9 * S.w1 δ - (1 - b) * S.w2 δ (emb P C)) +
      ie * (S.w1 δ - 2 * S.w1 (emb P ghᵀ * D) + 2 * T.w1 (ghᵀ * (g + W)) + T.w1 (ghᵀ * gh) + T.w2 ghᵀ gh) := by
  intro δ T
  --> δ : Mat ι;  T : CAR μ F
  --> ⊢ (S.w2 Dᵀ) D ≤ (T.w2 gᵀ) g - (T.w2 W) W + (1 + ie) * (9 * T.w1 gg + (T.w2 (N - 1)) gg + 9 * S.w1 δ - (1 - b) * (S.w2 δ) ((emb P) C)) + ie * (S.w1 δ - 2 * S.w1 ((emb P) ghᵀ * D) + 2 * T.w1 (ghᵀ * (g + W)) + T.w1 (ghᵀ * gh) + (T.w2 ghᵀ) gh)
  have q1 : Pos2 δ (D - emb P (g + W))ᵀ (1 + emb P (N - 1)) := by
    refine ⟨?_, by simp only [transpose_add, emb_T, transpose_sub, transpose_one, p1.2.1], fun x y => ?_⟩
    --> ⊢ δᵀ = δ
    · simp only [δ]; generalize P * D - (g + W) * P = X; generalize P * D = Y
      --> X Y : Matrix μ ι ℝ  ⊢ (K - Yᵀ * Y + Xᵀ * Ni * X)ᵀ = K - Yᵀ * Y + Xᵀ * Ni * X
      simp [hK, p1.1, Matrix.mul_assoc]
    --> x y : ι → ℝ  ⊢ 0 ≤ qf δ x x + 2 * qf (D - (emb P) (g + W))ᵀ x y + qf (1 + (emb P) (N - 1)) y y
    · have a := p1.2.2 ((P * D - (g + W) * P) *ᵥ x) (P *ᵥ y)
      --> a : 0 ≤ qf Ni ((P * D - (g + W) * P) *ᵥ x) ((P * D - (g + W) * P) *ᵥ x) + 2 * qf 1 ((P * D - (g + W) * P) *ᵥ x) (P *ᵥ y) + qf N (P *ᵥ y) (P *ᵥ y)
      have b := proj_le h (D *ᵥ x + y)
      --> p2 : Pos2 (1 - (1 - b✝) • C - N) gp gg
      --> b : P *ᵥ (D *ᵥ x + y) ⬝ᵥ P *ᵥ (D *ᵥ x + y) ≤ (D *ᵥ x + y) ⬝ᵥ (D *ᵥ x + y)
      simp only [δ]; generalize g + W = E at a
      --> E : Mat μ
      --> a : 0 ≤ qf Ni ((P * D - E * P) *ᵥ x) ((P * D - E * P) *ᵥ x) + 2 * qf 1 ((P * D - E * P) *ᵥ x) (P *ᵥ y) + qf N (P *ᵥ y) (P *ᵥ y)
      --> ⊢ 0 ≤ qf (K - (P * D)ᵀ * (P * D) + (P * D - E * P)ᵀ * Ni * (P * D - E * P)) x x + 2 * qf (D - (emb P) E)ᵀ x y + qf (1 + (emb P) (N - 1)) y y
      rw [qf_add, qf_conj, qf_sub, qf_TM, qf_T]
      --> ⊢ 0 ≤ qf K x x - (P * D) *ᵥ x ⬝ᵥ (P * D) *ᵥ x + qf Ni ((P * D - E * P) *ᵥ x) ((P * D - E * P) *ᵥ x) + 2 * qf (D - (emb P) E) y x + qf (1 + (emb P) (N - 1)) y y
      simp only [qf_sub, qf_add, qf_emb, qf_one] at a ⊢
      --> a : 0 ≤ … + 2 * (P * D - E * P) *ᵥ x ⬝ᵥ P *ᵥ y + qf N (P *ᵥ y) (P *ᵥ y)
      --> ⊢ 0 ≤ … + 2 * (qf D y x - qf E (P *ᵥ y) (P *ᵥ x)) + (y ⬝ᵥ y + (qf N (P *ᵥ y) (P *ᵥ y) - P *ᵥ y ⬝ᵥ P *ᵥ y))
      generalize qf Ni _ _ = z at a
      --> z : ℝ;  a : 0 ≤ z + 2 * (P * D - E * P) *ᵥ x ⬝ᵥ P *ᵥ y + qf N (P *ᵥ y) (P *ᵥ y)  ⊢ 0 ≤ … + z + … + …
      rw [qf.eq_1 D, qf.eq_1 E]
      --> ⊢ 0 ≤ … + 2 * (y ⬝ᵥ D *ᵥ x - P *ᵥ y ⬝ᵥ E *ᵥ P *ᵥ x) + …
      simp only [sub_mulVec, ← mulVec_mulVec, mulVec_add, add_dotProduct, dotProduct_add, sub_dotProduct, dotProduct_comm y, dotProduct_comm (P *ᵥ y)] at a b ⊢
      --> a : 0 ≤ z + 2 * (P *ᵥ D *ᵥ x ⬝ᵥ P *ᵥ y - E *ᵥ P *ᵥ x ⬝ᵥ P *ᵥ y) + qf N (P *ᵥ y) (P *ᵥ y)
      --> b : P *ᵥ D *ᵥ x ⬝ᵥ P *ᵥ D *ᵥ x + P *ᵥ D *ᵥ x ⬝ᵥ P *ᵥ y + (P *ᵥ D *ᵥ x ⬝ᵥ P *ᵥ y + P *ᵥ y ⬝ᵥ P *ᵥ y) ≤ D *ᵥ x ⬝ᵥ D *ᵥ x + D *ᵥ x ⬝ᵥ y + (D *ᵥ x ⬝ᵥ y + y ⬝ᵥ y)
      --> ⊢ 0 ≤ qf K x x - P *ᵥ D *ᵥ x ⬝ᵥ P *ᵥ D *ᵥ x + z + 2 * (D *ᵥ x ⬝ᵥ y - E *ᵥ P *ᵥ x ⬝ᵥ P *ᵥ y) + …
      linarith [DK x]
  have q2 : Pos2 (emb P (1 - (1 - b) • C - N)) (emb P gp) (emb P gg) :=
    ⟨by rw [emb_T, p2.1], by rw [emb_T, p2.2.1], fun x y => by simpa only [qf_emb] using p2.2.2 _ _⟩
  have a := S.w2_cs q1 q1.flip
  --> a : 2 * (S.w2 (D - (emb P) (g + W))ᵀ) (D - (emb P) (g + W))ᵀᵀ ≤ (S.w2 δ) (1 + (emb P) (N - 1)) + (S.w2 (1 + (emb P) (N - 1))) δ
  have c := S.w2_cs q1 q2
  --> c : 2 * (S.w2 (D - (emb P) (g + W))ᵀ) ((emb P) gp) ≤ (S.w2 δ) ((emb P) (1 - (1 - b) • C - N)) + (S.w2 (1 + (emb P) (N - 1))) ((emb P) gg)
  have hW' : (emb P W)ᵀ = emb P W := by rw [emb_T, hW]
  have e1 := S.w2_T (emb P g) D
  --> e1 : (S.w2 ((emb P) g)ᵀ) Dᵀ = (S.w2 ((emb P) g)) D
  have e2 := S.w2_T (emb P g) (emb P W)
  --> e2 : (S.w2 ((emb P) g)ᵀ) ((emb P) W)ᵀ = (S.w2 ((emb P) g)) ((emb P) W)
  have k1 := S.G0 (D - emb P (g + W) - emb P gh) 0
  --> k1 : 0 ≤ S.w1 ((D - (emb P) (g + W) - (emb P) gh)ᵀ * (D - (emb P) (g + W) - (emb P) gh)) + (S.w2 (D - (emb P) (g + W) - (emb P) gh)ᵀ) (D - (emb P) (g + W) - (emb P) gh) + 2 * 0 * S.w1 (D - (emb P) (g + W) - (emb P) gh) + 0 ^ 2
  have k2 := S.w1_pos (A := δ - (D - emb P (g + W))ᵀ * (D - emb P (g + W))) fun x => by
    --> x : ι → ℝ  ⊢ 0 ≤ qf (δ - (D - (emb P) (g + W))ᵀ * (D - (emb P) (g + W))) x x
    have a := q1.2.2 x (-((D - emb P (g + W)) *ᵥ x))
    --> a : 0 ≤ qf δ x x + 2 * qf (D - (emb P) (g + W))ᵀ x (-((D - (emb P) (g + W)) *ᵥ x)) + qf (1 + (emb P) (N - 1)) (-((D - (emb P) (g + W)) *ᵥ x)) (-((D - (emb P) (g + W)) *ᵥ x))
    have b := Nle (P *ᵥ -((D - emb P (g + W)) *ᵥ x))
    --> p2 : Pos2 (1 - (1 - b✝) • C - N) gp gg
    --> q2 : Pos2 ((emb P) (1 - (1 - b✝) • C - N)) ((emb P) gp) ((emb P) gg)
    --> c : … ≤ (S.w2 δ) ((emb P) (1 - (1 - b✝) • C - N)) + …
    --> b : 0 ≤ qf (1 - N) (P *ᵥ -((D - (emb P) (g + W)) *ᵥ x)) (P *ᵥ -((D - (emb P) (g + W)) *ᵥ x))
    rw [qf_T, qf.eq_1 (D - _), qf_add 1, qf_emb, qf_sub N] at a; rw [qf_sub] at b; rw [qf_sub δ, qf_TM]
    --> a : 0 ≤ qf δ x x + 2 * -((D - (emb P) (g + W)) *ᵥ x) ⬝ᵥ (D - (emb P) (g + W)) *ᵥ x + (qf 1 (-((D - (emb P) (g + W)) *ᵥ x)) (-((D - (emb P) (g + W)) *ᵥ x)) + (qf N (P *ᵥ -((D - (emb P) (g + W)) *ᵥ x)) (P *ᵥ -((D - (emb P) (g + W)) *ᵥ x)) - qf 1 (P *ᵥ -((D - (emb P) (g + W)) *ᵥ x)) (P *ᵥ -((D - (emb P) (g + W)) *ᵥ x))))
    --> b : 0 ≤ qf 1 … … - qf N (P *ᵥ -((D - (emb P) (g + W)) *ᵥ x)) (P *ᵥ -((D - (emb P) (g + W)) *ᵥ x))
    --> ⊢ 0 ≤ qf δ x x - (D - (emb P) (g + W)) *ᵥ x ⬝ᵥ (D - (emb P) (g + W)) *ᵥ x
    simp only [qf_one, neg_dotProduct, dotProduct_neg, neg_neg] at a b; /-> a : 0 ≤ qf δ x x + 2 * -((D - (emb P) (g + W)) *ᵥ x ⬝ᵥ (D - (emb P) (g + W)) *ᵥ x) + ((D - (emb P) (g + W)) *ᵥ x ⬝ᵥ (D - (emb P) (g + W)) *ᵥ x + (… - P *ᵥ -((D - (emb P) (g + W)) *ᵥ x) ⬝ᵥ P *ᵥ -((D - (emb P) (g + W)) *ᵥ x)));  b : 0 ≤ P *ᵥ -((D - (emb P) (g + W)) *ᵥ x) ⬝ᵥ P *ᵥ -((D - (emb P) (g + W)) *ᵥ x) - … -/ linarith
  --> k2 : 0 ≤ S.w1 (δ - (D - (emb P) (g + W))ᵀ * (D - (emb P) (g + W)))
  have k : 2 * S.w2 (D - emb P (g + W))ᵀ (emb P gh) ≤ S.w2 (D - emb P (g + W))ᵀ (D - emb P (g + W)) +
      (S.w1 δ - 2 * S.w1 (emb P ghᵀ * D) + 2 * T.w1 (ghᵀ * (g + W)) + T.w1 (ghᵀ * gh) + T.w2 ghᵀ gh) := by
    have e : S.w1 ((emb P gh)ᵀ * (D - emb P (g + W))) = S.w1 (emb P ghᵀ * D) - T.w1 (ghᵀ * (g + W)) := by rw [mul_sub, map_sub, emb_T, emb_mul h, w1_emb S h]
    generalize D - emb P (g + W) = d at k1 k2 e
    --> d : Mat ι
    --> k1 : 0 ≤ S.w1 ((d - (emb P) gh)ᵀ * (d - (emb P) gh)) + (S.w2 (d - (emb P) gh)ᵀ) (d - (emb P) gh) + 2 * 0 * S.w1 (d - (emb P) gh) + 0 ^ 2
    --> k2 : 0 ≤ S.w1 (δ - dᵀ * d)
    --> e : S.w1 (((emb P) gh)ᵀ * d) = S.w1 ((emb P) ghᵀ * D) - T.w1 (ghᵀ * (g + W))
    --> ⊢ 2 * (S.w2 dᵀ) ((emb P) gh) ≤ (S.w2 dᵀ) d + …
    have a := S.w1_T (dᵀ * emb P gh); have b := (S.w2_T dᵀ (emb P gh)).symm.trans (S.w2_comm _ _)
    --> p2 : Pos2 (1 - (1 - b✝) • C - N) gp gg
    --> q2 : Pos2 ((emb P) (1 - (1 - b✝) • C - N)) ((emb P) gp) ((emb P) gg)
    --> c : … ≤ (S.w2 δ) ((emb P) (1 - (1 - b✝) • C - N)) + …
    --> a : S.w1 (dᵀ * (emb P) gh)ᵀ = S.w1 (dᵀ * (emb P) gh)
    --> b : (S.w2 dᵀ) ((emb P) gh) = (S.w2 ((emb P) gh)ᵀ) dᵀᵀ
    simp only [transpose_sub, transpose_mul, transpose_transpose, mul_sub, sub_mul, map_sub, LinearMap.sub_apply, emb_T, emb_mul h, w1_emb S h, w2_emb S h] at k1 k2 a b e
    --> k1 : 0 ≤ S.w1 (dᵀ * d) - S.w1 ((emb P) ghᵀ * d) - (S.w1 (dᵀ * (emb P) gh) - (S.res P h).w1 (ghᵀ * gh)) + ((S.w2 dᵀ) d - (S.w2 ((emb P) ghᵀ)) d - ((S.w2 dᵀ) ((emb P) gh) - ((S.res P h).w2 ghᵀ) gh)) + (2 * 0 * S.w1 d - 2 * 0 * (S.res P h).w1 gh) + 0 ^ 2
    --> k2 : 0 ≤ S.w1 δ - S.w1 (dᵀ * d);  a : S.w1 ((emb P) ghᵀ * d) = S.w1 (dᵀ * (emb P) gh)
    --> b : (S.w2 dᵀ) ((emb P) gh) = (S.w2 ((emb P) ghᵀ)) d
    --> e : S.w1 ((emb P) ghᵀ * d) = S.w1 ((emb P) ghᵀ * D) - T.w1 (ghᵀ * (g + W))
    linarith
  have k3 : S.w2 (D - emb P (g + W))ᵀ (emb P g) = (1 + ie) * S.w2 (D - emb P (g + W))ᵀ (emb P gp) + ie * S.w2 (D - emb P (g + W))ᵀ (emb P gh) := by
    generalize D - emb P (g + W) = d; /-> d : Mat ι  ⊢ (S.w2 dᵀ) ((emb P) g) = (1 + ie) * (S.w2 dᵀ) ((emb P) gp) + ie * (S.w2 dᵀ) ((emb P) gh) -/ simp only [hg, map_add, map_smul, smul_eq_mul]
  clear k1 k2
  generalize S.w1 δ - 2 * S.w1 (emb P ghᵀ * D) + 2 * T.w1 (ghᵀ * (g + W)) + T.w1 (ghᵀ * gh) + T.w2 ghᵀ gh = u at k
  --> u : ℝ
  --> k : 2 * (S.w2 (D - (emb P) (g + W))ᵀ) ((emb P) gh) ≤ (S.w2 (D - (emb P) (g + W))ᵀ) (D - (emb P) (g + W)) + u
  --> ⊢ (S.w2 Dᵀ) D ≤ … + ie * u
  clear_value δ
  rw [S.w2_comm _ δ, transpose_transpose] at a
  --> a : 2 * (S.w2 (D - (emb P) (g + W))ᵀ) (D - (emb P) (g + W)) ≤ (S.w2 δ) (1 + (emb P) (N - 1)) + (S.w2 δ) (1 + (emb P) (N - 1))
  simp only [T, ← w1_emb, ← w2_emb]
  --> ⊢ (S.w2 Dᵀ) D ≤ (S.w2 ((emb P) gᵀ)) ((emb P) g) - (S.w2 ((emb P) W)) ((emb P) W) + (1 + ie) * (9 * S.w1 ((emb P) gg) + (S.w2 ((emb P) (N - 1))) ((emb P) gg) + 9 * S.w1 δ - (1 - b) * (S.w2 δ) ((emb P) C)) + ie * u
  simp only [transpose_sub, transpose_add, emb_T, hD, hW, map_add, map_sub, map_neg, map_smul, LinearMap.add_apply, LinearMap.sub_apply, LinearMap.neg_apply, smul_eq_mul,
    S.w2_comm 1, n2] at a c e1 e2 k k3 ⊢
  --> a : 2 * (-(S.w2 D) D - ((S.w2 ((emb P) gᵀ)) D + (S.w2 ((emb P) W)) D) - (-(S.w2 D) ((emb P) g) - ((S.w2 ((emb P) gᵀ)) ((emb P) g) + (S.w2 ((emb P) W)) ((emb P) g)) + (-(S.w2 D) ((emb P) W) - ((S.w2 ((emb P) gᵀ)) ((emb P) W) + (S.w2 ((emb P) W)) ((emb P) W))))) ≤ 9 * S.w1 δ + ((S.w2 δ) ((emb P) N) - (S.w2 δ) ((emb P) 1)) + (9 * S.w1 δ + ((S.w2 δ) ((emb P) N) - (S.w2 δ) ((emb P) 1)))
  --> c : 2 * (-(S.w2 D) ((emb P) gp) - ((S.w2 ((emb P) gᵀ)) ((emb P) gp) + (S.w2 ((emb P) W)) ((emb P) gp))) ≤ (S.w2 δ) ((emb P) 1) - (1 - b) * (S.w2 δ) ((emb P) C) - (S.w2 δ) ((emb P) N) + (9 * S.w1 ((emb P) gg) + ((S.w2 ((emb P) N)) ((emb P) gg) - (S.w2 ((emb P) 1)) ((emb P) gg)))
  --> e1 : -(S.w2 ((emb P) gᵀ)) D = (S.w2 ((emb P) g)) D
  --> e2 : (S.w2 ((emb P) gᵀ)) ((emb P) W) = (S.w2 ((emb P) g)) ((emb P) W)
  --> k : 2 * (-(S.w2 D) ((emb P) gh) - ((S.w2 ((emb P) gᵀ)) ((emb P) gh) + (S.w2 ((emb P) W)) ((emb P) gh))) ≤ -(S.w2 D) D - ((S.w2 ((emb P) gᵀ)) D + (S.w2 ((emb P) W)) D) - (-(S.w2 D) ((emb P) g) - ((S.w2 ((emb P) gᵀ)) ((emb P) g) + (S.w2 ((emb P) W)) ((emb P) g)) + (-(S.w2 D) ((emb P) W) - ((S.w2 ((emb P) gᵀ)) ((emb P) W) + (S.w2 ((emb P) W)) ((emb P) W)))) + u
  --> k3 : -(S.w2 D) ((emb P) g) - ((S.w2 ((emb P) gᵀ)) ((emb P) g) + (S.w2 ((emb P) W)) ((emb P) g)) = (1 + ie) * (-(S.w2 D) ((emb P) gp) - ((S.w2 ((emb P) gᵀ)) ((emb P) gp) + (S.w2 ((emb P) W)) ((emb P) gp))) + ie * (-(S.w2 D) ((emb P) gh) - ((S.w2 ((emb P) gᵀ)) ((emb P) gh) + (S.w2 ((emb P) W)) ((emb P) gh)))
  --> ⊢ -(S.w2 D) D ≤ … + (1 + ie) * (9 * S.w1 ((emb P) gg) + ((S.w2 ((emb P) N)) ((emb P) gg) - (S.w2 ((emb P) 1)) ((emb P) gg)) + 9 * S.w1 δ - (1 - b) * (S.w2 δ) ((emb P) C)) + ie * u
  linarith [mul_le_mul_of_nonneg_left a ie0, mul_le_mul_of_nonneg_left c ie0, mul_le_mul_of_nonneg_left k ie0, w2_sa S hW' hD, S.w2_comm D (emb P W), S.w2_comm D (emb P g), S.w2_comm (emb P W) (emb P g)]

lemma decomp [FiniteDimensional ℝ F] (S : CAR ι F) : ∃ (κ : Type) (_ : Fintype κ) (X : κ → Mat ι),
    (∀ m, ∃ e : ℝ, (e = 1 ∨ e = -1) ∧ (X m)ᵀ = e • X m) ∧ ∀ u v u' v', S.g2 u v u' v' = ∑ m, qf (X m) u v * qf (X m) u' v' := by
  obtain ⟨κ, _, X, hX⟩ : ∃ (κ : Type) (_ : Fintype κ) (X : κ → ι → ι → ℝ), ∀ p q r s, S.Γ p q r s = ∑ m, X m p q * X m r s := by
    let b := stdOrthonormalBasis ℝ F
    refine ⟨Bool × Bool × Fin (Module.finrank ℝ F), inferInstance, fun m p q => ⟪b m.2.2, S.a m.2.1 (bv q) (S.a m.1 (bv p) S.ψ)⟫, fun p q r s => ?_⟩
    --> p q r s : ι
    --> ⊢ S.Γ p q r s = ∑ m, (fun m p q => ⟪b m.2.2, ((S.a m.2.1) (bv q)) (((S.a m.1) (bv p)) S.ψ)⟫) m p q * (fun m p q => ⟪b m.2.2, ((S.a m.2.1) (bv q)) (((S.a m.1) (bv p)) S.ψ)⟫) m r s
    simp only [CAR.Γ, CAR.g2, Fintype.sum_prod_type]; congr! 2
    --> x✝¹ : Bool;  a✝¹ : x✝¹ ∈ univ;  x✝ : Bool;  a✝ : x✝ ∈ univ
    --> ⊢ ⟪((S.a x✝) (bv q)) (((S.a x✝¹) (bv p)) S.ψ), ((S.a x✝) (bv s)) (((S.a x✝¹) (bv r)) S.ψ)⟫ = ∑ x, ⟪b x, ((S.a x✝) (bv q)) (((S.a x✝¹) (bv p)) S.ψ)⟫ * ⟪b x, ((S.a x✝) (bv s)) (((S.a x✝¹) (bv r)) S.ψ)⟫
    rw [← b.sum_inner_mul_inner]; simp only [real_inner_comm]
  --> κ : Type;  w✝ : Fintype κ;  X : κ → ι → ι → ℝ
  --> hX : ∀ (p q r s : ι), S.Γ p q r s = ∑ m, X m p q * X m r s
  refine ⟨κ × Bool, inferInstance, fun m => of fun p q => (X m.1 p q + (if m.2 then 1 else -1) * X m.1 q p) / 2,
    fun m => ⟨if m.2 then 1 else -1, by split_ifs <;> simp, by ext; rcases m with ⟨m, _ | _⟩ <;> simp <;> ring⟩, fun u v u' v' => ?_⟩
  --> u v u' v' : ι → ℝ
  --> ⊢ S.g2 u v u' v' = ∑ m, qf ((fun m => of fun p q => (X m.1 p q + (if m.2 = true then 1 else -1) * X m.1 q p) / 2) m) u v * qf ((fun m => of fun p q => (X m.1 p q + (if m.2 = true then 1 else -1) * X m.1 q p) / 2) m) u' v'
  simp only [← S.w4_vv, qf_eq, ← S4_mul, ← S4_sum]
  --> ⊢ (S.w4 fun p q r s => u p * v q * u' r * v' s) = S4 fun p q r s => ∑ k, u p * of (fun p q => (X k.1 p q + (if k.2 = true then 1 else -1) * X k.1 q p) / 2) p q * v q * (u' r * of (fun p q => (X k.1 p q + (if k.2 = true then 1 else -1) * X k.1 q p) / 2) r s * v' s)
  refine S4_congr fun p q r s => ?_
  --> p q r s : ι  ⊢ (fun p q r s => u p * v q * u' r * v' s) p q r s * S.Γ p q r s = …
  trans u p * v q * u' r * v' s / 2 * (S.Γ p q r s + S.Γ q p s r)
  --> ⊢ … = u p * v q * u' r * v' s / 2 * (S.Γ p q r s + S.Γ q p s r)
  · rw [S.Γ_sw q p]; /-> ⊢ … = u p * v q * u' r * v' s / 2 * (S.Γ p q r s + S.Γ p q r s) -/ ring
  --> ⊢ u p * v q * u' r * v' s / 2 * (S.Γ p q r s + S.Γ q p s r) = …
  simp only [hX, ← sum_add_distrib, Finset.mul_sum, Fintype.sum_prod_type]; congr! 1; simp; /-> x✝ : κ;  a✝ : x✝ ∈ univ  ⊢ u p * v q * u' r * v' s / 2 * (X x✝ p q * X x✝ r s + X x✝ q p * X x✝ s r) = u p * ((X x✝ p q + X x✝ q p) / 2) * v q * (u' r * ((X x✝ r s + X x✝ s r) / 2) * v' s) + u p * ((X x✝ p q + -X x✝ q p) / 2) * v q * (u' r * ((X x✝ r s + -X x✝ s r) / 2) * v' s) -/ ring

def HE (η : Space × Space → ℝ) (f g : SS) : ℝ := ∫ z, η z * (f z.1 * g z.2)
def F2 (e : ι → SS) (X : Mat ι) (z : Space × Space) : ℝ := ∑ p, ∑ q, X p q * (e p z.1 * e q z.2)
def fr (A B : Mat ι) : ℝ := ∑ p, ∑ q, A p q * B p q

lemma F2_int (e : ι → SS) (X : Mat ι) {η : Space × Space → ℝ} {H : Mat ι} (h : ∀ p q, HasI (fun z => η z * (e p z.1 * e q z.2)) (H p q)) :
    HasI (fun z => η z * F2 e X z) (fr X H) :=
  (HasI.sum fun p _ => HasI.sum fun q _ => (h p q).mul (X p q)).cg (fun z => by simp only [F2, Finset.mul_sum, mul_left_comm]) rfl
lemma F2_sq (e : ι → SS) (X : Mat ι) {v} (hv : Adm v) :
    HasI (fun z => v (z.1 - z.2) * F2 e X z * F2 e X z) (S4 fun p q r s => V4 e v p q r s * (X p q * X r s)) := by
  refine (F2_int e X (H := fun p q => fr X (V4 e v p q)) fun p q => (F2_int e X (η := fun z => v (z.1 - z.2) * (e p z.1 * e q z.2)) fun r s =>
    HasI.cg ⟨hv.int2 (ml (e p) (e r)) (ml (e q) (e s)), rfl⟩ (fun z => by simp only [ml_apply]; ring) rfl).cg (fun z => by ring) rfl).cg (fun _ => rfl) ?_
  --> ⊢ (fr X fun p q => fr X (V4 e v p q)) = S4 fun p q r s => V4 e v p q r s * (X p q * X r s)
  simp only [fr, S4, Finset.mul_sum]; congr! 4; /-> x✝³ : ι;  a✝³ : x✝³ ∈ univ;  x✝² : ι;  a✝² : x✝² ∈ univ;  x✝¹ : ι;  a✝¹ : x✝¹ ∈ univ;  x✝ : ι;  a✝ : x✝ ∈ univ  ⊢ X x✝³ x✝² * (X x✝¹ x✝ * V4 e v x✝³ x✝² x✝¹ x✝) = V4 e v x✝³ x✝² x✝¹ x✝ * (X x✝³ x✝² * X x✝¹ x✝) -/ ring

/-- What the two lower bounds share. -/
structure Setup (M : ℕ) where
  φ : Fin M → SS
  χ : Fin M → SS
  o : Fin 5 → Fin M → ℝ
  (w K : Space → ℝ)
  (v0 w0 N0 : ℝ)
  W : SS
  nw : ℕ
  f : Fin nw → SS
  on : ON φ
  dual : ∀ p q, ip (φ p) (χ q) = if p = q then 1 else 0
  ho : ∀ g h, o g ⬝ᵥ o h = if g = h then 1 else 0
  aw : Adm w
  aK : Adm K
  hK : ∀ x, x ≠ 0 → 0 < K x ∧ 1 ≤ K x * (1 / ‖x‖ + v0 - w x)
  ons : ∃ c : Fin nw → ℝ, ∀ x : Conf, 2 * ∑ i, W (x i) - N0 + ∑ k, (∑ i, f k (x i) - c k) ^ 2 ≤ (S2 fun i j => w (x i - x j)) + 10 * w0

structure Tail {M : ℕ} (B : Setup M) where
  η : Fin 5 → Space × Space → ℝ
  Hin : Fin 5 → Mat (Fin M)
  k : Fin 5 → Mat (Fin M)
  KK : Mat (Fin 5)
  N : Fin 5 → ℝ
  int : ∀ g (a b : SS), Integrable fun z => η g z * (a z.1 * b z.2)
  bil : ∀ g, Bil (HE (η g))
  hin : ∀ g, mx B.χ (HE (η g)) = Hin g
  hk : ∀ g p q, HasI (fun z => B.K (z.1 - z.2) * η g z * (B.φ p z.1 * B.φ q z.2)) (k g p q)
  hKK : ∀ g h, HasI (fun z => B.K (z.1 - z.2) * η g z * η h z) (KK g h)
  nrm : ∀ g (n : ℕ) (e f : Fin n → SS), ON e → (∀ b p, ip (B.φ p) (f b) = 0) →
    2 * ∑ b, HE (η g) (f b) (e b + lc B.χ (cv B.φ (e b))) ≤ N g + ∑ b, kin (f b) (f b)

variable {M n : ℕ} (B : Setup M) (T : Tail B)

def Tail.val (X y : Mat (Fin M)) : ℝ :=
  2 * fr y X - (S4 fun p q r s => V4 B.φ B.K p q r s * (y p q * y r s)) - 2 * ∑ g, qf X (B.o g) (B.o g) * fr y (T.k g) -
    ∑ g, ∑ h, qf X (B.o g) (B.o g) * qf X (B.o h) (B.o h) * T.KK g h
def Tail.Low (Z : Fin M → Fin M → Fin M → Fin M → ℝ) : Prop :=
  ∀ e : ℝ, e = 1 ∨ e = -1 → ∀ X : Mat (Fin M), Xᵀ = e • X → ∃ y,
    (S4 fun p q r s => Z p q r s * (X p q * X r s)) ≤ T.val B X y + 2 * ∑ g, qf X (B.o g) (B.o g) * fr X (T.Hin g)

lemma Setup.aV : Adm fun x => 1 / ‖x‖ + B.v0 - B.w x := (Adm.inv.add (Adm.const _)).sub B.aw

lemma inner_proj (e : Fin n → SS) (X : Mat (Fin n)) (y : Mat (Fin M)) :
    let X' := Pm B.φ e * X * (Pm B.φ e)ᵀ
    T.val B X' y + 2 * ∑ g, qf X' (B.o g) (B.o g) * fr X (mx e (HE (T.η g))) ≤
      S4 fun p q r s => V4 e (fun x => 1 / ‖x‖ + B.v0 - B.w x) p q r s * (X p q * X r s) := by
  intro X'
  --> X' : Matrix (Fin M) (Fin M) ℝ
  --> ⊢ Tail.val B T X' y + 2 * ∑ g, qf X' (B.o g) (B.o g) * fr X (mx e (HE (T.η g))) ≤ S4 fun p q r s => V4 e (fun x => 1 / ‖x‖ + B.v0 - B.w x) p q r s * (X p q * X r s)
  have a1 : HasI (fun z => F2 e X z * F2 B.φ y z) (fr y X') := F2_int _ _ fun p q =>
    (F2_int e X (η := fun z => B.φ p z.1 * B.φ q z.2) (H := fun a b => ip (B.φ p) (e a) * ip (B.φ q) (e b)) fun a b =>
      HasI.cg ⟨(intm (B.φ p) (e a)).mul_prod (intm (B.φ q) (e b)), integral_prod_mul (fun x => B.φ p x * e a x) fun x => B.φ q x * e b x⟩ (fun z => by ring) rfl).cg
      (fun _ => mul_comm _ _) (by simp only [X', fr, mul_apply, Finset.sum_mul, Pm, transpose_apply, of_apply]; rw [sum_comm]; congr! 2; /-> p q : Fin M;  x✝¹ : Fin n;  a✝¹ : x✝¹ ∈ univ;  x✝ : Fin n;  a✝ : x✝ ∈ univ  ⊢ X x✝ x✝¹ * (ip (B.φ p) (e x✝) * ip (B.φ q) (e x✝¹)) = ip (B.φ p) (e x✝) * X x✝ x✝¹ * ip (B.φ q) (e x✝¹) -/ ring)
  obtain ⟨c, hc⟩ : ∃ c : Fin 5 → ℝ, ∀ g, qf X' (B.o g) (B.o g) = c g := ⟨_, fun _ => rfl⟩
  simp only [Tail.val, hc]
  --> ⊢ (2 * fr y X' - S4 fun p q r s => V4 B.φ B.K p q r s * (y p q * y r s)) - 2 * ∑ x, c x * fr y (T.k x) - ∑ x, ∑ x_1, c x * c x_1 * T.KK x x_1 + 2 * ∑ x, c x * fr X (mx e (HE (T.η x))) ≤ …
  refine HasI.le (((((a1.mul 2).sub (F2_sq B.φ y B.aK)).sub ((HasI.sum fun g _ => (F2_int B.φ y (T.hk g)).mul (c g)).mul 2)).sub
    (HasI.sum fun g _ => HasI.sum fun h _ => (T.hKK g h).mul (c g * c h))).add
    ((HasI.sum fun g _ => (F2_int e X (H := mx e (HE (T.η g))) fun p q => ⟨T.int g _ _, rfl⟩).mul (c g)).mul 2)) (F2_sq e X B.aV) ?_
  --> ⊢ ∀ᵐ (x : Space × Space), 2 * (F2 e X x * F2 B.φ y x) - B.K (x.1 - x.2) * F2 B.φ y x * F2 B.φ y x - 2 * ∑ i, c i * (B.K (x.1 - x.2) * T.η i x * F2 B.φ y x) - ∑ i, ∑ i_1, c i * c i_1 * (B.K (x.1 - x.2) * T.η i x * T.η i_1 x) + 2 * ∑ i, c i * (T.η i x * F2 e X x) ≤ (1 / ‖x.1 - x.2‖ + B.v0 - B.w (x.1 - x.2)) * F2 e X x * F2 e X x
  have : ∀ᵐ z : Space × Space, z.1 - z.2 ≠ 0 := by
    refine (Measure.ae_prod_iff_ae_ae ((measurableSet_eq_fun (by fun_prop) measurable_const).compl)).2 (ae_of_all _ fun x => ?_)
    --> x : Space  ⊢ ∀ᵐ (y : Space), (x, y) ∉ {x | x.1 - x.2 = 0}
    filter_upwards [Measure.ae_ne volume x] with y h using sub_ne_zero.2 h.symm
  filter_upwards [this] with z hz
  --> z : Space × Space;  hz : z.1 - z.2 ≠ 0
  --> ⊢ 2 * (F2 e X z * F2 B.φ y z) - B.K (z.1 - z.2) * F2 B.φ y z * F2 B.φ y z - 2 * ∑ i, c i * (B.K (z.1 - z.2) * T.η i z * F2 B.φ y z) - ∑ i, ∑ i_1, c i * c i_1 * (B.K (z.1 - z.2) * T.η i z * T.η i_1 z) + 2 * ∑ i, c i * (T.η i z * F2 e X z) ≤ (1 / ‖z.1 - z.2‖ + B.v0 - B.w (z.1 - z.2)) * F2 e X z * F2 e X z
  obtain ⟨k0, k1⟩ := B.hK _ hz
  --> k0 : 0 < B.K (z.1 - z.2);  k1 : 1 ≤ B.K (z.1 - z.2) * (1 / ‖z.1 - z.2‖ + B.v0 - B.w (z.1 - z.2))
  generalize 1 / ‖z.1 - z.2‖ + B.v0 - B.w (z.1 - z.2) = V at k1
  --> V : ℝ;  k1 : 1 ≤ B.K (z.1 - z.2) * V  ⊢ … ≤ V * F2 e X z * F2 e X z
  generalize B.K (z.1 - z.2) = K at k0 k1
  --> K : ℝ;  k0 : 0 < K;  k1 : 1 ≤ K * V
  --> ⊢ 2 * (F2 e X z * F2 B.φ y z) - K * F2 B.φ y z * F2 B.φ y z - 2 * ∑ i, c i * (K * T.η i z * F2 B.φ y z) - ∑ i, ∑ i_1, c i * c i_1 * (K * T.η i z * T.η i_1 z) + 2 * ∑ i, c i * (T.η i z * F2 e X z) ≤ V * F2 e X z * F2 e X z
  have : ∀ a b : ℝ, 2 * a * b - K * a ^ 2 ≤ V * b * b := fun a b => le_of_mul_le_mul_left (by nlinarith [sq_nonneg (K * a - b), sq_nonneg b]) k0
  refine le_of_eq_of_le ?_ (this (F2 B.φ y z + ∑ g, c g * T.η g z) _)
  --> ⊢ … = 2 * (F2 B.φ y z + ∑ g, c g * T.η g z) * F2 e X z - K * (F2 B.φ y z + ∑ g, c g * T.η g z) ^ 2
  simp only [Fin.sum_univ_five]; ring

lemma fr_tr (A C : Mat ι) : fr A C = (Aᵀ * C).trace := by simp only [fr, trace, diag_apply, mul_apply]; /-> ⊢ ∑ p, ∑ q, A p q * C p q = ∑ i, ∑ j, Aᵀ i j * C j i -/ exact sum_comm
lemma qf_bv (A : Mat ι) (p q) : qf A (bv p) (bv q) = A p q := by simp [qf_eq, bv_apply]
lemma tr_qf (A : Mat ι) : A.trace = ∑ b, qf A (bv b) (bv b) := by simp only [qf_bv]; /-> ⊢ trace A = ∑ x, A x x -/ rfl
lemma lc_bv (e : ι → SS) (b) : lc e (bv b) = e b := by simp [lc, bv_apply]

lemma short_range [FiniteDimensional ℝ F] (S : CAR (Fin n) F) {e : Fin n → SS} (he : ON e) (i1 : ∀ p, InS e (B.φ p)) (i2 : ∀ p, InS e (B.χ p))
    {Z} (hZ : T.Low B Z) {t c : ℝ} (t0 : 0 < t) (hc : ∑ g, T.N g ≤ 2 * t * c) :
    let S' := S.res _ (Pm_orth i1 B.on)
    let Y := 1 - (Pm B.χ e)ᵀ * Pm B.φ e
    S'.w4 Z - 2 * c * (12 - ∑ h, S'.g1 (B.o h) (B.o h)) - t * S.w1 (Yᵀ * mx e kin * Y) ≤ S.w4 (V4 e fun x => 1 / ‖x‖ + B.v0 - B.w x) := by
  intro S' Y
  --> S' : CAR (Fin M) F;  Y : Matrix (Fin n) (Fin n) ℝ
  --> ⊢ S'.w4 Z - 2 * c * (12 - ∑ h, S'.g1 (B.o h) (B.o h)) - t * S.w1 (Yᵀ * mx e kin * Y) ≤ S.w4 (V4 e fun x => 1 / ‖x‖ + B.v0 - B.w x)
  have hP := Pm_orth i1 B.on
  --> hP : Pm B.φ e * (Pm B.φ e)ᵀ = 1
  let P := Pm B.φ e
  let O := fun g => Pᵀ *ᵥ B.o g
  have hO : ∀ g h, O g ⬝ᵥ O h = if g = h then 1 else 0 := fun g h => by rw [← qf_TM, transpose_transpose, hP, qf_one, B.ho]
  obtain ⟨κ, _, X, sy, hX⟩ := decomp S
  --> κ : Type;  w✝ : Fintype κ;  X : κ → Mat (Fin n)
  --> sy : ∀ (m : κ), ∃ e, (e = 1 ∨ e = -1) ∧ (X m)ᵀ = e • X m
  --> hX : ∀ (u v u' v' : Fin n → ℝ), S.g2 u v u' v' = ∑ m, qf (X m) u v * qf (X m) u' v'
  obtain ⟨G, hG⟩ : ∃ G : Fin 5 → Mat (Fin n), ∀ g, G g = ∑ m, qf (X m) (O g) (O g) • X m := ⟨_, fun _ => rfl⟩
  have qG : ∀ g u v, qf (G g) u v = S.g2 u v (O g) (O g) := fun g u v => by simp only [hG, hX, qf_sum, qf_smul, mul_comm]
  have GT : ∀ g, (G g)ᵀ = G g := fun g => by
    --> g : Fin 5  ⊢ (G g)ᵀ = G g
    ext p q; /-> p q : Fin n  ⊢ (G g)ᵀ p q = G g p q -/ rw [transpose_apply, ← qf_bv (G g), ← qf_bv (G g), qG, qG, ← S.w2_vv, ← S.w2_vv, S.w2_comm]
  have qP : ∀ (X : Mat (Fin n)) u v, qf (P * X * Pᵀ) u v = qf X (Pᵀ *ᵥ u) (Pᵀ *ᵥ v) := qf_conj Pᵀ Pᵀ
  let H := fun g => mx e (HE (T.η g))
  have s1 : S'.w4 Z + 2 * ∑ g, (fr (G g) (H g) - fr (P * G g * Pᵀ) (T.Hin g)) ≤ S.w4 (V4 e fun x => 1 / ‖x‖ + B.v0 - B.w x) := by
    have e1 : ∀ p q r s, S'.Γ p q r s = ∑ m, (P * X m * Pᵀ) p q * (P * X m * Pᵀ) r s := fun p q r s =>
      (hX (Pᵀ *ᵥ bv p) (Pᵀ *ᵥ bv q) (Pᵀ *ᵥ bv r) (Pᵀ *ᵥ bv s)).trans (by simp only [← qP, qf_bv])
    simp only [CAR.w4, e1]
    --> ⊢ (S4 fun p q r s => Z p q r s * ∑ m, (P * X m * Pᵀ) p q * (P * X m * Pᵀ) r s) + … ≤ S4 fun p q r s => V4 e (fun x => 1 / ‖x‖ + B.v0 - B.w x) p q r s * S.Γ p q r s
    simp only [CAR.Γ, hX, qf_bv, Finset.mul_sum (univ : Finset κ), S4_sum, hG, fr_tr, Matrix.mul_sum, Matrix.sum_mul, transpose_sum, trace_sum,
      Matrix.mul_smul, Matrix.smul_mul, transpose_smul, trace_smul, ← sum_sub_distrib, smul_eq_mul]
    --> ⊢ (∑ k, S4 fun p q r s => Z p q r s * ((P * X k * Pᵀ) p q * (P * X k * Pᵀ) r s)) + 2 * ∑ x, ∑ x_1, (qf (X x_1) (O x) (O x) * ((X x_1)ᵀ * H x).trace - qf (X x_1) (O x) (O x) * ((P * X x_1 * Pᵀ)ᵀ * T.Hin x).trace) ≤ ∑ k, S4 fun p q r s => … * (X k p q * X k r s)
    rw [sum_comm, Finset.mul_sum, ← sum_add_distrib]; gcongr with m
    --> m : κ;  a✝ : m ∈ univ
    --> ⊢ (S4 fun p q r s => Z p q r s * ((P * X m * Pᵀ) p q * (P * X m * Pᵀ) r s)) + 2 * ∑ x, (qf (X m) (O x) (O x) * ((X m)ᵀ * H x).trace - qf (X m) (O x) (O x) * ((P * X m * Pᵀ)ᵀ * T.Hin x).trace) ≤ S4 fun p q r s => … * (X m p q * X m r s)
    obtain ⟨ε, h1, h2⟩ := sy m
    --> ε : ℝ;  h1 : ε = 1 ∨ ε = -1;  h2 : (X m)ᵀ = ε • X m
    obtain ⟨y, hy⟩ := hZ ε h1 (P * X m * Pᵀ) (by simp [h2, Matrix.mul_assoc])
    --> y : Mat (Fin M)
    --> hy : (S4 fun p q r s => Z p q r s * ((P * X m * Pᵀ) p q * (P * X m * Pᵀ) r s)) ≤ Tail.val B T (P * X m * Pᵀ) y + 2 * ∑ g, qf (P * X m * Pᵀ) (B.o g) (B.o g) * fr (P * X m * Pᵀ) (T.Hin g)
    have := inner_proj B T e (X m) y
    --> this : have X' := Pm B.φ e * X m * (Pm B.φ e)ᵀ; Tail.val B T X' y + 2 * ∑ g, qf X' (B.o g) (B.o g) * fr (X m) (mx e (HE (T.η g))) ≤ S4 fun p q r s => V4 e (fun x => 1 / ‖x‖ + B.v0 - B.w x) p q r s * (X m p q * X m r s)
    simp only [← fr_tr, sum_sub_distrib, O, ← qP] at this ⊢
    --> this : Tail.val B T (Pm B.φ e * X m * (Pm B.φ e)ᵀ) y + 2 * ∑ g, qf (Pm B.φ e * X m * (Pm B.φ e)ᵀ) (B.o g) (B.o g) * fr (X m) (mx e (HE (T.η g))) ≤ …
    --> ⊢ … + 2 * (∑ x, qf (P * X m * Pᵀ) (B.o x) (B.o x) * fr (X m) (H x) - ∑ x, qf (P * X m * Pᵀ) (B.o x) (B.o x) * fr (P * X m * Pᵀ) (T.Hin x)) ≤ …
    linarith
  set τ := Yᵀ * mx e kin * Y
  --> ⊢ S'.w4 Z - 2 * c * (12 - ∑ h, S'.g1 (B.o h) (B.o h)) - t * S.w1 τ ≤ S.w4 (V4 e fun x => 1 / ‖x‖ + B.v0 - B.w x)
  change _ - _ * (12 - ∑ h, S.g1 (O h) (O h)) - _ ≤ _
  --> ⊢ S'.w4 Z - 2 * c * (12 - ∑ h, S.g1 (O h) (O h)) - t * S.w1 τ ≤ S.w4 (V4 e fun x => 1 / ‖x‖ + B.v0 - B.w x)
  have bs := S.bessel O hO
  --> bs : ∀ (v : Fin n → ℝ) (z : Fin 5 → Fin n → ℝ), 2 * ∑ g, S.g2 v (z g) (O g) (O g) ≤ S.g1 v v + (12 - ∑ h, S.g1 (O h) (O h)) * ∑ g, z g ⬝ᵥ z g
  have ν0 : 0 < 12 - ∑ h, S.g1 (O h) (O h) := by
    have := sum_le_sum (s := univ) fun g _ => S.g1_le O hO g
    --> this : ∑ i, S.g1 (O i) (O i) ≤ ∑ i, 2
    simp at this; /-> this : ∑ i, S.g1 (O i) (O i) ≤ 5 * 2 -/ linarith
  generalize 12 - ∑ h, S.g1 (O h) (O h) = ν at bs ν0
  --> ν : ℝ
  --> bs : ∀ (v : Fin n → ℝ) (z : Fin 5 → Fin n → ℝ), 2 * ∑ g, S.g2 v (z g) (O g) (O g) ≤ S.g1 v v + ν * ∑ g, z g ⬝ᵥ z g
  --> ν0 : 0 < ν  ⊢ S'.w4 Z - 2 * c * ν - t * S.w1 τ ≤ S.w4 (V4 e fun x => 1 / ‖x‖ + B.v0 - B.w x)
  have s2 : ν⁻¹ * ∑ g, ((G g)ᵀ * τ * G g).trace ≤ S.w1 τ := by
    obtain ⟨R, hR⟩ := Pos.fac (A := τ) (fun x => by rw [qf_conj, qf_mx _ kinB]; exact kin_nonneg _) (by simp only [τ, transpose_mul, mx_T _ kinB, transpose_transpose, Matrix.mul_assoc])
    --> R : Mat (Fin n);  hR : τ = Rᵀ * R
    simp only [hR, TM_eq R, Matrix.mul_sum, Matrix.sum_mul, trace_sum, map_sum, S.w1_vv, mul_vecMulVec, vecMulVec_mul, trace_vecMulVec, mulVec_transpose]
    --> ⊢ ν⁻¹ * ∑ x, ∑ x_1, R x_1 ᵥ* G x ⬝ᵥ R x_1 ᵥ* G x ≤ ∑ x, S.g1 (R x) (R x)
    rw [sum_comm, Finset.mul_sum]; gcongr with k
    --> k : Fin n;  a✝ : k ∈ univ  ⊢ ν⁻¹ * ∑ x, R k ᵥ* G x ⬝ᵥ R k ᵥ* G x ≤ S.g1 (R k) (R k)
    have := bs (R k) fun g => ν⁻¹ • (R k ᵥ* G g)
    --> this : 2 * ∑ g, S.g2 (R k) (ν⁻¹ • R k ᵥ* G g) (O g) (O g) ≤ S.g1 (R k) (R k) + ν * ∑ g, ν⁻¹ • R k ᵥ* G g ⬝ᵥ ν⁻¹ • R k ᵥ* G g
    simp only [← qG, qf, dotProduct_mulVec, dotProduct_smul, smul_dotProduct, smul_eq_mul, ← Finset.mul_sum, mul_inv_cancel_left₀ ν0.ne'] at this
    --> this : 2 * (ν⁻¹ * ∑ i, R k ᵥ* G i ⬝ᵥ R k ᵥ* G i) ≤ S.g1 (R k) (R k) + ν⁻¹ * ∑ i, R k ᵥ* G i ⬝ᵥ R k ᵥ* G i
    linarith
  have s3 : ∀ (r : ℝ) g, 2 * (r * (fr (G g) (H g) - fr (P * G g * Pᵀ) (T.Hin g))) ≤ T.N g + r * (r * ((G g)ᵀ * τ * G g).trace) := by
    intro r g
    --> r : ℝ;  g : Fin 5
    have := T.nrm g n e (fun b => r • lc e ((Y * G g) *ᵥ bv b)) he fun b p => by
      --> b : Fin n;  p : Fin M  ⊢ ip (B.φ p) (r • lc e ((Y * G g) *ᵥ bv b)) = 0
      rw [← mulVec_mulVec, sub_mulVec, lc_sub, ← mulVec_mulVec, lc_Pm i2, Pm_mul, one_mulVec, ipB.smul', ipB.sub', lc.eq_1 B.χ, ipB.lc']
      --> ⊢ r * (ip (B.φ p) (lc e (G g *ᵥ bv b)) - ∑ i, cv B.φ (lc e (G g *ᵥ bv b)) i * ip (B.φ p) (B.χ i)) = 0
      simp [B.dual, cv]
    --> this : 2 * ∑ b, HE (T.η g) (r • lc e ((Y * G g) *ᵥ bv b)) (e b + lc B.χ (cv B.φ (e b))) ≤ T.N g + ∑ b, kin (r • lc e ((Y * G g) *ᵥ bv b)) (r • lc e ((Y * G g) *ᵥ bv b))
    have e1 : ∀ b, e b + lc B.χ (cv B.φ (e b)) = lc e ((1 + (Pm B.χ e)ᵀ * P) *ᵥ bv b) := fun b => by
      --> b : Fin n  ⊢ e b + lc B.χ (cv B.φ (e b)) = lc e ((1 + (Pm B.χ e)ᵀ * P) *ᵥ bv b)
      rw [← lc_bv e b, ← Pm_mul, ← lc_Pm i2, add_mulVec, one_mulVec, mulVec_mulVec]; /-> ⊢ lc e (bv b) + lc e (((Pm B.χ e)ᵀ * Pm B.φ e) *ᵥ bv b) = lc e (bv b + ((Pm B.χ e)ᵀ * P) *ᵥ bv b) -/ simp only [lc, Pi.add_apply, add_smul, sum_add_distrib, P]
    have e2 : T.Hin g = Pm B.χ e * H g * (Pm B.χ e)ᵀ := by
      ext p q; rw [← T.hin, ← qf_bv (_ * _), ← qf_bv (mx _ _)]
      --> p q : Fin M
      --> ⊢ qf (mx B.χ (HE (T.η g))) (bv p) (bv q) = qf (Pm B.χ e * H g * (Pm B.χ e)ᵀ) (bv p) (bv q)
      refine Eq.trans ?_ (qf_conj (Pm B.χ e)ᵀ _ _ _ _).symm
      --> ⊢ qf (mx B.χ (HE (T.η g))) (bv p) (bv q) = qf (H g) ((Pm B.χ e)ᵀ *ᵥ bv p) ((Pm B.χ e)ᵀ *ᵥ bv q)
      simp only [H, qf_mx _ (T.bil g), lc_Pm i2]
    simp only [e1, (T.bil g).smul, kinB.smul, kinB.smul', ← Finset.mul_sum] at this
    --> this : 2 * (r * ∑ i, HE (T.η g) (lc e ((Y * G g) *ᵥ bv i)) (lc e ((1 + (Pm B.χ e)ᵀ * P) *ᵥ bv i))) ≤ T.N g + r * (r * ∑ i, kin (lc e ((Y * G g) *ᵥ bv i)) (lc e ((Y * G g) *ᵥ bv i)))
    simp only [← qf_mx e (T.bil g), ← qf_mx e kinB, ← qf_conj, ← tr_qf] at this
    --> this : 2 * (r * ((Y * G g)ᵀ * mx e (HE (T.η g)) * (1 + (Pm B.χ e)ᵀ * P)).trace) ≤ T.N g + r * (r * ((Y * G g)ᵀ * mx e kin * (Y * G g)).trace)
    convert this using 3
    --> ⊢ fr (G g) (H g) - fr (P * G g * Pᵀ) (T.Hin g) = ((Y * G g)ᵀ * mx e (HE (T.η g)) * (1 + (Pm B.χ e)ᵀ * P)).trace
    · have cr := trace_transpose (G g * (H g * ((Pm B.χ e)ᵀ * P)))
      --> cr : (G g * (H g * ((Pm B.χ e)ᵀ * P)))ᵀ.trace = (G g * (H g * ((Pm B.χ e)ᵀ * P))).trace
      rw [transpose_mul, trace_mul_comm] at cr
      --> cr : ((G g)ᵀ * (H g * ((Pm B.χ e)ᵀ * P))ᵀ).trace = (G g * (H g * ((Pm B.χ e)ᵀ * P))).trace
      have cy := trace_mul_comm P (G g * Pᵀ * T.Hin g)
      --> cy : (P * (G g * Pᵀ * T.Hin g)).trace = (G g * Pᵀ * T.Hin g * P).trace
      simp only [fr_tr, e2, Y, H, transpose_mul, transpose_sub, transpose_transpose, GT, mx_T _ (T.bil g), Matrix.sub_mul, Matrix.mul_add, Matrix.one_mul, Matrix.mul_one,
        Matrix.mul_assoc, trace_add, trace_sub] at cr cy ⊢
      --> cr : (G g * (Pᵀ * (Pm B.χ e * mx e (HE (T.η g))))).trace = (G g * (mx e (HE (T.η g)) * ((Pm B.χ e)ᵀ * P))).trace
      --> cy : (P * (G g * (Pᵀ * (Pm B.χ e * (mx e (HE (T.η g)) * (Pm B.χ e)ᵀ))))).trace = (G g * (Pᵀ * (Pm B.χ e * (mx e (HE (T.η g)) * ((Pm B.χ e)ᵀ * P))))).trace
      --> ⊢ (G g * mx e (HE (T.η g))).trace - (P * (G g * (Pᵀ * (Pm B.χ e * (mx e (HE (T.η g)) * (Pm B.χ e)ᵀ))))).trace = (G g * mx e (HE (T.η g))).trace - (G g * ((Pm B.φ e)ᵀ * (Pm B.χ e * mx e (HE (T.η g))))).trace + ((G g * (mx e (HE (T.η g)) * ((Pm B.χ e)ᵀ * P))).trace - (G g * ((Pm B.φ e)ᵀ * (Pm B.χ e * (mx e (HE (T.η g)) * ((Pm B.χ e)ᵀ * P))))).trace)
      linarith
    --> ⊢ r * ((G g)ᵀ * τ * G g).trace = r * ((Y * G g)ᵀ * mx e kin * (Y * G g)).trace
    · simp only [τ, transpose_mul, Matrix.mul_assoc]
  have s4 := sum_le_sum (s := univ) fun g _ => s3 (-t / ν) g
  --> s4 : ∑ i, 2 * (-t / ν * (fr (G i) (H i) - fr (P * G i * Pᵀ) (T.Hin i))) ≤ ∑ i, (T.N i + -t / ν * (-t / ν * ((G i)ᵀ * τ * G i).trace))
  simp only [sum_add_distrib, ← Finset.mul_sum] at s4
  --> s4 : 2 * (-t / ν * ∑ i, …) ≤ ∑ x, T.N x + -t / ν * (-t / ν * ∑ i, ((G i)ᵀ * τ * G i).trace)
  generalize ∑ g, (fr (G g) (H g) - fr (P * G g * Pᵀ) (T.Hin g)) = a at s1 s4
  --> a : ℝ;  s1 : S'.w4 Z + 2 * a ≤ S.w4 (V4 e fun x => 1 / ‖x‖ + B.v0 - B.w x)
  --> s4 : 2 * (-t / ν * a) ≤ ∑ x, T.N x + -t / ν * (-t / ν * ∑ i, ((G i)ᵀ * τ * G i).trace)
  generalize ∑ g, ((G g)ᵀ * τ * G g).trace = b at s2 s4
  --> b : ℝ;  s2 : ν⁻¹ * b ≤ S.w1 τ;  s4 : 2 * (-t / ν * a) ≤ ∑ x, T.N x + -t / ν * (-t / ν * b)
  have : -2 * a ≤ 2 * c * ν + t * (ν⁻¹ * b) := by
    have := s4.trans (add_le_add hc le_rfl)
    --> this : 2 * (-t / ν * a) ≤ 2 * t * c + -t / ν * (-t / ν * b)
    refine le_of_mul_le_mul_left ?_ (div_pos t0 ν0)
    --> ⊢ t / ν * (-2 * a) ≤ t / ν * (2 * c * ν + t * (ν⁻¹ * b))
    convert this using 1 <;> field_simp
  nlinarith

/-- The parameters of one lower bound. -/
structure Par where
  (lp ln b0 thp tc ie : ℝ)
  A : Fin B.nw → Mat (Fin M)
  (W g gp gh gg N Ni : Fin 3 → Mat (Fin M))
  (C C1 : Mat (Fin M))
  ie0 : 0 ≤ ie
  b1 : b0 ≤ 1
  hg : ∀ k, g k = (1 + ie) • gp k + ie • gh k
  lp0 : 0 ≤ lp
  ln0 : 0 ≤ ln
  t0 : 0 < thp
  hA : ∀ k, (A k)ᵀ = -A k
  hW : ∀ k, (W k)ᵀ = W k
  p1 : ∀ k, Pos2 (Ni k) 1 (N k)
  p2 : ∀ k, Pos2 (1 - (1 - b0) • C - N k) (gp k) (gg k)
  hC : Cᵀ = C ∧ Pos C ∧ C1ᵀ = C1 ∧ Pos C1 ∧ 0 ≤ 1 - 2 / 9 * C1.trace ∧ Pos ((1 - 2 / 9 * C1.trace) • 1 + C1 - C)

variable (R : Par B)

def Par.Wl (k : Fin 3) : Mat (Fin M) := R.lp • R.W k + (R.ln * R.ie) • (R.gh k)ᵀ
def Par.OB (b m : ℝ) (h : Mat (Fin M)) : Prop := ∀ f : SS,
  0 ≤ (1 - R.lp) / 2 * kin f f - R.thp / 2 * kin (f - lc B.χ (cv B.φ f)) (f - lc B.χ (cv B.φ f)) - pot Un f f + pot B.W f f - (B.w0 / 2 + m) * ip f f +
    ∑ k, pot (B.f k) f (lc B.φ (R.A k *ᵥ cv B.φ f)) + ∑ k, qf (R.Wl B k) (cv B.φ f) (cv B.φ (D k f)) -
    R.ln / 2 * (9 * (1 + R.ie) * b + R.ie) * (kin f f + ∑ k, (qf (R.Ni k) (cv B.φ (D k f) - (R.g k + R.W k) *ᵥ cv B.φ f) (cv B.φ (D k f) - (R.g k + R.W k) *ᵥ cv B.φ f) -
      cv B.φ (D k f) ⬝ᵥ cv B.φ (D k f))) - qf h (cv B.φ f) (cv B.φ f)

def Par.fin (m1 m2 : ℝ) (h1 h2 : Mat (Fin M)) (S : CAR (Fin M) F) : ℝ :=
  Enn - 45 * B.v0 - B.N0 / 2 - R.tc * (12 - ∑ h, S.g1 (B.o h) (B.o h)) + 1 / 2 * ∑ k, (S.w2 (R.A k) (R.A k) + S.w1 (R.A k * R.A k)) -
    R.lp / 2 * ∑ k, (S.w1 (R.W k * R.W k) + S.w2 (R.W k) (R.W k)) -
    R.ln / 2 * ∑ k, (S.w2 (R.g k)ᵀ (R.g k) - S.w2 (R.W k) (R.W k) + (1 + R.ie) * (9 * S.w1 (R.gg k) + S.w2 (R.N k - 1) (R.gg k)) +
      R.ie * (2 * S.w1 ((R.gh k)ᵀ * (R.g k + R.W k)) + S.w1 ((R.gh k)ᵀ * R.gh k) + S.w2 (R.gh k)ᵀ (R.gh k))) +
    (m1 - m2) * S.w1 R.C + 10 * m2 + S.w2 (h1 - h2) R.C / 9 + S.w1 h2

structure Open (S : CAR (Fin M) F) : Prop where
  lo : ∀ L : Mat (Fin M), Pos L → S.w2 L 1 ≤ 9 * S.w1 L
  hi : ∀ L : Mat (Fin M), Pos L → Lᵀ = L → 9 * S.w1 L - S.w2 L 1 ≤ 2 * L.trace * (10 - S.w1 1)
  qq : 0 ≤ 90 - 18 * S.w1 1 + S.w2 1 1

lemma is_open (S : CAR ι F) (n1 : S.w1 1 = 10) (n2 : ∀ A, S.w2 A 1 = 9 * S.w1 A) {P : Matrix (Fin M) ι ℝ} (h : P * Pᵀ = 1) : Open (S.res P h) := by
  have q : Pos (1 - emb P 1) := fun x => by simpa only [qf_sub, qf_emb, qf_one, sub_nonneg] using proj_le h x
  have s : (1 - emb P 1)ᵀ = 1 - emb P 1 := by simp only [transpose_sub, emb_T, transpose_one]
  refine ⟨fun L p => ?_, fun L p t => ?_, ?_⟩
  --> L : Mat (Fin M);  p : Pos L  ⊢ ((S.res P h).w2 L) 1 ≤ 9 * (S.res P h).w1 L
  on_goal 1 => have := S.w2_pos (A := emb P L) (fun x => by rw [qf_emb]; exact p _) q s
  on_goal 2 => have := S.w2_pauli q s (C := emb P L) (fun x => by rw [qf_emb]; exact p _) (by rw [emb_T, t])
  on_goal 2 => rw [S.w2_comm, show (emb P L).trace = L.trace by rw [emb_eq, trace_mul_cycle, h, Matrix.one_mul]] at this
  on_goal 3 => have := S.w2_pos q q s
  --> this : 0 ≤ (S.w2 ((emb P) L)) (1 - (emb P) 1)
  all_goals simp only [map_sub, LinearMap.sub_apply, S.w2_comm 1 (emb _ _), n2, n1, w1_emb S h, w2_emb S h] at this; linarith

lemma long_range (S : CAR (Fin n) F) {e : Fin n → SS} (he : ON e) {c : Ten (Fin n)} (c0 : 0 < TT c c 1)
    (h1 : ∀ A, t1 c c A = TT c c 1 * S.w1 A) (h2 : ∀ A B, t2 c c A B = TT c c 1 * S.w2 A B) {A : Fin B.nw → Mat (Fin n)} (hA : ∀ k, (A k)ᵀ = -A k) :
    S.w4 (V4 e fun x => 1 / ‖x‖ + B.v0 - B.w x) + 2 * S.w1 (mx e (pot B.W)) - (B.N0 + 10 * B.w0 + 90 * B.v0) +
      ∑ k, (S.w2 (A k) (A k) + S.w1 (A k * A k) + 2 * S.w1 (mx e (pot (B.f k)) * A k)) ≤ S.w4 (V4 e fun x => 1 / ‖x‖) := by
  obtain ⟨m, hm⟩ := B.ons
  --> m : Fin B.nw → ℝ
  --> hm : ∀ (x : Conf), 2 * ∑ i, B.W (x i) - B.N0 + ∑ k, (∑ i, (B.f k) (x i) - m k) ^ 2 ≤ (S2 fun i j => B.w (x i - x j)) + 10 * B.w0
  have two : ∀ {v}, Adm v → HasI (fun x : Conf => (S2 fun i j => v (x i - x j)) * wave c e x ^ 2) (TT c c 1 * S.w4 (V4 e v)) := fun hv =>
    (I_two c he hv).cg (fun _ => rfl) (by rw [← S.w4_mul]; /-> v✝ : Space → ℝ;  hv : Adm v✝  ⊢ (S4 fun p q r s => V4 e v✝ p q r s * t2 c c (EE p r) (EE q s)) = S.w4 fun p q r s => TT c c 1 * V4 e v✝ p q r s -/ exact S4_congr fun p q r s => by rw [h2, EE, EE, S.w2_vv, CAR.Γ]; /-> p q r s : Fin n  ⊢ V4 e v✝ p q r s * (TT c c 1 * S.g2 (bv p) (bv q) (bv r) (bv s)) = (fun p q r s => TT c c 1 * V4 e v✝ p q r s) p q r s * S.g2 (bv p) (bv q) (bv r) (bv s) -/ ring)
  have sq : ∀ (f : SS) (m : ℝ), HasI (fun x : Conf => (∑ i, f (x i) - m) ^ 2 * wave c e x ^ 2)
      (TT c c 1 * (S.w1 (mx e (pot (ml f f))) + S.w2 (mx e (pot f)) (mx e (pot f)) - 2 * m * S.w1 (mx e (pot f)) + m ^ 2)) := by
    intro f m
    --> hm : ∀ (x : Conf), 2 * ∑ i, B.W (x i) - B.N0 + ∑ k, (∑ i, (B.f k) (x i) - m✝ k) ^ 2 ≤ …;  f : SS
    --> m : ℝ
    have : HasI (fun x : Conf => S2 fun i j => f (x i) * f (x j) * wave c e x ^ 2) (t2 c c (mx e (pot f)) (mx e (pot f))) := by
      refine HasI.S2 fun i j h => (wv_int c (fun _ => e) (fun _ => e) (v := fun m x => if m = i then f x else if m = j then f x else 1) fun m => ?_).cg (fun x => ?_) ?_
      --> hm : ∀ (x : Conf), 2 * ∑ i, B.W (x i) - B.N0 + ∑ k, (∑ i, (B.f k) (x i) - m✝¹ k) ^ 2 ≤ …
      --> i j : Fin 10;  h : i ≠ j;  m : Fin 10  ⊢ Adm fun x => if m = i then f x else if m = j then f x else 1
      · split_ifs; /-> h✝ : m = i  ⊢ Adm fun x => f x -/ exacts [Adm.ss f, Adm.ss f, Adm.const 1]
      --> i j : Fin 10;  h : i ≠ j;  x : Conf
      --> ⊢ (∏ m, if m = i then f (x m) else if m = j then f (x m) else 1) * (wv c (fun x => e) x * wv c (fun x => e) x) = f (x i) * f (x j) * wave c e x ^ 2
      · rw [prod_eq_mul i j h] <;> simp +contextual [wave, sq]
      --> i j : Fin 10;  h : i ≠ j
      --> ⊢ (TT c c fun m => of fun p q => pot (fun x => if m = i then f x else if m = j then f x else 1) (e p) (e q)) = TT c c (at2 i j (mx e (pot ⇑f)) (mx e (pot ⇑f)))
      · congr; ext m p q; unfold at2; /-> hm : ∀ (x : Conf), 2 * ∑ i, B.W (x i) - B.N0 + ∑ k, (∑ i, (B.f k) (x i) - m✝¹ k) ^ 2 ≤ …;  m : Fin 10;  p q : Fin n  ⊢ of (fun p q => …) p q = (if m = i then mx e (pot ⇑f) else if m = j then mx e (pot ⇑f) else 1) p q -/ split_ifs <;> simp [mx, pot_const, he p q, one_apply]
    refine ((((I_pot c he (Adm.ss (ml f f))).add this).sub ((I_pot c he (Adm.ss f)).mul (2 * m))).add ((I_norm c he).mul (m ^ 2))).cg (fun x => ?_) (by simp only [h1, h2]; /-> ⊢ TT c c 1 * S.w1 (mx e (pot ⇑(ml f f))) + TT c c 1 * … - 2 * m * (TT c c 1 * S.w1 (mx e (pot ⇑f))) + m ^ 2 * TT c c 1 = TT c c 1 * (S.w1 (mx e (pot ⇑(ml f f))) + (S.w2 (mx e (pot ⇑f))) (mx e (pot ⇑f)) - 2 * m * S.w1 (mx e (pot ⇑f)) + m ^ 2) -/ ring)
    --> x : Conf
    --> ⊢ ((∑ i, (ml f f) (x i)) * wave c e x ^ 2 + S2 fun i j => f (x i) * f (x j) * wave c e x ^ 2) - 2 * m * ((∑ i, f (x i)) * wave c e x ^ 2) + m ^ 2 * wave c e x ^ 2 = …
    simp only [S2, sum_ite, sum_const_zero, zero_add, filter_ne, sum_erase_eq_sub (mem_univ _), sum_sub_distrib, ← Finset.sum_mul, ← Finset.mul_sum, ml_apply]; /-> ⊢ (∑ i, f (x i) * f (x i)) * wave c e x ^ 2 + (((∑ i, f (x i)) * ∑ i, f (x i)) * wave c e x ^ 2 - (∑ i, f (x i) * f (x i)) * wave c e x ^ 2) - … + m ^ 2 * wave c e x ^ 2 = … -/ ring
  have := HasI.le ((((two B.aV).add ((I_pot c he (Adm.ss B.W)).mul 2)).sub ((I_norm c he).mul (B.N0 + 10 * B.w0 + 90 * B.v0))).add
    (HasI.sum (s := univ) fun k _ => sq (B.f k) (m k))) (two Adm.inv) (ae_of_all _ fun x => by
      --> x : Conf
      --> ⊢ (S2 fun i j => 1 / ‖x i - x j‖ + B.v0 - B.w (x i - x j)) * wave c e x ^ 2 + 2 * ((∑ i, B.W (x i)) * wave c e x ^ 2) - (B.N0 + 10 * B.w0 + 90 * B.v0) * wave c e x ^ 2 + ∑ i, (∑ i_1, (B.f i) (x i_1) - m i) ^ 2 * wave c e x ^ 2 ≤ (S2 fun i j => 1 / ‖x i - x j‖) * wave c e x ^ 2
      have e : (S2 fun i j => 1 / ‖x i - x j‖ + B.v0 - B.w (x i - x j)) = (S2 fun i j => 1 / ‖x i - x j‖) + 90 * B.v0 - S2 fun i j => B.w (x i - x j) := by
        simp [S2, sum_ite, filter_ne, sum_add_distrib]; /-> ⊢ 10 * (9 * B.v0) = 90 * B.v0 -/ ring
      --> ⊢ … * wave c e✝ x ^ 2 + 2 * ((∑ i, B.W (x i)) * wave c e✝ x ^ 2) - (B.N0 + 10 * B.w0 + 90 * B.v0) * wave c e✝ x ^ 2 + ∑ i, (∑ i_1, (B.f i) (x i_1) - m i) ^ 2 * wave c e✝ x ^ 2 ≤ (S2 fun i j => 1 / ‖x i - x j‖) * wave c e✝ x ^ 2
      rw [e, ← Finset.sum_mul]; /-> ⊢ ((S2 fun i j => 1 / ‖x i - x j‖) + 90 * B.v0 - S2 fun i j => B.w (x i - x j)) * wave c e✝ x ^ 2 + … - … + (∑ i, (∑ i_1, (B.f i) (x i_1) - m i) ^ 2) * wave c e✝ x ^ 2 ≤ … -/ linarith [mul_le_mul_of_nonneg_right (hm x) (sq_nonneg (wave c ‹_› x))])
  --> this : TT c c 1 * S.w4 (V4 e fun x => 1 / ‖x‖ + B.v0 - B.w x) + 2 * t1 c c (mx e (pot ⇑B.W)) - (B.N0 + 10 * B.w0 + 90 * B.v0) * TT c c 1 + ∑ i, TT c c 1 * (S.w1 (mx e (pot ⇑(ml (B.f i) (B.f i)))) + (S.w2 (mx e (pot ⇑(B.f i)))) (mx e (pot ⇑(B.f i))) - 2 * m i * S.w1 (mx e (pot ⇑(B.f i))) + m i ^ 2) ≤ TT c c 1 * S.w4 (V4 e fun x => 1 / ‖x‖)
  rw [← Finset.mul_sum, h1] at this
  --> this : … + 2 * (TT c c 1 * S.w1 (mx e (pot ⇑B.W))) - … + TT c c 1 * ∑ i, … ≤ …
  refine le_of_mul_le_mul_left (le_trans ?_ this) c0
  --> ⊢ TT c c 1 * (… + …) ≤ TT c c 1 * S.w4 (V4 e fun x => 1 / ‖x‖ + B.v0 - B.w x) + 2 * (TT c c 1 * S.w1 (mx e (pot ⇑B.W))) - (B.N0 + 10 * B.w0 + 90 * B.v0) * TT c c 1 + TT c c 1 * ∑ i, (S.w1 (mx e (pot ⇑(ml (B.f i) (B.f i)))) + (S.w2 (mx e (pot ⇑(B.f i)))) (mx e (pot ⇑(B.f i))) - 2 * m i * S.w1 (mx e (pot ⇑(B.f i))) + m i ^ 2)
  rw [mul_add]; refine add_le_add (by linarith) (mul_le_mul_of_nonneg_left (sum_le_sum fun k _ => ?_) c0.le)
  --> k : Fin B.nw;  x✝ : k ∈ univ
  --> ⊢ … + … ≤ S.w1 (mx e (pot ⇑(ml (B.f k) (B.f k)))) + (S.w2 (mx e (pot ⇑(B.f k)))) (mx e (pot ⇑(B.f k))) - 2 * m k * S.w1 (mx e (pot ⇑(B.f k))) + m k ^ 2
  have b := (Adm.ss (B.f k)).bil
  --> b : Bil (pot ⇑(B.f k))
  have := S.w1_pos (A := mx e (pot (ml (B.f k) (B.f k))) - (mx e (pot (B.f k)))ᵀ * mx e (pot (B.f k))) fun x => by
    --> x : Fin n → ℝ
    --> ⊢ 0 ≤ qf (mx e (pot ⇑(ml (B.f k) (B.f k))) - (mx e (pot ⇑(B.f k)))ᵀ * mx e (pot ⇑(B.f k))) x x
    have : mx e (pot (B.f k)) *ᵥ x = cv e (ml (B.f k) (lc e x)) := by
      ext a; rw [← bv_dot a (_ *ᵥ _), ← qf, qf_mx _ b, lc_bv, b.symm, pot_ss, ipB.symm]; /-> a : Fin n  ⊢ ip (e a) (ml (B.f k) (lc e x)) = cv e (ml (B.f k) (lc e x)) a -/ rfl
    rw [qf_sub, qf_TM, qf_mx _ (Adm.ss _).bil, this, sub_nonneg]
    --> ⊢ cv e (ml (B.f k) (lc e x)) ⬝ᵥ cv e (ml (B.f k) (lc e x)) ≤ pot (⇑(ml (B.f k) (B.f k))) (lc e x) (lc e x)
    refine (he.bessel _).trans_eq ?_; unfold ip pot; congr 1; ext; simp only [ml_apply]; /-> x✝ : Space  ⊢ (B.f k) x✝ * (lc e x) x✝ * ((B.f k) x✝ * (lc e x) x✝) = (B.f k) x✝ * (B.f k) x✝ * ((lc e x) x✝ * (lc e x) x✝) -/ ring
  --> this : 0 ≤ S.w1 (mx e (pot ⇑(ml (B.f k) (B.f k))) - (mx e (pot ⇑(B.f k)))ᵀ * mx e (pot ⇑(B.f k)))
  rw [map_sub, mx_T _ b] at this
  --> this : 0 ≤ S.w1 (mx e (pot ⇑(ml (B.f k) (B.f k)))) - S.w1 (mx e (pot ⇑(B.f k)) * mx e (pot ⇑(B.f k)))
  linarith [unc S (mx_T e b) (hA k) (m k)]

lemma main_low {m1 m2 E : ℝ} {h1 h2 Z} (o1 : R.OB B R.b0 m1 h1) (o2 : R.OB B 1 m2 h2) (hZ : T.Low B Z) (hc : ∑ g, T.N g ≤ 2 * R.thp * R.tc)
    (sos : ∀ (k : ℕ) (S : CAR (Fin M) (EuclideanSpace ℝ (Finset (Fin k)))), Open S → E ≤ R.fin B m1 m2 h1 h2 S + S.w4 Z / 2)
    (n : ℕ) (e : Fin n → SS) (c : Ten (Fin n)) (he : ON e) (hin : ∀ f ∈ Set.range B.φ ∪ Set.range B.χ, InS e f) (an : Anti c) (c0 : 0 < TT c c 1) :
    0 ≤ enF (R.lp - R.ln) E (TT c c 1) e (t1 c c) (t2 c c) := by
  obtain ⟨k, S, e1, e2⟩ := ex_state an c0
  --> k : ℕ;  S : CAR (Fin n) (EuclideanSpace ℝ (Finset (Fin k)))
  --> e1 : ∀ (A : Mat (Fin n)), t1 c c A = TT c c 1 * S.w1 A
  --> e2 : ∀ (A B : Mat (Fin n)), t2 c c A B = TT c c 1 * (S.w2 A) B
  have i1 := fun p => hin _ (.inl ⟨p, rfl⟩); have i2 := fun p => hin _ (.inr ⟨p, rfl⟩)
  --> i1 : ∀ (p : Fin M), InS e (B.φ p);  i2 : ∀ (p : Fin M), InS e (B.χ p)
  have n1 : S.w1 1 = 10 := mul_left_cancel₀ c0.ne' (by rw [← e1, t1_one, mul_comm])
  have n2 : ∀ A, S.w2 A 1 = 9 * S.w1 A := fun A => mul_left_cancel₀ c0.ne' (by rw [← e2, t2_one, e1]; /-> A : Mat (Fin n)  ⊢ 9 * (TT c c 1 * S.w1 A) = TT c c 1 * (9 * S.w1 A) -/ ring)
  have hP := Pm_orth i1 B.on
  --> hP : Pm B.φ e * (Pm B.φ e)ᵀ = 1
  have a1 := sos k _ (is_open S n1 n2 hP)
  --> a1 : E ≤ Par.fin B R m1 m2 h1 h2 (S.res (Pm B.φ e) hP) + (S.res (Pm B.φ e) hP).w4 Z / 2
  have a2 := short_range B T S he i1 i2 hZ R.t0 hc
  --> a2 : have S' := S.res (Pm B.φ e) ⋯; have Y := 1 - (Pm B.χ e)ᵀ * Pm B.φ e; S'.w4 Z - 2 * R.tc * (12 - ∑ h, S'.g1 (B.o h) (B.o h)) - R.thp * S.w1 (Yᵀ * mx e kin * Y) ≤ S.w4 (V4 e fun x => 1 / ‖x‖ + B.v0 - B.w x)
  have a3 := long_range B S he c0 e1 e2 (A := fun k => emb (Pm B.φ e) (R.A k)) fun k => by rw [emb_T, R.hA, map_neg]
  --> a3 : S.w4 (V4 e fun x => 1 / ‖x‖ + B.v0 - B.w x) + 2 * S.w1 (mx e (pot ⇑B.W)) - (B.N0 + 10 * B.w0 + 90 * B.v0) + ∑ k_1, ((S.w2 ((emb (Pm B.φ e)) (R.A k_1))) ((emb (Pm B.φ e)) (R.A k_1)) + S.w1 ((emb (Pm B.φ e)) (R.A k_1) * (emb (Pm B.φ e)) (R.A k_1)) + 2 * S.w1 (mx e (pot ⇑(B.f k_1)) * (emb (Pm B.φ e)) (R.A k_1))) ≤ S.w4 (V4 e fun x => 1 / ‖x‖)
  have DK : ∀ k x, Dm e k *ᵥ x ⬝ᵥ Dm e k *ᵥ x ≤ qf (Km e k) x x := fun k x => by rw [Km, qf_mx _ (DB k), Dm_mul]; /-> S : CAR (Fin n) (EuclideanSpace ℝ (Finset (Fin k✝)));  a3 : … + ∑ k, ((S.w2 ((emb (Pm B.φ e)) (R.A k))) ((emb (Pm B.φ e)) (R.A k)) + S.w1 ((emb (Pm B.φ e)) (R.A k) * (emb (Pm B.φ e)) (R.A k)) + 2 * S.w1 (mx e (pot ⇑(B.f k)) * (emb (Pm B.φ e)) (R.A k))) ≤ S.w4 (V4 e fun x => 1 / ‖x‖);  k : Fin 3;  x : Fin n → ℝ  ⊢ cv e ((D k) (lc e x)) ⬝ᵥ cv e ((D k) (lc e x)) ≤ ip ((D k) (lc e x)) ((D k) (lc e x)) -/ exact he.bessel _
  obtain ⟨δ, hδ⟩ : ∃ δ : Fin 3 → Mat (Fin n), ∀ k, Km e k - (Pm B.φ e * Dm e k)ᵀ * (Pm B.φ e * Dm e k) +
    (Pm B.φ e * Dm e k - (R.g k + R.W k) * Pm B.φ e)ᵀ * R.Ni k * (Pm B.φ e * Dm e k - (R.g k + R.W k) * Pm B.φ e) = δ k := ⟨_, fun _ => rfl⟩
  have a4 := mul_le_mul_of_nonneg_left (sum_le_sum (s := univ) fun k _ => mom_neg S n2 hP (K := Km e k) (Dm_T e k) (mx_T e (DB k)) (DK k) R.ie0 (R.hg k) (R.hW k) (fun x => by
    --> S : CAR (Fin n) (EuclideanSpace ℝ (Finset (Fin k✝)))
    --> a3 : … + ∑ k, ((S.w2 ((emb (Pm B.φ e)) (R.A k))) ((emb (Pm B.φ e)) (R.A k)) + S.w1 ((emb (Pm B.φ e)) (R.A k) * (emb (Pm B.φ e)) (R.A k)) + 2 * S.w1 (mx e (pot ⇑(B.f k)) * (emb (Pm B.φ e)) (R.A k))) ≤ S.w4 (V4 e fun x => 1 / ‖x‖)
    --> k : Fin 3;  x✝ : k ∈ univ;  x : Fin M → ℝ  ⊢ 0 ≤ qf (1 - R.N k) x x
    have := (R.p2 k).2.2 x 0
    --> this : 0 ≤ qf (1 - (1 - R.b0) • R.C - R.N k) x x + 2 * qf (R.gp k) x 0 + qf (R.gg k) 0 0
    rw [qf.eq_1 (R.gp k), qf.eq_1 (R.gg k)] at this
    --> this : 0 ≤ qf (1 - (1 - R.b0) • R.C - R.N k) x x + 2 * x ⬝ᵥ R.gp k *ᵥ 0 + 0 ⬝ᵥ R.gg k *ᵥ 0
    simp only [qf_sub, qf_smul, mulVec_zero, dotProduct_zero] at this ⊢; nlinarith only [this, R.hC.2.1 x, R.b1]) (R.p1 k) (R.p2 k)) R.ln0
  have a5 := mul_nonneg R.lp0 (sum_nonneg (s := univ) fun k _ => add_nonneg (unc S (W := emb (Pm B.φ e) (R.W k)) (by rw [emb_T, R.hW]) (Dm_T e k) 0)
    (S.w1_pos (A := Km e k - (Dm e k)ᵀ * Dm e k) fun x => by rw [qf_sub, qf_TM, sub_nonneg]; /-> S : CAR (Fin n) (EuclideanSpace ℝ (Finset (Fin k✝)));  a3 : … + ∑ k, ((S.w2 ((emb (Pm B.φ e)) (R.A k))) ((emb (Pm B.φ e)) (R.A k)) + S.w1 ((emb (Pm B.φ e)) (R.A k) * (emb (Pm B.φ e)) (R.A k)) + 2 * S.w1 (mx e (pot ⇑(B.f k)) * (emb (Pm B.φ e)) (R.A k))) ≤ S.w4 (V4 e fun x => 1 / ‖x‖);  k : Fin 3;  x✝ : k ∈ univ;  x : Fin n → ℝ  ⊢ Dm e k *ᵥ x ⬝ᵥ Dm e k *ᵥ x ≤ qf (Km e k) x x -/ exact DK k x))
  --> a5 : 0 ≤ R.lp * ∑ i, (S.w1 ((emb (Pm B.φ e)) (R.W i) * (emb (Pm B.φ e)) (R.W i)) + (S.w2 ((emb (Pm B.φ e)) (R.W i))) ((emb (Pm B.φ e)) (R.W i)) - S.w1 (Dm e i * Dm e i) - (S.w2 (Dm e i)) (Dm e i) - 2 * S.w1 ((emb (Pm B.φ e)) (R.W i) * Dm e i) - 2 * 0 * S.w1 ((emb (Pm B.φ e)) (R.W i)) + 0 ^ 2 + S.w1 (Km e i - (Dm e i)ᵀ * Dm e i))
  simp only [hδ] at a4 a2
  --> a2 : (S.res (Pm B.φ e) ⋯).w4 Z - 2 * R.tc * (12 - ∑ h, (S.res (Pm B.φ e) ⋯).g1 (B.o h) (B.o h)) - R.thp * S.w1 ((1 - (Pm B.χ e)ᵀ * Pm B.φ e)ᵀ * mx e kin * (1 - (Pm B.χ e)ᵀ * Pm B.φ e)) ≤ …
  generalize hτ : (1 - (Pm B.χ e)ᵀ * Pm B.φ e)ᵀ * mx e kin * (1 - (Pm B.χ e)ᵀ * Pm B.φ e) = τ at a2
  --> τ : Matrix (Fin n) (Fin n) ℝ
  --> hτ : (1 - (Pm B.χ e)ᵀ * Pm B.φ e)ᵀ * mx e kin * (1 - (Pm B.χ e)ᵀ * Pm B.φ e) = τ
  --> a2 : … - R.thp * S.w1 τ ≤ …
  obtain ⟨h0, hh⟩ : ∃ h0, h0 = ((1 - R.lp) / 2) • ∑ k, Km e k - (R.thp / 2) • τ - mx e (pot Un) + mx e (pot B.W) +
    ∑ k, mx e (pot (B.f k)) * emb (Pm B.φ e) (R.A k) + ∑ k, emb (Pm B.φ e) (R.Wl B k) * Dm e k := ⟨_, rfl⟩
  have ob : ∀ {b m h}, R.OB B b m h → Pos (h0 - (B.w0 / 2 + m) • 1 - (R.ln / 2 * (9 * (1 + R.ie) * b + R.ie)) • ∑ k, δ k - emb (Pm B.φ e) h) := by
    intro b m h o x
    --> b m : ℝ;  h : Mat (Fin M);  o : Par.OB B R b m h;  x : Fin n → ℝ  ⊢ 0 ≤ qf … x x
    have q1 : ∀ k, qf (mx e (pot (B.f k)) * emb (Pm B.φ e) (R.A k)) x x = pot (B.f k) (lc e x) (lc B.φ (R.A k *ᵥ cv B.φ (lc e x))) := fun k => by
      --> S : CAR (Fin n) (EuclideanSpace ℝ (Finset (Fin k✝)))
      --> a3 : … + ∑ k, ((S.w2 ((emb (Pm B.φ e)) (R.A k))) ((emb (Pm B.φ e)) (R.A k)) + S.w1 ((emb (Pm B.φ e)) (R.A k) * (emb (Pm B.φ e)) (R.A k)) + 2 * S.w1 (mx e (pot ⇑(B.f k)) * (emb (Pm B.φ e)) (R.A k))) ≤ S.w4 (V4 e fun x => 1 / ‖x‖)
      --> k : Fin B.nw
      --> ⊢ qf (mx e (pot ⇑(B.f k)) * (emb (Pm B.φ e)) (R.A k)) x x = pot (⇑(B.f k)) (lc e x) (lc B.φ (R.A k *ᵥ cv B.φ (lc e x)))
      rw [← lc_Pm i1, ← qf_mx _ (Adm.ss _).bil, ← Pm_mul]; /-> ⊢ … = qf (mx e (pot ⇑(B.f k))) x ((Pm B.φ e)ᵀ *ᵥ R.A k *ᵥ Pm B.φ e *ᵥ x) -/ simp only [qf, emb_eq, ← mulVec_mulVec]
    have q2 : ∀ k, qf (emb (Pm B.φ e) (R.Wl B k) * Dm e k) x x = qf (R.Wl B k) (cv B.φ (lc e x)) (cv B.φ (D k (lc e x))) := fun k => by
      --> S : CAR (Fin n) (EuclideanSpace ℝ (Finset (Fin k✝)))
      --> a3 : … + ∑ k, ((S.w2 ((emb (Pm B.φ e)) (R.A k))) ((emb (Pm B.φ e)) (R.A k)) + S.w1 ((emb (Pm B.φ e)) (R.A k) * (emb (Pm B.φ e)) (R.A k)) + 2 * S.w1 (mx e (pot ⇑(B.f k)) * (emb (Pm B.φ e)) (R.A k))) ≤ S.w4 (V4 e fun x => 1 / ‖x‖)
      --> k : Fin 3
      --> ⊢ qf ((emb (Pm B.φ e)) (Par.Wl B R k) * Dm e k) x x = qf (Par.Wl B R k) (cv B.φ (lc e x)) (cv B.φ ((D k) (lc e x)))
      rw [emb_eq, Matrix.mul_assoc, qf_conj, Pm_mul, PD_mul i1]
    have q3 : qf τ x x = kin (lc e x - lc B.χ (cv B.φ (lc e x))) (lc e x - lc B.χ (cv B.φ (lc e x))) := by
      rw [← hτ, qf_conj, qf_mx _ kinB, sub_mulVec, one_mulVec, ← mulVec_mulVec, lc_sub, lc_Pm i2, Pm_mul]
    have q4 : ∀ E : Mat (Fin M), (E * Pm B.φ e) *ᵥ x = E *ᵥ cv B.φ (lc e x) := fun E => by rw [← mulVec_mulVec, Pm_mul]
    refine (o (lc e x)).trans_eq ?_
    simp only [hh, qf_add, qf_sub, qf_smul, qf_sum, q1, q2, q3, ← hδ, qf_conj, qf_TM, qf_emb, qf_one, sub_mulVec, PD_mul i1, q4, Pm_mul, Km, qf_mx _ (DB _),
      qf_mx _ Adm.Un.bil, qf_mx _ (Adm.ss B.W).bil, kin.eq_1 (lc e x), ip_lc, he.cv, sum_add_distrib, sum_sub_distrib]
    ring
  have b1 := S.w2_pos (ob o1) (C := emb (Pm B.φ e) R.C) (fun x => by rw [qf_emb]; exact R.hC.2.1 _) (by rw [emb_T, R.hC.1])
  --> b1 : 0 ≤ (S.w2 (h0 - (B.w0 / 2 + m1) • 1 - (R.ln / 2 * (9 * (1 + R.ie) * R.b0 + R.ie)) • ∑ k, δ k - (emb (Pm B.φ e)) h1)) ((emb (Pm B.φ e)) R.C)
  have b2 := S.w2_pos (ob o2) (C := (1 - 2 / 9 * R.C1.trace) • 1 + emb (Pm B.φ e) R.C1 - emb (Pm B.φ e) R.C) (fun x => by
    --> x : Fin n → ℝ
    --> ⊢ 0 ≤ qf ((1 - 2 / 9 * trace R.C1) • 1 + (emb (Pm B.φ e)) R.C1 - (emb (Pm B.φ e)) R.C) x x
    have := R.hC.2.2.2.2.2 (Pm B.φ e *ᵥ x); simp only [qf_sub, qf_add, qf_smul, qf_emb, qf_one] at this ⊢
    --> this : 0 ≤ (1 - 2 / 9 * trace R.C1) * Pm B.φ e *ᵥ x ⬝ᵥ Pm B.φ e *ᵥ x + qf R.C1 (Pm B.φ e *ᵥ x) (Pm B.φ e *ᵥ x) - qf R.C (Pm B.φ e *ᵥ x) (Pm B.φ e *ᵥ x)
    --> ⊢ 0 ≤ (1 - 2 / 9 * trace R.C1) * x ⬝ᵥ x + qf R.C1 (Pm B.φ e *ᵥ x) (Pm B.φ e *ᵥ x) - qf R.C (Pm B.φ e *ᵥ x) (Pm B.φ e *ᵥ x)
    linarith only [this, mul_le_mul_of_nonneg_left (proj_le hP x) R.hC.2.2.2.2.1]) (by simp only [transpose_sub, transpose_add, transpose_smul, emb_T, R.hC.1, R.hC.2.2.1, transpose_one])
  --> b2 : 0 ≤ (S.w2 (h0 - (B.w0 / 2 + m2) • 1 - (R.ln / 2 * (9 * (1 + R.ie) * 1 + R.ie)) • ∑ k, δ k - (emb (Pm B.φ e)) h2)) ((1 - 2 / 9 * trace R.C1) • 1 + (emb (Pm B.φ e)) R.C1 - (emb (Pm B.φ e)) R.C)
  have b4 : ∀ {A}, Pos A → S.w2 A (emb (Pm B.φ e) R.C1) ≤ 2 * R.C1.trace * S.w1 A := by
    intro A p
    --> A : Mat (Fin n);  p : Pos A
    have t : (emb (Pm B.φ e) R.C1)ᵀ = emb (Pm B.φ e) R.C1 := by rw [emb_T, R.hC.2.2.1]
    have := S.w2_pauli (A := A + Aᵀ) (fun x => by rw [qf_add, qf_T]; linarith only [p x]) (by simp [add_comm]) (fun x => by rw [qf_emb]; exact R.hC.2.2.2.1 _) t
    --> this : (S.w2 (A + Aᵀ)) ((emb (Pm B.φ e)) R.C1) ≤ 2 * trace ((emb (Pm B.φ e)) R.C1) * S.w1 (A + Aᵀ)
    rw [show (emb (Pm B.φ e) R.C1).trace = R.C1.trace by rw [emb_eq, trace_mul_cycle, hP, Matrix.one_mul], map_add, map_add, LinearMap.add_apply, ← S.w2_T Aᵀ, t, transpose_transpose, S.w1_T] at this
    --> this : (S.w2 A) ((emb (Pm B.φ e)) R.C1) + (S.w2 A) ((emb (Pm B.φ e)) R.C1) ≤ 2 * trace R.C1 * (S.w1 A + S.w1 A)
    linarith only [this]
  replace b4 := b4 (ob o2)
  --> b4 : (S.w2 (h0 - (B.w0 / 2 + m2) • 1 - (R.ln / 2 * (9 * (1 + R.ie) * 1 + R.ie)) • ∑ k, δ k - (emb (Pm B.φ e)) h2)) ((emb (Pm B.φ e)) R.C1) ≤ 2 * trace R.C1 * S.w1 (h0 - (B.w0 / 2 + m2) • 1 - (R.ln / 2 * (9 * (1 + R.ie) * 1 + R.ie)) • ∑ k, δ k - (emb (Pm B.φ e)) h2)
  have b3 := congrArg S.w1 hh
  --> b3 : S.w1 h0 = S.w1 (((1 - R.lp) / 2) • ∑ k, Km e k - (R.thp / 2) • τ - mx e (pot Un) + mx e (pot ⇑B.W) + ∑ k, mx e (pot ⇑(B.f k)) * (emb (Pm B.φ e)) (R.A k) + ∑ k, (emb (Pm B.φ e)) (Par.Wl B R k) * Dm e k)
  have : enF (R.lp - R.ln) E (TT c c 1) e (t1 c c) (t2 c c) = TT c c 1 * (∑ k, (1 / 2 * S.w1 (Km e k) + (R.lp - R.ln) / 2 * S.w2 (Dm e k)ᵀ (Dm e k)) +
      1 / 2 * S.w4 (V4 e fun x => 1 / ‖x‖) - S.w1 (mx e (pot Un)) + (Enn - E)) := by
    simp only [enF, e1, e2, EE, S.w2_vv, mul_left_comm _ (TT c c 1), CAR.w4, S4, ← mul_add, ← Finset.mul_sum, CAR.Γ, Km]; ring
  rw [this]; refine mul_nonneg c0.le ?_
  --> ⊢ 0 ≤ ∑ k_1, (1 / 2 * S.w1 (Km e k_1) + (R.lp - R.ln) / 2 * (S.w2 (Dm e k_1)ᵀ) (Dm e k_1)) + 1 / 2 * S.w4 (V4 e fun x => 1 / ‖x‖) - S.w1 (mx e (pot Un)) + (Enn - E)
  simp only [Par.fin, Par.Wl, Matrix.add_mul, Matrix.smul_mul, Dm_T, map_add, map_sub, map_smul, map_sum, map_neg, neg_mul, LinearMap.sub_apply, LinearMap.add_apply, LinearMap.smul_apply, LinearMap.sum_apply, LinearMap.neg_apply, smul_eq_mul,
    S.w2_comm 1 (emb _ _), n1, n2, emb_mul hP, w1_emb S hP, w2_emb S hP, sum_add_distrib, ← Finset.mul_sum, Fin.sum_univ_three] at a1 a3 a4 a5 b1 b2 b3 b4 ⊢
  --> a3 : … + (∑ x, ((S.res (Pm B.φ e) hP).w2 (R.A x)) (R.A x) + ∑ x, (S.res (Pm B.φ e) hP).w1 (R.A x * R.A x) + 2 * ∑ i, S.w1 (mx e (pot ⇑(B.f i)) * (emb (Pm B.φ e)) (R.A i))) ≤ S.w4 (V4 e fun x => 1 / ‖x‖)
  --> b1 : 0 ≤ (S.w2 h0) ((emb (Pm B.φ e)) R.C) - (B.w0 / 2 + m1) * (9 * (S.res (Pm B.φ e) hP).w1 R.C) - R.ln / 2 * (9 * (1 + R.ie) * R.b0 + R.ie) * ((S.w2 (δ 0)) ((emb (Pm B.φ e)) R.C) + (S.w2 (δ 1)) ((emb (Pm B.φ e)) R.C) + (S.w2 (δ 2)) ((emb (Pm B.φ e)) R.C)) - ((S.res (Pm B.φ e) hP).w2 h1) R.C
  --> ⊢ 0 ≤ 1 / 2 * (S.w1 (Km e 0) + S.w1 (Km e 1) + S.w1 (Km e 2)) + (R.lp - R.ln) / 2 * (-(S.w2 (Dm e 0)) (Dm e 0) + -(S.w2 (Dm e 1)) (Dm e 1) + -(S.w2 (Dm e 2)) (Dm e 2)) + … - S.w1 (mx e (pot Un)) + (Enn - E)
  linarith

end Pf
end


def Pf.uOk (h : Facts) := h.1
def Pf.uBd (h : Facts) := h.2.1
def Pf.uEn (h : Facts) := h.2.2.1
def Pf.kOk (h : Facts) := h.2.2.2.1
def Pf.vOk (h : Facts) := h.2.2.2.2.1
def Pf.tOk (h : Facts) := h.2.2.2.2.2.1
def Pf.tNode (h : Facts) := h.2.2.2.2.2.2.1
def Pf.bOk (h : Facts) := h.2.2.2.2.2.2.2.1
def Pf.bSpOk (h : Facts) := h.2.2.2.2.2.2.2.2.1
def Pf.fOk (h : Facts) := h.2.2.2.2.2.2.2.2.2.1
def Pf.pOk (h : Facts) := h.2.2.2.2.2.2.2.2.2.2.1
def Pf.gOk (h : Facts) := h.2.2.2.2.2.2.2.2.2.2.2.1
def Pf.oOk (h : Facts) := h.2.2.2.2.2.2.2.2.2.2.2.2.1
def Pf.oJOk (h : Facts) := h.2.2.2.2.2.2.2.2.2.2.2.2.2.1
def Pf.oBigOk (h : Facts) := h.2.2.2.2.2.2.2.2.2.2.2.2.2.2.1
def Pf.oSmOk (h : Facts) := h.2.2.2.2.2.2.2.2.2.2.2.2.2.2.2.1
def Pf.eOk (h : Facts) := h.2.2.2.2.2.2.2.2.2.2.2.2.2.2.2.2.1
def Pf.iOk (h : Facts) := h.2.2.2.2.2.2.2.2.2.2.2.2.2.2.2.2.2.1
def Pf.yOk (h : Facts) := h.2.2.2.2.2.2.2.2.2.2.2.2.2.2.2.2.2.2.1
def Pf.yRound (h : Facts) := h.2.2.2.2.2.2.2.2.2.2.2.2.2.2.2.2.2.2.2.1
def Pf.yPos (h : Facts) := h.2.2.2.2.2.2.2.2.2.2.2.2.2.2.2.2.2.2.2.2.1
def Pf.sOk (h : Facts) := h.2.2.2.2.2.2.2.2.2.2.2.2.2.2.2.2.2.2.2.2.2.1
def Pf.sParOk (h : Facts) := h.2.2.2.2.2.2.2.2.2.2.2.2.2.2.2.2.2.2.2.2.2.2.1
def Pf.zOk (h : Facts) := h.2.2.2.2.2.2.2.2.2.2.2.2.2.2.2.2.2.2.2.2.2.2.2.1
def Pf.last (h : Facts) := h.2.2.2.2.2.2.2.2.2.2.2.2.2.2.2.2.2.2.2.2.2.2.2.2.1

noncomputable section
namespace Pf
open MeasureTheory Finset Numerics Real

def ctr (g : ℕ → ℝ) : Space := !₂[g 2, g 3, g 4]
def gR (g : ℕ → ℝ) : SS := g 0 • gs (g 1) (ctr g)
def d2 (a b : ℕ → ℝ) : ℝ := nD2 (a 2) (a 3) (a 4) (b 2) (b 3) (b 4)
def prR (a b : ℕ → ℝ) : ℕ → ℝ := nPr (a 0) (a 1) (a 2) (a 3) (a 4) (b 0) (b 1) (b 2) (b 3) (b 4)
def cgR (a b : ℕ → ℝ) : ℝ := nCg (a 0) (a 1) (a 2) (a 3) (a 4) (b 0) (b 1) (b 2) (b 3) (b 4)
def miR (e : ℕ) (g : ℕ → ℝ) : ℕ → ℝ := fun c => nMi e (g c) c

lemma nNd_eq : nNd = nd := rfl
lemma nD2_eq (a b : ℕ → ℝ) : nD2 (a 2) (a 3) (a 4) (b 2) (b 3) (b 4) = ‖ctr a - ctr b‖ ^ 2 := by rw [nsq]; /-> ⊢ … = (ctr a - ctr b).ofLp 0 ^ 2 + (ctr a - ctr b).ofLp 1 ^ 2 + (ctr a - ctr b).ofLp 2 ^ 2 -/ simp [nD2, ctr, sq]
lemma ctr_apply (g) (k : Fin 3) : ctr g k = g (k + 2) := by fin_cases k <;> rfl

lemma nCo_eq {s : ℝ} (hs : 0 < s) (r) : nCo s r = cf 0 s r := by
  simp only [nCo]; split_ifs with h
  --> h : r / s < 123e-14  ⊢ nCf 0 s r = cf 0 s r
  · rfl
  --> h : ¬r / s < 123e-14  ⊢ erf √(r / s) / √r = cf 0 s r
  have x0 : 0 < r / s := lt_of_lt_of_le (by norm_num) (not_lt.1 h)
  have r0 : 0 < r := (div_pos_iff_of_pos_right hs).1 x0
  have := intervalIntegral.integral_comp_mul_left (a := 0) (b := 1) (fun t => exp (-t ^ 2)) (sqrt_pos.2 x0).ne'
  --> this : ∫ (x : ℝ) in 0..1, rexp (-(√(r / s) * x) ^ 2) = (√(r / s))⁻¹ • ∫ (x : ℝ) in √(r / s) * 0..√(r / s) * 1, rexp (-x ^ 2)
  simp only [mul_pow, sq_sqrt x0.le, mul_zero, mul_one, smul_eq_mul] at this
  --> this : ∫ (x : ℝ) in 0..1, rexp (-(r / s * x ^ 2)) = (√(r / s))⁻¹ * ∫ (x : ℝ) in 0..√(r / s), rexp (-x ^ 2)
  simp only [cf, boys, mul_zero, pow_zero, one_mul, neg_mul, this, erf]
  generalize ∫ t in (0 : ℝ)..√(r / s), exp (-t ^ 2) = z
  --> z : ℝ  ⊢ 2 / √π * z / √r = 2 * ((√(r / s))⁻¹ * z) / √(π * s)
  rw [sqrt_div r0.le, sqrt_mul pi_pos.le]; /-> ⊢ 2 / √π * z / √r = 2 * ((√r / √s)⁻¹ * z) / (√π * √s) -/ field_simp

lemma nC1_eq {s : ℝ} (hs : 0 < s) (r) : nC1 s r = cf 1 s r := by
  simp only [nC1]; split_ifs with h
  --> h : r / s < 123e-5  ⊢ nCf 1 s r = cf 1 s r
  · rfl
  --> h : ¬r / s < 123e-5  ⊢ (nCo s r / 2 - rexp (-(r / s)) / √(π * s)) / r = cf 1 s r
  have r0 : 0 < r := (div_pos_iff_of_pos_right hs).1 (lt_of_lt_of_le (by norm_num) (not_lt.1 h))
  have : ∀ x, boys 0 x - 2 * x * boys 1 x = exp (-x) := fun x => by
    --> x : ℝ  ⊢ boys 0 x - 2 * x * boys 1 x = rexp (-x)
    unfold boys
    rw [← intervalIntegral.integral_const_mul, ← intervalIntegral.integral_sub, intervalIntegral.integral_eq_sub_of_hasDerivAt (f := fun t => t * exp (-x * t ^ 2))]
    --> ⊢ 1 * rexp (-x * 1 ^ 2) - 0 * rexp (-x * 0 ^ 2) = rexp (-x)
    · simp
    --> ⊢ ∀ x_1 ∈ Set.uIcc 0 1, HasDerivAt (fun t => t * rexp (-x * t ^ 2)) (x_1 ^ (2 * 0) * rexp (-x * x_1 ^ 2) - 2 * x * (x_1 ^ (2 * 1) * rexp (-x * x_1 ^ 2))) x_1
    · exact fun t _ => ((hasDerivAt_id' t).fun_mul ((hasDerivAt_pow 2 t).const_mul _).exp).congr_deriv (by norm_num; /-> t : ℝ;  x✝ : t ∈ Set.uIcc 0 1  ⊢ rexp (-(x * t ^ 2)) + -(t * (rexp (-(x * t ^ 2)) * (x * (2 * t)))) = rexp (-(x * t ^ 2)) - 2 * x * (t ^ 2 * rexp (-(x * t ^ 2))) -/ ring)
    --> ⊢ IntervalIntegrable (fun x_1 => x_1 ^ (2 * 0) * rexp (-x * x_1 ^ 2) - 2 * x * (x_1 ^ (2 * 1) * rexp (-x * x_1 ^ 2))) volume 0 1
    all_goals exact Continuous.intervalIntegrable (by fun_prop) _ _
  rw [nCo_eq hs, ← this, cf, cf]; field_simp; /-> ⊢ s * boys 0 (r / s) - (s * boys 0 (r / s) - 2 * r * boys 1 (r / s)) = 2 * r * boys 1 (r / s) -/ ring

lemma gR_apply {a : ℕ → ℝ} (ha : 0 < a 1) (x) : gR a x = a 0 * nG (a 1) (x - ctr a) := by simp [gR, gs_apply ha]
lemma prR0 (a b) : prR a b 0 = a 0 * b 0 * nG (a 1 + b 1) (ctr a - ctr b) := by simp [prR, nPr, nD2_eq, nG, nNd_eq]
lemma prR1 (a b) : prR a b 1 = a 1 * b 1 / (a 1 + b 1) := rfl
lemma prRc (a b) : ctr (prR a b) = mid (a 1) (b 1) (ctr a) (ctr b) := by
  ext k; /-> k : Fin 3  ⊢ (ctr (prR a b)).ofLp k = (mid (a 1) (b 1) (ctr a) (ctr b)).ofLp k -/ fin_cases k <;> simp [ctr, mid, prR, nPr] <;> ring
lemma invB : Bil (I2 fun x => 1 / ‖x‖) := Adm.inv.bil2 fun x y => by rw [norm_sub_rev]

section
variable {a b : ℕ → ℝ} (ha : 0 < a 1) (hb : 0 < b 1)
include ha hb
lemma prR_pos : 0 < prR a b 1 := by rw [prR1]; /-> ⊢ 0 < a 1 * b 1 / (a 1 + b 1) -/ positivity
lemma ml_gR : ml (gR a) (gR b) = gR (prR a b) := by
  ext x; rw [ml_apply, gR_apply ha, gR_apply hb, gR_apply (prR_pos ha hb), prR0, prR1, prRc, mul_mul_mul_comm, nG_mul ha hb]; /-> x : Space  ⊢ a 0 * b 0 * (nG (a 1 + b 1) (ctr a - ctr b) * nG (a 1 * b 1 / (a 1 + b 1)) (x - mid (a 1) (b 1) (ctr a) (ctr b))) = a 0 * b 0 * nG (a 1 + b 1) (ctr a - ctr b) * nG (a 1 * b 1 / (a 1 + b 1)) (x - mid (a 1) (b 1) (ctr a) (ctr b)) -/ ring
lemma ip_gR : ip (gR a) (gR b) = prR a b 0 := by rw [gR, gR, ipB.smul, ipB.smul', ip_gs ha hb, prR0]; /-> ⊢ a 0 * (b 0 * nG (a 1 + b 1) (ctr a - ctr b)) = a 0 * b 0 * nG (a 1 + b 1) (ctr a - ctr b) -/ ring
omit hb in
lemma cgR_eq (hb : 0 ≤ b 1) : cgR a b = a 0 * (b 0 * cG (a 1 + b 1) (ctr a - ctr b)) := by
  rw [cgR, nCg, nD2_eq, nCo_eq (by positivity), cG_eq (by positivity), mul_assoc]
lemma Cg_gR : Cg (gR a) (gR b) = cgR a b := by rw [gR, gR, CgB.smul, CgB.smul', Cg_gs ha hb, cgR_eq ha hb.le]
lemma I2_gR : I2 (fun x => 1 / ‖x‖) (gR a) (gR b) = cgR a b := by rw [gR, gR, invB.smul, invB.smul', I2_cG ha hb, cgR_eq ha hb.le]
lemma kin_gR : kin (gR a) (gR b) = nKin (a 0) (a 1) (a 2) (a 3) (a 4) (b 0) (b 1) (b 2) (b 3) (b 4) := by
  rw [gR, gR, kinB.smul, kinB.smul']
  --> ⊢ a 0 * (b 0 * kin (gs (a 1) (ctr a)) (gs (b 1) (ctr b))) = …
  simp only [kin, ip_DDgs ha hb, nKin, nD2_eq, nG, nNd_eq, Fin.sum_univ_three, if_true]
  generalize nd _ _ = z; generalize a 1 + b 1 = s; simp only [nsq, PiLp.sub_apply]; /-> z s : ℝ  ⊢ (long) -/ ring
end

lemma miR0 (e g) : miR e g 0 = g 0 := by simp [miR, nMi]
lemma miR1 (e g) : miR e g 1 = g 1 := by simp [miR, nMi]
lemma miR_mod {e f : ℕ} (h : e % 2 = f % 2) (g) : miR e g = miR f g := by unfold miR nMi; /-> ⊢ (fun c => if e % 2 = 1 ∧ (c = 2 ∨ c = 3) then -g c else g c) = fun c => if f % 2 = 1 ∧ (c = 2 ∨ c = 3) then -g c else g c -/ rw [h]
lemma miR_zero (g) : miR 0 g = g := by ext; /-> x✝ : ℕ  ⊢ miR 0 g x✝ = g x✝ -/ simp [miR, nMi]
lemma miR_even (i g) : miR (2 * i) g = g := (miR_mod (by omega) g).trans (miR_zero g)
lemma miR_odd (i g) : miR (2 * i + 1) g = miR 1 g := miR_mod (by omega) g
lemma miR_miR (e f g) : miR e (miR f g) = miR (e + f) g := by
  ext c; simp only [miR, nMi]; /-> c : ℕ  ⊢ (if e % 2 = 1 ∧ (c = 2 ∨ c = 3) then -if f % 2 = 1 ∧ (c = 2 ∨ c = 3) then -g c else g c else if f % 2 = 1 ∧ (c = 2 ∨ c = 3) then -g c else g c) = if (e + f) % 2 = 1 ∧ (c = 2 ∨ c = 3) then -g c else g c -/ split_ifs <;> first | omega | simp
lemma miR_d2 (e a b) : ‖ctr (miR e a) - ctr (miR e b)‖ ^ 2 = ‖ctr a - ctr b‖ ^ 2 := by
  simp only [← nD2_eq]; by_cases h : e % 2 = 1 <;> simp [miR, nMi, nD2, h]; /-> h : e % 2 = 1  ⊢ (-a 2 + b 2) * (-a 2 + b 2) + (-a 3 + b 3) * (-a 3 + b 3) = (a 2 - b 2) * (a 2 - b 2) + (a 3 - b 3) * (a 3 - b 3) -/ ring
lemma miR_pr (e a b) : prR (miR e a) (miR e b) = miR e (prR a b) := by
  ext c; rcases c with _ | c
  --> ⊢ prR (miR e a) (miR e b) 0 = miR e (prR a b) 0
  · simp only [prR0, miR0, miR1, nG, miR_d2]
  --> c : ℕ  ⊢ prR (miR e a) (miR e b) (c + 1) = miR e (prR a b) (c + 1)
  rcases c with _ | _ | _ | c <;> by_cases h : e % 2 = 1 <;> simp [miR, nMi, prR, nPr, h] <;> ring
lemma miR_cg (e a b) : cgR (miR e a) (miR e b) = cgR a b := by simp only [cgR, nCg, nD2_eq, miR_d2, miR0, miR1]

lemma nNu1 (i) : nNu i 1 = 0 := by simp [nNu, nMi, nNH]
lemma Un_eq (x) : Un x = ∑ i ∈ range 8, nNu i 0 * (1 / ‖x - ctr (nNu i)‖) := by
  simp [Un, nuclei, sum_range_succ, ctr, nNu, nMi, nNH]; ring
lemma Enn_eq : Enn = nEnn := by
  have : ∀ a b c x y z : ℝ, ‖(!₂[a, b, c] - !₂[x, y, z] : Space)‖ = √(nD2 a b c x y z) := fun a b c x y z => by
    --> a b c x y z : ℝ  ⊢ ‖!₂[a, b, c] - !₂[x, y, z]‖ = √(nD2 a b c x y z)
    rw [← sqrt_sq (norm_nonneg _), nsq]; /-> ⊢ √((!₂[a, b, c] - !₂[x, y, z]).ofLp 0 ^ 2 + (!₂[a, b, c] - !₂[x, y, z]).ofLp 1 ^ 2 + (!₂[a, b, c] - !₂[x, y, z]).ofLp 2 ^ 2) = √(nD2 a b c x y z) -/ simp [nD2, sq]
  simp only [Enn, nuclearRepulsion, nuclei, List.map, List.sum_cons, List.sum_nil, this, nEnn, sum_range_succ, sum_range_zero]
  generalize Real.sqrt = q
  --> q : ℝ → ℝ  ⊢ (long)
  norm_num [nNu, nMi, nNH, nD2]; ring
lemma pot_Un {a b : ℕ → ℝ} (ha : 0 < a 1) (hb : 0 < b 1) : pot Un (gR a) (gR b) = ∑ i ∈ range 8, cgR (prR a b) (nNu i) := by
  rw [funext Un_eq, pot_sum _ fun i _ => (Adm.inv.shift _).mul _]; congr! 1 with i
  --> i : ℕ;  a✝ : i ∈ range 8
  --> ⊢ pot (fun x => nNu i 0 * (1 / ‖x - ctr (nNu i)‖)) (gR a) (gR b) = cgR (prR a b) (nNu i)
  have p := prR_pos ha hb
  --> p : 0 < prR a b 1
  rw [cgR_eq p (nNu1 i).ge, ← conv_cG p _ _ (nNu1 i).ge, ← integral_const_mul, ← integral_const_mul, pot]
  --> ⊢ ∫ (x : Space), nNu i 0 * (1 / ‖x - ctr (nNu i)‖) * ((gR a) x * (gR b) x) = ∫ (a_1 : Space), prR a b 0 * (nNu i 0 * (nG (prR a b 1) (a_1 - ctr (prR a b)) * cG (nNu i 1) (a_1 - ctr (nNu i))))
  congr 1; ext x; rw [← ml_apply, ml_gR ha hb, gR_apply p, nNu1, cG_zero]; /-> x : Space  ⊢ nNu i 0 * (1 / ‖x - ctr (nNu i)‖) * (prR a b 0 * nG (prR a b 1) (x - ctr (prR a b))) = prR a b 0 * (nNu i 0 * (nG (prR a b 1) (x - ctr (prR a b)) * (1 / ‖x - ctr (nNu i)‖))) -/ ring

def LL {κ : Type} (s : Finset κ) (v a : κ → ℝ) : ℝ := ∑ i ∈ s, v i * a i
section
variable {κ : Type} (s : Finset κ) (v a b : κ → ℝ) (c : ℝ)
lemma LL_add : LL s v (fun i => a i + b i) = LL s v a + LL s v b := by simp only [LL, mul_add, sum_add_distrib]
lemma LL_sub : LL s v (fun i => a i - b i) = LL s v a - LL s v b := by simp only [LL, mul_sub, sum_sub_distrib]
lemma LL_l : LL s v (fun i => c * a i) = c * LL s v a := by simp only [LL, mul_sum, mul_left_comm]
lemma LL_r : LL s v (fun i => a i * c) = LL s v a * c := by simp only [LL, sum_mul, mul_assoc]
lemma LL_div : LL s v (fun i => a i / c) = LL s v a / c := LL_r _ _ _ _
lemma LL_sum {μ : Type} (t : Finset μ) (a : κ → μ → ℝ) : LL s v (fun i => ∑ j ∈ t, a i j) = ∑ j ∈ t, LL s v fun i => a i j := by
  simp only [LL, mul_sum]; /-> ⊢ ∑ x ∈ s, ∑ i ∈ t, v x * a x i = ∑ j ∈ t, ∑ x ∈ s, v x * a x j -/ exact sum_comm
variable {V : Type} [AddCommGroup V] [Module ℝ V] {B : V → V → ℝ} (hB : Bil B)
include hB
lemma Bil.L (f : κ → V) (g) : LL s v (fun i => B (f i) g) = B (∑ i ∈ s, v i • f i) g := (hB.lc _ _ _ _).symm
lemma Bil.R (f : κ → V) (g) : LL s v (fun i => B g (f i)) = B g (∑ i ∈ s, v i • f i) := (hB.lc' _ _ _ _).symm
lemma Bil.two (f g : κ → V) : B (∑ i ∈ s, a i • f i) (∑ i ∈ s, b i • g i) = ∑ j ∈ s, b j * ∑ i ∈ s, a i * B (f i) (g j) := by
  rw [hB.lc']; /-> ⊢ ∑ i ∈ s, b i * B (∑ i ∈ s, a i • f i) (g i) = ∑ j ∈ s, b j * ∑ i ∈ s, a i * B (f i) (g j) -/ simp only [hB.lc]
end
lemma psd_LL {n m} (h : psd n m) (v) : 0 ≤ LL (range n) v fun i => LL (range n) v fun j => m i j :=
  (h v).trans_eq (by simp only [LL, mul_sum]; congr! 2; /-> a✝¹ : x✝¹ ∈ range n;  a✝ : x✝ ∈ range n  ⊢ v x✝¹ * m x✝¹ x✝ * v x✝ = v x✝¹ * (v x✝ * m x✝¹ x✝) -/ ring)
lemma LL_dl {n k : ℕ} (h : k < n) (v) : LL (range n) v (fun i => nDl i k) = v k := by simp [LL, nDl, h]
lemma LL_dd (n : ℕ) (v) : (LL (range n) v fun i => LL (range n) v fun j => nDl i j) = ∑ i ∈ range n, v i * v i :=
  sum_congr rfl fun i h => by simp [LL, nDl, mem_range.1 h]

lemma sum_two {V} [AddCommMonoid V] (n : ℕ) (f : ℕ → V) : ∑ j ∈ range (2 * n), f j = ∑ i ∈ range n, (f (2 * i) + f (2 * i + 1)) := …  -- left out, as it's much like another proof
lemma sum_blk {V} [AddCommMonoid V] (m n : ℕ) (f : ℕ → V) : ∑ j ∈ range (m * n), f j = ∑ i ∈ range n, ∑ k ∈ range m, f (m * i + k) := by
  induction n with
  | zero => simp
  | succ n ih => rw [mul_add, mul_one, sum_range_add, ih, sum_range_succ]
lemma sum_tri (n : ℕ) (f : ℕ → ℕ → ℝ) (h : ∀ a b, f a b = f b a) :
    ∑ a ∈ range n, ∑ c ∈ range n, f a c = ∑ a ∈ range n, ∑ c ∈ range (a + 1), (if c = a then 1 else 2) * f a c := by
  induction n with
  | zero => simp
  | succ n ih =>
    conv_rhs => rw [sum_range_succ, ← ih, sum_range_succ]
    have : ∑ c ∈ range n, (if c = n then 1 else 2) * f n c = ∑ c ∈ range n, (f n c + f c n) :=
      sum_congr rfl fun c k => by rw [if_neg (mem_range.1 k).ne, h c, two_mul]
    simp only [this, sum_range_succ, sum_add_distrib, if_true]; ring
lemma mx_mn (f : ℕ → ℕ → ℝ) (h : ∀ a b, f a b = f b a) (a b) : f (max a b) (min a b) = f a b := by
  rcases le_total a b with k | k <;> simp [k, h b a]

lemma gram_schmidt {n : ℕ} (g : ℕ → SS) (C0 C X : ℕ → ℕ → ℝ)
    (hX : ∀ p j, X p j = if j < n then C0 p j else ∑ b ∈ range n, C0 (j - n) b * ∑ a ∈ range n, C0 p a * ip (g a) (g b))
    (hC : ∀ p j, C p j = (X p j - ∑ k ∈ range p, C k (n + p) * C k j) / √(X p (n + p) - ∑ k ∈ range p, C k (n + p) * C k (n + p))) :
    (∀ p q, C p (n + q) = ip (∑ a ∈ range n, C p a • g a) (∑ a ∈ range n, C0 q a • g a)) ∧
    ∀ M, (∀ p < M, 0 < C p (n + p)) → ∀ p < M, ∀ q < M, ip (∑ a ∈ range n, C p a • g a) (∑ a ∈ range n, C q a • g a) = if p = q then 1 else 0 := by
  obtain ⟨φ, hφ⟩ : ∃ φ : ℕ → SS, ∀ p, ∑ a ∈ range n, C p a • g a = φ p := ⟨_, fun _ => rfl⟩
  obtain ⟨v, hv⟩ : ∃ φ : ℕ → SS, ∀ p, ∑ a ∈ range n, C0 p a • g a = φ p := ⟨_, fun _ => rfl⟩
  obtain ⟨d, hd⟩ : ∃ d : ℕ → ℝ, ∀ p, √(X p (n + p) - ∑ k ∈ range p, C k (n + p) * C k (n + p)) = d p := ⟨_, fun _ => rfl⟩
  have dd : ∀ p, C p (n + p) = d p := fun p => by rw [hC, div_sqrt, hd]
  simp only [hφ, hv, hd] at hC ⊢
  --> hC : ∀ (p j : ℕ), C p j = (X p j - ∑ k ∈ range p, C k (n + p) * C k j) / d p
  --> ⊢ (∀ (p q : ℕ), C p (n + q) = ip (φ p) (v q)) ∧ ∀ (M : ℕ), (∀ p < M, 0 < C p (n + p)) → ∀ p < M, ∀ q < M, ip (φ p) (φ q) = if p = q then 1 else 0
  have r : ∀ p f, ip (φ p) f = (ip (v p) f - ∑ k ∈ range p, C k (n + p) * ip (φ k) f) / d p := by
    intro p f
    --> p : ℕ;  f : SS
    simp only [← hφ, ← hv, ipB.lc, mul_sum]; rw [sum_comm, ← sum_sub_distrib, sum_div]
    --> ⊢ ∑ i ∈ range n, C p i * ip (g i) f = ∑ i ∈ range n, (C0 p i * ip (g i) f - ∑ x ∈ range p, C x (n + p) * (C x i * ip (g i) f)) / d p
    refine sum_congr rfl fun a h => ?_
    --> a : ℕ;  h : a ∈ range n
    --> ⊢ C p a * ip (g a) f = (C0 p a * ip (g a) f - ∑ x ∈ range p, C x (n + p) * (C x a * ip (g a) f)) / d p
    rw [hC, hX, if_pos (mem_range.1 h)]; simp only [← mul_assoc, ← sum_mul]; /-> ⊢ (C0 p a - ∑ k ∈ range p, C k (n + p) * C k a) / d p * ip (g a) f = (C0 p a * ip (g a) f - (∑ i ∈ range p, C i (n + p) * C i a) * ip (g a) f) / d p -/ ring
  have a : ∀ p q, C p (n + q) = ip (φ p) (v q) := by
    intro p q
    --> p q : ℕ
    induction' p using Nat.strong_induction_on with p ih
    --> ih : ∀ m < p, C m (n + q) = ip (φ m) (v q)
    rw [r, hC, hX, if_neg (by omega), ← ipB.two, hv, hv, Nat.add_sub_cancel_left]
    --> ⊢ (ip (v p) (v q) - ∑ k ∈ range p, C k (n + p) * C k (n + q)) / d p = (ip (v p) (v q) - ∑ k ∈ range p, C k (n + p) * ip (φ k) (v q)) / d p
    congr! 4 with k h; /-> k : ℕ;  h : k ∈ range p  ⊢ C k (n + q) = ip (φ k) (v q) -/ exact ih k (mem_range.1 h)
  refine ⟨a, fun M => ?_⟩
  --> M : ℕ
  induction M with
  --> ⊢ (∀ p < 0, 0 < C p (n + p)) → ∀ p < 0, ∀ q < 0, ip (φ p) (φ q) = if p = q then 1 else 0
  | zero => simp
  | succ M ih =>
    --> ih : (∀ p < M, 0 < C p (n + p)) → ∀ p < M, ∀ q < M, ip (φ p) (φ q) = if p = q then 1 else 0
    --> ⊢ (∀ p < M + 1, 0 < C p (n + p)) → ∀ p < M + 1, ∀ q < M + 1, ip (φ p) (φ q) = if p = q then 1 else 0
    intro pos
    --> pos : ∀ p < M + 1, 0 < C p (n + p)
    have ih := ih fun p h => pos p (by omega)
    --> ih : ∀ p < M, ∀ q < M, ip (φ p) (φ q) = if p = q then 1 else 0
    have z : ∀ q < M, ip (φ M) (φ q) = 0 := fun q h => by
      --> q : ℕ;  h : q < M  ⊢ ip (φ M) (φ q) = 0
      rw [r, sum_congr rfl fun k hk => by rw [ih k (mem_range.1 hk) q h]]
      --> ⊢ (ip (v M) (φ q) - ∑ k ∈ range M, C k (n + M) * if k = q then 1 else 0) / d M = 0
      simp [h, a, ipB.symm (v M)]
    have o : ip (φ M) (φ M) = 1 := by
      rw [r, sum_eq_zero fun k hk => by rw [ipB.symm, z k (mem_range.1 hk), mul_zero], sub_zero, ipB.symm, ← a, ← dd, div_self (pos M (by omega)).ne']
    intro p hp q hq
    --> p : ℕ;  hp : p < M + 1;  q : ℕ;  hq : q < M + 1
    rcases Nat.lt_succ_iff_lt_or_eq.1 hp with h | h <;> rcases Nat.lt_succ_iff_lt_or_eq.1 hq with k | k
    --> h : p < M;  k : q < M
    · exact ih p h q k
    --> h : p < M;  k : q = M
    · rw [k, ipB.symm, z p h, if_neg h.ne]
    --> h : p = M;  k : q < M
    · rw [h, z q k, if_neg k.ne']
    --> h : p = M;  k : q = M
    · simp [h, k, o]

lemma ml_lc {κ} (s : Finset κ) (c : κ → ℝ) (f : κ → SS) (g) : ml (∑ i ∈ s, c i • f i) g = ∑ i ∈ s, c i • ml (f i) g := by
  ext; /-> x✝ : Space  ⊢ (ml (∑ i ∈ s, c i • f i) g) x✝ = (∑ i ∈ s, c i • ml (f i) g) x✝ -/ simp [sum_mul, mul_assoc]
lemma ml_lc' {κ} (s : Finset κ) (c : κ → ℝ) (f : κ → SS) (g) : ml g (∑ i ∈ s, c i • f i) = ∑ i ∈ s, c i • ml g (f i) := by
  simp only [ml_comm g, ml_lc]

lemma small_mat {n : ℕ} {m : ℕ → ℕ → ℝ} {ε : ℝ} (h : ∀ i < n, ∀ j < n, |m i j| ≤ ε) (x y : ℕ → ℝ) :
    |∑ i ∈ range n, ∑ j ∈ range n, x i * m i j * y j| ≤ n * ε / 2 * (∑ i ∈ range n, x i * x i + ∑ i ∈ range n, y i * y i) := by
  trans ∑ i ∈ range n, ∑ j ∈ range n, ε / 2 * (x i * x i + y j * y j)
  --> ⊢ … ≤ ∑ i ∈ range n, ∑ j ∈ range n, ε / 2 * (x i * x i + y j * y j)
  · refine (abs_sum_le_sum_abs _ _).trans (sum_le_sum fun i hi => (abs_sum_le_sum_abs _ _).trans (sum_le_sum fun j hj => ?_))
    --> i : ℕ;  hi : i ∈ range n;  j : ℕ;  hj : j ∈ range n
    --> ⊢ |x i * m i j * y j| ≤ ε / 2 * (x i * x i + y j * y j)
    obtain ⟨a, b⟩ := abs_le.1 (h i (mem_range.1 hi) j (mem_range.1 hj))
    --> a : -ε ≤ m i j;  b : m i j ≤ ε
    rw [abs_le]; /-> ⊢ -(ε / 2 * (x i * x i + y j * y j)) ≤ x i * m i j * y j ∧ x i * m i j * y j ≤ ε / 2 * (x i * x i + y j * y j) -/ constructor <;> nlinarith [sq_nonneg (x i - y j), sq_nonneg (x i + y j)]
  --> ⊢ ∑ i ∈ range n, ∑ j ∈ range n, ε / 2 * (x i * x i + y j * y j) ≤ …
  · simp only [← mul_sum _ _ (ε / 2), ← mul_sum _ _ (n : ℝ), sum_add_distrib, sum_const, card_range, nsmul_eq_mul]; /-> ⊢ ε / 2 * (↑n * ∑ i ∈ range n, x i * x i + ↑n * ∑ x ∈ range n, y x * y x) ≤ ↑n * ε / 2 * (∑ i ∈ range n, x i * x i + ∑ x ∈ range n, y x * y x) -/ linarith

lemma psd_two {n : ℕ} {ε : ℝ} (E : ℕ → ℕ → ℕ → ℕ → ℝ) (h : ∀ i < n, ∀ j < n, |E 0 1 i j + E 1 0 j i| ≤ ε)
    (k : ∀ t < 2, psd n fun i j => E t t i j - if i = j then n * ε else 0) (x : ℕ → ℕ → ℝ) :
    0 ≤ ∑ t ∈ range 2, ∑ u ∈ range 2, LL (range n) (x t) fun i => LL (range n) (x u) fun j => E t u i j := by
  have a := (abs_le.1 (small_mat (ε := 2 * ε) (fun i a j b => (h i a j b).trans (by linarith [(abs_nonneg _).trans (h i a j b)])) (x 0) (x 1))).1
  --> a : -(↑n * (2 * ε) / 2 * (∑ i ∈ range n, x 0 i * x 0 i + ∑ i ∈ range n, x 1 i * x 1 i)) ≤ ∑ i ∈ range n, ∑ j ∈ range n, x 0 i * (E 0 1 i j + E 1 0 j i) * x 1 j
  have e : ∀ (x y : ℕ → ℝ) (m : ℕ → ℕ → ℝ), (LL (range n) x fun i => LL (range n) y fun j => m i j) = ∑ i ∈ range n, ∑ j ∈ range n, x i * m i j * y j :=
    fun x y m => by simp only [LL, mul_sum]; congr! 2; /-> a : -(↑n * (2 * ε) / 2 * (∑ i ∈ range n, x✝² 0 i * x✝² 0 i + ∑ i ∈ range n, x✝² 1 i * x✝² 1 i)) ≤ ∑ i ∈ range n, ∑ j ∈ range n, x✝² 0 i * (E 0 1 i j + E 1 0 j i) * x✝² 1 j;  x y : ℕ → ℝ;  m : ℕ → ℕ → ℝ;  a✝¹ : x✝¹ ∈ range n;  a✝ : x✝ ∈ range n  ⊢ x x✝¹ * (y x✝ * m x✝¹ x✝) = x x✝¹ * m x✝¹ x✝ * y x✝ -/ ring
  have b : ∀ t < 2, n * ε * ∑ i ∈ range n, x t i * x t i ≤ ∑ i ∈ range n, ∑ j ∈ range n, x t i * E t t i j * x t j := fun t ht => by
    --> t : ℕ;  ht : t < 2
    --> ⊢ ↑n * ε * ∑ i ∈ range n, x t i * x t i ≤ ∑ i ∈ range n, ∑ j ∈ range n, x t i * E t t i j * x t j
    have := k t ht (x t)
    simp only [mul_sub, sub_mul, sum_sub_distrib, sub_nonneg] at this
    --> this : ∑ x_1 ∈ range n, ∑ x_2 ∈ range n, (x t x_1 * if x_1 = x_2 then ↑n * ε else 0) * x t x_2 ≤ ∑ x_1 ∈ range n, ∑ x_2 ∈ range n, x t x_1 * E t t x_1 x_2 * x t x_2
    refine le_of_eq_of_le ?_ this
    --> ⊢ … = ∑ x_1 ∈ range n, ∑ x_2 ∈ range n, (x t x_1 * if x_1 = x_2 then ↑n * ε else 0) * x t x_2
    rw [mul_sum]; /-> ⊢ ∑ i ∈ range n, ↑n * ε * (x t i * x t i) = … -/ exact sum_congr rfl fun i h => by simp [mem_range.1 h]; /-> i : ℕ;  h : i ∈ range n  ⊢ ↑n * ε * (x t i * x t i) = x t i * (↑n * ε) * x t i -/ ring
  have c : ∑ i ∈ range n, ∑ j ∈ range n, x 0 i * E 1 0 j i * x 1 j = ∑ i ∈ range n, ∑ j ∈ range n, x 1 i * E 1 0 i j * x 0 j := by
    rw [sum_comm]; congr! 2; /-> a✝¹ : x✝¹ ∈ range n;  a✝ : x✝ ∈ range n  ⊢ x 0 x✝ * E 1 0 x✝¹ x✝ * x 1 x✝¹ = x 1 x✝¹ * E 1 0 x✝¹ x✝ * x 0 x✝ -/ ring
  simp only [mul_add, add_mul, sum_add_distrib] at a
  --> a : -(↑n * (2 * ε) / 2 * ∑ i ∈ range n, x 0 i * x 0 i + ↑n * (2 * ε) / 2 * ∑ i ∈ range n, x 1 i * x 1 i) ≤ ∑ x_1 ∈ range n, ∑ x_2 ∈ range n, x 0 x_1 * E 0 1 x_1 x_2 * x 1 x_2 + ∑ x_1 ∈ range n, ∑ x_2 ∈ range n, x 0 x_1 * E 1 0 x_2 x_1 * x 1 x_2
  simp only [sum_range_succ, sum_range_zero, e]; /-> ⊢ 0 ≤ 0 + (0 + ∑ i ∈ range n, ∑ j ∈ range n, x 0 i * E 0 0 i j * x 0 j + ∑ i ∈ range n, ∑ j ∈ range n, x 0 i * E 0 1 i j * x 1 j) + (0 + ∑ i ∈ range n, ∑ j ∈ range n, x 1 i * E 1 0 i j * x 0 j + ∑ i ∈ range n, ∑ j ∈ range n, x 1 i * E 1 1 i j * x 1 j) -/ linarith [b 0 (by omega), b 1 (by omega)]

end Pf
end


noncomputable section
namespace Pf
open MeasureTheory Finset Numerics Real

lemma V4_tr {n M : ℕ} (g : Fin n → SS) (C : Fin M → Fin n → ℝ) (G : Fin M → Fin M → Fin M → Fin M → ℝ) :
    (S4 fun p q r s => V4 (fun p => ∑ a, C p a • g a) (fun x => 1 / ‖x‖) p q r s * G p q r s) =
    S4 fun a b c d => V4 g (fun x => 1 / ‖x‖) a b c d * S4 fun p q r s => G p q r s * (C p a * C q b * C r c * C s d) := by
  trans S4 fun p q r s => S4 fun a b c d => V4 g (fun x => 1 / ‖x‖) a b c d * (G p q r s * (C p a * C q b * C r c * C s d))
  --> ⊢ … = S4 fun p q r s => S4 fun a b c d => V4 g (fun x => 1 / ‖x‖) a b c d * (G p q r s * (C p a * C q b * C r c * C s d))
  · refine S4_congr fun p q r s => ?_
    --> p q r s : Fin M
    --> ⊢ V4 (fun p => ∑ a, C p a • g a) (fun x => 1 / ‖x‖) p q r s * G p q r s = S4 fun a b c d => V4 g (fun x => 1 / ‖x‖) a b c d * (G p q r s * (C p a * C q b * C r c * C s d))
    rw [S4_23, V4, ml_lc, ml_lc _ (C q)]; simp only [ml_lc', invB.lc]
    --> ⊢ (∑ x, C p x * ∑ i, C r i * I2 (fun x => 1 / ‖x‖) (ml (g x) (g i)) (∑ x, C q x • ∑ i, C s i • ml (g x) (g i))) * G p q r s = S4 fun p_1 q_1 r_1 s_1 => V4 g (fun x => 1 / ‖x‖) p_1 r_1 q_1 s_1 * (G p q r s * (C p p_1 * C q r_1 * C r q_1 * C s s_1))
    simp only [invB.lc', mul_sum, sum_mul, S4, V4]; congr! 4; /-> x✝³ : Fin n;  a✝³ : x✝³ ∈ univ;  x✝² : Fin n;  a✝² : x✝² ∈ univ;  x✝¹ : Fin n;  a✝¹ : x✝¹ ∈ univ;  x✝ : Fin n;  a✝ : x✝ ∈ univ  ⊢ C p x✝³ * (C r x✝² * (C q x✝¹ * (C s x✝ * I2 (fun x => 1 / ‖x‖) (ml (g x✝³) (g x✝²)) (ml (g x✝¹) (g x✝))))) * G p q r s = I2 (fun x => 1 / ‖x‖) (ml (g x✝³) (g x✝²)) (ml (g x✝¹) (g x✝)) * (G p q r s * (C p x✝³ * C q x✝¹ * C r x✝² * C s x✝)) -/ ring
  --> ⊢ (S4 fun p q r s => S4 fun a b c d => V4 g (fun x => 1 / ‖x‖) a b c d * (G p q r s * (C p a * C q b * C r c * C s d))) = …
  · conv_lhs => enter [1, p, q, r, s]; rw [S4]
    --> ⊢ (S4 fun p q r s => ∑ p_1, ∑ q_1, ∑ r_1, ∑ s_1, V4 g (fun x => 1 / ‖x‖) p_1 q_1 r_1 s_1 * (G p q r s * (C p p_1 * C q q_1 * C r r_1 * C s s_1))) = …
    simp only [S4_sum]; /-> ⊢ (∑ x, ∑ x_1, ∑ x_2, ∑ k, S4 fun p q r s => V4 g (fun x => 1 / ‖x‖) x x_1 x_2 k * (G p q r s * (C p x * C q x_1 * C r x_2 * C s k))) = … -/ simp only [S4, mul_sum]

lemma gemG_tr {n M : ℕ} (C : Fin M → Fin n → ℝ) (A B : Fin 5 → Fin M → Fin M → ℝ) (a b c d) :
    (S4 fun p q r s => gemG A B p q r s * (C p a * C q b * C r c * C s d)) =
      gemG (fun g a b => ∑ p, ∑ q, A g p q * (C p a * C q b)) (fun g a b => ∑ p, ∑ q, B g p q * (C p a * C q b)) a b c d := by
  obtain ⟨T, hT⟩ : ∃ T : (Fin M → Fin M → ℝ) → Fin n → Fin n → ℝ, ∀ A a b, ∑ p, ∑ q, A p q * (C p a * C q b) = T A a b := ⟨_, fun _ _ _ => rfl⟩
  have e1 : ∀ X Y, T X a b * T Y c d = S4 fun p q r s => X p q * Y r s * (C p a * C q b * C r c * C s d) := fun X Y => by
    --> X Y : Fin M → Fin M → ℝ
    --> ⊢ T X a b * T Y c d = S4 fun p q r s => X p q * Y r s * (C p a * C q b * C r c * C s d)
    rw [← hT, ← hT, ← S4_mul]; /-> ⊢ (S4 fun p q r s => X p q * (C p a * C q b) * (Y r s * (C r c * C s d))) = … -/ exact S4_congr fun _ _ _ _ => by ring
  have e2 : ∀ X Y, T X a c * T Y b d = S4 fun p q r s => X p r * Y q s * (C p a * C q b * C r c * C s d) := fun X Y => by
    --> X Y : Fin M → Fin M → ℝ
    --> ⊢ T X a c * T Y b d = S4 fun p q r s => X p r * Y q s * (C p a * C q b * C r c * C s d)
    rw [← hT, ← hT, ← S4_mul, S4_23]; /-> ⊢ (S4 fun p q r s => X p r * (C p a * C r c) * (Y q s * (C q b * C s d))) = … -/ exact S4_congr fun _ _ _ _ => by ring
  have e3 : ∀ X Y, T X b c * T Y a d = S4 fun p q r s => X q r * Y p s * (C p a * C q b * C r c * C s d) := fun X Y => by
    --> X Y : Fin M → Fin M → ℝ
    --> ⊢ T X b c * T Y a d = S4 fun p q r s => X q r * Y p s * (C p a * C q b * C r c * C s d)
    rw [← hT, ← hT, ← S4_mul, S4_23, S4_12]; /-> ⊢ (S4 fun p q r s => X q r * (C q b * C r c) * (Y p s * (C p a * C s d))) = … -/ exact S4_congr fun _ _ _ _ => by ring
  simp only [hT, gemG, sum_mul_sum, e1, e2, e3]
  simp only [add_mul, sub_mul, sum_add_distrib, sum_sub_distrib, mul_assoc (2 : ℝ), ← mul_sum _ _ (2 : ℝ), sum_mul, ← S4_sum]
  simp only [S4, sum_add_distrib, sum_sub_distrib, ← mul_sum _ _ (2 : ℝ)]

lemma cf_bd {s t : ℝ} (hs : 0 < s) (ht : 0 ≤ t) (x) : |cG (s + t) x| ≤ 2 / √(π * s) := by
  have : |boys 0 (‖x‖ ^ 2 / (s + t))| ≤ 1 * |(1 : ℝ) - 0| := intervalIntegral.norm_integral_le_of_norm_le_const (E := ℝ) fun u _ => by
    --> u : ℝ;  x✝ : u ∈ Set.uIoc 0 1  ⊢ ‖u ^ (2 * 0) * rexp (-(‖x‖ ^ 2 / (s + t)) * u ^ 2)‖ ≤ 1
    simp; /-> ⊢ 0 ≤ ‖x‖ ^ 2 / (s + t) * u ^ 2 -/ positivity
  rw [cG_eq (by positivity), cf, abs_div, abs_mul, pow_zero, one_mul, abs_of_nonneg (sqrt_nonneg _)]
  --> ⊢ |2| * |boys 0 (‖x‖ ^ 2 / (s + t))| / √(π * (s + t)) ≤ 2 / √(π * s)
  gcongr
  --> ⊢ |2| * |boys 0 (‖x‖ ^ 2 / (s + t))| ≤ 2
  · simpa using this
  --> ⊢ s ≤ s + t
  · linarith

lemma upper (h : Facts) : ∃ ψ, Mol.IsState ψ ∧ Mol.energy ψ < nEup := by
  have gp : ∀ a, 0 < uG a 1 := fun a => exp_pos _
  have pp : ∀ a b, prR (uG a) (uG b) = uPP a b := fun _ _ => rfl
  have p1 : ∀ a b, 0 < uPP a b 1 := fun a b => prR_pos (gp a) (gp b)
  have on := (gram_schmidt (n := uN) (fun a => gR (uG a)) uC0 uC uX (fun p j => by simp only [ip_gR (gp _) (gp _)]; rfl) fun p j => by rw [uC]).2 uM (uOk h).1
  --> on : ∀ p < uM, ∀ q < uM, ip (∑ a ∈ range uN, uC p a • gR (uG a)) (∑ a ∈ range uN, uC q a • gR (uG a)) = if p = q then 1 else 0
  simp only [sum_range] at on
  --> on : ∀ p < uM, ∀ q < uM, ip (∑ i, uC p ↑i • gR (uG ↑i)) (∑ i, uC q ↑i • gR (uG ↑i)) = if p = q then 1 else 0
  have he : ON fun p : Fin uM => ∑ a : Fin uN, uC p a • gR (uG a) := fun p q => (on p p.2 q q.2).trans (by simp only [Fin.val_inj])
  let C : Fin 5 → Fin uM → ℝ := fun g p => uCC g p
  have hg : ∀ g p, C g p ≠ 0 → Fin.ofNat 5 (uGr p) = g := fun g p k => Fin.ext (by_contra fun e => k (if_neg e))
  have hn : ∀ g, ∑ p, C g p * C g p = 1 := fun g => by
    --> g : Fin 5  ⊢ ∑ p, C g p * C g p = 1
    have p := (uOk h).2 g g.2
    --> p : 0 < uCn ↑g
    rw [← div_self p.ne']; nth_rw 1 [uCn]; rw [sum_range, sum_div]; congr! 1
    --> x✝ : Fin uM;  a✝ : x✝ ∈ univ
    --> ⊢ C g x✝ * C g x✝ = (if uGr ↑x✝ % 5 = ↑g then uCo ↑x✝ * uCo ↑x✝ else 0) / uCn ↑g
    simp only [C, uCC]; split_ifs
    --> h✝ : uGr ↑x✝ % 5 = ↑g  ⊢ uCo ↑x✝ / √(uCn ↑g) * (uCo ↑x✝ / √(uCn ↑g)) = uCo ↑x✝ * uCo ↑x✝ / uCn ↑g
    · rw [div_mul_div_comm, mul_self_sqrt p.le]
    --> h✝ : ¬uGr ↑x✝ % 5 = ↑g  ⊢ 0 * 0 = 0 / uCn ↑g
    · simp
  refine upper_state (c := gem C) he ?_
  --> ⊢ ∫ (x : Conf), dens 0 nEup (wave (asym (gem C)) fun p => ∑ a, uC ↑p ↑a • gR (uG ↑a)) x < 0
  have n1 : TT (asym (gem C)) (asym (gem C)) 1 = nH := by
    have := t1_gem C _ hg hn 1
    --> this : t1 (asym (gem C)) (asym (gem C)) 1 = nH * (2 * ∑ p, 1 p p * ∑ g, C g p * C g p)
    simp only [t1_one, Matrix.one_apply_eq, one_mul] at this
    --> this : 10 * TT (asym (gem C)) (asym (gem C)) 1 = nH * (2 * ∑ x, ∑ g, C g x * C g x)
    rw [sum_comm] at this; simp [hn] at this; /-> this : 10 * TT (asym (gem C)) (asym (gem C)) 1 = nH * (2 * 5) -/ linarith
  have one : ∀ {B}, Bil B → t1 (asym (gem C)) (asym (gem C)) (mx (fun p : Fin uM => ∑ a : Fin uN, uC p a • gR (uG a)) B) =
      nH * (2 * ∑ a ∈ range uN, ∑ b ∈ range uN, uT a b * B (gR (uG a)) (gR (uG b))) := fun hB => by
    --> B✝ : SS → SS → ℝ;  hB : Bil B✝
    --> ⊢ t1 (asym (gem C)) (asym (gem C)) (mx (fun p => ∑ a, uC ↑p ↑a • gR (uG ↑a)) B✝) = nH * (2 * ∑ a ∈ range uN, ∑ b ∈ range uN, uT a b * B✝ (gR (uG a)) (gR (uG b)))
    rw [t1_gem C _ hg hn]; congr 2
    --> ⊢ ∑ p, mx … B✝ p p * ∑ g, C g p * C g p = …
    simp only [mx, Matrix.of_apply, hB.two, sum_range, uT, uB]
    --> ⊢ ∑ x, (∑ j, uC ↑x ↑j * ∑ i, uC ↑x ↑i * B✝ (gR (uG ↑i)) (gR (uG ↑j))) * ∑ g, C g x * C g x = ∑ i, ∑ i_1, (∑ i_2, ∑ i_3, uCC ↑i_2 ↑i_3 * uCC ↑i_2 ↑i_3 * (uC ↑i_3 ↑i * uC ↑i_3 ↑i_1)) * B✝ (gR (uG ↑i)) (gR (uG ↑i_1))
    simp only [mul_sum (univ : Finset (Fin uN)), sum_mul (univ : Finset (Fin uN))]; rw [sum_c3, sum_comm]; congr! 2
    --> x✝¹ : Fin uN;  a✝¹ : x✝¹ ∈ univ;  x✝ : Fin uN;  a✝ : x✝ ∈ univ
    --> ⊢ ∑ a, uC ↑a ↑x✝ * (uC ↑a ↑x✝¹ * B✝ (gR (uG ↑x✝¹)) (gR (uG ↑x✝))) * ∑ g, C g a * C g a = (∑ i, ∑ i_1, uCC ↑i ↑i_1 * uCC ↑i ↑i_1 * (uC ↑i_1 ↑x✝¹ * uC ↑i_1 ↑x✝)) * B✝ (gR (uG ↑x✝¹)) (gR (uG ↑x✝))
    simp only [mul_sum, sum_mul]; rw [sum_comm]; congr! 2; simp only [C]; /-> a✝³ : x✝³ ∈ univ;  a✝² : x✝² ∈ univ;  x✝¹ : Fin 5;  x✝ : Fin uM  ⊢ uC ↑x✝ ↑x✝² * (uC ↑x✝ ↑x✝³ * B✝ (gR (uG ↑x✝³)) (gR (uG ↑x✝²))) * (uCC ↑x✝¹ ↑x✝ * uCC ↑x✝¹ ↑x✝) = uCC ↑x✝¹ ↑x✝ * uCC ↑x✝¹ ↑x✝ * (uC ↑x✝ ↑x✝³ * uC ↑x✝ ↑x✝²) * B✝ (gR (uG ↑x✝³)) (gR (uG ↑x✝²)) -/ ring
  obtain ⟨I, hI⟩ : ∃ I : ℕ → ℕ → ℕ → ℕ → ℝ, ∀ a c b d, I2 (fun x => 1 / ‖x‖) (ml (gR (uG a)) (gR (uG c))) (ml (gR (uG b)) (gR (uG d))) = I a c b d := ⟨_, fun _ _ _ _ => rfl⟩
  have sA : ∀ a b g, uA a b g = uA b a g := fun a b g => by simp only [uA, mul_comm]
  have sB : ∀ a b g, uB a b g = uB b a g := fun a b g => by simp only [uB, mul_comm]
  have I1 : ∀ a c b d, I a c b d = I a c d b := fun a c b d => by simp only [← hI, ml_comm]
  have s1 : ∀ a c b d, uGam a c b d * I a c b d = uGam a c d b * I a c d b := fun a c b d => by
    --> a c b d : ℕ  ⊢ uGam a c b d * I a c b d = uGam a c d b * I a c d b
    rw [I1]; congr 1; simp only [uGam, uT, sum_add_distrib, sB d b]; ring
  have s2 : ∀ a c b d, uGam a c b d * I a c b d = uGam b d a c * I b d a c := fun a c b d => by
    --> a c b d : ℕ  ⊢ uGam a c b d * I a c b d = uGam b d a c * I b d a c
    rw [← hI, invB.symm, hI]; congr 1
    --> ⊢ uGam a c b d = uGam b d a c
    simp only [uGam, uT, sum_add_distrib, sA b a, sA d c, sA b c, sA d a, sB b a, sB d c, sB b c, sB d a, mul_comm]
  have two : (S4 fun p q r s => V4 (fun p : Fin uM => ∑ a : Fin uN, uC p a • gR (uG a)) (fun x => 1 / ‖x‖) p q r s *
      gemG (fun g => dg (C g)) (fun g => dg fun p => C g p * C g p) p q r s) * 2 ≤ uE2 := by
    trans ∑ a ∈ range uN, ∑ c ∈ range uN, ∑ b ∈ range uN, ∑ d ∈ range uN, uGam a c b d * I a c b d
    --> ⊢ … ≤ ∑ a ∈ range uN, ∑ c ∈ range uN, ∑ b ∈ range uN, ∑ d ∈ range uN, uGam a c b d * I a c b d
    · rw [V4_tr (fun a : Fin uN => gR (uG a)) fun (p : Fin uM) a => uC p a, S4_23, mul_two]
      nth_rw 2 [S4_34]
      simp only [gemG_tr fun (p : Fin uM) (a : Fin uN) => uC p a]
      have e1 : ∀ (g : Fin 5) (a b : ℕ), ∑ p, ∑ q, dg (C g) p q * (uC p a * uC q b) = uA a b g := by simp [dg, uA, sum_range, C]
      have e2 : ∀ (g : Fin 5) (a b : ℕ), ∑ p, ∑ q, dg (fun p => C g p * C g p) p q * (uC p a * uC q b) = uB a b g := by simp [dg, uB, sum_range, C]
      simp only [e1, e2, V4, hI, S4, sum_range, ← sum_add_distrib]
      --> ⊢ ∑ x, ∑ x_1, ∑ x_2, ∑ x_3, (I ↑x ↑x_1 ↑x_2 ↑x_3 * gemG (fun g a b => uA ↑a ↑b ↑g) (fun g a b => uB ↑a ↑b ↑g) x x_2 x_1 x_3 + I ↑x ↑x_1 ↑x_3 ↑x_2 * gemG (fun g a b => uA ↑a ↑b ↑g) (fun g a b => uB ↑a ↑b ↑g) x x_3 x_1 x_2) ≤ ∑ i, ∑ i_1, ∑ i_2, ∑ i_3, uGam ↑i ↑i_1 ↑i_2 ↑i_3 * I ↑i ↑i_1 ↑i_2 ↑i_3
      apply le_of_eq; congr! 4 with a _ c _ b _ d
      --> a : Fin uN;  a✝³ : a ∈ univ;  c : Fin uN;  a✝² : c ∈ univ;  b : Fin uN;  a✝¹ : b ∈ univ;  d : Fin uN
      --> a✝ : d ∈ univ
      --> ⊢ I ↑a ↑c ↑b ↑d * gemG (fun g a b => uA ↑a ↑b ↑g) (fun g a b => uB ↑a ↑b ↑g) a b c d + I ↑a ↑c ↑d ↑b * gemG (fun g a b => uA ↑a ↑b ↑g) (fun g a b => uB ↑a ↑b ↑g) a d c b = uGam ↑a ↑c ↑b ↑d * I ↑a ↑c ↑b ↑d
      simp only [gemG, uGam, uT, sum_range, sum_add_distrib, sum_sub_distrib, ← mul_sum, I1 a c d b, sA d c, sB d b, sB d c, sB b c,
        mul_comm (uB c b _), mul_comm (uB c d _)]; ring
    --> ⊢ ∑ a ∈ range uN, ∑ c ∈ range uN, ∑ b ∈ range uN, ∑ d ∈ range uN, uGam a c b d * I a c b d ≤ uE2
    rw [sum_tri _ _ fun a c => by congr! 2; /-> a c x✝¹ : ℕ;  a✝¹ : x✝¹ ∈ range uN;  x✝ : ℕ;  a✝ : x✝ ∈ range uN  ⊢ uGam a c x✝¹ x✝ * I a c x✝¹ x✝ = uGam c a x✝¹ x✝ * I c a x✝¹ x✝ -/ rw [s2, s1, s2]]
    --> ⊢ ∑ a ∈ range uN, ∑ c ∈ range (a + 1), (if c = a then 1 else 2) * … ≤ uE2
    simp only [sum_tri uN _ (s1 _ _), mul_sum (range uN)]
    --> ⊢ ∑ x ∈ range uN, ∑ x_1 ∈ range (x + 1), ∑ i ∈ range uN, (if x_1 = x then 1 else 2) * ∑ c ∈ range (i + 1), (if c = i then 1 else 2) * (uGam x x_1 i c * I x x_1 i c) ≤ uE2
    rw [sum_congr rfl fun _ _ => sum_comm, sum_tri _ _ fun a b => by simp only [mul_sum]; rw [sum_comm]; congr! 2; rw [s2]; ring, uE2]
    --> ⊢ ∑ a ∈ range uN, ∑ c ∈ range (a + 1), (if c = a then 1 else 2) * ∑ x ∈ range (a + 1), (if x = a then 1 else 2) * ∑ c_1 ∈ range (c + 1), (if c_1 = c then 1 else 2) * (uGam a x c c_1 * I a x c c_1) ≤ ∑ a ∈ range uN, ∑ b ∈ range (a + 1), (if b = a then 1 else 2) * uRow a b
    gcongr with a _ b hb
    --> a : ℕ;  a✝ : a ∈ range uN;  b : ℕ;  hb : b ∈ range (a + 1)
    --> ⊢ ∑ x ∈ range (a + 1), (if x = a then 1 else 2) * ∑ c ∈ range (b + 1), (if c = b then 1 else 2) * (uGam a x b c * I a x b c) ≤ uRow a b
    rw [uRow, if_pos (mem_range_succ_iff.1 hb)]
    --> ⊢ … ≤ ∑ c ∈ range (a + 1), (if c = a then 1 else 2) * ∑ d ∈ range (b + 1), (if d = b then 1 else 2) * uTerm a c b d
    refine sum_le_sum fun c _ => mul_le_mul_of_nonneg_left (sum_le_sum fun d _ => mul_le_mul_of_nonneg_left ?_ (by positivity)) (by positivity)
    --> c : ℕ;  x✝¹ : c ∈ range (a + 1);  d : ℕ;  x✝ : d ∈ range (b + 1)
    --> ⊢ uGam a c b d * I a c b d ≤ uTerm a c b d
    rw [← hI, ml_gR (gp _) (gp _), ml_gR (gp _) (gp _), pp, pp, I2_gR (p1 _ _) (p1 _ _)]
    --> ⊢ uGam a c b d * cgR (uPP a c) (uPP b d) ≤ uTerm a c b d
    simp only [uTerm]; split_ifs; swap; /-> h✝ : ¬uV a c * uW b d < uCut  ⊢ … ≤ uGam a c b d * nCg (uPP a c 0) (uPP a c 1) (uPP a c 2) (uPP a c 3) (uPP a c 4) (uPP b d 0) (uPP b d 1) (uPP b d 2) (uPP b d 3) (uPP b d 4) -/ rfl
    --> h✝ : uV a c * uW b d < uCut  ⊢ uGam a c b d * cgR (uPP a c) (uPP b d) ≤ uV a c * uW b d
    have bd := uBd h
    --> bd : ∀ a < uN, ∀ b < uN, |uT a b| ≤ uD a * uD b ∧ ∀ g < 5, |uA a b g| ≤ uD a * uD b ∧ |uB a b g| ≤ uD a * uD b
    have ha : a < uN ∧ b < uN ∧ c < uN ∧ d < uN := by simp only [mem_range] at *; /-> a✝ : a < uN;  hb : b < a + 1;  x✝¹ : c < a + 1;  x✝ : d < b + 1 -/ omega
    obtain ⟨ha, hb, hc, hd⟩ := ha
    --> ha : a < uN;  hb : b < uN;  hc : c < uN;  hd : d < uN
    have m : ∀ {x y u v : ℝ}, |x| ≤ u → |y| ≤ v → -(u * v) ≤ x * y ∧ x * y ≤ u * v := fun h k =>
      abs_le.1 (by rw [abs_mul]; /-> x✝ y✝ u✝ v✝ : ℝ;  h : |x✝| ≤ u✝;  k : |y✝| ≤ v✝  ⊢ |x✝| * |y✝| ≤ u✝ * v✝ -/ exact mul_le_mul h k (abs_nonneg _) ((abs_nonneg _).trans h))
    have b1 := bd a ha b hb; have b2 := bd c hc d hd; have b3 := bd a ha d hd; have b4 := bd c hc b hb; have b5 := bd a ha c hc; have b6 := bd b hb d hd
    --> b1 : |uT a b| ≤ uD a * uD b ∧ ∀ g < 5, |uA a b g| ≤ uD a * uD b ∧ |uB a b g| ≤ uD a * uD b
    --> b2 : |uT c d| ≤ uD c * uD d ∧ ∀ g < 5, |uA c d g| ≤ uD c * uD d ∧ |uB c d g| ≤ uD c * uD d
    --> b3 : |uT a d| ≤ uD a * uD d ∧ ∀ g < 5, |uA a d g| ≤ uD a * uD d ∧ |uB a d g| ≤ uD a * uD d
    --> b4 : |uT c b| ≤ uD c * uD b ∧ ∀ g < 5, |uA c b g| ≤ uD c * uD b ∧ |uB c b g| ≤ uD c * uD b
    --> b5 : |uT a c| ≤ uD a * uD c ∧ ∀ g < 5, |uA a c g| ≤ uD a * uD c ∧ |uB a c g| ≤ uD a * uD c
    --> b6 : |uT b d| ≤ uD b * uD d ∧ ∀ g < 5, |uA b d g| ≤ uD b * uD d ∧ |uB b d g| ≤ uD b * uD d
    have S : ∀ {f : ℕ → ℝ} {u : ℝ}, (∀ g < 5, -u ≤ f g ∧ f g ≤ u) → -(5 * u) ≤ ∑ g ∈ range 5, f g ∧ ∑ g ∈ range 5, f g ≤ 5 * u := fun k =>
      ⟨by simpa using sum_le_sum fun g h => (k g (mem_range.1 h)).1, by simpa using sum_le_sum fun g h => (k g (mem_range.1 h)).2⟩
    have G : |uGam a c b d| ≤ 46 * (uD a * uD b * uD c * uD d) := by
      obtain ⟨_, _⟩ := m b1.1 b2.1; obtain ⟨_, _⟩ := m b3.1 b4.1; obtain ⟨_, _⟩ := m b5.1 b6.1
      --> left✝² : -(uD a * uD b * (uD c * uD d)) ≤ uT a b * uT c d
      --> right✝² : uT a b * uT c d ≤ uD a * uD b * (uD c * uD d)
      --> left✝¹ : -(uD a * uD d * (uD c * uD b)) ≤ uT a d * uT c b
      --> right✝¹ : uT a d * uT c b ≤ uD a * uD d * (uD c * uD b)
      --> left✝ : -(uD a * uD c * (uD b * uD d)) ≤ uT a c * uT b d
      --> right✝ : uT a c * uT b d ≤ uD a * uD c * (uD b * uD d)
      obtain ⟨_, _⟩ := S fun g h => m (b1.2 g h).1 (b2.2 g h).1; obtain ⟨_, _⟩ := S fun g h => m (b3.2 g h).1 (b4.2 g h).1
      --> left✝¹ : -(5 * (uD a * uD b * (uD c * uD d))) ≤ ∑ g ∈ range 5, uA a b g * uA c d g
      --> right✝¹ : ∑ g ∈ range 5, uA a b g * uA c d g ≤ 5 * (uD a * uD b * (uD c * uD d))
      --> left✝ : -(5 * (uD a * uD d * (uD c * uD b))) ≤ ∑ g ∈ range 5, uA a d g * uA c b g
      --> right✝ : ∑ g ∈ range 5, uA a d g * uA c b g ≤ 5 * (uD a * uD d * (uD c * uD b))
      obtain ⟨_, _⟩ := S fun g h => m (b1.2 g h).2 (b2.2 g h).2; obtain ⟨_, _⟩ := S fun g h => m (b3.2 g h).2 (b4.2 g h).2
      --> left✝¹ : -(5 * (uD a * uD b * (uD c * uD d))) ≤ ∑ g ∈ range 5, uB a b g * uB c d g
      --> right✝¹ : ∑ g ∈ range 5, uB a b g * uB c d g ≤ 5 * (uD a * uD b * (uD c * uD d))
      --> left✝ : -(5 * (uD a * uD d * (uD c * uD b))) ≤ ∑ g ∈ range 5, uB a d g * uB c b g
      --> right✝ : ∑ g ∈ range 5, uB a d g * uB c b g ≤ 5 * (uD a * uD d * (uD c * uD b))
      obtain ⟨_, _⟩ := S fun g h => m (b5.2 g h).2 (b6.2 g h).2
      --> left✝ : -(5 * (uD a * uD c * (uD b * uD d))) ≤ ∑ g ∈ range 5, uB a c g * uB b d g
      --> right✝ : ∑ g ∈ range 5, uB a c g * uB b d g ≤ 5 * (uD a * uD c * (uD b * uD d))
      simp only [uGam, sum_add_distrib, abs_le]; constructor <;> linarith
    rw [cgR_eq (p1 _ _) (p1 _ _).le]
    --> ⊢ uGam a c b d * (uPP a c 0 * (uPP b d 0 * cG (uPP a c 1 + uPP b d 1) (ctr (uPP a c) - ctr (uPP b d)))) ≤ uV a c * uW b d
    refine (m (v := |uPP a c 0| * (|uPP b d 0| * (2 / √(π * uPP a c 1)))) G ?_).2.trans_eq (by simp only [uV, uW]; /-> ⊢ 46 * (uD a * uD b * uD c * uD d) * (|uPP a c 0| * (|uPP b d 0| * (2 / √(π * uPP a c 1)))) = 92 * (uD a * uD c * |uPP a c 0|) / √(π * uPP a c 1) * (uD b * uD d * |uPP b d 0|) -/ ring)
    --> ⊢ |uPP a c 0 * …| ≤ |uPP a c 0| * (|uPP b d 0| * (2 / √(π * uPP a c 1)))
    simp only [abs_mul]; gcongr; /-> ⊢ |cG (uPP a c 1 + uPP b d 1) (ctr (uPP a c) - ctr (uPP b d))| ≤ 2 / √(π * uPP a c 1) -/ exact cf_bd (p1 _ _) (p1 _ _).le _
  have e1 : uE1 = ∑ k, (∑ a ∈ range uN, ∑ b ∈ range uN, uT a b * ip (D k (gR (uG a))) (D k (gR (uG b)))) -
      2 * ∑ a ∈ range uN, ∑ b ∈ range uN, uT a b * pot Un (gR (uG a)) (gR (uG b)) := by
    rw [sum_c3, uE1]; simp only [mul_sum (range uN), ← sum_sub_distrib]; congr! 2 with a _ b
    --> a : ℕ;  a✝¹ : a ∈ range uN;  b : ℕ;  a✝ : b ∈ range uN
    --> ⊢ uT a b * (nKin (uG a 0) (uG a 1) (uG a 2) (uG a 3) (uG a 4) (uG b 0) (uG b 1) (uG b 2) (uG b 3) (uG b 4) - 2 * ∑ i ∈ range 8, nCg (uPP a b 0) (uPP a b 1) (uPP a b 2) (uPP a b 3) (uPP a b 4) (nNu i 0) (nNu i 1) (nNu i 2) (nNu i 3) (nNu i 4)) = ∑ a_1, uT a b * ip ((D a_1) (gR (uG a))) ((D a_1) (gR (uG b))) - 2 * (uT a b * pot Un (gR (uG a)) (gR (uG b)))
    rw [← mul_sum, ← kin, kin_gR (gp a) (gp b), pot_Un (gp a) (gp b)]; simp only [pp, cgR]; /-> ⊢ … = uT a b * nKin (uG a 0) (uG a 1) (uG a 2) (uG a 3) (uG a 4) (uG b 0) (uG b 1) (uG b 2) (uG b 3) (uG b 4) - 2 * (uT a b * ∑ i ∈ range 8, nCg (uPP a b 0) (uPP a b 1) (uPP a b 2) (uPP a b 3) (uPP a b 4) (nNu i 0) (nNu i 1) (nNu i 2) (nNu i 3) (nNu i 4)) -/ ring
  have db : ∀ k, Bil fun f g => ip (D k f) (D k g) := fun k => ⟨by simp [ipB.add], by simp [ipB.smul], fun _ _ => ipB.symm _ _⟩
  rw [(I_dens _ he 0 nEup).2]
  --> ⊢ enF 0 nEup (TT (asym (gem C)) (asym (gem C)) 1) (fun p => ∑ a, uC ↑p ↑a • gR (uG ↑a)) (t1 (asym (gem C)) (asym (gem C))) (t2 (asym (gem C)) (asym (gem C))) < 0
  have en := uEn h
  --> en : nEnn + uE1 + uE2 / 2 < nEup
  simp only [enF, n1, one (db _), one Adm.Un.bil, t2_gem C _ hg hn, zero_div, zero_mul, add_zero, Enn_eq, S4, mul_left_comm (V4 _ _ _ _ _ _), ← mul_sum] at two ⊢
  --> two : (∑ x, ∑ x_1, ∑ x_2, ∑ x_3, V4 … (fun x => 1 / ‖x‖) x x_1 x_2 x_3 * gemG (fun g => dg (C g)) … x x_1 x_2 x_3) * 2 ≤ uE2
  --> ⊢ 1 / 2 * (nH * (2 * ∑ i, ∑ a ∈ range uN, ∑ b ∈ range uN, uT a b * ip ((D i) (gR (uG a))) ((D i) (gR (uG b))))) + 1 / 2 * (nH * (2 * ∑ i, ∑ i_1, ∑ i_2, ∑ i_3, V4 … (fun x => 1 / ‖x‖) i i_1 i_2 i_3 * gemG (fun g => dg (C g)) (fun g => dg fun p => C g p * C g p) i i_1 i_2 i_3)) - nH * (2 * ∑ a ∈ range uN, ∑ b ∈ range uN, uT a b * pot Un (gR (uG a)) (gR (uG b))) + (nEnn - nEup) * nH < 0
  nlinarith [nH_pos]

end Pf
end


noncomputable section
namespace Pf
open MeasureTheory Finset Numerics Real

def bg (a : ℕ) : SS := gR (bG a)
def ph (p : ℕ) : SS := ∑ a ∈ range bN, bC p a • bg a
lemma bG_pos (a) : 0 < bG a 1 := by simp [bG, nMi, nEx, exp_pos]
lemma bPP_pos (a b) : 0 < bPP a b 1 := prR_pos (bG_pos a) (bG_pos b)
lemma ml_bg (a b) : ml (bg a) (bg b) = gR (bPP a b) := ml_gR (bG_pos a) (bG_pos b)
lemma ip_bg (a b) : ip (bg a) (bg b) = prR (bG a) (bG b) 0 := ip_gR (bG_pos a) (bG_pos b)
lemma bG_mi (a) : bG a = miR a (bG (2 * (a / 2))) := by
  have : ∀ a, bG a = miR a fun c => nEx (bPd (a / 2) c) c := fun _ => rfl
  rw [this, this, miR_even]; /-> ⊢ (miR a fun c => nEx (bPd (a / 2) c) c) = miR a fun c => nEx (bPd (2 * (a / 2) / 2) c) c -/ simp
lemma bG_odd (i) : bG (2 * i + 1) = miR 1 (bG (2 * i)) := by rw [bG_mi, miR_odd]; congr 3; /-> ⊢ (2 * i + 1) / 2 = i -/ omega
lemma miR11 (g) : miR 1 (miR 1 g) = g := (miR_miR _ _ _).trans (miR_even 1 g)

def bGS := gram_schmidt (n := bN) bg bC0 bC bX (fun p j => by simp only [ip_bg]; rfl) fun p j => by rw [bC]
lemma ph_on (h : Facts) {p q} (hp : p < bN) (hq : q < bN) : ip (ph p) (ph q) = if p = q then 1 else 0 := bGS.2 bN (bOk h).2.2 p hp q hq

def ad (i e : ℕ) : SS := bg (2 * i) + nSg e • bg (2 * i + 1)
lemma nSg_add (a b) : nSg (a + b) = nSg a * nSg b := by unfold nSg; split_ifs <;> first | omega | norm_num
lemma nSg_pm (a) : nSg a = 1 ∨ nSg a = -1 := by unfold nSg; split_ifs <;> simp
lemma nSg_eq {a b : ℕ} (h : a % 2 = b % 2) : nSg a = nSg b := by unfold nSg; rw [h]
lemma nSg_ne {a b : ℕ} (h : ¬a % 2 = b % 2) : nSg a = -nSg b := by unfold nSg; /-> ⊢ (if a % 2 = 0 then 1 else -1) = -if b % 2 = 0 then 1 else -1 -/ split_ifs <;> first | omega | norm_num
lemma ad_eq {a b : ℕ} (h : a % 2 = b % 2) (i) : ad i a = ad i b := by rw [ad, ad, nSg_eq h]
lemma ad_sum {c : ℕ → ℝ} {e} (h : ∀ i < bH, c (2 * i + 1) = nSg e * c (2 * i)) : ∑ a ∈ range bN, c a • bg a = ∑ i ∈ range bH, c (2 * i) • ad i e :=
  (sum_two _ _).trans (sum_congr rfl fun i k => by rw [h i (mem_range.1 k), ad]; /-> ⊢ c (2 * i) • bg (2 * i) + (nSg e * c (2 * i)) • bg (2 * i + 1) = c (2 * i) • (bg (2 * i) + nSg e • bg (2 * i + 1)) -/ module)

lemma ad_orth {k p : ℕ} (e : ¬k % 2 = p % 2) : ∀ i j, ip (ad i k) (ad j p) = 0 := fun i j => by
    --> ⊢ ip (ad i k) (ad j p) = 0
    have : ∀ a b, prR (miR 1 a) b 0 = prR a (miR 1 b) 0 := fun a b => by rw [← miR0 1 (prR _ b), ← miR_pr, miR11]
    simp only [ad, ipB.add, ipB.add', ipB.smul, ipB.smul', ip_bg, bG_odd, this, miR11, nSg_ne e]
    --> ⊢ prR (bG (2 * i)) (bG (2 * j)) 0 + nSg p * prR (bG (2 * i)) (miR 1 (bG (2 * j))) 0 + (-nSg p * prR (bG (2 * i)) (miR 1 (bG (2 * j))) 0 + -nSg p * (nSg p * prR (bG (2 * i)) (bG (2 * j)) 0)) = 0
    rcases nSg_pm p with h | h <;> rw [h] <;> ring

lemma ph_ad (p) : ph p = ∑ i ∈ range bH, bC p (2 * i) • ad i p := by
  have c0 : ∀ p, ∀ i < bH, bC0 p (2 * i + 1) = nSg p * bC0 p (2 * i) := fun p i _ => by
    --> i : ℕ;  x✝ : i < bH  ⊢ bC0 p (2 * i + 1) = nSg p * bC0 p (2 * i)
    simp only [bC0, mul_add, mul_one, nSg_add, show (2 * i + 1) / 2 = 2 * i / 2 by omega]; /-> ⊢ (nSg (p * (2 * i)) * nSg p * if p < bM then ∑ x ∈ range bQ, bT0 p x * bSp (2 * x + p % 2) (2 * i / 2) else bCd p (2 * i / 2)) = nSg p * (nSg (p * (2 * i)) * if p < bM then ∑ x ∈ range bQ, bT0 p x * bSp (2 * x + p % 2) (2 * i / 2) else bCd p (2 * i / 2)) -/ ring
  refine ad_sum (c := bC p) ?_
  --> ⊢ ∀ i < bH, bC p (2 * i + 1) = nSg p * bC p (2 * i)
  induction' p using Nat.strong_induction_on with p ih
  --> ih : ∀ m < p, ∀ i < bH, bC m (2 * i + 1) = nSg m * bC m (2 * i)
  intro i hi
  --> i : ℕ;  hi : i < bH
  rw [bC.eq_1 p (2 * i + 1), bC.eq_1 p (2 * i), ← mul_div_assoc, mul_sub, mul_sum]; congr 2
  --> ⊢ bX p (2 * i + 1) = nSg p * bX p (2 * i)
  · have : bN = 2 * bH := rfl
    rw [bX, bX, if_pos (by omega), if_pos (by omega), c0 p i hi]
  --> ⊢ ∑ k ∈ range p, bC k (bN + p) * bC k (2 * i + 1) = ∑ i_1 ∈ range p, nSg p * (bC i_1 (bN + p) * bC i_1 (2 * i))
  refine sum_congr rfl fun k hk => ?_
  --> k : ℕ;  hk : k ∈ range p  ⊢ bC k (bN + p) * bC k (2 * i + 1) = nSg p * (bC k (bN + p) * bC k (2 * i))
  have ih := ih k (mem_range.1 hk)
  --> ih : ∀ i < bH, bC k (2 * i + 1) = nSg k * bC k (2 * i)
  rw [ih i hi]
  --> ⊢ bC k (bN + p) * (nSg k * bC k (2 * i)) = nSg p * (bC k (bN + p) * bC k (2 * i))
  by_cases e : k % 2 = p % 2
  --> e : k % 2 = p % 2
  · rw [nSg_eq e]; /-> ⊢ bC k (bN + p) * (nSg p * bC k (2 * i)) = nSg p * (bC k (bN + p) * bC k (2 * i)) -/ ring
  --> e : ¬k % 2 = p % 2
  rw [bGS.1, ad_sum ih, ad_sum (c0 p), ipB.two]; /-> ⊢ (∑ j ∈ range bH, bC0 p (2 * j) * ∑ i ∈ range bH, bC k (2 * i) * ip (ad i k) (ad j p)) * (nSg k * bC k (2 * i)) = nSg p * ((∑ j ∈ range bH, bC0 p (2 * j) * ∑ i ∈ range bH, bC k (2 * i) * ip (ad i k) (ad j p)) * bC k (2 * i)) -/ simp [ad_orth e]

def Kf (x : Space) : ℝ := k0 + ∑ j ∈ range 10, kC j * nG (kT j) x
lemma kT_pos (j) : 0 < kT j := exp_pos _
lemma Kf_adm : Adm Kf := (Adm.const _).add (Adm.sum _ fun j _ => (Adm.nG (kT_pos j)).mul _)
lemma KB : Bil (I2 Kf) := Kf_adm.bil2 fun x y => by simp only [Kf, nG_comm _ x]
lemma nGB {t : ℝ} (h : 0 < t) : Bil (I2 (nG t)) := (Adm.nG h).bil2 (nG_comm t)
lemma I2n_gR {a b : ℕ → ℝ} (ha : 0 < a 1) (hb : 0 < b 1) {t : ℝ} (h : 0 < t) :
    I2 (nG t) (gR a) (gR b) = a 0 * b 0 * nG (t + (a 1 + b 1)) (ctr a - ctr b) := by
  rw [gR, gR, (nGB h).smul, (nGB h).smul', I2_nG ha hb _ _ h, mul_assoc]
lemma Adm.has {v} (h : Adm v) (f g : SS) : HasI (fun z : Space × Space => v (z.1 - z.2) * (f z.1 * g z.2)) (I2 v f g) := ⟨h.int2 f g, rfl⟩
def kerR (a b : ℕ → ℝ) : ℝ := iKer (a 0) (a 1) (a 2) (a 3) (a 4) (b 0) (b 1) (b 2) (b 3) (b 4)
lemma IK_gR {a b : ℕ → ℝ} (ha : 0 < a 1) (hb : 0 < b 1) : I2 Kf (gR a) (gR b) = kerR a b := by
  have : HasI (fun z : Space × Space => gR a z.1 * gR b z.2) _ := ⟨(gR a).integrable.mul_prod (gR b).integrable, integral_prod_mul (gR a) (gR b)⟩
  --> this : HasI (fun z => (gR a) z.1 * (gR b) z.2) ((∫ (x : Space), (gR a) x ∂volume) * ∫ (y : Space), (gR b) y ∂volume)
  refine (((this.mul k0).add (HasI.sum (s := range 10) fun j _ => ((Adm.nG (kT_pos j)).has (gR a) (gR b)).mul (kC j))).cg (fun z => ?_) ?_).2
  --> z : Space × Space
  --> ⊢ k0 * ((gR a) z.1 * (gR b) z.2) + ∑ i ∈ range 10, kC i * (nG (kT i) (z.1 - z.2) * ((gR a) z.1 * (gR b) z.2)) = Kf (z.1 - z.2) * ((gR a) z.1 * (gR b) z.2)
  · simp only [Kf, add_mul, sum_mul, mul_assoc]
  --> ⊢ k0 * ((∫ (x : Space), (gR a) x ∂volume) * ∫ (y : Space), (gR b) y ∂volume) + ∑ i ∈ range 10, kC i * I2 (nG (kT i)) (gR a) (gR b) = kerR a b
  · simp only [gR_apply ha, gR_apply hb, integral_const_mul, int_nG ha, int_nG hb, I2n_gR ha hb (kT_pos _), kerR, iKer, nD2_eq]
    --> ⊢ k0 * (a 0 * 1 * (b 0 * 1)) + ∑ x ∈ range 10, kC x * (a 0 * b 0 * nG (kT x + (a 1 + b 1)) (ctr a - ctr b)) = a 0 * b 0 * (k0 + ∑ x ∈ range 10, iW x * iOne (1 / (kT x + (a 1 + b 1))) (-‖ctr a - ctr b‖ ^ 2))
    rw [mul_add, mul_sum]; congr! 1
    --> ⊢ k0 * (a 0 * 1 * (b 0 * 1)) = a 0 * b 0 * k0
    · ring
    --> ⊢ … = ∑ i ∈ range 10, a 0 * b 0 * (iW i * iOne (1 / (kT i + (a 1 + b 1))) (-‖ctr a - ctr b‖ ^ 2))
    congr! 1 with j
    --> j : ℕ;  a✝ : j ∈ range 10
    --> ⊢ kC j * (a 0 * b 0 * nG (kT j + (a 1 + b 1)) (ctr a - ctr b)) = a 0 * b 0 * (iW j * iOne (1 / (kT j + (a 1 + b 1))) (-‖ctr a - ctr b‖ ^ 2))
    have : 0 < kT j + (a 1 + b 1) := by linarith [kT_pos j]
    generalize kT j + (a 1 + b 1) = s at this
    --> s : ℝ;  this : 0 < s
    --> ⊢ kC j * (a 0 * b 0 * nG s (ctr a - ctr b)) = a 0 * b 0 * (iW j * iOne (1 / s) (-‖ctr a - ctr b‖ ^ 2))
    simp only [nG, nd, iW, iOne, one_div, sqrt_inv, sqrt_mul pi_pos.le, ← div_eq_mul_inv]; /-> ⊢ kC j * (a 0 * b 0 * (rexp (-‖ctr a - ctr b‖ ^ 2 / s) / (π * s * (√π * √s)))) = a 0 * b 0 * (kC j / (π * √π) * (rexp (-‖ctr a - ctr b‖ ^ 2 / s) / s / √s)) -/ field_simp

lemma JJ_eq (i j k l a b c d) : I2 Kf (ml (ad i a) (ad j b)) (ml (ad k c) (ad l d)) =
    (1 + nSg a * nSg b * nSg c * nSg d) * ∑ e ∈ range 2, ∑ f ∈ range 2, ∑ g ∈ range 2, nSg b ^ e * nSg c ^ f * nSg d ^ g * iPrim (2 * i) (2 * j + e) (2 * k + f) (2 * l + g) := by
  have m : ∀ i j a b, ml (ad i a) (ad j b) = ml (bg (2 * i)) (bg (2 * j)) + nSg b • ml (bg (2 * i)) (bg (2 * j + 1)) +
      nSg a • ml (bg (2 * i + 1)) (bg (2 * j)) + (nSg a * nSg b) • ml (bg (2 * i + 1)) (bg (2 * j + 1)) := fun i j a b => by ext; simp [ad]; /-> x✝ : Space  ⊢ ((bg (2 * i)) x✝ + nSg a * (bg (2 * i + 1)) x✝) * ((bg (2 * j)) x✝ + nSg b * (bg (2 * j + 1)) x✝) = (bg (2 * i)) x✝ * (bg (2 * j)) x✝ + nSg b * ((bg (2 * i)) x✝ * (bg (2 * j + 1)) x✝) + nSg a * ((bg (2 * i + 1)) x✝ * (bg (2 * j)) x✝) + nSg a * nSg b * ((bg (2 * i + 1)) x✝ * (bg (2 * j + 1)) x✝) -/ ring
  have e1 : ∀ a b c d, iPrim a b c d = kerR (prR (bG a) (bG b)) (prR (bG c) (bG d)) := fun _ _ _ _ => rfl
  have e2 : ∀ a b c d, I2 Kf (ml (bg a) (bg b)) (ml (bg c) (bg d)) = iPrim a b c d := fun a b c d => by rw [ml_bg, ml_bg, IK_gR (bPP_pos _ _) (bPP_pos _ _)]; /-> ⊢ kerR (bPP a b) (bPP c d) = iPrim a b c d -/ rfl
  have e3 : ∀ a b c d, kerR (prR (miR 1 a) b) (prR c d) = kerR (prR a (miR 1 b)) (prR (miR 1 c) (miR 1 d)) := fun a b c d => by
    --> a b c d : ℕ → ℝ
    --> ⊢ kerR (prR (miR 1 a) b) (prR c d) = kerR (prR a (miR 1 b)) (prR (miR 1 c) (miR 1 d))
    conv_rhs => rw [← miR11 a, miR_pr, miR_pr]
    --> ⊢ kerR (prR (miR 1 a) b) (prR c d) = kerR (miR 1 (prR (miR 1 a) b)) (miR 1 (prR c d))
    simp only [kerR, iKer, nD2_eq, miR_d2, miR0, miR1]
  simp only [m, KB.add, KB.add', KB.smul, KB.smul', e2, e1, sum_range_succ, sum_range_zero, add_zero, bG_odd, e3, miR11]
  rcases nSg_pm b with h | h <;> rcases nSg_pm c with h' | h' <;> rcases nSg_pm d with h'' | h'' <;> rw [h, h', h''] <;> ring

def rho (x t u : ℕ) : SS := ml (ad (iI x) (t + u)) (ad (iJ x) u)
lemma i2_eq (w y v) : i2 w y v = I2 Kf (rho (w / 4) (w / 2 % 2) (w % 2)) (rho y (w / 2 % 2) v) := by
  have : ∀ x y t u v, y ≤ x → i1 x y t u v = I2 Kf (rho x t u) (rho y t v) := fun x y t u v h => by
    --> x t u : ℕ;  h : y ≤ x  ⊢ i1 x y t u v = I2 Kf (rho x t u) (rho y t v)
    have p : ∀ e a b, iPm e a b = a + nSg e * b := fun e a b => by unfold iPm nSg; /-> e : ℕ;  a b : ℝ  ⊢ (if e % 2 = 0 then a + b else a - b) = a + (if e % 2 = 0 then 1 else -1) * b -/ split_ifs <;> ring
    rw [rho, rho, JJ_eq, ← nSg_add, ← nSg_add, ← nSg_add, show nSg (t + u + u + (t + v) + v) = 1 from if_pos (by omega)]
    --> ⊢ i1 x y t u v = (1 + 1) * ∑ e ∈ range 2, ∑ f ∈ range 2, ∑ g ∈ range 2, nSg u ^ e * nSg (t + v) ^ f * nSg v ^ g * iPrim (2 * iI x) (2 * iJ x + e) (2 * iI y + f) (2 * iJ y + g)
    have q : ∀ e f g, e < 2 → f < 2 → g < 2 → i0 x y e f g = iPrim (2 * iI x) (2 * iJ x + e) (2 * iI y + f) (2 * iJ y + g) := fun e f g he hf hg => by
      --> e f g : ℕ;  he : e < 2;  hf : f < 2;  hg : g < 2
      --> ⊢ i0 x y e f g = iPrim (2 * iI x) (2 * iJ x + e) (2 * iI y + f) (2 * iJ y + g)
      have s1 : ∀ i e, e < 2 → bG (2 * i + e) 1 = bG (2 * i) 1 := fun i e k => by rw [bG_mi, miR1]; congr 2; /-> he : e✝ < 2;  i : ℕ;  k : e < 2  ⊢ (2 * i + e) / 2 = i -/ omega
      have s2 : ∀ a b, bPP a b 1 = bG a 1 * bG b 1 / (bG a 1 + bG b 1) := fun _ _ => rfl
      rw [i0, if_pos h, iEi]; refine ite_eq_right_iff.2 fun k => ?_
      --> k : iTx (x * (x + 1) / 2 + y) = x
      --> ⊢ iFast (x * (x + 1) / 2 + y) (bPP (2 * iI x) (2 * iJ x + e) 0) (bPP (2 * iI x) (2 * iJ x + e) 1) (bPP (2 * iI x) (2 * iJ x + e) 2) (bPP (2 * iI x) (2 * iJ x + e) 3) (bPP (2 * iI x) (2 * iJ x + e) 4) (bPP (2 * iI y + f) (2 * iJ y + g) 0) (bPP (2 * iI y + f) (2 * iJ y + g) 1) (bPP (2 * iI y + f) (2 * iJ y + g) 2) (bPP (2 * iI y + f) (2 * iJ y + g) 3) (bPP (2 * iI y + f) (2 * iJ y + g) 4) = …
      simp only [iFast, iPrim, iKer, iV, iU, iOne, k, Nat.add_sub_cancel_left, iS, s2, s1 _ _ he, s1 _ _ hf, s1 _ _ hg]
      congr 2; exact sum_congr rfl fun _ _ => (by intros; ring : ∀ a b c d : ℝ, a * b * c * d = a * (d * b * c)) _ _ _ _
    simp (disch := omega) only [i1, q, p, sum_range_succ, sum_range_zero]; ring
  unfold i2; split_ifs with h
  --> h : y ≤ w / 4
  --> ⊢ i1 (w / 4) y (w / 2 % 2) (w % 2) v = I2 Kf (rho (w / 4) (w / 2 % 2) (w % 2)) (rho y (w / 2 % 2) v)
  · exact this _ _ _ _ _ h
  --> h : ¬y ≤ w / 4
  --> ⊢ i1 y (w / 4) (w / 2 % 2) v (w % 2) = I2 Kf (rho (w / 4) (w / 2 % 2) (w % 2)) (rho y (w / 2 % 2) v)
  · rw [this _ _ _ _ _ (by omega), KB.symm]

lemma rho_ad (h : Facts) {k l} (hk : k < bH) (hl : l < bH) (r s) :
    ml (ad k r) (ad l s) = rho (iX k l) ((r + s) % 2) (if l ≤ k then s % 2 else ((r + s) % 2 + s) % 2) := by
  have : bN = 2 * bH := rfl
  unfold rho; split_ifs with e
  --> e : l ≤ k
  --> ⊢ ml (ad k r) (ad l s) = ml (ad (iI (iX k l)) ((r + s) % 2 + s % 2)) (ad (iJ (iX k l)) (s % 2))
  · obtain ⟨a, b, _⟩ := iOk h k (by omega) l (by omega)
    --> a : iI (iX k l) = k;  b : iJ (iX k l) = l;  right✝ : iX l k = iX k l
    rw [a, b]; /-> ⊢ ml (ad k r) (ad l s) = ml (ad k ((r + s) % 2 + s % 2)) (ad l (s % 2)) -/ congr 1 <;> exact ad_eq (by omega) _
  --> e : ¬l ≤ k
  --> ⊢ ml (ad k r) (ad l s) = ml (ad (iI (iX k l)) ((r + s) % 2 + ((r + s) % 2 + s) % 2)) (ad (iJ (iX k l)) (((r + s) % 2 + s) % 2))
  · obtain ⟨a, b, c⟩ := iOk h l (by omega) k (by omega)
    --> a : iI (iX l k) = l;  b : iJ (iX l k) = k;  c : iX k l = iX l k
    rw [c, a, b, ml_comm]; /-> ⊢ ml (ad l s) (ad k r) = ml (ad l ((r + s) % 2 + ((r + s) % 2 + s) % 2)) (ad k (((r + s) % 2 + s) % 2)) -/ congr 1 <;> exact ad_eq (by omega) _

lemma IK_odd (h : Facts) {p q r s} (e : ¬(p + q) % 2 = (r + s) % 2) : I2 Kf (ml (ph p) (ph q)) (ml (ph r) (ph s)) = 0 := by
  have : ∀ i j k l, I2 Kf (ml (ad i p) (ad j q)) (ml (ad k r) (ad l s)) = 0 := fun i j k l => by
    --> i j k l : ℕ  ⊢ I2 Kf (ml (ad i p) (ad j q)) (ml (ad k r) (ad l s)) = 0
    rw [JJ_eq, ← nSg_add, ← nSg_add, ← nSg_add, nSg, if_neg (by omega), add_neg_cancel, zero_mul]
  simp only [ph_ad, ml_lc, ml_lc', KB.lc, KB.lc', this, mul_zero, sum_const_zero]

def sps (s : ℕ) : SS := ∑ l ∈ range bK, bSe s l • ad (bSi s l) s
lemma bQ_eq : bQ = bM / 2 := rfl
lemma ph_sps (h : Facts) {p} (hp : p < bM) : ph p = ∑ k ∈ range bQ, bT p k • sps (2 * k + p % 2) := by
  have v : ∀ p, ∑ a ∈ range bN, bC0 p a • bg a = ∑ i ∈ range bH, bC0 p (2 * i) • ad i p := fun p => ad_sum fun i _ => by
    --> hp : p✝ < bM;  i : ℕ;  x✝ : i < bH  ⊢ bC0 p (2 * i + 1) = nSg p * bC0 p (2 * i)
    simp only [bC0, mul_add p, mul_one, nSg_add, show (2 * i + 1) / 2 = 2 * i / 2 by omega]; ring
  induction' p using Nat.strong_induction_on with p ih
  --> ih : ∀ m < p, m < bM → ph m = ∑ k ∈ range bQ, bT m k • sps (2 * k + m % 2)
  have d : bC p (bN + p) = √(bX p (bN + p) - ∑ k ∈ range p, bC k (bN + p) * bC k (bN + p)) := by rw [bC, div_sqrt]
  have e : ∑ a ∈ range bN, bC0 p a • bg a = ∑ k ∈ range bQ, bT0 p k • sps (2 * k + p % 2) := by
    have : ∀ i, nSg (p * (2 * i)) = 1 := fun i => if_pos (by rw [mul_left_comm]; /-> i : ℕ  ⊢ 2 * (p * i) % 2 = 0 -/ omega)
    rw [v]; simp only [bC0, this, if_pos hp, one_mul, sum_smul, mul_smul, Nat.mul_div_cancel_left _ two_pos]
    --> ⊢ ∑ x ∈ range bH, ∑ x_1 ∈ range bQ, bT0 p x_1 • bSp (2 * x_1 + p % 2) x • ad x p = …
    rw [sum_comm]; refine sum_congr rfl fun k hk => ?_
    --> k : ℕ;  hk : k ∈ range bQ
    --> ⊢ ∑ x ∈ range bH, bT0 p k • bSp (2 * k + p % 2) x • ad x p = bT0 p k • sps (2 * k + p % 2)
    rw [← smul_sum]; congr 1; simp only [bSp, sum_smul]; rw [sum_comm, sps]; refine sum_congr rfl fun l hl => ?_
    --> l : ℕ;  hl : l ∈ range bK
    --> ⊢ ∑ x ∈ range bH, (if bSi (2 * k + p % 2) l = x then bSe (2 * k + p % 2) l else 0) • ad x p = bSe (2 * k + p % 2) l • ad (bSi (2 * k + p % 2) l) (2 * k + p % 2)
    have := bSpOk h (2 * k + p % 2) (by have := bQ_eq; rw [mem_range] at hk; omega) l (mem_range.1 hl)
    --> this : bSi (2 * k + p % 2) l < bH
    simp only [ite_smul, zero_smul, sum_ite_eq, mem_range, this, if_true]; congr 1; /-> ⊢ ad (bSi (2 * k + p % 2) l) p = ad (bSi (2 * k + p % 2) l) (2 * k + p % 2) -/ exact ad_eq (by omega) _
  trans (bC p (bN + p))⁻¹ • (∑ a ∈ range bN, bC0 p a • bg a - ∑ k ∈ range p, bC k (bN + p) • ph k)
  --> ⊢ ph p = (bC p (bN + p))⁻¹ • (∑ a ∈ range bN, bC0 p a • bg a - ∑ k ∈ range p, bC k (bN + p) • ph k)
  · simp only [ph, smul_sum (s := range bN)]; rw [sum_comm, ← sum_sub_distrib, smul_sum]; refine sum_congr rfl fun a ha => ?_
    --> a : ℕ;  ha : a ∈ range bN
    --> ⊢ bC p a • bg a = (bC p (bN + p))⁻¹ • (bC0 p a • bg a - ∑ x ∈ range p, bC x (bN + p) • bC x a • bg a)
    rw [bC.eq_1 p a, ← d, bX, if_pos (mem_range.1 ha), div_eq_inv_mul]; /-> ⊢ ((bC p (bN + p))⁻¹ * (bC0 p a - ∑ k ∈ range p, bC k (bN + p) * bC k a)) • bg a = … -/ simp only [mul_smul, sub_smul, sum_smul]
  --> ⊢ (bC p (bN + p))⁻¹ • (∑ a ∈ range bN, bC0 p a • bg a - ∑ k ∈ range p, bC k (bN + p) • ph k) = …
  rw [e, sum_congr (s₁ := range p) rfl (g := fun k => ∑ l ∈ range bQ, bC k (bN + p) • bT k l • sps (2 * l + p % 2)) fun k hk => ?_]
  --> ⊢ (bC p (bN + p))⁻¹ • (∑ k ∈ range bQ, bT0 p k • sps (2 * k + p % 2) - ∑ k ∈ range p, ∑ l ∈ range bQ, bC k (bN + p) • bT k l • sps (2 * l + p % 2)) = …
  · rw [sum_comm, ← sum_sub_distrib, smul_sum]; refine sum_congr rfl fun l _ => ?_
    --> l : ℕ;  x✝ : l ∈ range bQ
    --> ⊢ (bC p (bN + p))⁻¹ • (bT0 p l • sps (2 * l + p % 2) - ∑ x ∈ range p, bC x (bN + p) • bT x l • sps (2 * l + p % 2)) = bT p l • sps (2 * l + p % 2)
    rw [bT.eq_1 p l, div_eq_inv_mul]; /-> ⊢ … = ((bC p (bN + p))⁻¹ * (bT0 p l - ∑ k ∈ range p, bC k (bN + p) * bT k l)) • sps (2 * l + p % 2) -/ simp only [mul_smul, sub_smul, sum_smul]
  --> k : ℕ;  hk : k ∈ range p
  --> ⊢ bC k (bN + p) • ph k = ∑ l ∈ range bQ, bC k (bN + p) • bT k l • sps (2 * l + p % 2)
  rw [mem_range] at hk; rw [← smul_sum]
  --> hk : k < p  ⊢ bC k (bN + p) • ph k = bC k (bN + p) • ∑ x ∈ range bQ, bT k x • sps (2 * x + p % 2)
  by_cases e : k % 2 = p % 2
  --> e : k % 2 = p % 2
  · rw [ih k hk (by omega), e]
  --> e : ¬k % 2 = p % 2
  rw [show bC k (bN + p) = 0 by rw [bGS.1, ← ph, ph_ad, v, ipB.two]; simp [ad_orth e]]; /-> ⊢ 0 • ph k = 0 • ∑ x ∈ range bQ, bT k x • sps (2 * x + p % 2) -/ simp

def prs (f : ℕ → SS) (x : ℕ) : SS := ml (f (iI x)) (f (iJ x))
lemma iX_ok (h : Facts) {p r} (hp : p < bM) (hr : r < bM) :
    (∀ f, prs f (iX p r) = ml (f p) (f r)) ∧ iI (iX p r) = max p r ∧ iJ (iX p r) = min p r := by
  have := (bOk h).1
  --> this : bM ≤ bN
  rcases le_total r p with e | e
  --> e : r ≤ p
  · obtain ⟨a, b, _⟩ := iOk h p (by omega) r (by omega); /-> a : iI (iX p r) = p;  b : iJ (iX p r) = r;  right✝ : iX r p = iX p r -/ simp [prs, a, b, e]
  --> e : p ≤ r
  · obtain ⟨a, b, c⟩ := iOk h r (by omega) p (by omega); /-> a : iI (iX r p) = r;  b : iJ (iX r p) = p;  c : iX p r = iX r p -/ simp [prs, c, a, b, e, ml_comm]

lemma j0_eq (h : Facts) {x y} (hx : iJ x ≤ iI x ∧ iI x < bM) (hy : iJ y ≤ iI y ∧ iI y < bM) (e : (iI x + iJ x) % 2 = (iI y + iJ y) % 2) :
    j0 x y = I2 Kf (prs sps x) (prs sps y) := by
  have tr : ∀ {r s}, r < bM → s < bM → ml (sps r) (sps s) = ∑ k ∈ range bK, bSe r k • ∑ l ∈ range bK, bSe s l •
      rho (iX (bSi r k) (bSi s l)) ((r + s) % 2) (if bSi s l ≤ bSi r k then s % 2 else ((r + s) % 2 + s) % 2) := fun hr hs => by
    --> hr : r✝ < bM;  hs : s✝ < bM
    --> ⊢ ml (sps r✝) (sps s✝) = ∑ k ∈ range bK, bSe r✝ k • ∑ l ∈ range bK, bSe s✝ l • rho (iX (bSi r✝ k) (bSi s✝ l)) ((r✝ + s✝) % 2) (if bSi s✝ l ≤ bSi r✝ k then s✝ % 2 else ((r✝ + s✝) % 2 + s✝) % 2)
    rw [sps, ml_lc]; simp only [sps, ml_lc']
    --> ⊢ ∑ x ∈ range bK, bSe r✝ x • ∑ i ∈ range bK, bSe s✝ i • ml (ad (bSi r✝ x) r✝) (ad (bSi s✝ i) s✝) = …
    congr! 4 with k hk l hl; /-> k : ℕ;  hk : k ∈ range bK;  l : ℕ;  hl : l ∈ range bK  ⊢ ml (ad (bSi r✝ k) r✝) (ad (bSi s✝ l) s✝) = … -/ exact rho_ad h (bSpOk h _ hr k (mem_range.1 hk)) (bSpOk h _ hs l (mem_range.1 hl)) _ _
  have b : ∀ {x y}, iJ x ≤ iI x ∧ iI x < bM → iJ y ≤ iI y ∧ iI y < bM → (iI x + iJ x) % 2 = (iI y + iJ y) % 2 → iJ x ≤ iI y →
      i6 y x = I2 Kf (prs sps x) (prs sps y) := by
    intro x y hx hy e k
    --> hx✝ : iJ x✝ ≤ iI x✝ ∧ iI x✝ < bM;  hy✝ : iJ y✝ ≤ iI y✝ ∧ iI y✝ < bM
    --> e✝ : (iI x✝ + iJ x✝) % 2 = (iI y✝ + iJ y✝) % 2;  k : iJ x ≤ iI y
    have a : ∀ x u, u < 2 → i4 y x u = I2 Kf (rho x ((iI y + iJ y) % 2) u) (prs sps y) := fun x u hu => by
      --> hx✝ : iJ x✝¹ ≤ iI x✝¹ ∧ iI x✝¹ < bM;  e✝ : (iI x✝¹ + iJ x✝¹) % 2 = (iI y✝ + iJ y✝) % 2
      --> hx : iJ x✝ ≤ iI x✝ ∧ iI x✝ < bM;  e : (iI x✝ + iJ x✝) % 2 = (iI y + iJ y) % 2;  k : iJ x✝ ≤ iI y
      --> u : ℕ;  hu : u < 2  ⊢ i4 y x u = I2 Kf (rho x ((iI y + iJ y) % 2) u) (prs sps y)
      simp only [i4, i4f, i3, i2_eq, prs, tr hy.2 (hy.1.trans_lt hy.2), KB.lc']
      rw [show (4 * x + 2 * ((iI y + iJ y) % 2) + u) / 4 = x by omega, show (4 * x + 2 * ((iI y + iJ y) % 2) + u) / 2 % 2 = (iI y + iJ y) % 2 by omega,
        show (4 * x + 2 * ((iI y + iJ y) % 2) + u) % 2 = u by omega]
    rw [i6, i6f, if_pos ⟨e, k⟩, prs, tr hx.2 (hx.1.trans_lt hx.2)]
    --> ⊢ ∑ i ∈ range bK, bSe (iI x) i * i5 y (iJ x) (bSi (iI x) i) = I2 Kf (∑ k ∈ range bK, bSe (iI x) k • ∑ l ∈ range bK, bSe (iJ x) l • rho (iX (bSi (iI x) k) (bSi (iJ x) l)) ((iI x + iJ x) % 2) (if bSi (iJ x) l ≤ bSi (iI x) k then iJ x % 2 else ((iI x + iJ x) % 2 + iJ x) % 2)) (prs sps y)
    simp only [KB.lc, i5, if_pos k, i5f, e]; congr! 4; exact a _ _ (by split_ifs <;> omega)
  unfold j0; split_ifs with k
  --> k : iJ x ≤ iI y  ⊢ i6 y x = I2 Kf (prs sps x) (prs sps y)
  exacts [b hx hy e k, (b hy hx e.symm (by omega)).trans (KB.symm _ _)]

lemma iR_eq (h : Facts) {p q r s} (hp : p < bM) (hq : q < bM) (hr : r < bM) (hs : s < bM) :
    iR p q r s = I2 Kf (ml (ph p) (ph r)) (ml (ph q) (ph s)) := by
  have := bQ_eq
  --> this : bQ = bM / 2
  have st : ∀ (A : ℕ → ℝ) (ρ : SS) (t : ℕ), (∀ y, iJ y ≤ iI y ∧ iI y < bM → t % 2 = (iI y + iJ y) % 2 → A y = I2 Kf ρ (prs sps y)) →
      ∀ y, iJ y ≤ iI y ∧ iI y < bM → (iI y + iJ y) % 2 = t % 2 →
      ∑ k ∈ range bQ, bT (iI y) k * ∑ l ∈ range bQ, bT (iJ y) l * A (iX (2 * k + (t + iJ y) % 2) (2 * l + iJ y % 2)) = I2 Kf ρ (prs ph y) := by
    intro A ρ t H y hy e
    --> A : ℕ → ℝ;  ρ : SS;  t : ℕ
    --> H : ∀ (y : ℕ), iJ y ≤ iI y ∧ iI y < bM → t % 2 = (iI y + iJ y) % 2 → A y = I2 Kf ρ (prs sps y);  y : ℕ
    --> hy : iJ y ≤ iI y ∧ iI y < bM;  e : (iI y + iJ y) % 2 = t % 2
    rw [prs, ph_sps h hy.2, ph_sps h (hy.1.trans_lt hy.2), ml_lc, show (t + iJ y) % 2 = iI y % 2 by omega]; simp only [ml_lc', KB.lc']
    --> ⊢ ∑ k ∈ range bQ, bT (iI y) k * ∑ l ∈ range bQ, bT (iJ y) l * A (iX (2 * k + iI y % 2) (2 * l + iJ y % 2)) = ∑ x ∈ range bQ, bT (iI y) x * ∑ i ∈ range bQ, bT (iJ y) i * I2 Kf ρ (ml (sps (2 * x + iI y % 2)) (sps (2 * i + iJ y % 2)))
    congr! 4 with k hk l hl; rw [mem_range] at hk hl
    --> k : ℕ;  hk : k < bQ;  l : ℕ;  hl : l < bQ
    --> ⊢ A (iX (2 * k + iI y % 2) (2 * l + iJ y % 2)) = I2 Kf ρ (ml (sps (2 * k + iI y % 2)) (sps (2 * l + iJ y % 2)))
    obtain ⟨a, b⟩ := iX_ok h (p := 2 * k + iI y % 2) (r := 2 * l + iJ y % 2) (by omega) (by omega)
    --> a : ∀ (f : ℕ → SS), prs f (iX (2 * k + iI y % 2) (2 * l + iJ y % 2)) = ml (f (2 * k + iI y % 2)) (f (2 * l + iJ y % 2))
    --> b : iI (iX (2 * k + iI y % 2) (2 * l + iJ y % 2)) = max (2 * k + iI y % 2) (2 * l + iJ y % 2) ∧ iJ (iX (2 * k + iI y % 2) (2 * l + iJ y % 2)) = min (2 * k + iI y % 2) (2 * l + iJ y % 2)
    rw [H _ (by omega) (by omega), a]
  obtain ⟨a, b⟩ := iX_ok h hp hr
  --> a : ∀ (f : ℕ → SS), prs f (iX p r) = ml (f p) (f r)
  --> b : iI (iX p r) = max p r ∧ iJ (iX p r) = min p r
  obtain ⟨c, d⟩ := iX_ok h hq hs
  --> c : ∀ (f : ℕ → SS), prs f (iX q s) = ml (f q) (f s)
  --> d : iI (iX q s) = max q s ∧ iJ (iX q s) = min q s
  rw [iR, j4, j4f]; split_ifs with e; swap
  --> e : ¬(iI (iX q s) + iJ (iX q s)) % 2 = (iI (iX p r) + iJ (iX p r)) % 2
  --> ⊢ 0 = I2 Kf (ml (ph p) (ph r)) (ml (ph q) (ph s))
  · exact (IK_odd h (by omega)).symm
  --> e : (iI (iX q s) + iJ (iX q s)) % 2 = (iI (iX p r) + iJ (iX p r)) % 2
  --> ⊢ ∑ k ∈ range bQ, bT (iI (iX q s)) k * j3 (iX p r) (iJ (iX q s)) k = I2 Kf (ml (ph p) (ph r)) (ml (ph q) (ph s))
  rw [← a, ← c]
  --> ⊢ ∑ k ∈ range bQ, bT (iI (iX q s)) k * j3 (iX p r) (iJ (iX q s)) k = I2 Kf (prs ph (iX p r)) (prs ph (iX q s))
  refine st (j2 (iX p r)) _ _ (fun y hy k => ?_) _ (by omega) e
  --> y : ℕ;  hy : iJ y ≤ iI y ∧ iI y < bM;  k : (iI (iX p r) + iJ (iX p r)) % 2 = (iI y + iJ y) % 2
  --> ⊢ j2 (iX p r) y = I2 Kf (prs ph (iX p r)) (prs sps y)
  rw [j2, j2f, if_pos k, KB.symm]
  --> ⊢ ∑ k ∈ range bQ, bT (iI (iX p r)) k * j1 y (iJ (iX p r)) k = I2 Kf (prs sps y) (prs ph (iX p r))
  exact st (j0 y) _ _ (fun x hx l => j0_eq h hy hx l) _ (by omega) k

/-! The kernels -/

lemma ex_cell (r : ℕ → ℝ) (x : ℝ) (h0 : r 0 ≤ x) : ∀ n, x < r n → ∃ i < n, r i ≤ x ∧ x ≤ r (i + 1)
  | 0, h => absurd h0 h.not_ge
  | n + 1, h => (le_or_gt (r n) x).elim (fun k => ⟨n, by omega, k, h.le⟩) fun k => (ex_cell r x h0 n k).imp fun i h => ⟨by omega, h.2⟩

def wf (x : Space) : ℝ := ∑ m ∈ range 6, wC m * nG (wT m) x
lemma wT_pos (m) : 0 < wT m := exp_pos _
lemma wA_pos (m) : 0 < wA m := mul_pos (exp_pos _) (nd_pos (wT_pos m) _)
lemma amp (c s : ℝ) (x : Space) : c * nG s x = c * nNd s 0 * exp (-‖x‖ ^ 2 / s) := by rw [nG, nd_eq, nNd_eq, mul_assoc]
lemma wf_eq (x) : wf x = kW (‖x‖ ^ 2) := by simp only [wf, amp]; /-> ⊢ ∑ x_1 ∈ range 6, wC x_1 * nNd (wT x_1) 0 * rexp (-‖x‖ ^ 2 / wT x_1) = kW (‖x‖ ^ 2) -/ rfl
lemma dec {c s a b : ℝ} (hc : 0 ≤ c) (hs : 0 < s) (h : a ≤ b) : c * exp (-b / s) ≤ c * exp (-a / s) := by gcongr
lemma kW_anti {a b : ℝ} (h : a ≤ b) : kW b ≤ kW a := sum_le_sum fun m _ => dec (wA_pos m).le (wT_pos m) h

lemma K_ok (h : Facts) (x : Space) (hx : x ≠ 0) : 0 < Kf x ∧ 1 ≤ Kf x * (1 / ‖x‖ + kV - wf x) := by
  obtain ⟨h0, h1, h2, h3⟩ := kOk h
  --> h0 : rG 2 0 ≤ 0;  h1 : 0 ≤ kEnd
  --> h2 : 1 ≤ max 0 (k0 + ∑ j ∈ range 10, min 0 (kA j * rexp (-kEnd ^ 2 / kT j))) * (kV - kW (kEnd ^ 2))
  --> h3 : ∀ i < rN 2, 0 ≤ rG 2 i ∧ 1 ≤ kTest (rG 2 i) (rG 2 (i + 1))
  have fin : ∀ {a b c d : ℝ}, 1 ≤ max 0 a * b → a ≤ c → b ≤ d → 0 < c ∧ 1 ≤ c * d := by
    intro a b c d h k l
    --> a b c d : ℝ;  h : 1 ≤ max 0 a * b;  k : a ≤ c;  l : b ≤ d
    rcases le_or_gt a 0 with p | p
    --> p : a ≤ 0
    · rw [max_eq_left p] at h; /-> h : 1 ≤ 0 * b -/ linarith
    --> p : 0 < a
    · rw [max_eq_right p.le] at h
      --> h : 1 ≤ a * b
      have : 0 < b := by nlinarith
      constructor <;> nlinarith
  have e : Kf x = k0 + ∑ j ∈ range 10, kA j * exp (-‖x‖ ^ 2 / kT j) := by simp only [Kf, amp]; /-> ⊢ k0 + ∑ x_1 ∈ range 10, kC x_1 * nNd (kT x_1) 0 * rexp (-‖x‖ ^ 2 / kT x_1) = … -/ rfl
  rw [e, wf_eq]
  --> ⊢ 0 < k0 + ∑ j ∈ range 10, kA j * rexp (-‖x‖ ^ 2 / kT j) ∧ 1 ≤ (k0 + ∑ j ∈ range 10, kA j * rexp (-‖x‖ ^ 2 / kT j)) * (1 / ‖x‖ + kV - kW (‖x‖ ^ 2))
  have r0 := norm_pos_iff.2 hx
  --> r0 : 0 < ‖x‖
  generalize ‖x‖ = r at r0
  --> r : ℝ;  r0 : 0 < r
  --> ⊢ 0 < k0 + ∑ j ∈ range 10, kA j * rexp (-r ^ 2 / kT j) ∧ 1 ≤ (k0 + ∑ j ∈ range 10, kA j * rexp (-r ^ 2 / kT j)) * (1 / r + kV - kW (r ^ 2))
  rcases le_or_gt kEnd r with k | k
  --> k : kEnd ≤ r
  · have k2 : kEnd ^ 2 ≤ r ^ 2 := by gcongr
    refine fin h2 (add_le_add le_rfl (sum_le_sum fun j _ => ?_)) (by linarith [kW_anti k2, one_div_pos.2 r0])
    --> j : ℕ;  x✝ : j ∈ range 10  ⊢ min 0 (kA j * rexp (-kEnd ^ 2 / kT j)) ≤ kA j * rexp (-r ^ 2 / kT j)
    rcases le_total 0 (kA j) with p | p
    --> p : 0 ≤ kA j
    · exact min_le_of_left_le (by positivity)
    --> p : kA j ≤ 0
    · exact min_le_of_right_le (by linarith [dec (neg_nonneg.2 p) (kT_pos j) k2])
  --> k : r < kEnd
  obtain ⟨i, hi, a, b⟩ := ex_cell (rG 2) r (by linarith) _ k
  --> i : ℕ;  hi : i < rN 2;  a : rG 2 i ≤ r;  b : r ≤ rG 2 (i + 1)
  obtain ⟨p, t⟩ := h3 i hi
  --> p : 0 ≤ rG 2 i;  t : 1 ≤ kTest (rG 2 i) (rG 2 (i + 1))
  have a2 : rG 2 i ^ 2 ≤ r ^ 2 := by gcongr
  have b2 : r ^ 2 ≤ rG 2 (i + 1) ^ 2 := by gcongr
  refine fin t (add_le_add le_rfl ?_) (by linarith [kW_anti a2, one_div_le_one_div_of_le r0 b])
  --> ⊢ min (∑ j ∈ range 10, kA j * rexp (-rG 2 i ^ 2 / kT j)) (∑ j ∈ range 10, min (kA j * rexp (-rG 2 (i + 1) ^ 2 / kT j)) (kA j * (rexp (-rG 2 i ^ 2 / kT j) * (1 - (rG 2 (i + 1) ^ 2 - rG 2 i ^ 2) / kT j)))) ≤ …
  obtain ⟨u, v, u0, v0, uv, hr⟩ := (Convex.mem_Icc (a2.trans b2)).1 ⟨a2, b2⟩
  --> u v : ℝ;  u0 : 0 ≤ u;  v0 : 0 ≤ v;  uv : u + v = 1
  --> hr : u * rG 2 i ^ 2 + v * rG 2 (i + 1) ^ 2 = r ^ 2
  refine (Convex.min_le_combo _ _ u0 v0 uv).trans ?_
  --> ⊢ u • ∑ j ∈ range 10, kA j * rexp (-rG 2 i ^ 2 / kT j) + v • ∑ j ∈ range 10, … ≤ …
  simp only [smul_eq_mul, mul_sum, ← sum_add_distrib]; refine sum_le_sum fun j _ => ?_
  --> j : ℕ;  x✝ : j ∈ range 10
  --> ⊢ u * (kA j * rexp (-rG 2 i ^ 2 / kT j)) + v * … ≤ kA j * rexp (-r ^ 2 / kT j)
  rw [← hr]; generalize rG 2 i ^ 2 = A; generalize rG 2 (i + 1) ^ 2 = B
  --> A B : ℝ
  --> ⊢ u * (kA j * rexp (-A / kT j)) + v * min (kA j * rexp (-B / kT j)) (kA j * (rexp (-A / kT j) * (1 - (B - A) / kT j))) ≤ kA j * rexp (-(u * A + v * B) / kT j)
  rcases le_total 0 (kA j) with p | p
  --> p : 0 ≤ kA j
  · grw [min_le_right]
    --> ⊢ u * (kA j * rexp (-A / kT j)) + v * … ≤ …
    obtain rfl : u = 1 - v := by linarith
    --> ⊢ (1 - v) * (kA j * rexp (-A / kT j)) + … ≤ kA j * rexp (-((1 - v) * A + v * B) / kT j)
    rw [show -((1 - v) * A + v * B) / kT j = -A / kT j + -(v * ((B - A) / kT j)) by ring, exp_add]
    --> ⊢ … ≤ kA j * (rexp (-A / kT j) * rexp (-(v * ((B - A) / kT j))))
    linarith [mul_le_mul_of_nonneg_left (add_one_le_exp (-(v * ((B - A) / kT j)))) (mul_nonneg p (exp_pos (-A / kT j)).le)]
  --> p : kA j ≤ 0
  · grw [min_le_left]
    --> ⊢ u * (kA j * rexp (-A / kT j)) + v * (kA j * rexp (-B / kT j)) ≤ kA j * rexp (-(u * A + v * B) / kT j)
    have := convexOn_exp.2 (Set.mem_univ (-A / kT j)) (Set.mem_univ (-B / kT j)) u0 v0 uv
    --> this : rexp (u • (-A / kT j) + v • (-B / kT j)) ≤ u • rexp (-A / kT j) + v • rexp (-B / kT j)
    simp only [smul_eq_mul] at this
    --> this : rexp (u * (-A / kT j) + v * (-B / kT j)) ≤ u * rexp (-A / kT j) + v * rexp (-B / kT j)
    rw [show -(u * A + v * B) / kT j = u * (-A / kT j) + v * (-B / kT j) by ring]; /-> ⊢ … ≤ kA j * rexp (u * (-A / kT j) + v * (-B / kT j)) -/ nlinarith

lemma vS_pos (z m) : 0 < vS z m := exp_pos _
lemma inv_le (h : Facts) {z} (hz : z < 2) (y : Space) : 1 / ‖y‖ ≤ vK + ∑ m ∈ range 5, wC (m + 1) * nG (wT (m + 1)) y +
    ∑ m ∈ range (6 + vNe z), vC z m * nG (vS z m) y + dlt (vR ^ 2) y := by
  obtain ⟨k0, r0, H⟩ := vOk h
  --> k0 : 0 < vK;  r0 : 0 < vR
  --> H : ∀ z < 2, rG z 0 ≤ vR ∧ 1 ≤ rG z (rN z) * vK ∧ ∀ i < rN z, 1 ≤ rG z i * vU z (rG z (i + 1) ^ 2)
  obtain ⟨h0, h1, h2⟩ := H z hz
  --> h0 : rG z 0 ≤ vR;  h1 : 1 ≤ rG z (rN z) * vK;  h2 : ∀ i < rN z, 1 ≤ rG z i * vU z (rG z (i + 1) ^ 2)
  simp only [amp]; change _ ≤ vU z (‖y‖ ^ 2) + _
  --> ⊢ 1 / ‖y‖ ≤ vU z (‖y‖ ^ 2) + dlt (vR ^ 2) y
  have ap : ∀ m, 0 < vA z m := fun m => mul_pos (exp_pos _) (nd_pos (vS_pos z m) _)
  have lo : ∀ s, vK ≤ vU z s := fun s => le_add_of_le_of_nonneg (le_add_of_nonneg_right (sum_nonneg fun m _ => (mul_pos (wA_pos _) (exp_pos _)).le))
    (sum_nonneg fun m _ => (mul_pos (ap _) (exp_pos _)).le)
  have y0 := norm_nonneg y
  --> y0 : 0 ≤ ‖y‖
  unfold dlt; generalize ‖y‖ = r at y0
  --> r : ℝ;  y0 : 0 ≤ r  ⊢ 1 / r ≤ vU z (r ^ 2) + if r ^ 2 ≤ vR ^ 2 then 1 / r else 0
  split_ifs with c
  --> c : r ^ 2 ≤ vR ^ 2  ⊢ 1 / r ≤ vU z (r ^ 2) + 1 / r
  · linarith [lo (r ^ 2)]
  --> c : ¬r ^ 2 ≤ vR ^ 2  ⊢ 1 / r ≤ vU z (r ^ 2) + 0
  have c : vR < r := by nlinarith
  rw [add_zero, div_le_iff₀ (by linarith)]
  --> ⊢ 1 ≤ vU z (r ^ 2) * r
  rcases le_or_gt (rG z (rN z)) r with k | k
  --> k : rG z (rN z) ≤ r
  · nlinarith [lo (r ^ 2)]
  --> k : r < rG z (rN z)
  obtain ⟨i, hi, a, b⟩ := ex_cell (rG z) r (by linarith) _ k
  --> i : ℕ;  hi : i < rN z;  a : rG z i ≤ r;  b : r ≤ rG z (i + 1)
  have b2 : r ^ 2 ≤ rG z (i + 1) ^ 2 := by gcongr
  have : vU z (rG z (i + 1) ^ 2) ≤ vU z (r ^ 2) := add_le_add (add_le_add le_rfl (sum_le_sum fun m _ => dec (wA_pos _).le (wT_pos _) b2))
    (sum_le_sum fun m _ => dec (ap _).le (vS_pos _ _) b2)
  nlinarith [h2 i hi, k0.trans_le (lo (rG z (i + 1) ^ 2))]

def sy (g : ℕ → ℝ) : SS := gR g + gR (miR 1 g)
def mir (x : Space) : Space := !₂[-x 0, -x 1, x 2]
lemma gR_mir {g : ℕ → ℝ} (h : 0 < g 1) (x) : gR (miR 1 g) x = gR g (mir x) := by
  rw [gR_apply h, gR_apply (by rwa [miR1]), miR0, miR1, nG, nG]; congr 2
  --> ⊢ ‖x - ctr (miR 1 g)‖ ^ 2 = ‖mir x - ctr g‖ ^ 2
  simp [nsq, mir, ctr, miR, nMi]; /-> ⊢ (x.ofLp 0 + g 2) ^ 2 + (x.ofLp 1 + g 3) ^ 2 = (-x.ofLp 0 - g 2) ^ 2 + (-x.ofLp 1 - g 3) ^ 2 -/ ring
lemma mir_mir (x) : mir (mir x) = x := by ext k; fin_cases k <;> simp [mir]
lemma sy_mir {g : ℕ → ℝ} (h : 0 < g 1) (x) : sy g (mir x) = sy g x := by simp [sy, gR_mir h, mir_mir, add_comm]
lemma sum_sy (n) (G : ℕ → ℕ → ℝ) : ∑ j ∈ range (2 * n), gR (miR j (G (j / 2))) = ∑ i ∈ range n, sy (G i) := by
  rw [sum_two]; congr! 1 with i
  --> i : ℕ;  a✝ : i ∈ range n
  --> ⊢ gR (miR (2 * i) (G (2 * i / 2))) + gR (miR (2 * i + 1) (G ((2 * i + 1) / 2))) = sy (G i)
  rw [miR_even, miR_odd, show 2 * i / 2 = i by omega, show (2 * i + 1) / 2 = i by omega, sy]
lemma gR_sc (a : ℝ) (g : ℕ → ℝ) : gR (fun c => (if c = 0 then a else 1) * g c) = a • gR g := by simp [gR, ctr, mul_smul]
lemma gR_msc (e) (a : ℝ) (g : ℕ → ℝ) : gR (miR e fun c => (if c = 0 then a else 1) * g c) = a • gR (miR e g) := by simp [gR, ctr, mul_smul, miR, nMi]

def UE : SS := ∑ j ∈ range vN, gR (vE j)
def tt (j : ℕ) : SS := gR (miR j (vRad (j / 2 % 4) (j / 2 / 4)))
lemma vRad_pos (i m) : 0 < vRad i m 1 := exp_pos _
lemma vMf_pos (i) : 0 < vMf i 1 := add_pos (wT_pos 0) (exp_pos _)
lemma vE_pos (j) : 0 < vE j 1 := by
  unfold vE vEH; /-> ⊢ 0 < if j < 2 * vH then nMi j (if j / 2 < 3 then vMf (j / 2) 1 else vRad ((j / 2 - 3) % 3) (6 + (j / 2 - 3) / 3) 1) 1 else (if 1 = 0 then 2 else 1) * vRad 3 (6 + (j - 2 * vH)) 1 -/ split_ifs <;> first | omega | simp [nMi, vRad_pos, vMf_pos]
lemma UE_eq : UE = ∑ i ∈ range 3, sy (vMf i) + ∑ i ∈ range 4, ∑ m ∈ range (vNe (i / 3)), sy (vRad i (6 + m)) := by
  rw [UE, vN, sum_range_add, sum_range_succ _ 3, ← add_assoc]; congr 1
  --> ⊢ ∑ x ∈ range (2 * vH), gR (vE x) = ∑ i ∈ range 3, sy (vMf i) + ∑ x ∈ range 3, ∑ m ∈ range (vNe (x / 3)), sy (vRad x (6 + m))
  · rw [sum_congr rfl (f := fun j => gR (vE j)) (g := fun j => gR (miR j (vEH (j / 2)))) fun j h => congrArg gR (funext fun c => if_pos (mem_range.1 h)), sum_sy, vH, sum_range_add]
    --> ⊢ ∑ x ∈ range 3, sy (vEH x) + ∑ x ∈ range (3 * vNe 0), sy (vEH (3 + x)) = …
    congr 1
    --> ⊢ ∑ x ∈ range (3 * vNe 0), sy (vEH (3 + x)) = ∑ x ∈ range 3, ∑ m ∈ range (vNe (x / 3)), sy (vRad x (6 + m))
    rw [sum_blk, sum_comm]; refine sum_congr rfl fun i h => ?_
    --> i : ℕ;  h : i ∈ range 3
    --> ⊢ ∑ x ∈ range (vNe 0), sy (vEH (3 + (3 * x + i))) = ∑ m ∈ range (vNe (i / 3)), sy (vRad i (6 + m))
    rw [mem_range] at h; rw [Nat.div_eq_of_lt h]; congr! 2 with m; funext c
    --> h : i < 3;  m : ℕ;  a✝ : m ∈ range (vNe 0);  c : ℕ  ⊢ vEH (3 + (3 * m + i)) c = vRad i (6 + m) c
    rw [vEH, if_neg (by omega)]; /-> ⊢ vRad ((3 + (3 * m + i) - 3) % 3) (6 + (3 + (3 * m + i) - 3) / 3) c = vRad i (6 + m) c -/ congr 1 <;> omega
  --> ⊢ ∑ x ∈ range (vNe 1), gR (vE (2 * vH + x)) = ∑ m ∈ range (vNe (3 / 3)), sy (vRad 3 (6 + m))
  · refine sum_congr rfl fun m _ => ?_
    --> m : ℕ;  x✝ : m ∈ range (vNe (3 / 3))  ⊢ gR (vE (2 * vH + m)) = sy (vRad 3 (6 + m))
    have : vE (2 * vH + m) = fun c => (if c = 0 then 2 else 1) * vRad 3 (6 + m) c := by funext c; /-> c : ℕ  ⊢ vE (2 * vH + m) c = (if c = 0 then 2 else 1) * vRad 3 (6 + m) c -/ rw [vE, if_neg (by omega), Nat.add_sub_cancel_left]
    rw [this, gR_sc, two_smul, sy]; congr 1; /-> ⊢ gR (vRad 3 (6 + m)) = gR (miR 1 (vRad 3 (6 + m))) -/ simp [gR, ctr, miR, nMi, vRad, nNH]
lemma UE_mir (x) : UE (mir x) = UE x := by simp [UE_eq, sy_mir (vMf_pos _), sy_mir (vRad_pos _ _)]

def smr (m : ℕ) (g : ℕ → ℝ) : ℕ → ℝ := fun c => if c = 0 then g 0 * wC m else if c = 1 then wT m + g 1 else g c
lemma smr_apply (m) {g : ℕ → ℝ} (h : 0 ≤ g 1) (x) : gR (smr m g) x = g 0 * (wC m * nG (wT m + g 1) (x - ctr g)) :=
  (gR_apply (add_pos_of_pos_of_nonneg (wT_pos m) h) x).trans (mul_assoc _ _ _)
def Wf : SS := ∑ j ∈ range 46, gR (smr (mK j) (mL j))

lemma Un_le (h : Facts) (x) : Un x ≤ Wf x + 10 * vK + UE x + ∑ j ∈ range 48, tt j x + ∑ i ∈ range 8, nNu i 0 * dlt (vR ^ 2) (x - ctr (nNu i)) := by
  have rd : ∀ i m, nNu i 0 * (vC (i / 2 / 3) m * nG (vS (i / 2 / 3) m) (x - ctr (nNu i))) = gR (miR i (vRad (i / 2) m)) x := fun i m => by
    --> i m : ℕ
    --> ⊢ nNu i 0 * (vC (i / 2 / 3) m * nG (vS (i / 2 / 3) m) (x - ctr (nNu i))) = (gR (miR i (vRad (i / 2) m))) x
    rw [gR_apply (by rw [miR1]; exact vRad_pos _ _), miR0, miR1, ← mul_assoc, show nNu i 0 = nNH (i / 2) 0 from miR0 i (nNH _)]; /-> ⊢ nNH (i / 2) 0 * vC (i / 2 / 3) m * … = vRad (i / 2) m 0 * nG (vRad (i / 2) m 1) (x - ctr (miR i (vRad (i / 2) m))) -/ rfl
  have e1 : Wf x = -∑ i ∈ range 3, sy (vMf i) x + ∑ i ∈ range 8, ∑ m ∈ range 5, nNu i 0 * (wC (m + 1) * nG (wT (m + 1)) (x - ctr (nNu i))) := by
    rw [Wf, show 46 = 2 * 3 + 8 * 5 from rfl, sum_range_add, ← SchwartzMap.sum_apply, ← sum_sy, sum_blk 8, sum_comm]
    --> ⊢ (∑ x ∈ range (2 * 3), gR (smr (mK x) (mL x)) + ∑ y ∈ range 8, ∑ x ∈ range 5, gR (smr (mK (2 * 3 + (8 * x + y))) (mL (2 * 3 + (8 * x + y))))) x = -(∑ j ∈ range (2 * 3), gR (miR j (vMf (j / 2)))) x + …
    simp only [SchwartzMap.add_apply, SchwartzMap.sum_apply, ← sum_neg_distrib]
    --> ⊢ ∑ i ∈ range (2 * 3), (gR (smr (mK i) (mL i))) x + ∑ x_1 ∈ range 8, ∑ i ∈ range 5, (gR (smr (mK (2 * 3 + (8 * i + x_1))) (mL (2 * 3 + (8 * i + x_1))))) x = ∑ x_1 ∈ range (2 * 3), -(gR (miR x_1 (vMf (x_1 / 2)))) x + …
    refine congrArg₂ _ (sum_congr rfl fun j k => ?_) (sum_congr rfl fun i k => sum_congr rfl fun m l => ?_)
    --> j : ℕ;  k : j ∈ range (2 * 3)  ⊢ (gR (smr (mK j) (mL j))) x = -(gR (miR j (vMf (j / 2)))) x
    · have k : j < 6 := mem_range.1 k
      simp [gR, ctr, smr, mK, mL, k, miR, nMi, nEx, vMf]
    --> i : ℕ;  k : i ∈ range 8;  m : ℕ;  l : m ∈ range 5
    --> ⊢ (gR (smr (mK (2 * 3 + (8 * m + i))) (mL (2 * 3 + (8 * m + i))))) x = …
    · rw [mem_range] at k l
      --> k : i < 8;  l : m < 5
      rw [show mK (2 * 3 + (8 * m + i)) = m + 1 by rw [mK, if_neg] <;> omega,
        show mL (2 * 3 + (8 * m + i)) = nNu i by funext c; rw [mL, if_neg (by omega)]; congr 1; omega, smr_apply _ (nNu1 i).ge, nNu1, add_zero]
  have e2 : ∑ j ∈ range 48, tt j x = ∑ i ∈ range 8, ∑ m ∈ range 6, gR (miR i (vRad (i / 2) m)) x := by
    rw [sum_blk 8 6, sum_comm]; refine sum_congr rfl fun i k => sum_congr rfl fun m _ => ?_
    --> i : ℕ;  k : i ∈ range 8;  m : ℕ;  x✝ : m ∈ range 6
    --> ⊢ (tt (8 * m + i)) x = (gR (miR i (vRad (i / 2) m))) x
    rw [mem_range] at k
    --> k : i < 8
    rw [tt, miR_mod (f := i) (by omega)]; /-> ⊢ (gR (miR i (vRad ((8 * m + i) / 2 % 4) ((8 * m + i) / 2 / 4)))) x = (gR (miR i (vRad (i / 2) m))) x -/ congr 4 <;> omega
  have e3 : UE x = ∑ i ∈ range 3, sy (vMf i) x + ∑ i ∈ range 8, ∑ m ∈ range (vNe (i / 2 / 3)), gR (miR i (vRad (i / 2) (6 + m))) x := by
    rw [UE_eq, sum_two 4]; simp only [SchwartzMap.add_apply, SchwartzMap.sum_apply]; congr! 2 with i
    --> i : ℕ;  a✝ : i ∈ range 4
    --> ⊢ ∑ i_1 ∈ range (vNe (i / 3)), (sy (vRad i (6 + i_1))) x = ∑ m ∈ range (vNe (2 * i / 2 / 3)), (gR (miR (2 * i) (vRad (2 * i / 2) (6 + m)))) x + ∑ m ∈ range (vNe ((2 * i + 1) / 2 / 3)), (gR (miR (2 * i + 1) (vRad ((2 * i + 1) / 2) (6 + m)))) x
    simp only [miR_even, miR_odd, show 2 * i / 2 = i by omega, show (2 * i + 1) / 2 = i by omega, sy, SchwartzMap.add_apply, sum_add_distrib]
  have e4 : ∑ i ∈ range 8, nNu i 0 = 10 := by norm_num [sum_range_succ, nNu, nMi, nNH]
  have := sum_le_sum (s := range 8) fun i k => mul_le_mul_of_nonneg_left (inv_le h (z := i / 2 / 3) (by rw [mem_range] at k; omega) (x - ctr (nNu i)))
    (show 0 ≤ nNu i 0 by simp [nNu, nMi, nNH]; /-> ⊢ 0 ≤ if i / 2 < 3 then 1 else 2 -/ positivity)
  --> this : ∑ i ∈ range 8, nNu i 0 * (1 / ‖x - ctr (nNu i)‖) ≤ ∑ i ∈ range 8, nNu i 0 * (vK + ∑ m ∈ range 5, wC (m + 1) * nG (wT (m + 1)) (x - ctr (nNu i)) + ∑ m ∈ range (6 + vNe (i / 2 / 3)), vC (i / 2 / 3) m * nG (vS (i / 2 / 3) m) (x - ctr (nNu i)) + dlt (vR ^ 2) (x - ctr (nNu i)))
  simp only [mul_add, mul_sum, rd, sum_range_add _ 6, sum_add_distrib, ← sum_mul, e4] at this
  --> this : … ≤ 10 * vK + ∑ x_1 ∈ range 8, ∑ i ∈ range 5, nNu x_1 0 * (wC (i + 1) * nG (wT (i + 1)) (x - ctr (nNu x_1))) + (∑ x_1 ∈ range 8, ∑ x_2 ∈ range 6, (gR (miR x_1 (vRad (x_1 / 2) x_2))) x + ∑ x_1 ∈ range 8, ∑ x_2 ∈ range (vNe (x_1 / 2 / 3)), (gR (miR x_1 (vRad (x_1 / 2) (6 + x_2)))) x) + ∑ x_1 ∈ range 8, nNu x_1 0 * dlt (vR ^ 2) (x - ctr (nNu x_1))
  rw [Un_eq]; /-> ⊢ ∑ i ∈ range 8, nNu i 0 * (1 / ‖x - ctr (nNu i)‖) ≤ … -/ linarith

end Pf
end


noncomputable section
namespace Pf
open MeasureTheory Finset Numerics Real Matrix

def ipw (u v : ℕ → SS) : ℝ := ∑ m ∈ range 6, wC m * ip (u m) (v m)
lemma ipwB : Bil ipw := ⟨by simp [ipw, ipB.add, mul_add, sum_add_distrib], by simp [ipw, ipB.smul, Finset.mul_sum, mul_left_comm],
  fun f g => by simp only [ipw, ipB.symm (f _)]⟩
def ft (x : Space) : ℕ → SS := fun m => gs (wT m / 2) x
def te (m : ℕ) (g : ℕ → ℝ) : ℕ → SS := fun n => if n = m then g 0 • gs (wT m / 2 + g 1) (ctr g) else 0
lemma ipw_te {m} (h : m < 6) (g v) : ipw (te m g) v = wC m * (g 0 * ip (gs (wT m / 2 + g 1) (ctr g)) (v m)) := by
  rw [ipw, sum_eq_single m] <;> simp +contextual [te, ipB.smul, ipB.zero, h]

lemma Bil.bessel {V : Type} [AddCommGroup V] [Module ℝ V] {B : V → V → ℝ} (hB : Bil B) {n : ℕ} {u : ℕ → V}
    (h : psd n fun k l => nDl k l - B (u k) (u l)) (X : V) :
    B (X - ∑ k ∈ range n, B (u k) X • u k) (X - ∑ k ∈ range n, B (u k) X • u k) ≤ B X X - ∑ k ∈ range n, B (u k) X * B (u k) X := by
  have := psd_LL h fun k => B (u k) X
  --> this : 0 ≤ LL (range n) (fun k => B (u k) X) fun i => LL (range n) (fun k => B (u k) X) fun j => nDl i j - B (u i) (u j)
  simp only [LL_sub, LL_dd, hB.R, hB.L] at this
  --> this : 0 ≤ ∑ i ∈ range n, B (u i) X * B (u i) X - B (∑ i ∈ range n, B (u i) X • u i) (∑ i ∈ range n, B (u i) X • u i)
  have e := hB.lc (range n) (fun k => B (u k) X) u X
  --> e : B (∑ i ∈ range n, B (u i) X • u i) X = ∑ i ∈ range n, B (u i) X * B (u i) X
  simp only [hB.sub, hB.sub', hB.symm X]; /-> ⊢ B X X - B (∑ k ∈ range n, B (u k) X • u k) X - (B (∑ k ∈ range n, B (u k) X • u k) X - B (∑ k ∈ range n, B (u k) X • u k) (∑ k ∈ range n, B (u k) X • u k)) ≤ … -/ linarith

lemma onsager (h : Facts) : ∃ c : Fin fK → ℝ, ∀ x : Conf, 2 * ∑ i, Wf (x i) - mN0 + ∑ k : Fin fK, (∑ i, (∑ j ∈ range fJ, fT k j • gR (fG j)) (x i) - c k) ^ 2 ≤
    (S2 fun i j => wf (x i - x j)) + 10 * kW 0 := by
  have a : ∀ x y, ipw (ft x) (ft y) = wf (x - y) := fun x y => by simp only [ipw, wf, ft, ip_gs (half_pos (wT_pos _)) (half_pos (wT_pos _)), add_halves]
  have P := fun m {s : ℝ} (h : 0 ≤ s) => add_pos_of_pos_of_nonneg (half_pos (wT_pos m)) h
  --> P : ∀ (m : ℕ) {s : ℝ}, 0 ≤ s → 0 < wT m / 2 + s
  have b : ∀ {m} {g : ℕ → ℝ}, m < 6 → 0 ≤ g 1 → ∀ x, ipw (te m g) (ft x) = gR (smr m g) x := fun hm hg x => by
    --> m✝ : ℕ;  g✝ : ℕ → ℝ;  hm : m✝ < 6;  hg : 0 ≤ g✝ 1;  x : Space
    --> ⊢ ipw (te m✝ g✝) (ft x) = (gR (smr m✝ g✝)) x
    rw [ipw_te hm, ft, ip_gs (P _ hg) (half_pos (wT_pos _)), smr_apply _ hg, nG_comm, add_right_comm, add_halves]; /-> ⊢ wC m✝ * (g✝ 0 * nG (wT m✝ + g✝ 1) (x - ctr g✝)) = g✝ 0 * (wC m✝ * nG (wT m✝ + g✝ 1) (x - ctr g✝)) -/ ring
  have c : ∀ {m n} {f g : ℕ → ℝ}, m < 6 → 0 ≤ f 1 → 0 ≤ g 1 → ipw (te m f) (te n g) = mGr m n (f 0) (f 1) (f 2) (f 3) (f 4) (g 0) (g 1) (g 2) (g 3) (g 4) := fun hm hf hg => by
    --> m✝ n✝ : ℕ;  f✝ g✝ : ℕ → ℝ;  hm : m✝ < 6;  hf : 0 ≤ f✝ 1;  hg : 0 ≤ g✝ 1
    --> ⊢ ipw (te m✝ f✝) (te n✝ g✝) = mGr m✝ n✝ (f✝ 0) (f✝ 1) (f✝ 2) (f✝ 3) (f✝ 4) (g✝ 0) (g✝ 1) (g✝ 2) (g✝ 3) (g✝ 4)
    rw [ipw_te hm, te, mGr]; split_ifs with e
    --> e : m✝ = n✝
    --> ⊢ wC m✝ * (f✝ 0 * ip (gs (wT m✝ / 2 + f✝ 1) (ctr f✝)) (g✝ 0 • gs (wT n✝ / 2 + g✝ 1) (ctr g✝))) = f✝ 0 * g✝ 0 * wC m✝ * nNd (wT m✝ + f✝ 1 + g✝ 1) (nD2 (f✝ 2) (f✝ 3) (f✝ 4) (g✝ 2) (g✝ 3) (g✝ 4))
    · rw [e, ipB.smul', ip_gs (P _ hf) (P _ hg), nD2_eq, nG, nNd_eq]; /-> ⊢ wC n✝ * (f✝ 0 * (g✝ 0 * nd (wT n✝ / 2 + f✝ 1 + (wT n✝ / 2 + g✝ 1)) (‖ctr f✝ - ctr g✝‖ ^ 2))) = f✝ 0 * g✝ 0 * wC n✝ * nd (wT n✝ + f✝ 1 + g✝ 1) (‖ctr f✝ - ctr g✝‖ ^ 2) -/ ring_nf
    --> e : ¬m✝ = n✝  ⊢ wC m✝ * (f✝ 0 * ip (gs (wT m✝ / 2 + f✝ 1) (ctr f✝)) 0) = 0
    · simp [ipB.symm _ 0, ipB.zero]
  have k1 : ∀ j, mK j < 6 := fun j => by unfold mK; /-> j : ℕ  ⊢ (if j < 6 then 0 else (j - 6) / 8 % 5 + 1) < 6 -/ split_ifs <;> omega
  have k2 : ∀ j, fMd j % 6 < 6 := fun j => by omega
  have p1 : ∀ j, 0 ≤ mL j 1 := fun j => by simp [mL, nMi, nEx, nNu1]; /-> j : ℕ  ⊢ 0 ≤ if j < 6 then rexp (vMd (j / 2) 1) else 0 -/ positivity
  have p2 : ∀ j, 0 ≤ fL j 1 := fun j => exp_nonneg _
  obtain ⟨u0, h0⟩ : ∃ u, u = ∑ j ∈ range 46, te (mK j) (mL j) := ⟨_, rfl⟩
  obtain ⟨u, hu⟩ : ∃ u : ℕ → ℕ → SS, ∀ k, u k = ∑ j ∈ range fJ, fT k j • te (fMd j % 6) (fL j) := ⟨_, fun _ => rfl⟩
  refine ⟨fun k => ipw (u k) u0, fun x => ?_⟩
  --> x : Conf  ⊢ 2 * ∑ i, Wf (x i) - mN0 + ∑ k, (… - (fun k => ipw (u ↑k) u0) k) ^ 2 ≤ …
  have nn : ∀ X, 0 ≤ ipw X X := fun X => sum_nonneg fun m _ => mul_nonneg (exp_nonneg _) (ip_nonneg _)
  have := (nn _).trans (ipwB.bessel (n := fK) (u := u) (by simp only [hu, ipwB.two, c (k2 _) (p2 _) (p2 _)]; exact fOk h) (∑ i, ft (x i) - u0))
  --> this : 0 ≤ ipw (∑ i, ft (x i) - u0) (∑ i, ft (x i) - u0) - ∑ k ∈ range fK, ipw (u k) (∑ i, ft (x i) - u0) * ipw (u k) (∑ i, ft (x i) - u0)
  have e1 : ∀ k x, ipw (u k) (ft x) = (∑ j ∈ range fJ, fT k j • gR (fG j)) x := fun k x => by
    --> this : 0 ≤ ipw (∑ i, ft (x✝ i) - u0) (∑ i, ft (x✝ i) - u0) - ∑ k ∈ range fK, ipw (u k) (∑ i, ft (x✝ i) - u0) * ipw (u k) (∑ i, ft (x✝ i) - u0)
    --> k : ℕ;  x : Space  ⊢ ipw (u k) (ft x) = (∑ j ∈ range fJ, fT k j • gR (fG j)) x
    simp only [hu, ipwB.lc, b (k2 _) (p2 _), SchwartzMap.sum_apply]; /-> ⊢ ∑ x_1 ∈ range fJ, fT k x_1 * (gR (smr (fMd x_1 % 6) (fL x_1))) x = ∑ i ∈ range fJ, (fT k i • gR (fG i)) x -/ rfl
  have e2 : ∀ x, ipw u0 (ft x) = Wf x := fun x => by simp only [h0, ipwB.sum, b (k1 _) (p1 _), Wf, SchwartzMap.sum_apply]
  have e3 : ipw u0 u0 = mN0 := by rw [h0, ipwB.sum]; /-> ⊢ ∑ i ∈ range 46, ipw (te (mK i) (mL i)) (∑ j ∈ range 46, te (mK j) (mL j)) = mN0 -/ simp only [ipwB.sum', c (k1 _) (p1 _) (p1 _), mN0]
  have e4 : ipw (∑ i, ft (x i)) (∑ i, ft (x i)) = (S2 fun i j => wf (x i - x j)) + 10 * kW 0 := by
    rw [ipwB.sum]; /-> ⊢ ∑ i, ipw (ft (x i)) (∑ i, ft (x i)) = (S2 fun i j => wf (x i - x j)) + 10 * kW 0 -/ simp [ipwB.sum', a, S2, sum_ite, filter_ne, wf_eq 0]
  simp only [ipwB.sub, ipwB.sub', ipwB.symm (∑ i, ft (x i)) u0, e4] at this
  --> this : 0 ≤ (S2 fun i j => wf (x i - x j)) + 10 * kW 0 - ipw u0 (∑ i, ft (x i)) - (ipw u0 (∑ i, ft (x i)) - ipw u0 u0) - ∑ x_1 ∈ range fK, (ipw (u x_1) (∑ i, ft (x i)) - ipw (u x_1) u0) * (ipw (u x_1) (∑ i, ft (x i)) - ipw (u x_1) u0)
  simp only [ipwB.sum', e1, e2, e3, ← sq, sum_range (n := fK)] at this
  --> this : 0 ≤ … - ∑ x_1, Wf (x x_1) - (∑ x_1, Wf (x x_1) - mN0) - ∑ i, (∑ x_1, (∑ j ∈ range fJ, fT (↑i) j • gR (fG j)) (x x_1) - ipw (u ↑i) u0) ^ 2
  linarith

def ch (q : ℕ) : SS := ∑ p ∈ range bN, bE q p • ph p
def ff (k : ℕ) : SS := ∑ j ∈ range fJ, fT k j • gR (fG j)
lemma ltN (h : Facts) (p : Fin bM) : (p : ℕ) < bN := p.2.trans_le (bOk h).1

def theB (h : Facts) : Setup bM where
  φ p := ph p
  χ p := ch p
  o g p := bO g p
  w := wf
  K := Kf
  v0 := kV
  w0 := kW 0
  N0 := mN0
  W := Wf
  nw := fK
  f k := ff k
  on p q := by simp only [ph_on h (ltN h p) (ltN h q), Fin.val_inj]
  dual p q := by
    --> ⊢ ip (ph ↑p) (ch ↑q) = if p = q then 1 else 0
    rw [ch, ipB.lc', sum_congr rfl fun a k => by rw [ph_on h (ltN h p) (mem_range.1 k)]]
    --> ⊢ (∑ a ∈ range bN, bE (↑q) a * if ↑p = a then 1 else 0) = if p = q then 1 else 0
    simp [ltN h p, bE, nDl, Fin.val_inj, eq_comm (a := p)]
  ho g k := by
    --> ⊢ ((fun p => bO ↑g ↑p) ⬝ᵥ fun p => bO ↑k ↑p) = if g = k then 1 else 0
    rw [dotProduct, ← sum_range fun p => bO g p * bO k p, bM, sum_range_add, sum_eq_zero (s := range bOrbs) fun p _ => by simp [bO]]
    --> ⊢ ∑ x ∈ range 5, bO (↑g) x * bO (↑k) x + 0 = if g = k then 1 else 0
    have := mul_self_sqrt (show (0 : ℝ) ≤ 1 / 2 by norm_num)
    --> this : √(1 / 2) * √(1 / 2) = 1 / 2
    simp only [sum_range_succ, sum_range_zero, bO]; generalize √(1 / 2) = r at this
    --> r : ℝ;  this : r * r = 1 / 2  ⊢ (long)
    fin_cases g <;> fin_cases k <;> simp [nDl] <;> linarith
  aw := Adm.sum _ fun m _ => (Adm.nG (wT_pos m)).mul _
  aK := Kf_adm
  hK := K_ok h
  ons := onsager h

def mt (A : ℕ → ℕ → ℝ) : Mat (Fin bM) := of fun p q => A p q
lemma mt_apply (A p q) : mt A p q = A p q := rfl
lemma psd_fin {n m} (h : psd n m) (x : Fin n → ℝ) : 0 ≤ ∑ i : Fin n, ∑ j : Fin n, x i * m i j * x j := by
  simpa [sum_range] using h fun i => if k : i < n then x ⟨i, k⟩ else 0
lemma psd_Pos {m} (h : psd bM m) : Pos (mt m) := fun x => by rw [qf_eq]; /-> ⊢ 0 ≤ ∑ i, ∑ j, x i * mt m i j * x j -/ exact psd_fin h x
lemma mt_dl : mt nDl = 1 := by ext; /-> i✝ j✝ : Fin bM  ⊢ mt nDl i✝ j✝ = 1 i✝ j✝ -/ simp [mt, nDl, one_apply, Fin.val_inj]
lemma psd_Pos2 {A B C : ℕ → ℕ → ℝ} (h : psd (bM + bM) fun i j => if i < bM then (if j < bM then A i j else 2 * B i (j - bM)) else if j < bM then 0 else C (i - bM) (j - bM))
    (a : ∀ i j, A i j = A j i) (c : ∀ i j, C i j = C j i) : Pos2 (mt A) (mt B) (mt C) := by
  refine ⟨by ext; exact a _ _, by ext; exact c _ _, fun x y => (psd_fin h (Fin.append x y)).trans_eq ?_⟩
  --> x y : Fin bM → ℝ
  --> ⊢ ∑ i, ∑ j, (Fin.append x y i * if ↑i < bM then if ↑j < bM then A ↑i ↑j else 2 * B (↑i) (↑j - bM) else if ↑j < bM then 0 else C (↑i - bM) (↑j - bM)) * Fin.append x y j = qf (mt A) x x + 2 * qf (mt B) x y + qf (mt C) y y
  simp only [Fin.sum_univ_add, Fin.append_left, Fin.append_right]
  simp [qf_eq, mt, sum_add_distrib, Finset.mul_sum, mul_assoc, mul_left_comm _ (2 : ℝ)]
lemma pM_symm (z t k p q) : pM z t k p q = pM z t k q p := add_comm _ _
lemma pC_symm (p q) : pC p q = pC q p := add_comm _ _
lemma nDl_symm (p q) : nDl p q = nDl q p := by unfold nDl; grind

def theR (h : Facts) {z : ℕ} (hz : z < 2) : Par (theB h) where
  lp := pLp z
  ln := pLn z
  b0 := pB z
  thp := pTh z
  tc := pTc z
  A k := mt (pA z k)
  W k := mt (pM z 0 k)
  g k := mt (pG z k)
  gp k := mt (pGp z k)
  gh k := mt (pGh z k)
  ie := pIe z
  b1 := by unfold pB; split_ifs; /-> h✝ : z = 1  ⊢ min 1 pB0 ≤ 1 -/ exacts [min_le_left _ _, le_rfl]
  ie0 := exp_nonneg _
  hg k := rfl
  C1 := diagonal fun p => if p.1 = 0 then pRho else 0
  gg k := mt (pM z 1 k)
  N k := mt (pM z 2 k)
  Ni k := mt (pM z 3 k)
  C := mt pC
  lp0 := ((pOk h).2.2 z hz).1
  ln0 := ((pOk h).2.2 z hz).2.1
  t0 := ((pOk h).2.2 z hz).2.2.1
  hA k := by ext; /-> i✝ j✝ : Fin bM  ⊢ (mt (pA z ↑k))ᵀ i✝ j✝ = (-mt (pA z ↑k)) i✝ j✝ -/ simp [mt, pA]
  hW k := by ext; /-> i✝ j✝ : Fin bM  ⊢ (mt (pM z 0 ↑k))ᵀ i✝ j✝ = mt (pM z 0 ↑k) i✝ j✝ -/ exact pM_symm _ _ _ _ _
  p1 k := mt_dl ▸ psd_Pos2 (((pOk h).2.2 z hz).2.2.2 k k.2).1 (pM_symm _ _ _) (pM_symm _ _ _)
  p2 k := by
    --> ⊢ Pos2 (1 - (1 - pB z) • mt pC - mt (pM z 2 ↑k)) (mt (pGp z ↑k)) (mt (pM z 1 ↑k))
    rw [← mt_dl]
    --> ⊢ Pos2 (mt nDl - (1 - pB z) • mt pC - mt (pM z 2 ↑k)) (mt (pGp z ↑k)) (mt (pM z 1 ↑k))
    exact psd_Pos2 (A := fun i j => nDl i j - (1 - pB z) * pC i j - pM z 2 k i j) (((pOk h).2.2 z hz).2.2.2 k k.2).2 (fun i j => by rw [nDl_symm, pC_symm, pM_symm]) (pM_symm _ _ _)
  hC := by
    --> ⊢ (mt pC)ᵀ = mt pC ∧ Pos (mt pC) ∧ ((diagonal fun p => if ↑p = 0 then pRho else 0)ᵀ = diagonal fun p => if ↑p = 0 then pRho else 0) ∧ Pos (diagonal fun p => if ↑p = 0 then pRho else 0) ∧ 0 ≤ 1 - 2 / 9 * (diagonal fun p => if ↑p = 0 then pRho else 0).trace ∧ Pos (((1 - 2 / 9 * (diagonal fun p => if ↑p = 0 then pRho else 0).trace) • 1 + diagonal fun p => if ↑p = 0 then pRho else 0) - mt pC)
    obtain ⟨r0, r1, _⟩ := pOk h
    --> r0 : 0 ≤ pRho
    --> r1 : pRho ≤ 4 ∧ (psd bM fun p q => pC p q) ∧ psd bM fun p q => ((1 - 2 / 9 * pRho) * nDl p q + if p = q then if p = 0 then pRho else 0 else 0) - pC p q
    --> right✝ : ∀ z < 2, 0 ≤ pLp z ∧ 0 ≤ pLn z ∧ 0 < pTh z ∧ ∀ k < 3, (psd (bM + bM) fun i j => if i < bM then if j < bM then pM z 3 k i j else 2 * nDl i (j - bM) else if j < bM then 0 else pM z 2 k (i - bM) (j - bM)) ∧ psd (bM + bM) fun i j => if i < bM then if j < bM then nDl i j - (1 - pB z) * pC i j - pM z 2 k i j else 2 * pGp z k i (j - bM) else if j < bM then 0 else pM z 1 k (i - bM) (j - bM)
    have P : ∀ d : Fin bM → ℝ, (∀ p, 0 ≤ d p) → Pos (diagonal d) := fun d k x => by
      --> d : Fin bM → ℝ;  k : ∀ (p : Fin bM), 0 ≤ d p;  x : Fin bM → ℝ  ⊢ 0 ≤ qf (diagonal d) x x
      unfold qf dotProduct; refine sum_nonneg fun p _ => ?_
      --> p : Fin bM;  x✝ : p ∈ univ  ⊢ 0 ≤ x p * (diagonal d *ᵥ x) p
      rw [mulVec_diagonal, mul_left_comm]; /-> ⊢ 0 ≤ d p * (x p * x p) -/ exact mul_nonneg (k p) (mul_self_nonneg _)
    have t : (diagonal fun p : Fin bM => if p.1 = 0 then pRho else 0).trace = pRho := by
      rw [trace_diagonal, ← sum_range fun p => if p = 0 then pRho else 0]; /-> ⊢ (∑ i ∈ range bM, if i = 0 then pRho else 0) = pRho -/ simp [bM]
    rw [t]
    --> ⊢ (mt pC)ᵀ = mt pC ∧ Pos (mt pC) ∧ … ∧ … ∧ 0 ≤ 1 - 2 / 9 * pRho ∧ Pos (((1 - 2 / 9 * pRho) • 1 + …) - mt pC)
    refine ⟨by ext; exact pC_symm _ _, psd_Pos r1.2.1, diagonal_transpose _, P _ fun p => by positivity, by linarith [r1.1], ?_⟩
    --> ⊢ Pos (((1 - 2 / 9 * pRho) • 1 + diagonal fun p => if ↑p = 0 then pRho else 0) - mt pC)
    convert psd_Pos r1.2.2 using 1; ext p q; /-> p q : Fin bM  ⊢ … p q = mt (fun p q => ((1 - 2 / 9 * pRho) * nDl p q + if p = q then if p = 0 then pRho else 0 else 0) - pC p q) p q -/ simp [mt, nDl, one_apply, diagonal_apply, Fin.val_inj]

end Pf
end


noncomputable section
namespace Pf
open MeasureTheory Finset Numerics Real

lemma tOne_nn (a : ℝ) {s h : ℝ} (hs : 0 < s) (hh : 0 < h) (y) : 0 ≤ tOne a s y h := by
  unfold tOne; split_ifs with p q
  --> p : 0 < a  ⊢ 0 ≤ rexp ((h * h / 4 - y * y) / s)
  · positivity
  --> p : ¬0 < a;  q : h * (h + 2 * |y|) < 2 * s
  --> ⊢ 0 ≤ min (rexp (-(y * y + (y + h) * (y + h)) / (2 * s)) * (1 + h * (h + 2 * y) / (2 * s))) (rexp (-(y * y + (y - h) * (y - h)) / (2 * s)) * (1 + h * (h - 2 * y) / (2 * s)))
  · refine le_min (mul_nonneg (exp_pos _).le ?_) (mul_nonneg (exp_pos _).le ?_) <;> field_simp <;> nlinarith [le_abs_self y, neg_abs_le y]
  --> p : ¬0 < a;  q : ¬h * (h + 2 * |y|) < 2 * s  ⊢ 0 ≤ 0
  · rfl

lemma tOne_bd (a : ℝ) {s h t : ℝ} (hs : 0 < s) (hh : 0 < h) (t0 : 0 ≤ t) (t1 : t ≤ 1) (y) :
    if 0 < a then exp (-(y + t * h) ^ 2 / s) ≤ (1 - t) * tOne a s y h + t * tOne a s (y + h) h
    else (1 - t) * tOne a s y h + t * tOne a s (y + h) h ≤ exp (-(y + t * h) ^ 2 / s) := by
  have t2 := sub_nonneg.2 t1
  --> t2 : 0 ≤ 1 - t
  split_ifs with p
  --> p : 0 < a  ⊢ rexp (-(y + t * h) ^ 2 / s) ≤ (1 - t) * tOne a s y h + t * tOne a s (y + h) h
  · simp only [tOne, if_pos p]
    --> ⊢ rexp (-(y + t * h) ^ 2 / s) ≤ (1 - t) * rexp ((h * h / 4 - y * y) / s) + t * rexp ((h * h / 4 - (y + h) * (y + h)) / s)
    refine le_trans ?_ (convexOn_exp.2 (Set.mem_univ _) (Set.mem_univ _) t2 t0 (by ring))
    --> ⊢ rexp (-(y + t * h) ^ 2 / s) ≤ rexp ((1 - t) • ((h * h / 4 - y * y) / s) + t • …)
    simp only [smul_eq_mul, exp_le_exp]; field_simp; /-> ⊢ -((y + t * h) ^ 2 * 4) ≤ (1 - t) * (h ^ 2 - y ^ 2 * 4) + t * (h ^ 2 - 4 * (y + h) ^ 2) -/ nlinarith [sq_nonneg (h * (2 * t - 1))]
  --> p : ¬0 < a  ⊢ (1 - t) * tOne a s y h + t * tOne a s (y + h) h ≤ rexp (-(y + t * h) ^ 2 / s)
  obtain ⟨u, hu⟩ : ∃ u, h * (h + 2 * y) / (2 * s) = u := ⟨_, rfl⟩
  by_cases c : |h * (h + 2 * y)| < 2 * s
  --> c : |h * (h + 2 * y)| < 2 * s
  · have u1 : -1 < u ∧ u < 1 := by rw [abs_lt] at c; rw [← hu, lt_div_iff₀ (by positivity), div_lt_iff₀ (by positivity)]; /-> c : -(2 * s) < h * (h + 2 * y) ∧ h * (h + 2 * y) < 2 * s  ⊢ -1 * (2 * s) < h * (h + 2 * y) ∧ h * (h + 2 * y) < 1 * (2 * s) -/ constructor <;> linarith
    obtain ⟨m, hm⟩ : ∃ m, -(y * y + (y + h) * (y + h)) / (2 * s) = m := ⟨_, rfl⟩
    have a1 : tOne a s y h ≤ exp m * (1 + u) := by
      rw [tOne, if_neg p, hm, hu]; split_ifs; /-> h✝ : h * (h + 2 * |y|) < 2 * s  ⊢ min (rexp m * (1 + u)) (rexp (-(y * y + (y - h) * (y - h)) / (2 * s)) * (1 + h * (h - 2 * y) / (2 * s))) ≤ rexp m * (1 + u) -/ exacts [min_le_left _ _, mul_nonneg (exp_pos _).le (by linarith)]
    have a2 : tOne a s (y + h) h ≤ exp m * (1 - u) := by
      rw [tOne, if_neg p]; split_ifs
      --> h✝ : h * (h + 2 * |y + h|) < 2 * s
      --> ⊢ min (rexp (-((y + h) * (y + h) + (y + h + h) * (y + h + h)) / (2 * s)) * (1 + h * (h + 2 * (y + h)) / (2 * s))) (rexp (-((y + h) * (y + h) + (y + h - h) * (y + h - h)) / (2 * s)) * (1 + h * (h - 2 * (y + h)) / (2 * s))) ≤ rexp m * (1 - u)
      · refine (min_le_right _ _).trans_eq ?_; rw [← hm, ← hu]; /-> ⊢ … * … = rexp (-(y * y + (y + h) * (y + h)) / (2 * s)) * (1 - h * (h + 2 * y) / (2 * s)) -/ ring_nf
      --> h✝ : ¬h * (h + 2 * |y + h|) < 2 * s  ⊢ 0 ≤ rexp m * (1 - u)
      · exact mul_nonneg (exp_pos _).le (by linarith)
    grw [a1, a2]
    --> ⊢ (1 - t) * (rexp m * (1 + u)) + t * (rexp m * (1 - u)) ≤ rexp (-(y + t * h) ^ 2 / s)
    calc _ = exp m * (u * (1 - 2 * t) + 1) := by ring
      _ ≤ exp m * exp (u * (1 - 2 * t)) := by gcongr; /-> ⊢ u * (1 - 2 * t) + 1 ≤ rexp (u * (1 - 2 * t)) -/ exact add_one_le_exp _
      _ ≤ _ := by rw [← exp_add, exp_le_exp, ← hm, ← hu]; field_simp; /-> ⊢ -(y ^ 2 + (y + h) ^ 2) + h * (h + y * 2) * (1 - 2 * t) ≤ -(2 * (y + h * t) ^ 2) -/ nlinarith [mul_nonneg (mul_nonneg t0 t2) (sq_nonneg h)]
  --> c : ¬|h * (h + 2 * y)| < 2 * s
  · simp only [tOne, if_neg p]
    rw [if_neg, if_neg]
    --> ⊢ (1 - t) * 0 + t * 0 ≤ rexp (-(y + t * h) ^ 2 / s)
    · simp [exp_nonneg]
    --> ⊢ ¬h * (h + 2 * |y + h|) < 2 * s
    all_goals exact fun k => c (abs_lt.2 (by constructor <;> nlinarith [le_abs_self y, neg_abs_le y, le_abs_self (y + h), neg_abs_le (y + h)]))

lemma cL_pos (v k) : 0 < cL v k 1 := by
  simp [cL, nMi, cH]; split_ifs; /-> h✝ : k / 2 < 24  ⊢ 0 < vRad (k / 2 % 4) (k / 2 / 4) 1 -/ exacts [vRad_pos _ _, exp_pos _]
lemma cL_pos0 (v k) : 0 < cL v k 0 := by simp [cL, nMi, cH, vRad, nNH, vC]; /-> ⊢ 0 < if k / 2 < 24 then if k / 2 % 4 < 3 then (1 + rexp (vFd (k / 2 / 4))) * rexp (vCd (k / 2 % 4 / 3) (k / 2 / 4)) else (1 + rexp (vFd (k / 2 / 4))) * (2 * rexp (vCd (k / 2 % 4 / 3) (k / 2 / 4))) else rexp (cDd v (k / 2 - 24) 0) -/ positivity
lemma tR_pos (w k) : 0 < tR w k 1 := by simp only [tR, one_ne_zero, if_false, one_mul]; /-> ⊢ 0 < if w < 2 then if k < vN then vE k 1 else cL w (48 + (k - vN)) 1 else cL (w - 2) k 1 -/ split_ifs <;> simp [cL_pos, vE_pos]
lemma tG_pos (w k) : 0 < tG w k 1 := by unfold tG; split_ifs; /-> h✝ : k < tN w  ⊢ 0 < tR w k 1 -/ exacts [tR_pos _ _, one_pos]

def tF (w k : ℕ) (x : ℕ → ℝ) : ℝ := tA w k * exp (-(∑ d ∈ range 3, (x d - tG w k (d + 2)) ^ 2) / tG w k 1)

lemma tree_node (h : Facts) {w} (hw : w < 4) (x : ℕ → ℝ) (n) (hn : n < tCnt w) (hx : ∀ d < 3, tLo w n d ≤ x d ∧ x d ≤ tHi w n d) :
    ∑ k ∈ range (tN w), tF w k x ≤ cBd w := by
  have H := tNode h w hw n hn
  --> H : if tCh w n = 0 then tLeaf w n = 0 ∧ (∀ d < 3, tLo w n d < tHi w n d) ∧ ∀ t < tLen w n, tLs (tOff w n + t) < tN w ∧ ∀ u < t, tLs (tOff w n + u) ≠ tLs (tOff w n + t) else n < tCh w n ∧ tCh w n + 1 < tCnt w ∧ ∀ d < 3, tLo w (tCh w n) d ≤ tLo w n d ∧ tHi w n d ≤ tHi w (tCh w n + 1) d ∧ if d = tAx w n then tLo w (tCh w n + 1) d ≤ tHi w (tCh w n) d else tLo w (tCh w n + 1) d ≤ tLo w n d ∧ tHi w n d ≤ tHi w (tCh w n) d
  split_ifs at H with c; swap
  --> c : ¬tCh w n = 0
  --> H : n < tCh w n ∧ tCh w n + 1 < tCnt w ∧ ∀ d < 3, tLo w (tCh w n) d ≤ tLo w n d ∧ tHi w n d ≤ tHi w (tCh w n + 1) d ∧ if d = tAx w n then tLo w (tCh w n + 1) d ≤ tHi w (tCh w n) d else tLo w (tCh w n + 1) d ≤ tLo w n d ∧ tHi w n d ≤ tHi w (tCh w n) d
  · obtain ⟨a, b, H⟩ := H
    --> a : n < tCh w n;  b : tCh w n + 1 < tCnt w
    --> H : ∀ d < 3, tLo w (tCh w n) d ≤ tLo w n d ∧ tHi w n d ≤ tHi w (tCh w n + 1) d ∧ if d = tAx w n then tLo w (tCh w n + 1) d ≤ tHi w (tCh w n) d else tLo w (tCh w n + 1) d ≤ tLo w n d ∧ tHi w n d ≤ tHi w (tCh w n) d
    by_cases e : x (tAx w n) ≤ tHi w (tCh w n) (tAx w n)
    --> e : x (tAx w n) ≤ tHi w (tCh w n) (tAx w n)
    on_goal 1 => refine tree_node h hw x (tCh w n) (by omega) fun d hd => ?_
    on_goal 2 => refine tree_node h hw x (tCh w n + 1) b fun d hd => ?_
    --> d : ℕ;  hd : d < 3  ⊢ tLo w (tCh w n) d ≤ x d ∧ x d ≤ tHi w (tCh w n) d
    all_goals have := H d hd; have := hx d hd; grind
  --> c : tCh w n = 0
  --> H : tLeaf w n = 0 ∧ (∀ d < 3, tLo w n d < tHi w n d) ∧ ∀ t < tLen w n, tLs (tOff w n + t) < tN w ∧ ∀ u < t, tLs (tOff w n + u) ≠ tLs (tOff w n + t)
  obtain ⟨L, box, ls⟩ := H
  --> L : tLeaf w n = 0;  box : ∀ d < 3, tLo w n d < tHi w n d
  --> ls : ∀ t < tLen w n, tLs (tOff w n + t) < tN w ∧ ∀ u < t, tLs (tOff w n + u) ≠ tLs (tOff w n + t)
  have far : ∀ k, tF w k x ≤ tFar w n k := fun k => by
    --> k : ℕ  ⊢ tF w k x ≤ tFar w n k
    unfold tF tFar; split_ifs with p
    --> p : 0 < tA w k
    --> ⊢ tA w k * rexp ((-∑ d ∈ range 3, (x d - tG w k (d + 2)) ^ 2) / tG w k 1) ≤ tA w k * rexp ((-∑ d ∈ range 3, max 0 (max (tLo w n d - tG w k (d + 2)) (tG w k (d + 2) - tHi w n d)) ^ 2) / tG w k 1)
    · refine dec p.le (tG_pos _ _) (sum_le_sum fun d hd => ?_)
      --> d : ℕ;  hd : d ∈ range 3
      --> ⊢ max 0 (max (tLo w n d - tG w k (d + 2)) (tG w k (d + 2) - tHi w n d)) ^ 2 ≤ (x d - tG w k (d + 2)) ^ 2
      obtain ⟨a, b⟩ := hx d (mem_range.1 hd)
      --> a : tLo w n d ≤ x d;  b : x d ≤ tHi w n d
      rw [← sq_abs (x d - _)]; refine pow_le_pow_left₀ (le_max_left _ _) (max_le (abs_nonneg _) (max_le ?_ ?_)) 2 <;>
        linarith [le_abs_self (x d - tG w k (d + 2)), neg_abs_le (x d - tG w k (d + 2))]
    --> p : ¬0 < tA w k  ⊢ tA w k * rexp ((-∑ d ∈ range 3, (x d - tG w k (d + 2)) ^ 2) / tG w k 1) ≤ 0
    · exact mul_nonpos_of_nonpos_of_nonneg (not_lt.1 p) (exp_pos _).le
  have sub : ∑ t ∈ range (tLen w n), (tFar w n (tLs (tOff w n + t)) - tF w (tLs (tOff w n + t)) x) ≤ ∑ k ∈ range (tN w), (tFar w n k - tF w k x) := by
    rw [← sum_image (f := fun k => tFar w n k - tF w k x) (g := fun t => tLs (tOff w n + t))]
    --> ⊢ ∑ x_1 ∈ image (fun t => tLs (tOff w n + t)) (range (tLen w n)), (tFar w n x_1 - tF w x_1 x) ≤ …
    · exact sum_le_sum_of_subset_of_nonneg (image_subset_iff.2 fun t h => mem_range.2 (ls t (mem_range.1 h)).1) fun k _ _ => sub_nonneg.2 (far k)
    --> ⊢ Set.InjOn (fun t => tLs (tOff w n + t)) ↑(range (tLen w n))
    · exact fun a ha b hb e => le_antisymm (not_lt.1 fun k => (ls a (mem_range.1 ha)).2 b k e.symm) (not_lt.1 fun k => (ls b (mem_range.1 hb)).2 a k e)
  rw [sum_sub_distrib, sum_sub_distrib] at sub
  --> sub : ∑ x ∈ range (tLen w n), tFar w n (tLs (tOff w n + x)) - ∑ x_1 ∈ range (tLen w n), tF w (tLs (tOff w n + x_1)) x ≤ ∑ x ∈ range (tN w), tFar w n x - ∑ x_1 ∈ range (tN w), tF w x_1 x
  simp only [tLeaf, sum_eq_zero_iff, mem_range, ite_eq_left_iff, one_ne_zero, imp_false, not_not] at L
  obtain ⟨s, hs⟩ : ∃ s : ℕ → ℝ, ∀ d, (tHi w n d - tLo w n d) / ((tSub w n + 1 : ℕ) : ℝ) = s d := ⟨_, fun _ => rfl⟩
  have s0 : ∀ d < 3, 0 < s d := fun d hd => hs d ▸ div_pos (sub_pos.2 (box d hd)) (by positivity)
  have : ∀ d < 3, ∃ i < tSub w n + 1, ∃ t : ℝ, 0 ≤ t ∧ t ≤ 1 ∧ x d = tLo w n d + i * s d + t * s d := fun d hd => by
    --> d : ℕ;  hd : d < 3  ⊢ ∃ i < tSub w n + 1, ∃ t, 0 ≤ t ∧ t ≤ 1 ∧ x d = tLo w n d + ↑i * s d + t * s d
    have p := s0 d hd
    --> p : 0 < s d
    have e : tHi w n d = tLo w n d + ((tSub w n + 1 : ℕ) : ℝ) * s d := by rw [← hs]; field_simp; /-> ⊢ tHi w n d = tLo w n d + (tHi w n d - tLo w n d) -/ ring
    rcases (e ▸ (hx d hd).2).eq_or_lt with k | k
    --> k : x d = tLo w n d + ↑(tSub w n + 1) * s d
    · exact ⟨tSub w n, by omega, 1, zero_le_one, le_rfl, by rw [k]; push_cast; /-> ⊢ tLo w n d + (↑(tSub w n) + 1) * s d = tLo w n d + ↑(tSub w n) * s d + 1 * s d -/ ring⟩
    --> k : x d < tLo w n d + ↑(tSub w n + 1) * s d
    obtain ⟨i, hi, a, b⟩ := ex_cell (fun i => tLo w n d + i * s d) (x d) (by simpa using (hx d hd).1) _ k
    --> i : ℕ;  hi : i < tSub w n + 1;  a : tLo w n d + ↑i * s d ≤ x d;  b : x d ≤ tLo w n d + ↑(i + 1) * s d
    push_cast at b
    --> b : x d ≤ tLo w n d + (↑i + 1) * s d
    exact ⟨i, hi, (x d - (tLo w n d + i * s d)) / s d, div_nonneg (by linarith) p.le, (div_le_one p).2 (by linarith), by field_simp; /-> ⊢ x d = tLo w n d + ↑i * s d + (x d - (tLo w n d + ↑i * s d)) -/ ring⟩
  choose! i hi t t0 t1 e using this
  --> i : ℕ → ℕ;  hi : ∀ d < 3, i d < tSub w n + 1;  t : ℕ → ℝ;  t0 : ∀ d < 3, 0 ≤ t d
  --> t1 : ∀ d < 3, t d ≤ 1;  e : ∀ d < 3, x d = tLo w n d + ↑(i d) * s d + t d * s d
  simp only [hs] at L
  generalize hb : cBd w - _ + _ = b at L
  --> b : ℝ
  --> hb : cBd w - ∑ k ∈ range (tN w), tFar w n k + ∑ t ∈ range (tLen w n), tFar w n (tLs (tOff w n + t)) = b
  suffices ∑ t ∈ range (tLen w n), tF w (tLs (tOff w n + t)) x ≤ b by linarith
  obtain ⟨f, hf⟩ : ∃ f : ℕ → ℕ → ℕ → ℝ, ∀ d (i : ℕ) k, tOne (tA w k) (tG w k 1) (tLo w n d + i * s d - tG w k (d + 2)) (s d) = f d i k := ⟨_, fun _ _ _ => rfl⟩
  simp only [hf] at L
  --> L : ∀ i < tSub w n + 1 + 1, ∀ i_1 < tSub w n + 1 + 1, ∀ i_2 < tSub w n + 1 + 1, ∑ x ∈ range (tLen w n), tA w (tLs (tOff w n + x)) * f 0 i (tLs (tOff w n + x)) * f 1 i_1 (tLs (tOff w n + x)) * f 2 i_2 (tLs (tOff w n + x)) ≤ b
  have one : ∀ k, tF w k x ≤ tA w k * ∏ d ∈ range 3, ((1 - t d) * f d (i d) k + t d * f d (i d + 1) k) := fun k => by
    --> k : ℕ  ⊢ tF w k x ≤ tA w k * ∏ d ∈ range 3, ((1 - t d) * f d (i d) k + t d * f d (i d + 1) k)
    rw [tF, ← sum_neg_distrib, sum_div, exp_sum]
    --> ⊢ tA w k * ∏ x_1 ∈ range 3, rexp (-(x x_1 - tG w k (x_1 + 2)) ^ 2 / tG w k 1) ≤ …
    have B := fun d (hd : d < 3) => tOne_bd (tA w k) (tG_pos w k) (s0 d hd) (t0 d hd) (t1 d hd) (tLo w n d + i d * s d - tG w k (d + 2))
    have e1 : ∀ d < 3, tLo w n d + i d * s d - tG w k (d + 2) + t d * s d = x d - tG w k (d + 2) := fun d hd => by linarith [e d hd]
    have e2 : ∀ d, tLo w n d + i d * s d - tG w k (d + 2) + s d = tLo w n d + (i d + 1 : ℕ) * s d - tG w k (d + 2) := fun d => by push_cast; /-> d : ℕ  ⊢ tLo w n d + ↑(i d) * s d - tG w k (d + 2) + s d = tLo w n d + (↑(i d) + 1) * s d - tG w k (d + 2) -/ ring
    simp +contextual only [e1, e2, hf] at B
    --> B : ∀ d < 3, if 0 < tA w k then rexp (-(x d - tG w k (d + 2)) ^ 2 / tG w k 1) ≤ (1 - t d) * f d (i d) k + t d * f d (i d + 1) k else (1 - t d) * f d (i d) k + t d * f d (i d + 1) k ≤ rexp (-(x d - tG w k (d + 2)) ^ 2 / tG w k 1)
    by_cases p : 0 < tA w k <;> simp only [p, if_true, if_false] at B
    --> p : 0 < tA w k
    --> B : ∀ d < 3, rexp (-(x d - tG w k (d + 2)) ^ 2 / tG w k 1) ≤ (1 - t d) * f d (i d) k + t d * f d (i d + 1) k
    · exact mul_le_mul_of_nonneg_left (prod_le_prod (fun _ _ => exp_nonneg _) fun d hd => B d (mem_range.1 hd)) p.le
    --> p : ¬0 < tA w k
    --> B : ∀ d < 3, (1 - t d) * f d (i d) k + t d * f d (i d + 1) k ≤ rexp (-(x d - tG w k (d + 2)) ^ 2 / tG w k 1)
    · refine mul_le_mul_of_nonpos_left (prod_le_prod (fun d hd => ?_) fun d hd => B d (mem_range.1 hd)) (not_lt.1 p)
      --> d : ℕ;  hd : d ∈ range 3  ⊢ 0 ≤ (1 - t d) * f d (i d) k + t d * f d (i d + 1) k
      rw [mem_range] at hd; simp only [← hf]
      --> hd : d < 3
      --> ⊢ 0 ≤ (1 - t d) * tOne (tA w k) (tG w k 1) (tLo w n d + ↑(i d) * s d - tG w k (d + 2)) (s d) + t d * tOne (tA w k) (tG w k 1) (tLo w n d + ↑(i d + 1) * s d - tG w k (d + 2)) (s d)
      exact add_nonneg (mul_nonneg (sub_nonneg.2 (t1 d hd)) (tOne_nn _ (tG_pos _ _) (s0 d hd) _)) (mul_nonneg (t0 d hd) (tOne_nn _ (tG_pos _ _) (s0 d hd) _))
  have cv : ∀ d < 3, ∀ g : ℕ → ℝ, (∀ j < tSub w n + 1 + 1, g j ≤ b) → (1 - t d) * g (i d) + t d * g (i d + 1) ≤ b := fun d hd g H => by
    --> d : ℕ;  hd : d < 3;  g : ℕ → ℝ;  H : ∀ j < tSub w n + 1 + 1, g j ≤ b
    --> ⊢ (1 - t d) * g (i d) + t d * g (i d + 1) ≤ b
    have := hi d hd
    --> this : i d < tSub w n + 1
    nlinarith [H (i d) (by omega), H (i d + 1) (by omega), t0 d hd, t1 d hd]
  refine (sum_le_sum fun t _ => one _).trans (le_of_eq_of_le ?_ (cv 0 (by omega) _ fun a ha => cv 1 (by omega) _ fun b hb => cv 2 (by omega) _ (L a ha b hb)))
  simp only [mul_sum, ← sum_add_distrib, prod_range_succ, prod_range_zero]; congr! 1; /-> a✝ : x✝ ∈ range (tLen w n)  ⊢ (long) -/ ring
termination_by tCnt w - n

lemma tree_all (h : Facts) {w} (hw : w < 4) (F : Space → ℝ) (hF : ∀ x, ∑ k ∈ range (tN w), gR (tR w k) x = F x) (sy : ∀ x, F (mir x) = F x) (x) : F x ≤ cBd w := by
  wlog p : 0 ≤ x 1 generalizing x
  --> this : ∀ (x : Space), 0 ≤ x.ofLp 1 → F x ≤ cBd w;  p : ¬0 ≤ x.ofLp 1
  · rw [← sy]; /-> ⊢ F (mir x) ≤ cBd w -/ exact this _ (show 0 ≤ -x 1 by linarith)
  --> p : 0 ≤ x.ofLp 1
  obtain ⟨c0, out, H⟩ := tOk h w hw
  --> c0 : 0 < tCnt w;  out : ∑ k ∈ range (tN w), max 0 (tA w k) * rexp (-400 / tG w k 1) ≤ cBd w
  --> H : ∀ d < 3, (tLo w 0 d ≤ if d = 1 then 0 else -32) ∧ 32 ≤ tHi w 0 d ∧ ∀ k < tN w, |tG w k (d + 2)| ≤ 12
  obtain ⟨y, hy⟩ : ∃ y : ℕ → ℝ, ∀ d : Fin 3, y d = x d := ⟨fun d => x (Fin.ofNat 3 d), by simp⟩
  rw [← hF, sum_congr rfl (g := fun k => tF w k y) fun k hk => by
    --> k : ℕ;  hk : k ∈ range (tN w)  ⊢ (gR (tR w k)) x = tF w k y
    simp only [gR_apply (tR_pos w k), amp, tF, tA, tG, if_pos (mem_range.1 hk), EuclideanSpace.norm_sq_eq, sum_range, hy, PiLp.sub_apply, ctr_apply, norm_eq_abs, sq_abs]]
  --> ⊢ ∑ k ∈ range (tN w), tF w k y ≤ cBd w
  by_cases! b : ∀ d < 3, |y d| ≤ 32
  --> b : ∀ d < 3, |y d| ≤ 32
  · refine tree_node h hw y 0 c0 fun d hd => ?_
    --> d : ℕ;  hd : d < 3  ⊢ tLo w 0 d ≤ y d ∧ y d ≤ tHi w 0 d
    obtain ⟨l, u, _⟩ := H d hd
    --> l : tLo w 0 d ≤ if d = 1 then 0 else -32;  u : 32 ≤ tHi w 0 d
    --> right✝ : ∀ k < tN w, |tG w k (d + 2)| ≤ 12
    refine ⟨l.trans ?_, (abs_le.1 (b d hd)).2.trans u⟩
    --> ⊢ (if d = 1 then 0 else -32) ≤ y d
    split_ifs with e
    --> e : d = 1  ⊢ 0 ≤ y d
    · rw [e]; /-> ⊢ 0 ≤ y 1 -/ exact p.trans_eq (hy 1).symm
    --> e : ¬d = 1  ⊢ -32 ≤ y d
    · exact (abs_le.1 (b d hd)).1
  --> b : ∃ d < 3, 32 < |y d|
  obtain ⟨d, hd, b⟩ := b
  --> d : ℕ;  hd : d < 3;  b : 32 < |y d|
  refine le_trans (sum_le_sum fun k hk => ?_) out
  --> k : ℕ;  hk : k ∈ range (tN w)  ⊢ tF w k y ≤ max 0 (tA w k) * rexp (-400 / tG w k 1)
  refine (mul_le_mul_of_nonneg_right (le_max_right 0 _) (exp_nonneg _)).trans (dec (le_max_left _ _) (tG_pos _ _) ?_)
  --> ⊢ 400 ≤ ∑ d ∈ range 3, (y d - tG w k (d + 2)) ^ 2
  refine le_trans ?_ (single_le_sum (f := fun d => (y d - tG w k (d + 2)) ^ 2) (fun _ _ => sq_nonneg _) (mem_range.2 hd))
  --> ⊢ 400 ≤ (y d - tG w k (d + 2)) ^ 2
  have : 20 ≤ |y d - tG w k (d + 2)| := by linarith [(H d hd).2.2 k (mem_range.1 hk), abs_sub_abs_le_abs_sub (y d) (tG w k (d + 2))]
  nlinarith [sq_abs (y d - tG w k (d + 2))]

lemma pot_ssum {κ} (s : Finset κ) (v : κ → SS) (f g) : pot ⇑(∑ i ∈ s, v i) f g = ∑ i ∈ s, pot (v i) f g := ipB.sum s v (ml f g)
lemma pot_smul (c : ℝ) (v f g : SS) : pot ⇑(c • v) f g = c * pot v f g := ipB.smul c v (ml f g)
lemma pot_le {v : SS} {c : ℝ} (h : ∀ x, v x ≤ c) (f) : pot v f f ≤ c * ip f f := pot_const c f f ▸ pot_mono (Adm.ss v) (Adm.const c) h f

lemma rough (h : Facts) {v} (hv : v < 2) (f : SS) : pot UE f f + ∑ j ∈ range 48, (1 + exp (vFd (j / 2 / 4))) * pot (tt j) f f ≤
    cBd v * ip f f + ∑ k ∈ range (2 * (24 + cSz v)), ip (gR (cL v k)) f ^ 2 / cL v k 0 + cBd (v + 2) / 2 * kin f f := by
  have cp : ∀ i, 0 < cH v i 1 := fun i => by simpa [cL, nMi] using cL_pos v (2 * i)
  have a := pot_le (v := UE - ∑ k ∈ range (2 * cSz v), gR (cL v (48 + k))) (tree_all h (w := v) (by omega) _ (fun x => ?_) fun x => ?_) f
  --> a : pot (⇑(UE - ∑ k ∈ range (2 * cSz v), gR (cL v (48 + k)))) f f ≤ cBd v * ip f f
  have b := fun d => pot_le (v := ∑ k ∈ range (2 * (24 + cSz v)), cL v k 1 • gR (cL v k)) (tree_all h (w := v + 2) (by omega) _ (fun x => by
      --> d : Fin 3;  x : Space
      --> ⊢ ∑ k ∈ range (tN (v + 2)), (gR (tR (v + 2) k)) x = (∑ k ∈ range (2 * (24 + cSz v)), cL v k 1 • gR (cL v k)) x
      have : ∀ k, tR (v + 2) k = fun c => (if c = 0 then cL v k 1 else 1) * cL v k c := fun k => funext fun c => if_neg (by omega)
      simp only [this, gR_sc, SchwartzMap.sum_apply, show tN (v + 2) = 2 * (24 + cSz v) from if_neg (by omega)]) fun x => by
      --> d : Fin 3;  x : Space
      --> ⊢ (∑ k ∈ range (2 * (24 + cSz v)), cL v k 1 • gR (cL v k)) (mir x) = (∑ k ∈ range (2 * (24 + cSz v)), cL v k 1 • gR (cL v k)) x
      have : ∀ k, cL v k 1 • gR (cL v k) = gR (miR k ((fun i c => (if c = 0 then cH v i 1 else 1) * cH v i c) (k / 2))) := fun k => by
        --> k : ℕ
        --> ⊢ cL v k 1 • gR (cL v k) = gR (miR k ((fun i c => (if c = 0 then cH v i 1 else 1) * cH v i c) (k / 2)))
        rw [gR_msc, show cL v k 1 = _ from miR1 k (cH v (k / 2))]; /-> ⊢ cH v (k / 2) 1 • gR (cL v k) = cH v (k / 2) 1 • gR (miR k (cH v (k / 2))) -/ rfl
      rw [sum_congr rfl fun k _ => this k, sum_sy _ fun i c => (if c = 0 then cH v i 1 else 1) * cH v i c]
      --> ⊢ (∑ i ∈ range (24 + cSz v), sy fun c => (if c = 0 then cH v i 1 else 1) * cH v i c) (mir x) = (∑ i ∈ range (24 + cSz v), sy fun c => (if c = 0 then cH v i 1 else 1) * cH v i c) x
      simp only [SchwartzMap.sum_apply]; exact sum_congr rfl fun i _ => sy_mir (by simp [cp]) x) (D d f)
  --> b : ∀ (d : Fin 3), pot (⇑(∑ k ∈ range (2 * (24 + cSz v)), cL v k 1 • gR (cL v k))) ((D d) f) ((D d) f) ≤ cBd (v + 2) * ip ((D d) f) ((D d) f)
  · have c : ∀ k, pot (gR (cL v k)) f f ≤ ip (gR (cL v k)) f ^ 2 / cL v k 0 + 1 / 2 * ∑ d, cL v k 1 * pot (gR (cL v k)) (D d f) (D d f) := fun k => by
      --> k : ℕ
      --> ⊢ pot (⇑(gR (cL v k))) f f ≤ ip (gR (cL v k)) f ^ 2 / cL v k 0 + 1 / 2 * ∑ d, cL v k 1 * pot (⇑(gR (cL v k))) ((D d) f) ((D d) f)
      have p := cL_pos0 v k
      --> p : 0 < cL v k 0
      simp only [gR, pot_smul, ipB.smul, ← mul_sum]
      --> ⊢ cL v k 0 * pot (⇑(gs (cL v k 1) (ctr (cL v k)))) f f ≤ (cL v k 0 * ip (gs (cL v k 1) (ctr (cL v k))) f) ^ 2 / cL v k 0 + 1 / 2 * (cL v k 1 * (cL v k 0 * ∑ i, pot (⇑(gs (cL v k 1) (ctr (cL v k)))) ((D i) f) ((D i) f)))
      refine (mul_le_mul_of_nonneg_left (poincare (cL_pos v k) _ f) p.le).trans_eq ?_; /-> ⊢ cL v k 0 * (ip (gs (cL v k 1) (ctr (cL v k))) f ^ 2 + cL v k 1 / 2 * ∑ k_1, pot (⇑(gs (cL v k 1) (ctr (cL v k)))) ((D k_1) f) ((D k_1) f)) = … -/ field_simp
    have c := sum_le_sum (s := range (2 * (24 + cSz v))) fun k _ => c k
    --> c : ∑ i ∈ range (2 * (24 + cSz v)), pot (⇑(gR (cL v i))) f f ≤ ∑ i ∈ range (2 * (24 + cSz v)), (ip (gR (cL v i)) f ^ 2 / cL v i 0 + 1 / 2 * ∑ d, cL v i 1 * pot (⇑(gR (cL v i))) ((D d) f) ((D d) f))
    have b := sum_le_sum (s := univ) fun d _ => b d
    --> b : ∑ i, pot … ((D i) f) ((D i) f) ≤ ∑ i, cBd (v + 2) * ip ((D i) f) ((D i) f)
    simp only [pot_ssum, pot_smul] at b
    --> b : ∑ x, ∑ x_1 ∈ range (2 * (24 + cSz v)), cL v x_1 1 * pot (⇑(gR (cL v x_1))) ((D x) f) ((D x) f) ≤ …
    rw [← mul_sum, ← kin, sum_comm] at b
    --> b : ∑ y ∈ range (2 * (24 + cSz v)), ∑ x, cL v y 1 * pot (⇑(gR (cL v y))) ((D x) f) ((D x) f) ≤ cBd (v + 2) * kin f f
    rw [sum_add_distrib, ← mul_sum] at c
    --> c : … ≤ ∑ x ∈ range (2 * (24 + cSz v)), ip (gR (cL v x)) f ^ 2 / cL v x 0 + 1 / 2 * ∑ i ∈ range (2 * (24 + cSz v)), …
    conv_lhs at c => rw [show 2 * (24 + cSz v) = 48 + 2 * cSz v by ring, sum_range_add]
    --> c : ∑ x ∈ range 48, pot (⇑(gR (cL v x))) f f + ∑ x ∈ range (2 * cSz v), pot (⇑(gR (cL v (48 + x)))) f f ≤ …
    rw [pot_ss', ipB.sub, ← pot_ss', ← pot_ss', pot_ssum] at a
    --> a : pot (⇑UE) f f - ∑ i ∈ range (2 * cSz v), pot (⇑(gR (cL v (48 + i)))) f f ≤ cBd v * ip f f
    have : ∑ j ∈ range 48, (1 + exp (vFd (j / 2 / 4))) * pot (tt j) f f = ∑ j ∈ range 48, pot (gR (cL v j)) f f := sum_congr rfl fun j k => by
      --> j : ℕ;  k : j ∈ range 48
      --> ⊢ (1 + rexp (vFd (j / 2 / 4))) * pot (⇑(tt j)) f f = pot (⇑(gR (cL v j))) f f
      rw [← pot_smul, tt, ← gR_msc]; congr 3; funext c; rw [mem_range] at k
      --> k : j < 48;  c : ℕ
      --> ⊢ miR j (fun c => (if c = 0 then 1 + rexp (vFd (j / 2 / 4)) else 1) * vRad (j / 2 % 4) (j / 2 / 4) c) c = cL v j c
      rw [cL, cH, if_pos (by omega)]; /-> ⊢ … = nMi j ((if c = 0 then 1 + rexp (vFd (j / 2 / 4)) else 1) * vRad (j / 2 % 4) (j / 2 / 4) c) c -/ rfl
    linarith
  --> x : Space
  --> ⊢ ∑ k ∈ range (tN v), (gR (tR v k)) x = (UE - ∑ k ∈ range (2 * cSz v), gR (cL v (48 + k))) x
  · simp only [tN, if_pos hv, sum_range_add, UE, SchwartzMap.sub_apply, SchwartzMap.sum_apply]
    --> ⊢ ∑ x_1 ∈ range vN, (gR (tR v x_1)) x + ∑ x_1 ∈ range (2 * cSz v), (gR (tR v (vN + x_1))) x = ∑ i ∈ range vN, (gR (vE i)) x - ∑ i ∈ range (2 * cSz v), (gR (cL v (48 + i))) x
    rw [sub_eq_add_neg, ← sum_neg_distrib]
    --> ⊢ … = ∑ i ∈ range vN, (gR (vE i)) x + ∑ x_1 ∈ range (2 * cSz v), -(gR (cL v (48 + x_1))) x
    refine congrArg₂ _ (sum_congr rfl fun k hk => ?_) (sum_congr rfl fun k _ => ?_)
    --> k : ℕ;  hk : k ∈ range vN  ⊢ (gR (tR v k)) x = (gR (vE k)) x
    · congr 2; funext c; /-> c : ℕ  ⊢ tR v k c = vE k c -/ simp [tR, hv, mem_range.1 hk]
    --> k : ℕ;  x✝ : k ∈ range (2 * cSz v)  ⊢ (gR (tR v (vN + k))) x = -(gR (cL v (48 + k))) x
    · simp [gR, ctr, tR, hv]
  --> x : Space
  --> ⊢ (UE - ∑ k ∈ range (2 * cSz v), gR (cL v (48 + k))) (mir x) = (UE - ∑ k ∈ range (2 * cSz v), gR (cL v (48 + k))) x
  · have : ∀ k, cL v (48 + k) = miR k (cH v (24 + k / 2)) := fun k => (miR_mod (e := 48 + k) (f := k) (by omega) (cH v ((48 + k) / 2))).trans (by congr 2; /-> k : ℕ  ⊢ (48 + k) / 2 = 24 + k / 2 -/ omega)
    simp only [this, sum_sy _ fun i => cH v (24 + i)]; /-> ⊢ (UE - ∑ i ∈ range (cSz v), sy (cH v (24 + i))) (mir x) = (UE - ∑ i ∈ range (cSz v), sy (cH v (24 + i))) x -/ simp [UE_mir, sy_mir (cp _)]

end Pf
end


noncomputable section
namespace Pf
open MeasureTheory Finset Numerics Real Matrix

def Dn (k : ℕ) : SS →L[ℝ] SS := D (Fin.ofNat 3 k)
lemma Dn_eq (k : Fin 3) : Dn k = D k := by simp [Dn]

lemma pot_bg {g : ℕ → ℝ} (h : 0 < g 1) (a b) : pot (gR g) (bg a) (bg b) = prR g (bPP a b) 0 := by rw [pot_ss', ml_bg, ip_gR h (bPP_pos a b)]
lemma hM_of {B} (hB : Bil B) {t} (h : ∀ a b, hP t a b = B (bg a) (bg b)) (p q) : hM t p q = B (ph p) (ph q) := by simp only [hM, hQ, h, ph, hB.two]
lemma hM_D {k} (hk : k < 3) (p q) : hM k p q = ip (ph p) (Dn k (ph q)) := by
  obtain ⟨k, rfl⟩ : ∃ l : Fin 3, l.1 = k := ⟨⟨k, hk⟩, rfl⟩
  --> ⊢ hM (↑k) p q = ip (ph p) ((Dn ↑k) (ph q))
  simp only [hM, hQ, ph, map_sum, map_smul, ipB.two, Dn_eq]; congr! 4 with b _ a
  --> b : ℕ;  a✝¹ : b ∈ range bN;  a : ℕ;  a✝ : a ∈ range bN  ⊢ hP (↑k) a b = ip (bg a) ((D k) (bg b))
  rw [hP, if_pos hk, show bPP a b 0 = _ from prR0 (bG a) (bG b)]
  --> ⊢ -2 * (bG a (↑k + 2) - bG b (↑k + 2)) / (bG a 1 + bG b 1) * (bG a 0 * bG b 0 * nG (bG a 1 + bG b 1) (ctr (bG a) - ctr (bG b))) = ip (bg a) ((D k) (bg b))
  simp only [bg, gR, map_smul, ipB.smul, ipB.smul', ip_D, ip_Dgs (bG_pos a) (bG_pos b), ctr_apply]; /-> ⊢ … = bG a 0 * (bG b 0 * -(2 * (bG a (↑k + 2) - bG b (↑k + 2)) * (nG (bG a 1 + bG b 1) (ctr (bG a) - ctr (bG b)) / (bG a 1 + bG b 1)))) -/ ring
lemma hM_kin (p q) : hM 3 p q = kin (ph p) (ph q) := hM_of kinB (t := 3) (fun a b => (kin_gR (bG_pos a) (bG_pos b)).symm) p q
lemma hM_UE (p q) : hM 4 p q = pot UE (ph p) (ph q) := hM_of (Adm.ss UE).bil (fun a b => by simp only [UE, pot_ssum, pot_bg (vE_pos _)]; rfl) p q
def UT : SS := ∑ j ∈ range 48, gR (vT j)
lemma hM_UT (p q) : hM 5 p q = pot UT (ph p) (ph q) := hM_of (Adm.ss UT).bil (fun a b => by
  --> ⊢ hP 5 a b = pot (⇑UT) (bg a) (bg b)
  have : ∀ j, 0 < vT j 1 := fun j => by simp [vT, nMi, vRad_pos]
  simp only [UT, pot_ssum, pot_bg (this _)]; simp [hP, prR]) p q
lemma fG_pos (j) : 0 < fG j 1 := add_pos (wT_pos _) (exp_pos _)
lemma hM_f {k} (hk : k < fK) (p q) : hM (6 + k) p q = ip (ml (ff k) (ph p)) (ph q) := by
  rw [← pot_ss]; refine hM_of (Adm.ss _).bil (fun a b => ?_) p q
  --> a b : ℕ  ⊢ hP (6 + k) a b = pot (⇑(ff k)) (bg a) (bg b)
  rw [hP]; iterate 4 rw [if_neg (by omega)]
  --> ⊢ (if 6 + k < 6 + fK then ∑ j ∈ range fJ, fT (6 + k - 6) j * fP1 a b j else fP3 (6 + k - (6 + fK)) (max a b) (min a b)) = pot (⇑(ff k)) (bg a) (bg b)
  rw [if_pos (by omega)]; simp only [ff, pot_ssum, pot_smul, pot_bg (fG_pos _), Nat.add_sub_cancel_left]; /-> ⊢ ∑ x ∈ range fJ, fT k x * fP1 a b x = ∑ x ∈ range fJ, fT k x * prR (fG x) (bPP a b) 0 -/ rfl
lemma hM_ff (k p q) : hM (6 + fK + k) p q = ip (ml (ff k) (ph p)) (ml (ff k) (ph q)) := by
  trans pot (ml (ff k) (ff k)) (ph p) (ph q); swap
  --> ⊢ pot (⇑(ml (ff k) (ff k))) (ph p) (ph q) = ip (ml (ff k) (ph p)) (ml (ff k) (ph q))
  · unfold ip pot; congr 1; ext; simp only [ml_apply]; /-> x✝ : Space  ⊢ (ff k) x✝ * (ff k) x✝ * ((ph p) x✝ * (ph q) x✝) = (ff k) x✝ * (ph p) x✝ * ((ff k) x✝ * (ph q) x✝) -/ ring
  --> ⊢ hM (6 + fK + k) p q = pot (⇑(ml (ff k) (ff k))) (ph p) (ph q)
  refine hM_of (Adm.ss _).bil (fun a b => ?_) p q
  --> a b : ℕ  ⊢ hP (6 + fK + k) a b = pot (⇑(ml (ff k) (ff k))) (bg a) (bg b)
  rw [hP]; iterate 5 rw [if_neg (by omega)]
  --> ⊢ fP3 (6 + fK + k - (6 + fK)) (max a b) (min a b) = pot (⇑(ml (ff k) (ff k))) (bg a) (bg b)
  rw [← mx_mn (fun a b => pot (ml (ff k) (ff k)) (bg a) (bg b)) fun _ _ => (Adm.ss _).bil.symm _ _]
  --> ⊢ fP3 (6 + fK + k - (6 + fK)) (max a b) (min a b) = pot (⇑(ml (ff k) (ff k))) (bg (max a b)) (bg (min a b))
  have : min a b ≤ max a b := min_le_max
  generalize min a b = d at this; generalize max a b = c at this
  --> d c : ℕ;  this : d ≤ c  ⊢ fP3 (6 + fK + k - (6 + fK)) c d = pot (⇑(ml (ff k) (ff k))) (bg c) (bg d)
  rw [fP3, if_pos this, ff, ml_lc]; simp only [ml_lc', pot_ssum, pot_smul, Finset.mul_sum, Nat.add_sub_cancel_left]
  --> ⊢ ∑ x ∈ range fJ, ∑ i ∈ range (x + 1), fT k x * (fT k i * fP2 c d x i) = ∑ x ∈ range fJ, ∑ i ∈ range fJ, fT k x * (fT k i * pot (⇑(ml (gR (fG x)) (gR (fG i)))) (bg c) (bg d))
  rw [sum_tri fJ _ fun i j => by rw [ml_comm, mul_left_comm]]; congr! 2 with i _ j hj
  --> i : ℕ;  a✝ : i ∈ range fJ;  j : ℕ;  hj : j ∈ range (i + 1)
  --> ⊢ fT k i * (fT k j * fP2 c d i j) = (if j = i then 1 else 2) * (fT k i * (fT k j * pot (⇑(ml (gR (fG i)) (gR (fG j)))) (bg c) (bg d)))
  rw [fP2, if_pos ⟨this, mem_range_succ_iff.1 hj⟩, ml_gR (fG_pos i) (fG_pos j), pot_bg (prR_pos (fG_pos i) (fG_pos j))]
  --> ⊢ fT k i * (fT k j * ((if j = i then 1 else 2) * nPr (fFF i j 0) (fFF i j 1) (fFF i j 2) (fFF i j 3) (fFF i j 4) (bPP c d 0) (bPP c d 1) (bPP c d 2) (bPP c d 3) (bPP c d 4) 0)) = (if j = i then 1 else 2) * (fT k i * (fT k j * prR (prR (fG i) (fG j)) (bPP c d) 0))
  simp only [prR, fFF]; ring

def src (a : ℕ) : SS := ∑ j ∈ range (gLen (a / 2)), gR (gS a j)
lemma gS_eq (a j) : gS a j = miR a (gRH (a / 2) j) := rfl
lemma gS_pos (a j) : 0 < gS a j 1 := by
  rw [gS_eq, miR1, gRH]; split_ifs
  --> h✝ : a / 2 < bH
  --> ⊢ 0 < nPr (vE j 0) (vE j 1) (vE j 2) (vE j 3) (vE j 4) (bG (2 * (a / 2)) 0) (bG (2 * (a / 2)) 1) (bG (2 * (a / 2)) 2) (bG (2 * (a / 2)) 3) (bG (2 * (a / 2)) 4) 1
  · exact prR_pos (vE_pos j) (bG_pos _)
  --> h✝¹ : ¬a / 2 < bH;  h✝ : a / 2 < bN  ⊢ 0 < bG (2 * (a / 2 - bH)) 1
  · exact bG_pos _
  --> h✝¹ : ¬a / 2 < bH;  h✝ : ¬a / 2 < bN  ⊢ 0 < cH ((a / 2 - bN) / cMax) ((a / 2 - bN) % cMax) 1
  · simpa [cL, nMi] using cL_pos ((a / 2 - bN) / cMax) (2 * ((a / 2 - bN) % cMax))
lemma bN_eq : bN = 2 * bH := rfl
lemma src_U {a} (h : a < bN) : src a = ml UE (bg a) := by
  have k : a / 2 < bH := by have := bN_eq; /-> this : bN = 2 * bH -/ omega
  have : ∀ j, gRH (a / 2) j = prR (vE j) (bG (2 * (a / 2))) := fun j => funext fun c => if_pos k
  ext x
  --> x : Space  ⊢ (src a) x = (ml UE (bg a)) x
  simp only [src, gLen, if_pos k, gS_eq, this, ← miR_pr, ← bG_mi, ← ml_gR ((vE_pos _).trans_eq (miR1 a _).symm) (bG_pos a), SchwartzMap.sum_apply, ml_apply, ← Finset.sum_mul, bg]
  --> ⊢ (∑ i ∈ range vN, (gR (miR a (vE i))) x) * (gR (bG a)) x = UE x * (gR (bG a)) x
  congr 1; rcases Nat.mod_two_eq_zero_or_one a with e | e
  --> e : a % 2 = 0  ⊢ ∑ i ∈ range vN, (gR (miR a (vE i))) x = UE x
  · simp [miR_mod (f := 0) e, miR_zero, UE]
  --> e : a % 2 = 1  ⊢ ∑ i ∈ range vN, (gR (miR a (vE i))) x = UE x
  · rw [← UE_mir]; /-> ⊢ ∑ i ∈ range vN, (gR (miR a (vE i))) x = UE (mir x) -/ simp [miR_mod (f := 1) e, gR_mir (vE_pos _), UE]
lemma src_b {a} (h : a < bN) : src (bN + a) = bg a := by
  have := bN_eq
  --> this : bN = 2 * bH
  rw [src, gLen, if_neg (by omega), sum_range_one, gS_eq, bg, bG_mi a, miR_mod (f := a) (by omega)]; congr 2; funext c
  --> c : ℕ  ⊢ gRH ((bN + a) / 2) 0 c = bG (2 * (a / 2)) c
  rw [gRH, if_neg (by omega), if_pos (by omega)]; congr 1; /-> ⊢ 2 * ((bN + a) / 2 - bH) = 2 * (a / 2) -/ omega
lemma gS_c (v) {k} (h : k < 2 * cMax) : gS (2 * bN + (2 * cMax * v + k)) 0 = cL v k := by
  rw [gS_eq, mul_assoc, miR_mod (f := k) (by omega)]; change _ = miR k (cH v (k / 2)); congr 1; funext c
  --> c : ℕ  ⊢ gRH ((2 * bN + (2 * (cMax * v) + k)) / 2) 0 c = cH v (k / 2) c
  have := bN_eq
  --> this : bN = 2 * bH
  rw [gRH, if_neg (by omega), if_neg (by omega), show (2 * bN + (2 * (cMax * v) + k)) / 2 - bN = cMax * v + k / 2 by omega,
    Nat.mul_add_div (by omega), Nat.mul_add_mod, Nat.div_eq_of_lt (a := k / 2) (by omega), Nat.mod_eq_of_lt (by omega), add_zero]
lemma src_c (k) : src (2 * bN + k) = gR (gS (2 * bN + k) 0) := by
  have := bN_eq
  --> this : bN = 2 * bH
  rw [src, gLen, if_neg (by omega), sum_range_one]

lemma gG_eq (a b) : gG a b = Cg (src a) (src b) := by
  wlog h : a / 2 ≤ b / 2
  --> this : ∀ (a b : ℕ), a / 2 ≤ b / 2 → gG a b = Cg (src a) (src b);  h : ¬a / 2 ≤ b / 2
  · rw [CgB.symm, ← this b a (by omega), gG, gG, max_comm, min_comm, add_comm a]
  --> h : a / 2 ≤ b / 2
  have e : (2 * (b / 2) + (a + b) % 2) / 2 = b / 2 := by omega
  rw [gG, max_eq_right h, min_eq_left h, gG0, e, if_pos h, src, CgB.sum]; simp only [src, CgB.sum', Cg_gR (gS_pos _ _) (gS_pos _ _)]
  congr! 2 with j _ l
  --> j : ℕ;  a✝¹ : j ∈ range (gLen (a / 2));  l : ℕ;  a✝ : l ∈ range (gLen (b / 2))
  --> ⊢ nCg (gS (2 * (a / 2)) j 0) (gS (2 * (a / 2)) j 1) (gS (2 * (a / 2)) j 2) (gS (2 * (a / 2)) j 3) (gS (2 * (a / 2)) j 4) (gS (2 * (b / 2) + (a + b) % 2) l 0) (gS (2 * (b / 2) + (a + b) % 2) l 1) (gS (2 * (b / 2) + (a + b) % 2) l 2) (gS (2 * (b / 2) + (a + b) % 2) l 3) (gS (2 * (b / 2) + (a + b) % 2) l 4) = cgR (gS a j) (gS b l)
  rw [← cgR, ← miR_cg a]; simp only [gS_eq, miR_miR, e, Nat.mul_div_cancel_left _ two_pos]
  --> ⊢ cgR (miR (a + 2 * (a / 2)) (gRH (a / 2) j)) (miR (a + (2 * (b / 2) + (a + b) % 2)) (gRH (b / 2) l)) = cgR (miR a (gRH (a / 2) j)) (miR b (gRH (b / 2) l))
  congr 1 <;> exact miR_mod (by omega) _

def L1 (a : ℕ) : SS := if a < 3 * bN then Dn (a / bN) (bg (a % bN)) else src (a - 3 * bN)
lemma g1_eq (a b) : g1 a b = Cg (L1 a) (L1 b) := by
  have d : ∀ b k a, k < 3 → gD b k a = Cg (Dn k (bg a)) (src b) := fun b k a hk => by
    --> k : ℕ;  hk : k < 3  ⊢ gD b k a = Cg ((Dn k) (bg a)) (src b)
    obtain ⟨k, rfl⟩ : ∃ l : Fin 3, l.1 = k := ⟨⟨k, hk⟩, rfl⟩
    --> ⊢ gD b (↑k) a = Cg ((Dn ↑k) (bg a)) (src b)
    simp only [gD, gF0, ite_self, src, CgB.sum', Dn_eq, bg, gR, map_smul, CgB.smul, CgB.smul', Cg_Dgs (bG_pos _) (gS_pos _ _), nD2_eq,
      nC1_eq (add_pos (bG_pos _) (gS_pos _ _)), ctr_apply, Finset.mul_sum]; congr! 1; /-> a✝ : x✝ ∈ range (gLen (b / 2))  ⊢ bG a 0 * gS b x✝ 0 * (2 * (bG a (↑k + 2) - gS b x✝ (↑k + 2)) * cf 1 (bG a 1 + gS b x✝ 1) (‖ctr (bG a) - ctr (gS b x✝)‖ ^ 2)) = bG a 0 * (gS b x✝ 0 * (2 * (bG a (↑k + 2) - gS b x✝ (↑k + 2)) * cf 1 (bG a 1 + gS b x✝ 1) (‖ctr (bG a) - ctr (gS b x✝)‖ ^ 2))) -/ ring
  have dd : ∀ k a l b, k < 3 → l < 3 → gDD k a l b = Cg (Dn k (bg a)) (Dn l (bg b)) := fun k a l b hk hl => by
    --> k l : ℕ;  hk : k < 3;  hl : l < 3  ⊢ gDD k a l b = Cg ((Dn k) (bg a)) ((Dn l) (bg b))
    obtain ⟨k, rfl⟩ : ∃ l : Fin 3, l.1 = k := ⟨⟨k, hk⟩, rfl⟩
    --> ⊢ gDD (↑k) a l b = Cg ((Dn ↑k) (bg a)) ((Dn l) (bg b))
    obtain ⟨l, rfl⟩ : ∃ k : Fin 3, k.1 = l := ⟨⟨l, hl⟩, rfl⟩
    --> ⊢ gDD (↑k) a (↑l) b = Cg ((Dn ↑k) (bg a)) ((Dn ↑l) (bg b))
    simp only [gDD, gF, Dn_eq, bg, gR, map_smul, CgB.smul, CgB.smul', Cg_DDgs (bG_pos _) (bG_pos _), nD2_eq, ctr_apply, nDl, Fin.val_inj, show nCf = cf from rfl]; ring
  have lt : ∀ {a}, a < 3 * bN → a / bN < 3 := fun h => Nat.div_lt_of_lt_mul (by omega)
  unfold g1 L1; split_ifs with p q q
  --> p : a < 3 * bN;  q : b < 3 * bN
  --> ⊢ gDD (a / bN) (a % bN) (b / bN) (b % bN) = Cg ((Dn (a / bN)) (bg (a % bN))) ((Dn (b / bN)) (bg (b % bN)))
  exacts [dd _ _ _ _ (lt p) (lt q), d _ _ _ (lt p), (d _ _ _ (lt q)).trans (CgB.symm _ _), gG_eq _ _]

def L2 (i : ℕ) : SS := if i < gK then ∑ a ∈ range bN, bC (gOrb i) a • L1 (bN * gGrp i + a) else L1 (5 * bN + (i - gK))
lemma g3_eq (i j) : g3 i j = Cg (L2 i) (L2 j) := by
  have : ∀ b, g2 i b = Cg (L2 i) (L1 b) := fun b => by unfold g2 L2; /-> b : ℕ  ⊢ (if i < gK then g2t b i else g1 (5 * bN + (i - gK)) b) = Cg (if i < gK then ∑ a ∈ range bN, bC (gOrb i) a • L1 (bN * gGrp i + a) else L1 (5 * bN + (i - gK))) (L1 b) -/ split_ifs <;> simp only [g2t, gTr, g1t, g1_eq, CgB.lc]
  rw [g3, L2.eq_1 j]; /-> ⊢ (if j < gK then ∑ a ∈ range bN, bC (gOrb j) a * g2 i (bN * gGrp j + a) else g2 i (5 * bN + (j - gK))) = Cg (L2 i) (if j < gK then ∑ a ∈ range bN, bC (gOrb j) a • L1 (bN * gGrp j + a) else L1 (5 * bN + (j - gK))) -/ split_ifs <;> simp only [this, CgB.lc']
lemma gL_eq : gL = 3 * bM + bN + bN := rfl
lemma gK_eq : gK = gL + bN := rfl
lemma L2_eq (i) : L2 i = if i < 3 * bM then Dn (gGrp i) (ph (gOrb i)) else if i < 3 * bM + bN then ml UE (ph (gOrb i)) else
    if i < gK then ph (gOrb i) else gR (gS (2 * bN + (i - gK)) 0) := by
  have := gL_eq; have := gK_eq
  --> this✝ : gL = 3 * bM + bN + bN;  this : gK = gL + bN
  unfold L2; split_ifs with a b c <;> try omega
  --> a : i < gK;  b : i < 3 * bM
  --> ⊢ ∑ a ∈ range bN, bC (gOrb i) a • L1 (bN * gGrp i + a) = (Dn (gGrp i)) (ph (gOrb i))
  · have : gGrp i < 3 := by rw [gGrp, if_pos b]; /-> ⊢ i / bM < 3 -/ exact Nat.div_lt_of_lt_mul (by omega)
    simp only [ph, map_sum, map_smul]; congr! 2 with a h; rw [mem_range] at h
    --> a : ℕ;  h : a < bN  ⊢ L1 (bN * gGrp i + a) = (Dn (gGrp i)) (bg a)
    rw [L1, if_pos (by nlinarith), Nat.mul_add_div (by omega), Nat.mul_add_mod, Nat.div_eq_of_lt h, Nat.mod_eq_of_lt h, add_zero]
  --> a : i < gK;  b : ¬i < 3 * bM;  c : i < 3 * bM + bN
  --> ⊢ ∑ a ∈ range bN, bC (gOrb i) a • L1 (bN * gGrp i + a) = ml UE (ph (gOrb i))
  · rw [ph, ml_lc', gGrp, if_neg b, if_pos c]; congr! 2 with a h
    --> a : ℕ;  h : a ∈ range bN  ⊢ L1 (bN * 3 + a) = ml UE (bg a)
    rw [L1, if_neg (by omega), ← src_U (mem_range.1 h)]; congr 1; /-> ⊢ bN * 3 + a - 3 * bN = a -/ omega
  --> a : i < gK;  b : ¬i < 3 * bM;  c : ¬i < 3 * bM + bN
  --> ⊢ ∑ a ∈ range bN, bC (gOrb i) a • L1 (bN * gGrp i + a) = ph (gOrb i)
  · rw [ph, gGrp, if_neg b, if_neg c]; congr! 2 with a h
    --> a : ℕ;  h : a ∈ range bN  ⊢ L1 (bN * 4 + a) = bg a
    rw [L1, if_neg (by omega), ← src_b (mem_range.1 h)]; congr 1; /-> ⊢ bN * 4 + a - 3 * bN = bN + a -/ omega
  --> a : ¬i < gK;  h✝¹ : ¬i < 3 * bM;  h✝ : ¬i < 3 * bM + bN
  --> ⊢ L1 (5 * bN + (i - gK)) = gR (gS (2 * bN + (i - gK)) 0)
  · rw [L1, if_neg (by omega), ← src_c]; congr 1; /-> ⊢ 5 * bN + (i - gK) - 3 * bN = 2 * bN + (i - gK) -/ omega
lemma gOrb_lt (h : Facts) (i) : gOrb i < bN := by
  have a : 0 < bM := by unfold bM; /-> ⊢ 0 < 5 + bOrbs -/ omega
  have b := (bOk h).1
  --> b : bM ≤ bN
  unfold gOrb; split_ifs; /-> h✝ : i < 3 * bM  ⊢ i % bM < bN -/ exacts [(Nat.mod_lt _ a).trans_le b, Nat.mod_lt _ (by omega)]
lemma gO_eq (h : Facts) (i j) : gO i (gOrb j) = ip (L2 i) (ph (gOrb j)) := by
  rw [gO, L2_eq]; split_ifs with a
  --> a : i < 3 * bM  ⊢ hM (gGrp i) (gOrb j) (gOrb i) = ip ((Dn (gGrp i)) (ph (gOrb i))) (ph (gOrb j))
  · rw [hM_D (by rw [gGrp, if_pos a]; exact Nat.div_lt_of_lt_mul (by omega)), ipB.symm]
  --> a : ¬i < 3 * bM;  h✝ : i < 3 * bM + bN
  --> ⊢ hM 4 (gOrb i) (gOrb j) = ip (ml UE (ph (gOrb i))) (ph (gOrb j))
  · rw [hM_UE, pot_ss]
  --> a : ¬i < 3 * bM;  h✝¹ : ¬i < 3 * bM + bN;  h✝ : i < gK
  --> ⊢ nDl (gOrb i) (gOrb j) = ip (ph (gOrb i)) (ph (gOrb j))
  · rw [ph_on h (gOrb_lt h i) (gOrb_lt h j), nDl]
  --> a : ¬i < 3 * bM;  h✝¹ : ¬i < 3 * bM + bN;  h✝ : ¬i < gK
  --> ⊢ ∑ a ∈ range bN, bC (gOrb j) a * gOc (i - gK) a = ip (gR (gS (2 * bN + (i - gK)) 0)) (ph (gOrb j))
  · simp only [ph, ipB.lc', bg, ip_gR (gS_pos _ _) (bG_pos _)]; /-> ⊢ … = ∑ x ∈ range bN, bC (gOrb j) x * prR (gS (2 * bN + (i - gK)) 0) (bG x) 0 -/ rfl

def lap (f : SS) : SS := (-1 : ℝ) • ∑ k, D k (D k f)
def Cq (f g : SS) : ℝ := Cg f g / (4 * π)
lemma CqB : Bil Cq := ⟨by simp [Cq, CgB.add, add_div], by simp [Cq, CgB.smul, mul_div_assoc], fun f g => by rw [Cq, CgB.symm, Cq]⟩
lemma ip_lap (f g) : ip (lap f) g = kin f g := by simp only [lap, ipB.smul, ipB.sum, kin, ip_D _ _ g, sum_neg_distrib, neg_one_mul]
lemma Cq_lap (f g) : Cq (lap f) g = ip f g := by
  rw [Cq, Cg, ← planch, ← integral_const_mul, ← integral_div]; apply integral_congr_ae
  --> ⊢ (fun a => π⁻¹ * (1 / ‖a‖ ^ 2 * (fp (lap f) g) a) / (4 * π)) =ᵐ[volume] ⇑(fp f g)
  filter_upwards [Measure.ae_ne volume (0 : Space)] with x hx
  --> x : Space;  hx : x ≠ 0  ⊢ π⁻¹ * (1 / ‖x‖ ^ 2 * (fp (lap f) g) x) / (4 * π) = (fp f g) x
  have : fp (lap f) g x = 4 * π ^ 2 * ‖x‖ ^ 2 * fp f g x := by simp [fp_apply, lap, FT_D, Fin.sum_univ_three, nsq]; ring
  rw [this]; /-> ⊢ π⁻¹ * (1 / ‖x‖ ^ 2 * (4 * π ^ 2 * ‖x‖ ^ 2 * (fp f g) x)) / (4 * π) = (fp f g) x -/ field_simp
def L3 (i : ℕ) : SS := gBe i • L2 i + gKa i • lap (ph (gOrb i))
lemma g4_eq (h : Facts) (i j) : g4 i j = Cq (L3 i) (L3 j) := by
  simp only [g4, L3, CqB.add, CqB.add', CqB.smul, CqB.smul', CqB.symm (L2 i) (lap _), Cq_lap, gO_eq h, g3_eq, hM_kin, ipB.symm (ph _), ip_lap, kinB.symm (ph (gOrb j))]
  --> ⊢ gBe i * (gBe j * (Cg (L2 i) (L2 j) / gPi) + gKa j * ip (L2 i) (ph (gOrb j))) + gKa i * (gBe j * ip (L2 j) (ph (gOrb i)) + gKa j * kin (ph (gOrb i)) (ph (gOrb j))) = gBe i * (gBe j * Cq (L2 i) (L2 j)) + gBe i * (gKa j * ip (L2 i) (ph (gOrb j))) + (gKa i * (gBe j * ip (L2 j) (ph (gOrb i))) + gKa i * (gKa j * kin (ph (gOrb i)) (ph (gOrb j))))
  rw [Cq, gPi]; /-> ⊢ gBe i * (gBe j * (Cg (L2 i) (L2 j) / (4 * π)) + gKa j * ip (L2 i) (ph (gOrb j))) + … = gBe i * (gBe j * (Cg (L2 i) (L2 j) / (4 * π))) + … + … -/ ring

lemma big_psd (h : Facts) {o} (ho : o < 3) (y) : 0 ≤ (LL (range (gDim (o / 2))) y fun i => LL (range (gDim (o / 2))) y fun j => oBig o i j) +
    ∑ a ∈ range bN, (LL (range (gDim (o / 2))) y fun i => gJ (gSel (o / 2) i) a) * LL (range (gDim (o / 2))) y fun i => gJ (gSel (o / 2) i) a := by
  obtain ⟨_, _, ev, ps⟩ := oOk h o ho
  --> left✝¹ : 0 < oK o;  left✝ : cBd (o / 2) + ∑ k ∈ range fK, rexp (fOd k) ≤ oC o
  --> ev : gDim (o / 2) % 2 = 0;  ps : ∀ m < gDim (o / 2) / 2, 0 < oMx (o / 2) m 0 ^ 2 + oMx (o / 2) m 1 ^ 2
  obtain ⟨off, on⟩ := oBigOk h o ho
  --> off : ∀ i < gDim (o / 2) / 2, ∀ j < gDim (o / 2) / 2, |oBlk o 0 1 i j + oBlk o 1 0 j i| ≤ nTiny / 2
  --> on : ∀ t < 2, psd (gDim (o / 2) / 2) fun i j => oBlk o t t i j + oJJ (o / 2) t (max i j) (min i j) - if i = j then ↑(gDim (o / 2) / 2) * nTiny else 0
  have bJ := (oJOk h).2 (o / 2) (by omega)
  --> bJ : ∀ t < 2, ∀ m < gDim (o / 2) / 2, ∀ a < bN, |oJ (o / 2) t m a| ≤ if a % 2 = t then 100 else nTiny / 100000
  generalize hv : o / 2 = v at *
  --> v : ℕ;  hv : o / 2 = v;  left✝ : cBd v + ∑ k ∈ range fK, rexp (fOd k) ≤ oC o;  ev : gDim v % 2 = 0
  --> ps : ∀ m < gDim v / 2, 0 < oMx v m 0 ^ 2 + oMx v m 1 ^ 2
  --> off : ∀ i < gDim v / 2, ∀ j < gDim v / 2, |oBlk o 0 1 i j + oBlk o 1 0 j i| ≤ nTiny / 2
  --> on : ∀ t < 2, psd (gDim v / 2) fun i j => oBlk o t t i j + oJJ v t (max i j) (min i j) - if i = j then ↑(gDim v / 2) * nTiny else 0
  --> bJ : ∀ t < 2, ∀ m < gDim v / 2, ∀ a < bN, |oJ v t m a| ≤ if a % 2 = t then 100 else nTiny / 100000
  --> ⊢ 0 ≤ (LL (range (gDim v)) y fun i => LL (range (gDim v)) y fun j => oBig o i j) + ∑ a ∈ range bN, (LL (range (gDim v)) y fun i => gJ (gSel v i) a) * LL (range (gDim v)) y fun i => gJ (gSel v i) a
  obtain ⟨x, hx⟩ : ∃ x : ℕ → ℕ → ℝ, ∀ t m, x t m = (oMix v t m 0 * y (2 * m) + oMix v t m 1 * y (2 * m + 1)) / (oMx v m 0 ^ 2 + oMx v m 1 ^ 2) := ⟨_, fun _ _ => rfl⟩
  have P := psd_two (n := gDim v / 2) (ε := nTiny) (fun t u m n => oBlk o t u m n +
      if t = u then ∑ a ∈ range bH, oJ v t m (2 * a + t) * oJ v t n (2 * a + t) else ∑ a ∈ range bN, oJ v t m a * oJ v u n a) (fun i hi j hj => by
    --> i : ℕ;  hi : i < gDim v / 2;  j : ℕ;  hj : j < gDim v / 2
    --> ⊢ |(oBlk o 0 1 i j + if 0 = 1 then ∑ a ∈ range bH, oJ v 0 i (2 * a + 0) * oJ v 0 j (2 * a + 0) else ∑ a ∈ range bN, oJ v 0 i a * oJ v 1 j a) + (oBlk o 1 0 j i + if 1 = 0 then ∑ a ∈ range bH, oJ v 1 j (2 * a + 1) * oJ v 1 i (2 * a + 1) else ∑ a ∈ range bN, oJ v 1 j a * oJ v 0 i a)| ≤ nTiny
    have t0 : 0 < nTiny := by norm_num [nTiny]
    have : |∑ a ∈ range bN, oJ v 0 i a * oJ v 1 j a| ≤ ∑ a ∈ range bN, nTiny / 1000 := (abs_sum_le_sum_abs _ _).trans (sum_le_sum fun a ha => by
      --> a : ℕ;  ha : a ∈ range bN  ⊢ |oJ v 0 i a * oJ v 1 j a| ≤ nTiny / 1000
      rw [abs_mul]; grw [bJ 0 (by omega) i hi a (mem_range.1 ha), bJ 1 (by omega) j hj a (mem_range.1 ha)]
      --> ⊢ ((if a % 2 = 0 then 100 else nTiny / 100000) * if a % 2 = 1 then 100 else nTiny / 100000) ≤ nTiny / 1000
      split_ifs <;> first | omega | linarith)
    have n : (bN : ℝ) ≤ 200 := by have := (oJOk h).1; have := bN_eq; /-> this✝ : bH ≤ 100;  this : bN = 2 * bH -/ exact_mod_cast (by omega : bN ≤ 200)
    have b := off i hi j hj
    --> b : |oBlk o 0 1 i j + oBlk o 1 0 j i| ≤ nTiny / 2
    simp only [sum_const, card_range, nsmul_eq_mul, abs_le, zero_ne_one, one_ne_zero, if_false, mul_comm (oJ v 1 j _)] at this b ⊢
    --> this : -(↑bN * (nTiny / 1000)) ≤ … ∧ ∑ a ∈ range bN, oJ v 0 i a * oJ v 1 j a ≤ ↑bN * (nTiny / 1000)
    --> b : -(nTiny / 2) ≤ oBlk o 0 1 i j + oBlk o 1 0 j i ∧ oBlk o 0 1 i j + oBlk o 1 0 j i ≤ nTiny / 2
    --> ⊢ -nTiny ≤ oBlk o 0 1 i j + … + (oBlk o 1 0 j i + ∑ x ∈ range bN, oJ v 0 i x * oJ v 1 j x) ∧ oBlk o 0 1 i j + ∑ a ∈ range bN, oJ v 0 i a * oJ v 1 j a + (oBlk o 1 0 j i + ∑ x ∈ range bN, oJ v 0 i x * oJ v 1 j x) ≤ nTiny
    constructor <;> nlinarith) (fun t ht z => (on t ht z).trans_eq (sum_congr rfl fun i hi => sum_congr rfl fun j hj => by
      --> t : ℕ;  ht : t < 2;  z : ℕ → ℝ;  i : ℕ;  hi : i ∈ range (gDim v / 2);  j : ℕ
      --> hj : j ∈ range (gDim v / 2)
      --> ⊢ z i * (fun i j => oBlk o t t i j + oJJ v t (max i j) (min i j) - if i = j then ↑(gDim v / 2) * nTiny else 0) i j * z j = z i * (fun i j => (oBlk o t t i j + if t = t then ∑ a ∈ range bH, oJ v t i (2 * a + t) * oJ v t j (2 * a + t) else ∑ a ∈ range bN, oJ v t i a * oJ v t j a) - if i = j then ↑(gDim v / 2) * nTiny else 0) i j * z j
      rw [mem_range] at hi hj; beta_reduce
      --> hi : i < gDim v / 2;  hj : j < gDim v / 2  ⊢ z i * (… - …) * z j = z i * (… - …) * z j
      rw [oJJ, if_pos (show min i j ≤ max i j ∧ max i j < gDim v / 2 by omega), if_pos (rfl : t = t),
        mx_mn (fun i j => ∑ a ∈ range bH, oJm v t i a * oJm v t j a) fun _ _ => by simp only [mul_comm]]; rfl)) x
  --> P : 0 ≤ ∑ t ∈ range 2, ∑ u ∈ range 2, LL (range (gDim v / 2)) (x t) fun i => LL (range (gDim v / 2)) (x u) fun j => oBlk o t u i j + if t = u then ∑ a ∈ range bH, oJ v t i (2 * a + t) * oJ v t j (2 * a + t) else ∑ a ∈ range bN, oJ v t i a * oJ v u j a
  have k : ∀ a : ℕ → ℝ, ∑ t ∈ range 2, LL (range (gDim v / 2)) (x t) (fun m => ∑ e ∈ range 2, oMix v t m e * a (2 * m + e)) = LL (range (gDim v)) y a := fun a => by
    --> a : ℕ → ℝ
    --> ⊢ (∑ t ∈ range 2, LL (range (gDim v / 2)) (x t) fun m => ∑ e ∈ range 2, oMix v t m e * a (2 * m + e)) = LL (range (gDim v)) y a
    conv_rhs => rw [show gDim v = 2 * (gDim v / 2) by omega, LL, sum_two]
    --> ⊢ … = ∑ i ∈ range (gDim v / 2), (y (2 * i) * a (2 * i) + y (2 * i + 1) * a (2 * i + 1))
    unfold LL; rw [sum_comm]; refine sum_congr rfl fun m hm => ?_
    --> m : ℕ;  hm : m ∈ range (gDim v / 2)
    --> ⊢ ∑ x_1 ∈ range 2, x x_1 m * (fun m => ∑ e ∈ range 2, oMix v x_1 m e * a (2 * m + e)) m = y (2 * m) * a (2 * m) + y (2 * m + 1) * a (2 * m + 1)
    have := ps m (mem_range.1 hm)
    --> this : 0 < oMx v m 0 ^ 2 + oMx v m 1 ^ 2
    simp [sum_range_succ, oMix, hx]; field_simp; /-> ⊢ (oMx v m 0 * y (2 * m) + oMx v m 1 * y (2 * m + 1)) * (oMx v m 0 * a (2 * m) + oMx v m 1 * a (2 * m + 1)) + (y (2 * m) * oMx v m 1 + -(oMx v m 0 * y (2 * m + 1))) * (oMx v m 1 * a (2 * m) + -(oMx v m 0 * a (2 * m + 1))) = (oMx v m 0 ^ 2 + oMx v m 1 ^ 2) * (y (2 * m) * a (2 * m) + y (2 * m + 1) * a (2 * m + 1)) -/ ring
  have e1 : (∑ t ∈ range 2, ∑ u ∈ range 2, LL (range (gDim v / 2)) (x t) fun i => LL (range (gDim v / 2)) (x u) fun j => oBlk o t u i j) =
      LL (range (gDim v)) y fun i => LL (range (gDim v)) y fun j => oBig o i j := by
    rw [← k]; congr! 1 with t
    --> t : ℕ;  a✝ : t ∈ range 2
    --> ⊢ (∑ u ∈ range 2, …) = LL (range (gDim v / 2)) (x t) fun m => ∑ e ∈ range 2, oMix v t m e * LL (range (gDim v)) y fun j => oBig o (2 * m + e) j
    rw [← LL_sum]; congr! 1; funext m
    --> m : ℕ  ⊢ (∑ j ∈ range 2, LL (range (gDim v / 2)) (x j) fun j_1 => oBlk o t j m j_1) = …
    simp only [← k, oBlk, hv]; rw [sum_congr rfl fun u _ => LL_sum _ _ _ _, sum_comm]
    --> ⊢ (∑ y ∈ range 2, ∑ x_1 ∈ range 2, LL (range (gDim v / 2)) (x x_1) fun i => oMix v t m y * ∑ x ∈ range 2, oMix v x_1 i x * oBig o (2 * m + y) (2 * i + x)) = ∑ x_1 ∈ range 2, oMix v t m x_1 * ∑ t ∈ range 2, LL (range (gDim v / 2)) (x t) fun m_1 => ∑ e ∈ range 2, oMix v t m_1 e * oBig o (2 * m + x_1) (2 * m_1 + e)
    simp only [LL_l, ← Finset.mul_sum]
  have e2 : ∀ a, (LL (range (gDim v)) y fun i => gJ (gSel v i) a) = ∑ t ∈ range 2, LL (range (gDim v / 2)) (x t) fun m => oJ v t m a := fun a => by
    --> a : ℕ  ⊢ … = ∑ t ∈ range 2, LL (range (gDim v / 2)) (x t) fun m => oJ v t m a
    rw [← k]; /-> ⊢ (∑ t ∈ range 2, LL (range (gDim v / 2)) (x t) fun m => ∑ e ∈ range 2, oMix v t m e * gJ (gSel v (2 * m + e)) a) = … -/ exact sum_congr rfl fun t _ => sum_congr rfl fun m hm => congrArg _ (if_pos (mem_range.1 hm)).symm
  rw [← e1]; simp only [e2, sum_range_succ, sum_range_zero, zero_add, add_zero, if_true, zero_ne_one, one_ne_zero, if_false, LL_add, LL_sum, LL_l, LL_r, bN_eq, sum_two,
    mul_add, add_mul, sum_add_distrib] at P ⊢
  linarith only [P, sum_nonneg (s := range bH) fun a _ => mul_self_nonneg (LL (range (gDim v / 2)) (x 0) fun m => oJ v 0 m (2 * a + 1)),
    sum_nonneg (s := range bH) fun a _ => mul_self_nonneg (LL (range (gDim v / 2)) (x 1) fun m => oJ v 1 m (2 * a))]

lemma outside (h : Facts) {o} (ho : o < 3) (e : SS) (c1 : ∀ a < bM, ip (ph a) e = 0) (c2 : ∀ a < bN, bM ≤ a → kin (ph a) e + 4 * ip (ph a) e = 0) (t : ℕ → ℝ) :
    ∑ l ∈ range gL, t l * (2 * ip (L3 l) e - ∑ m ∈ range gL, oGe o (max l m) (min l m) * t m) +
      ∑ k ∈ range (2 * (24 + cSz (o / 2))), ip (gR (cL (o / 2) k)) e ^ 2 / cL (o / 2) k 0 ≤ oK o * kin e e := by
  have := gL_eq; have := gK_eq
  --> this✝ : gL = 3 * bM + bN + bN;  this : gK = gL + bN
  obtain ⟨c, hc⟩ : ∃ c : ℕ → SS, ∀ a, c a = ∑ p ∈ range bN, gLi a p • L3 (gL + p) := ⟨_, fun _ => rfl⟩
  have J : ∀ i a, gJ i a = Cq (c a) (L3 i) := fun i a => by simp only [gJ, gJ0, g4_eq h, hc, CqB.lc]
  have z : ∀ a, ip (c a) e = 0 := fun a => by
    --> a : ℕ  ⊢ ip (c a) e = 0
    rw [hc, ipB.lc]; refine sum_eq_zero fun p hp => mul_eq_zero_of_right _ ?_
    --> p : ℕ;  hp : p ∈ range bN  ⊢ ip (L3 (gL + p)) e = 0
    rw [mem_range] at hp
    --> hp : p < bN
    have ob : gOrb (gL + p) = p := by rw [gOrb, if_neg (by omega), show gL + p - 3 * bM = bN * 2 + p by omega, Nat.mul_add_mod, Nat.mod_eq_of_lt hp]
    simp (disch := omega) only [L3, L2_eq, gBe, gKa, ob, if_neg, if_pos, ipB.add, ipB.smul, ip_lap]
    --> ⊢ (if p < bM then 1 else 4) * ip (ph p) e + (if p < bM then 0 else 1) * kin (ph p) e = 0
    split_ifs with k
    --> k : p < bM  ⊢ 1 * ip (ph p) e + 0 * kin (ph p) e = 0
    · simp [c1 p k]
    --> k : ¬p < bM  ⊢ 4 * ip (ph p) e + 1 * kin (ph p) e = 0
    · linarith [c2 p hp (by omega)]
  have main : ∀ r, 2 * ip r e ≤ kin e e + (Cq r r - ∑ a ∈ range bN, Cq (c a) r * Cq (c a) r) := fun r => by
    --> r : SS  ⊢ 2 * ip r e ≤ kin e e + (Cq r r - ∑ a ∈ range bN, Cq (c a) r * Cq (c a) r)
    have b := CqB.bessel (n := bN) (u := c) (by simpa only [J, ← CqB.lc', ← hc] using gOk h) r
    --> b : Cq (r - ∑ k ∈ range bN, Cq (c k) r • c k) (r - ∑ k ∈ range bN, Cq (c k) r • c k) ≤ Cq r r - ∑ k ∈ range bN, Cq (c k) r * Cq (c k) r
    have := (Cg_ineq _ e).trans (add_le_add le_rfl b)
    --> this : 2 * ip (r - ∑ k ∈ range bN, Cq (c k) r • c k) e ≤ kin e e + (Cq r r - ∑ k ∈ range bN, Cq (c k) r * Cq (c k) r)
    simpa only [ipB.sub, ipB.lc, z, mul_zero, sum_const_zero, sub_zero] using this
  have k0 := (oOk h o ho).1
  --> k0 : 0 < oK o
  generalize hv : o / 2 = v
  --> v : ℕ;  hv : o / 2 = v
  --> ⊢ … + ∑ k ∈ range (2 * (24 + cSz v)), ip (gR (cL v k)) e ^ 2 / cL v k 0 ≤ oK o * kin e e
  obtain ⟨y, hy⟩ : ∃ y : ℕ → ℝ, ∀ i, y i = if i < gL then t i else ip (gR (cL v (i - gL))) e / cL v (i - gL) 0 := ⟨_, fun _ => rfl⟩
  have b := big_psd h ho y
  --> b : 0 ≤ (LL (range (gDim (o / 2))) y fun i => LL (range (gDim (o / 2))) y fun j => oBig o i j) + ∑ a ∈ range bN, (LL (range (gDim (o / 2))) y fun i => gJ (gSel (o / 2) i) a) * LL (range (gDim (o / 2))) y fun i => gJ (gSel (o / 2) i) a
  obtain ⟨r, hr⟩ : ∃ r, ∑ i ∈ range (gDim v), y i • L3 (gSel v i) = r := ⟨_, rfl⟩
  have e1 : (LL (range (gDim v)) y fun i => LL (range (gDim v)) y fun j => gP v (max i j) (min i j)) = Cq r r := by
    trans LL (range (gDim v)) y fun i => LL (range (gDim v)) y fun j => g4 (gSel v j) (gSel v i)
    --> ⊢ … = LL (range (gDim v)) y fun i => LL (range (gDim v)) y fun j => g4 (gSel v j) (gSel v i)
    · refine sum_congr rfl fun i hi => congrArg _ (sum_congr rfl fun j hj => congrArg _ ?_); rw [mem_range] at hi hj; beta_reduce
      --> i : ℕ;  hi : i < gDim v;  j : ℕ;  hj : j < gDim v
      --> ⊢ gP v (max i j) (min i j) = g4 (gSel v j) (gSel v i)
      rw [gP, if_pos (by omega)]
      --> ⊢ g4 (gSel v (min i j)) (gSel v (max i j)) = g4 (gSel v j) (gSel v i)
      exact mx_mn (fun i j => g4 (gSel v j) (gSel v i)) (fun i j => by simp only [g4_eq h]; rw [CqB.symm]) i j
    --> ⊢ (LL (range (gDim v)) y fun i => LL (range (gDim v)) y fun j => g4 (gSel v j) (gSel v i)) = Cq r r
    · simp only [g4_eq h, CqB.L, CqB.R, hr]
  simp only [hv, oBig, LL_sub, LL_l, e1, J, CqB.R, hr] at b
  --> b : 0 ≤ (oK o * LL (range (gDim v)) y fun i => LL (range (gDim v)) y fun i_1 => if i < gL ∧ i_1 < gL then oGe o (max i i_1) (min i i_1) else if i = i_1 then cL v (i - gL) 0 else 0) - Cq r r + ∑ x ∈ range bN, Cq (c x) r * Cq (c x) r
  have e2 : ip r e = ∑ l ∈ range gL, t l * ip (L3 l) e + ∑ k ∈ range (2 * (24 + cSz v)), ip (gR (cL v k)) e ^ 2 / cL v k 0 := by
    rw [← hr, ipB.lc, gDim, sum_range_add]; refine congrArg₂ _ (sum_congr rfl fun l hl => ?_) (sum_congr rfl fun k hk => ?_)
    --> l : ℕ;  hl : l ∈ range gL  ⊢ y l * ip (L3 (gSel v l)) e = t l * ip (L3 l) e
    · simp only [hy, gSel, if_pos (mem_range.1 hl)]
    --> k : ℕ;  hk : k ∈ range (2 * (24 + cSz v))
    --> ⊢ y (gL + k) * ip (L3 (gSel v (gL + k))) e = ip (gR (cL v k)) e ^ 2 / cL v k 0
    have : k < 2 * cMax := by
      have := (bOk h).2.1; rw [mem_range] at hk; unfold cMax
      --> hk : k < 2 * (24 + cSz v);  this : cSz 1 ≤ cSz 0  ⊢ k < 2 * (24 + cSz 0)
      obtain rfl | rfl : v = 0 ∨ v = 1 := by omega
      all_goals omega
    simp (disch := omega) only [hy, gSel, if_neg, Nat.add_sub_cancel_left]
    --> ⊢ ip (gR (cL v k)) e / cL v k 0 * ip (L3 (gK + (2 * cMax * v + k))) e = ip (gR (cL v k)) e ^ 2 / cL v k 0
    simp (disch := omega) only [L3, L2_eq, gBe, gKa, if_neg, if_pos, Nat.add_sub_cancel_left, gS_c v this, one_smul, zero_smul, add_zero]; /-> ⊢ ip (gR (cL v k)) e / cL v k 0 * ip (gR (cL v k)) e = ip (gR (cL v k)) e ^ 2 / cL v k 0 -/ ring
  have e3 : (LL (range (gDim v)) y fun i => LL (range (gDim v)) y fun j => if i < gL ∧ j < gL then oGe o (max i j) (min i j) else if i = j then cL v (i - gL) 0 else 0) =
      ∑ l ∈ range gL, t l * ∑ m ∈ range gL, oGe o (max l m) (min l m) * t m + ∑ k ∈ range (2 * (24 + cSz v)), ip (gR (cL v k)) e ^ 2 / cL v k 0 := by
    rw [LL, gDim, sum_range_add]; refine congrArg₂ _ (sum_congr rfl fun l hl => ?_) (sum_congr rfl fun k hk => ?_)
    --> l : ℕ;  hl : l ∈ range gL
    --> ⊢ (y l * LL (range (gL + 2 * (24 + cSz v))) y fun j => if l < gL ∧ j < gL then oGe o (max l j) (min l j) else if l = j then cL v (l - gL) 0 else 0) = …
    · rw [mem_range] at hl
      --> hl : l < gL
      rw [LL, sum_range_add, sum_eq_zero (s := range (2 * _)) fun k _ => by rw [if_neg (by omega), if_neg (by omega), mul_zero], add_zero, hy, if_pos hl]
      --> ⊢ (t l * ∑ x ∈ range gL, y x * if l < gL ∧ x < gL then oGe o (max l x) (min l x) else if l = x then cL v (l - gL) 0 else 0) = …
      congr! 2 with m hm; /-> m : ℕ;  hm : m ∈ range gL  ⊢ (y m * if l < gL ∧ m < gL then oGe o (max l m) (min l m) else if l = m then cL v (l - gL) 0 else 0) = oGe o (max l m) (min l m) * t m -/ simp [hy, hl, mem_range.1 hm, mul_comm]
    --> k : ℕ;  hk : k ∈ range (2 * (24 + cSz v))
    --> ⊢ (y (gL + k) * LL (range (gL + 2 * (24 + cSz v))) y fun j => if gL + k < gL ∧ j < gL then oGe o (max (gL + k) j) (min (gL + k) j) else if gL + k = j then cL v (gL + k - gL) 0 else 0) = ip (gR (cL v k)) e ^ 2 / cL v k 0
    · have := cL_pos0 v k
      --> this : 0 < cL v k 0
      simp [LL, mem_range.1 hk, hy]; /-> ⊢ ip (gR (cL v k)) e / cL v k 0 * (ip (gR (cL v k)) e / cL v k 0 * cL v k 0) = ip (gR (cL v k)) e ^ 2 / cL v k 0 -/ field_simp
  rw [e3] at b
  --> b : 0 ≤ oK o * (∑ l ∈ range gL, t l * ∑ m ∈ range gL, oGe o (max l m) (min l m) * t m + ∑ k ∈ range (2 * (24 + cSz v)), ip (gR (cL v k)) e ^ 2 / cL v k 0) - Cq r r + …
  have m := mul_le_mul_of_nonneg_left (main ((oK o)⁻¹ • r)) (sq_nonneg (oK o))
  --> m : oK o ^ 2 * (2 * ip ((oK o)⁻¹ • r) e) ≤ oK o ^ 2 * (kin e e + (Cq ((oK o)⁻¹ • r) ((oK o)⁻¹ • r) - ∑ a ∈ range bN, Cq (c a) ((oK o)⁻¹ • r) * Cq (c a) ((oK o)⁻¹ • r)))
  simp only [ipB.smul, CqB.smul, CqB.smul', mul_mul_mul_comm (oK o)⁻¹, ← Finset.mul_sum] at m
  --> m : oK o ^ 2 * (2 * ((oK o)⁻¹ * ip r e)) ≤ oK o ^ 2 * (kin e e + ((oK o)⁻¹ * ((oK o)⁻¹ * Cq r r) - (oK o)⁻¹ * (oK o)⁻¹ * ∑ i ∈ range bN, Cq (c i) r * Cq (c i) r))
  simp only [mul_sub, sum_sub_distrib, mul_left_comm _ (2 : ℝ), ← Finset.mul_sum]
  --> ⊢ 2 * ∑ i ∈ range gL, t i * ip (L3 i) e - ∑ x ∈ range gL, t x * ∑ m ∈ range gL, oGe o (max x m) (min x m) * t m + … ≤ oK o * kin e e
  generalize ∑ a ∈ range bN, Cq (c a) r * Cq (c a) r = s at m b
  --> s : ℝ;  m : … ≤ oK o ^ 2 * (kin e e + ((oK o)⁻¹ * ((oK o)⁻¹ * Cq r r) - (oK o)⁻¹ * (oK o)⁻¹ * s))
  --> b : 0 ≤ oK o * (∑ l ∈ range gL, t l * ∑ m ∈ range gL, oGe o (max l m) (min l m) * t m + ∑ k ∈ range (2 * (24 + cSz v)), ip (gR (cL v k)) e ^ 2 / cL v k 0) - Cq r r + s
  have m : 2 * oK o * ip r e ≤ oK o ^ 2 * kin e e + (Cq r r - s) := (le_of_eq (by field_simp)).trans (m.trans_eq (by field_simp))
  rw [e2] at m
  --> m : 2 * oK o * (∑ l ∈ range gL, t l * ip (L3 l) e + ∑ k ∈ range (2 * (24 + cSz v)), ip (gR (cL v k)) e ^ 2 / cL v k 0) ≤ oK o ^ 2 * kin e e + (Cq r r - s)
  exact le_of_mul_le_mul_left (by linarith) k0

end Pf
end


noncomputable section
namespace Pf
open MeasureTheory Finset Numerics Real Matrix

lemma ex_proj {B : SS → SS → ℝ} (hB : Bil B) (nn : ∀ f, 0 ≤ B f f) (b : ℕ → SS) : ∀ (n : ℕ) (f : SS), ∃ x : ℕ → ℝ, ∀ a < n, B (b a) (f - ∑ i ∈ range n, x i • b i) = 0
  | 0, _ => ⟨0, by simp⟩
  | n + 1, f => by
    --> ⊢ ∃ x, ∀ a < n + 1, B (b a) (f - ∑ i ∈ range (n + 1), x i • b i) = 0
    obtain ⟨x, hx⟩ := ex_proj hB nn b n f
    --> x : ℕ → ℝ;  hx : ∀ a < n, B (b a) (f - ∑ i ∈ range n, x i • b i) = 0
    obtain ⟨y, hy⟩ := ex_proj hB nn b n (b n)
    --> y : ℕ → ℝ;  hy : ∀ a < n, B (b a) (b n - ∑ i ∈ range n, y i • b i) = 0
    generalize hu : f - ∑ i ∈ range n, x i • b i = u at hx
    --> u : SS;  hu : f - ∑ i ∈ range n, x i • b i = u;  hx : ∀ a < n, B (b a) u = 0
    generalize hv : b n - ∑ i ∈ range n, y i • b i = v at hy
    --> v : SS;  hv : b n - ∑ i ∈ range n, y i • b i = v;  hy : ∀ a < n, B (b a) v = 0
    obtain ⟨t, ht⟩ : ∃ t : ℝ, B v (u - t • v) = 0 := by
      simp only [hB.sub', hB.smul']
      --> ⊢ ∃ t, B v u - t * B v v = 0
      by_cases z : B v v = 0
      --> z : B v v = 0
      · refine ⟨0, by_contra fun k => ?_⟩
        --> k : ¬B v u - 0 * B v v = 0  ⊢ False
        have := nn (u - ((B u u + 1) / (2 * B v u)) • v)
        --> this : 0 ≤ B (u - ((B u u + 1) / (2 * B v u)) • v) (u - ((B u u + 1) / (2 * B v u)) • v)
        simp only [hB.sub, hB.sub', hB.smul, hB.smul', z, hB.symm u v, mul_zero, sub_zero] at this k
        --> this : 0 ≤ B u u - (B u u + 1) / (2 * B v u) * B v u - (B u u + 1) / (2 * B v u) * B v u
        --> k : ¬B v u = 0
        field_simp at this; /-> this : 0 * 2 ≤ B u u * 2 - (B u u + 1) - (B u u + 1) -/ linarith
      --> z : ¬B v v = 0
      · exact ⟨B v u / B v v, by field_simp; /-> ⊢ B v u * (1 - 1) = 0 -/ ring⟩
    refine ⟨fun i => if i < n then x i - t * y i else t, ?_⟩
    --> ⊢ ∀ a < n + 1, B (b a) (f - ∑ i ∈ range (n + 1), (fun i => if i < n then x i - t * y i else t) i • b i) = 0
    have e : f - ∑ i ∈ range (n + 1), (if i < n then x i - t * y i else t) • b i = u - t • v := by
      rw [sum_range_succ, sum_congr rfl fun i h => by rw [if_pos (mem_range.1 h)], if_neg (lt_irrefl n), ← hu, ← hv]
      --> ⊢ f - (∑ i ∈ range n, (x i - t * y i) • b i + t • b n) = f - ∑ i ∈ range n, x i • b i - t • (b n - ∑ i ∈ range n, y i • b i)
      simp only [sub_smul, sum_sub_distrib, mul_smul, ← Finset.smul_sum]; /-> ⊢ f - (∑ x_1 ∈ range n, x x_1 • b x_1 - t • ∑ x ∈ range n, y x • b x + t • b n) = … -/ module
    have k : ∀ a < n, B (b a) (u - t • v) = 0 := fun a h => by simp [hB.sub', hB.smul', hx a h, hy a h]
    rw [e, Nat.forall_lt_succ_right]; refine ⟨k, ?_⟩
    --> ⊢ B (b n) (u - t • v) = 0
    rw [← ht]; nth_rw 2 [← hv]
    --> ⊢ B (b n) (u - t • v) = B (b n - ∑ i ∈ range n, y i • b i) (u - t • v)
    rw [hB.sub, hB.lc, sum_eq_zero fun a h => by rw [k a (mem_range.1 h), mul_zero], sub_zero]

lemma ip_ph (h : Facts) (x : ℕ → ℝ) {a} (ha : a < bN) : ip (ph a) (∑ i ∈ range bN, x i • ph i) = x a := by
  rw [ipB.lc', sum_congr rfl fun i k => by rw [ph_on h ha (mem_range.1 k)]]; /-> ⊢ (∑ i ∈ range bN, x i * if a = i then 1 else 0) = x a -/ simp [ha]

lemma ex_split (h : Facts) (f : SS) : ∃ (v : ℕ → ℝ) (e : SS), f = ∑ i ∈ range bN, v i • ph i + e ∧ (∀ a < bM, ip (ph a) e = 0) ∧
    (∀ a < bN, bM ≤ a → kin (ph a) e + 4 * ip (ph a) e = 0) ∧ ∀ l, v (bN + l) = ip (L3 l) e := by
  obtain ⟨n, hn⟩ := Nat.exists_eq_add_of_le (bOk h).1
  --> n : ℕ;  hn : bN = bM + n
  obtain ⟨x, hx⟩ := ex_proj (B := fun f g => kin f g + 4 * ip f g) ⟨by intros; simp only [kinB.add, ipB.add]; ring, by intros; simp only [kinB.smul, ipB.smul]; /-> c✝ : ℝ  ⊢ c✝ * kin f✝ g✝ + 4 * (c✝ * ip f✝ g✝) = c✝ * (kin f✝ g✝ + 4 * ip f✝ g✝) -/ ring,
    fun f g => by rw [kinB.symm, ipB.symm]⟩ (fun f => by linarith [kin_nonneg f, ip_nonneg f]) (fun i => ph (bM + i)) n (f - ∑ i ∈ range bM, ip (ph i) f • ph i)
  --> x : ℕ → ℝ
  --> hx : ∀ a < n, kin (ph (bM + a)) (f - ∑ i ∈ range bM, ip (ph i) f • ph i - ∑ i ∈ range n, x i • ph (bM + i)) + 4 * ip (ph (bM + a)) (f - ∑ i ∈ range bM, ip (ph i) f • ph i - ∑ i ∈ range n, x i • ph (bM + i)) = 0
  generalize he : f - ∑ i ∈ range bM, ip (ph i) f • ph i - ∑ i ∈ range n, x i • ph (bM + i) = e at hx
  --> e : SS;  he : f - ∑ i ∈ range bM, ip (ph i) f • ph i - ∑ i ∈ range n, x i • ph (bM + i) = e
  --> hx : ∀ a < n, kin (ph (bM + a)) e + 4 * ip (ph (bM + a)) e = 0
  obtain ⟨v, hv⟩ : ∃ v : ℕ → ℝ, ∀ i, v i = if i < bM then ip (ph i) f else if i < bN then x (i - bM) else ip (L3 (i - bN)) e := ⟨_, fun _ => rfl⟩
  have : f = ∑ i ∈ range bN, v i • ph i + e := by
    rw [hn, sum_range_add, sum_congr rfl fun i k => by rw [hv, if_pos (mem_range.1 k)],
      sum_congr (s₁ := range n) rfl fun i k => by rw [hv, if_neg (by omega), if_pos (by have := mem_range.1 k; omega), Nat.add_sub_cancel_left], ← he]; /-> ⊢ f = ∑ i ∈ range bM, ip (ph i) f • ph i + ∑ i ∈ range n, x i • ph (bM + i) + (f - ∑ i ∈ range bM, ip (ph i) f • ph i - ∑ i ∈ range n, x i • ph (bM + i)) -/ abel
  refine ⟨v, e, this, fun a k => ?_, fun a k l => ?_, fun l => ?_⟩
  --> a : ℕ;  k : a < bM  ⊢ ip (ph a) e = 0
  · have := congrArg (ip (ph a)) this
    --> this : ip (ph a) f = ip (ph a) (∑ i ∈ range bN, v i • ph i + e)
    rw [ipB.add', ip_ph h v (by omega), hv, if_pos k] at this; /-> this : ip (ph a) f = ip (ph a) f + ip (ph a) e -/ linarith
  --> a : ℕ;  k : a < bN;  l : bM ≤ a  ⊢ kin (ph a) e + 4 * ip (ph a) e = 0
  · simpa only [Nat.add_sub_cancel' l] using hx (a - bM) (by omega)
  --> l : ℕ
  · rw [hv, if_neg (by omega), if_neg (by omega), Nat.add_sub_cancel_left]

lemma LL_lt {n m : ℕ} (h : m ≤ n) (v a : ℕ → ℝ) : LL (range n) v (fun i => if i < m then a i else 0) = LL (range m) v a := by
  obtain ⟨k, rfl⟩ := Nat.exists_eq_add_of_le h
  --> k : ℕ;  h : m ≤ m + k  ⊢ (LL (range (m + k)) v fun i => if i < m then a i else 0) = LL (range m) v a
  rw [LL, sum_range_add, sum_congr rfl fun i k => by rw [if_pos (mem_range.1 k)]]; /-> ⊢ (∑ i ∈ range m, v i * a i + ∑ x ∈ range k, v (m + x) * if m + x < m then a (m + x) else 0) = LL (range m) v a -/ simp [LL]
lemma LL_cg {n : ℕ} {v a b : ℕ → ℝ} (h : ∀ i < n, a i = b i) : LL (range n) v a = LL (range n) v b :=
  sum_congr rfl fun i k => by rw [h i (mem_range.1 k)]

lemma Un_bound (h : Facts) (X e : SS) : pot Un (X + e) (X + e) ≤ pot Wf (X + e) (X + e) + 10 * vK * ip (X + e) (X + e) + pot UE (X + e) (X + e) +
    (pot UT X X + ∑ j ∈ range 48, (1 + exp (vFd (j / 2 / 4))) * pot (tt j) e e) + 400 * vR * kin (X + e) (X + e) := by
  have a1 := (Adm.ss Wf).add (Adm.const (10 * vK)); have a2 := a1.add (Adm.ss UE)
  --> a1 : Adm fun x => Wf x + 10 * vK;  a2 : Adm fun x => Wf x + 10 * vK + UE x
  have b1 := fun j (_ : j ∈ range 48) => Adm.ss (tt j)
  --> b1 : ∀ j ∈ range 48, Adm ⇑(tt j)
  have b2 := fun i (_ : i ∈ range 8) => ((Adm.dlt (vR ^ 2)).shift (ctr (nNu i))).mul (nNu i 0)
  --> b2 : ∀ i ∈ range 8, Adm fun x => nNu i 0 * dlt (vR ^ 2) (x - ctr (nNu i))
  refine (pot_mono Adm.Un ((a2.add (Adm.sum _ b1)).add (Adm.sum _ b2)) (Un_le h) _).trans ?_
  --> ⊢ pot (fun x => Wf x + 10 * vK + UE x + ∑ i ∈ range 48, (tt i) x + ∑ i ∈ range 8, nNu i 0 * dlt (vR ^ 2) (x - ctr (nNu i))) (X + e) (X + e) ≤ …
  rw [pot_add (a2.add (Adm.sum _ b1)) (Adm.sum _ b2), pot_add a2 (Adm.sum _ b1), pot_add a1 (Adm.ss _), pot_add (Adm.ss _) (Adm.const _), pot_const, pot_sum _ b1, pot_sum _ b2]
  --> ⊢ … + ∑ i ∈ range 48, pot (⇑(tt i)) (X + e) (X + e) + ∑ i ∈ range 8, pot (fun x => nNu i 0 * dlt (vR ^ 2) (x - ctr (nNu i))) (X + e) (X + e) ≤ pot (⇑Wf) (X + e) (X + e) + 10 * vK * ip (X + e) (X + e) + pot (⇑UE) (X + e) (X + e) + … + 400 * vR * kin (X + e) (X + e)
  refine add_le_add (add_le_add le_rfl ?_) ?_
  --> ⊢ … ≤ pot (⇑UT) X X + …
  · rw [UT, pot_ssum, ← sum_add_distrib]; refine sum_le_sum fun j _ => ?_
    --> j : ℕ;  x✝ : j ∈ range 48
    --> ⊢ pot (⇑(tt j)) (X + e) (X + e) ≤ pot (⇑(gR (vT j))) X X + (1 + rexp (vFd (j / 2 / 4))) * pot (⇑(tt j)) e e
    rw [show gR (vT j) = (1 + 1 / exp (vFd (j / 2 / 4))) • tt j from gR_msc j _ _, pot_smul]
    --> ⊢ pot (⇑(tt j)) (X + e) (X + e) ≤ (1 + 1 / rexp (vFd (j / 2 / 4))) * pot (⇑(tt j)) X X + …
    have s0 := exp_pos (vFd (j / 2 / 4)); generalize exp (vFd (j / 2 / 4)) = s at s0
    --> s : ℝ;  s0 : 0 < s
    --> ⊢ pot (⇑(tt j)) (X + e) (X + e) ≤ (1 + 1 / s) * pot (⇑(tt j)) X X + (1 + s) * pot (⇑(tt j)) e e
    have : 0 ≤ pot (tt j) (X - s • e) (X - s • e) := integral_nonneg fun x => mul_nonneg (by
      --> x : Space  ⊢ 0 ≤ (tt j) x
      rw [tt, gR_apply (by rw [miR1]; exact vRad_pos _ _), miR0, miR1]
      --> ⊢ 0 ≤ vRad (j / 2 % 4) (j / 2 / 4) 0 * nG (vRad (j / 2 % 4) (j / 2 / 4) 1) (x - ctr (miR j (vRad (j / 2 % 4) (j / 2 / 4))))
      exact mul_nonneg (by simp [vRad, nNH, vC]; positivity) (nG_pos (vRad_pos _ _) _).le) (mul_self_nonneg _)
    have b := (Adm.ss (tt j)).bil
    --> b : Bil (pot ⇑(tt j))
    simp only [b.add, b.add', b.sub, b.sub', b.smul, b.smul'] at this ⊢
    --> this : 0 ≤ pot (⇑(tt j)) X X - s * pot (⇑(tt j)) X e - (s * pot (⇑(tt j)) e X - s * (s * pot (⇑(tt j)) e e))
    --> ⊢ pot (⇑(tt j)) X X + pot (⇑(tt j)) X e + (pot (⇑(tt j)) e X + pot (⇑(tt j)) e e) ≤ …
    field_simp; /-> ⊢ (… + …) * s ≤ pot (⇑(tt j)) X X * (s + 1) + pot (⇑(tt j)) e e * s * (1 + s) -/ linarith
  --> ⊢ … ≤ 400 * vR * kin (X + e) (X + e)
  · have e4 : ∑ i ∈ range 8, nNu i 0 = 10 := by norm_num [sum_range_succ, nNu, nMi, nNH]
    simp only [pot_mul]
    --> ⊢ ∑ x ∈ range 8, nNu x 0 * pot (fun x_1 => dlt (vR ^ 2) (x_1 - ctr (nNu x))) (X + e) (X + e) ≤ 400 * vR * kin (X + e) (X + e)
    refine (sum_le_sum fun i _ => mul_le_mul_of_nonneg_left (hardy (vOk h).2.1 _ _) (by simp [nNu, nMi, nNH]; positivity)).trans_eq ?_
    --> ⊢ ∑ i ∈ range 8, nNu i 0 * (40 * vR * kin (X + e) (X + e)) = 400 * vR * kin (X + e) (X + e)
    rw [← Finset.sum_mul, e4]; /-> ⊢ 10 * (40 * vR * kin (X + e) (X + e)) = 400 * vR * kin (X + e) (X + e) -/ ring

lemma one_body (h : Facts) {o z} (ho : o < 3) (hz : z < 2) (oz : oZ o = z) : (theR h hz).OB (theB h) (pB o) (pMu o) (mt (pH o)) := by
  intro f
  --> f : SS  ⊢ (long)
  obtain ⟨v, e, hf, c1, c2, hv⟩ := ex_split h f
  --> v : ℕ → ℝ;  e : SS;  hf : f = ∑ i ∈ range bN, v i • ph i + e;  c1 : ∀ a < bM, ip (ph a) e = 0
  --> c2 : ∀ a < bN, bM ≤ a → kin (ph a) e + 4 * ip (ph a) e = 0;  hv : ∀ (l : ℕ), v (bN + l) = ip (L3 l) e
  --> ⊢ (long)
  have MN := (bOk h).1; have hL := gL_eq; have hK := gK_eq; have hN : oN = bN + gL := rfl
  --> MN : bM ≤ bN;  hL : gL = 3 * bM + bN + bN;  hK : gK = gL + bN  ⊢ (long)
  obtain ⟨X, hX⟩ : ∃ X, ∑ i ∈ range bN, v i • ph i = X := ⟨_, rfl⟩
  have vX : ∀ a < bN, v a = ip (ph a) X := fun a k => by rw [← hX, ip_ph h v k]
  rw [hX] at hf
  --> hf : f = X + e  ⊢ (long)
  have lN := LL_lt (show bN ≤ oN by omega) v; have lM := LL_lt (show bM ≤ oN by omega) v
  --> lN : ∀ (a : ℕ → ℝ), (LL (range oN) v fun i => if i < bN then a i else 0) = LL (range bN) v a
  --> lM : ∀ (a : ℕ → ℝ), (LL (range oN) v fun i => if i < bM then a i else 0) = LL (range bM) v a
  --> ⊢ (long)
  have fl : ∀ l < gL, LL (range oN) v (fun i => nDl i (bN + l)) = ip (L3 l) e := fun l k => by rw [LL_dl (by omega), hv]
  have fy : ∀ a < bN, LL (range oN) v (fun i => nDl i (bN + (3 * bM + bN + a))) = if a < bM then kin (ph a) e else ip (ph a) e := fun a k => by
    --> a : ℕ;  k : a < bN
    --> ⊢ (LL (range oN) v fun i => nDl i (bN + (3 * bM + bN + a))) = if a < bM then kin (ph a) e else ip (ph a) e
    have ob : gOrb (3 * bM + bN + a) = a := by rw [gOrb, if_neg (by omega), add_assoc, Nat.add_sub_cancel_left, Nat.add_mod_left, Nat.mod_eq_of_lt k]
    rw [fl _ (by omega)]
    --> ⊢ ip (L3 (3 * bM + bN + a)) e = if a < bM then kin (ph a) e else ip (ph a) e
    simp (disch := omega) only [L3, L2_eq, gBe, gKa, ob, if_neg, if_pos, ipB.add, ipB.smul, ip_lap]; /-> ⊢ (if a < bM then 0 else 1) * ip (ph a) e + (if a < bM then 1 else 0) * kin (ph a) e = … -/ split_ifs <;> ring
  have fS : ∀ a < bN, LL (range oN) v (fun i => oSe i a) = ip (ph a) e := fun a k => by
    --> a : ℕ;  k : a < bN  ⊢ (LL (range oN) v fun i => oSe i a) = ip (ph a) e
    unfold oSe; split_ifs with p
    --> p : a < bM  ⊢ (LL (range oN) v fun i => 0) = ip (ph a) e
    · simp [LL, c1 a p]
    --> p : ¬a < bM  ⊢ (LL (range oN) v fun i => nDl i (bN + (3 * bM + bN + a))) = ip (ph a) e
    · rw [fy a k, if_neg p]
  have fT : ∀ a < bN, LL (range oN) v (fun i => oTe i a) = kin (ph a) e := fun a k => by
    --> a : ℕ;  k : a < bN  ⊢ (LL (range oN) v fun i => oTe i a) = kin (ph a) e
    simp only [oTe, LL_l, fy a k]; split_ifs with p
    --> p : a < bM  ⊢ 1 * kin (ph a) e = kin (ph a) e
    · ring
    --> p : ¬a < bM  ⊢ -4 * ip (ph a) e = kin (ph a) e
    · linarith [c2 a k (by omega)]
  have fU : ∀ a < bN, LL (range oN) v (fun i => nDl i (bN + (3 * bM + a))) = pot UE (ph a) e := fun a k => by
    --> a : ℕ;  k : a < bN  ⊢ (LL (range oN) v fun i => nDl i (bN + (3 * bM + a))) = pot (⇑UE) (ph a) e
    have ob : gOrb (3 * bM + a) = a := by rw [gOrb, if_neg (by omega), Nat.add_sub_cancel_left, Nat.mod_eq_of_lt k]
    rw [fl _ (by omega)]
    --> ⊢ ip (L3 (3 * bM + a)) e = pot (⇑UE) (ph a) e
    simp (disch := omega) only [L3, L2_eq, gBe, gKa, ob, if_neg, if_pos, ipB.add, ipB.smul, pot_ss]; /-> ⊢ 1 * ip (ml UE (ph a)) e + 0 * ip (lap (ph a)) e = ip (ml UE (ph a)) e -/ ring
  have fx : ∀ a < bN, LL (range oN) v (fun i => nDl i a) = ip (ph a) X := fun a k => by rw [LL_dl (by omega), vX a k]
  have fD : ∀ (k : Fin 3) (p : Fin bM), LL (range oN) v (fun i => oD i k p) = ip (ph p) (D k f) := fun k p => by
    --> k : Fin 3;  p : Fin bM  ⊢ (LL (range oN) v fun i => oD i ↑k ↑p) = ip (ph ↑p) ((D k) f)
    have lt : bM * k + p < 3 * bM := by nlinarith [k.2, p.2]
    have ob : gOrb (bM * k + p) = p := by rw [gOrb, if_pos lt, Nat.mul_add_mod, Nat.mod_eq_of_lt p.2]
    have gp : gGrp (bM * k + p) = k := by rw [gGrp, if_pos lt, Nat.mul_add_div p.pos, Nat.div_eq_of_lt p.2, add_zero]
    simp only [oD, oHx, LL_add, lN, hM_D k.2, ipB.R, ← map_smul, ← map_sum, hX]
    --> ⊢ (ip (ph ↑p) ((Dn ↑k) X) + LL (range oN) v fun i => nDl i (bN + (bM * ↑k + ↑p))) = ip (ph ↑p) ((D k) f)
    rw [fl _ (by omega)]
    --> ⊢ ip (ph ↑p) ((Dn ↑k) X) + ip (L3 (bM * ↑k + ↑p)) e = ip (ph ↑p) ((D k) f)
    simp (disch := omega) only [L3, L2_eq, gBe, gKa, ob, gp, if_pos, ipB.add, ipB.smul, Dn_eq, hf, map_add, ipB.add', ip_D k _ e]; /-> ⊢ ip (ph ↑p) ((D k) X) + (-1 * ip ((D k) (ph ↑p)) e + 0 * ip (lap (ph ↑p)) e) = ip (ph ↑p) ((D k) X) + -ip ((D k) (ph ↑p)) e -/ ring
  have fs : ∀ a < bN, LL (range oN) v (fun i => oS i a) = ip (ph a) f := fun a k => by simp only [oS, LL_add, fx a k, fS a k, hf, ipB.add']
  have ft : ∀ a < bN, LL (range oN) v (fun i => oT i a) = kin (ph a) f := fun a k => by simp only [oT, oHx, LL_add, lN, hM_kin, kinB.R, hX, fT a k, hf, kinB.add']
  have hu : cv (theB h).φ f = fun p : Fin bM => v p := funext fun p => by rw [vX p (ltN h p), hf]; /-> p : Fin bM  ⊢ cv (theB h).φ (X + e) p = ip (ph ↑p) X -/ exact (ipB.add' _ _ _).trans (add_eq_left.2 (c1 p p.2))
  obtain ⟨Y, hY⟩ : ∃ Y, ∑ i ∈ range bM, v i • ch i = Y := ⟨_, rfl⟩
  obtain ⟨r, hr⟩ : ∃ r : ℕ → ℕ → SS, ∀ k p, r k p = ∑ q ∈ range bM, pA z k q p • ml (ff k) (ph q) := ⟨_, fun _ _ => rfl⟩
  obtain ⟨R, hR⟩ : ∃ R : ℕ → SS, ∀ k, ∑ i ∈ range bM, v i • r k i = R k := ⟨_, fun _ => rfl⟩
  have Fa : ∀ (k : Fin fK) p a, oFa z k p a = ip (r k p) (ph a) := fun k p a => by simp only [oFa, hM_f k.2, hr, ipB.lc]
  have Fb : ∀ k p q, ∑ s ∈ range bM, pA z k s q * oFb z k p s = ip (r k p) (r k q) := fun k p q => by simp only [oFb, hM_ff, hr, ipB.two]
  have XX : ∀ p q, oXX p q = kin (ch p) (ch q) := fun p q => by simp only [oXX, oXa, hM_kin, ch, kinB.two]
  have bU := (Adm.ss UE).bil; have bT := (Adm.ss UT).bil
  --> bU : Bil (pot ⇑UE);  bT : Bil (pot ⇑UT)  ⊢ (long)
  have q1 : (LL (range bN) v fun a => LL (range oN) v fun j => oRx o j a) =
      oTh o * (kin X X + 2 * kin X e) + oC o * (ip X X + 2 * ip X e) - pot UE X X - pot UT X X - 2 * pot UE X e := by
    rw [LL_cg fun a k => by simp only [oRx, oHx, LL_add, LL_sub, LL_l, lN, fT a k, fS a k, fx a k, fU a k, hM_kin, hM_UE, hM_UT, kinB.R, bU.R, bT.R, hX]; /-> a : ℕ;  k : a < bN  ⊢ oTh o * (kin (ph a) X + 2 * kin (ph a) e) + oC o * (ip (ph a) X + 2 * ip (ph a) e) - pot (⇑UE) (ph a) X - pot (⇑UT) (ph a) X - 2 * pot (⇑UE) (ph a) e = ?m.830 a -/ exact rfl]
    --> ⊢ (LL (range bN) v fun a => oTh o * (kin (ph a) X + 2 * kin (ph a) e) + oC o * (ip (ph a) X + 2 * ip (ph a) e) - pot (⇑UE) (ph a) X - pot (⇑UT) (ph a) X - 2 * pot (⇑UE) (ph a) e) = …
    simp only [LL_add, LL_sub, LL_l, kinB.L, ipB.L, bU.L, bT.L, hX]
  have q2 : (LL (range bM) v fun p => LL (range oN) v fun j => oRu o z j p) =
      pTh z * kin Y f + ∑ a : Fin bN, (∑ k : Fin fK, ip (R k) (ph a)) * ip (ph a) f + ∑ k : Fin 3, qf (mt (pWl z k)) (fun p => v p) (cv (theB h).φ (D k f)) -
      (pTh z / 2 * kin Y Y + ∑ k : Fin fK, (ip (R k) (R k) - ∑ a : Fin bN, ip (R k) (ph a) * ip (R k) (ph a)) / (4 * exp (fOd k)) + qf (mt (pH o)) (fun p => v p) fun p => v p) := by
    have : ∀ p, ∑ a : Fin bN, bE p a * kin (ph a) f = kin (ch p) f := fun p => by rw [ch, kinB.lc, sum_range]
    simp only [oRu, oFn, Fb]
    --> ⊢ (LL (range bM) v fun p => LL (range oN) v fun j => pTh z * ∑ a ∈ range bN, bE p a * oT j a + ∑ a ∈ range bN, oFs z p a * oS j a + ∑ k ∈ range 3, ∑ q ∈ range bM, pWl z k p q * oD j k q - if j < bM then pTh z / 2 * oXX p j + ∑ x ∈ range fK, (ip (r x p) (r x j) - ∑ a ∈ range bN, oFa z x p a * oFa z x j a) / (4 * rexp (fOd x)) + pH o p j else 0) = …
    simp only [oFs, sum_range, Fa, XX, LL_add, LL_sub, LL_l, LL_r, LL_div, LL_sum, lM, ft _ (Fin.isLt _), fs _ (Fin.isLt _), fD, this]
    simp only [kinB.L, kinB.R, ipB.L, ipB.R, hY, hR]
    --> ⊢ pTh z * kin Y f + ∑ x, (∑ x_1, ip (R ↑x_1) (ph ↑x)) * ip (ph ↑x) f + ∑ x, ∑ x_1, (LL (range bM) v fun i => pWl z (↑x) i ↑x_1) * ip (ph ↑x_1) ((D x) f) - (pTh z / 2 * kin Y Y + ∑ x, (ip (R ↑x) (R ↑x) - ∑ x_1, ip (R ↑x) (ph ↑x_1) * ip (R ↑x) (ph ↑x_1)) / (4 * rexp (fOd ↑x)) + LL (range bM) v fun i => LL (range bM) v (pH o i)) = pTh z * kin Y f + ∑ x, (∑ x_1, ip (R ↑x_1) (ph ↑x)) * ip (ph ↑x) f + … - …
    refine congrArg₂ _ (congrArg₂ _ rfl (sum_congr rfl fun k _ => ?_)) (congrArg₂ _ rfl ?_)
    --> k : Fin 3;  x✝ : k ∈ univ
    --> ⊢ ∑ x, (LL (range bM) v fun i => pWl z (↑k) i ↑x) * ip (ph ↑x) ((D k) f) = …
    · simp only [qf_eq, LL, sum_range, Finset.sum_mul]; /-> ⊢ ∑ x, ∑ i, v ↑i * pWl z ↑k ↑i ↑x * ip (ph ↑x) ((D k) f) = ∑ i, ∑ j, v ↑i * mt (pWl z ↑k) i j * cv (theB h).φ ((D k) f) j -/ exact sum_comm
    --> ⊢ (LL (range bM) v fun i => LL (range bM) v (pH o i)) = qf (mt (pH o)) (fun p => v ↑p) fun p => v ↑p
    · simp only [qf_eq, LL, sum_range, Finset.mul_sum, mt_apply]; congr! 2; /-> x✝¹ : Fin bM;  a✝¹ : x✝¹ ∈ univ;  x✝ : Fin bM;  a✝ : x✝ ∈ univ  ⊢ v ↑x✝¹ * (v ↑x✝ * pH o ↑x✝¹ ↑x✝) = v ↑x✝¹ * pH o ↑x✝¹ ↑x✝ * v ↑x✝ -/ ring
  have q3 : (LL (range oN) v fun i => LL (range oN) v fun j => oRR z i j) = ∑ k : Fin 3,
      qf (mt (pM z 3 k)) (cv (theB h).φ (D k f) - (mt (pG z k) + mt (pM z 0 k)) *ᵥ fun p => v p) (cv (theB h).φ (D k f) - (mt (pG z k) + mt (pM z 0 k)) *ᵥ fun p => v p) := by
    have : ∀ (k : Fin 3) (p : Fin bM), LL (range oN) v (fun i => oR z i k p) = (cv (theB h).φ (D k f) - (mt (pG z k) + mt (pM z 0 k)) *ᵥ fun p => v p) p := fun k p => by
      --> k : Fin 3;  p : Fin bM  ⊢ (LL (range oN) v fun i => oR z i ↑k ↑p) = … p
      simp only [oR, LL_sub, fD, lM]; simp only [LL, sum_range, mul_comm (v _)]; /-> ⊢ ip (ph ↑p) ((D k) f) - ∑ i, (pG z ↑k ↑p ↑i + pM z 0 ↑k ↑p ↑i) * v ↑i = … -/ rfl
    simp only [oRR, oNR, sum_range, LL_sum, LL_l, LL_r, this]; /-> ⊢ ∑ x, ∑ x_1, (cv (theB h).φ ((D x) f) - (mt (pG z ↑x) + mt (pM z 0 ↑x)) *ᵥ fun p => v ↑p) x_1 * ∑ x_2, pM z 3 ↑x ↑x_1 ↑x_2 * (cv (theB h).φ ((D x) f) - (mt (pG z ↑x) + mt (pM z 0 ↑x)) *ᵥ fun p => v ↑p) x_2 = … -/ rfl
  have q4 : (LL (range oN) v fun i => LL (range oN) v fun j => oDD i j) = ∑ k : Fin 3, cv (theB h).φ (D k f) ⬝ᵥ cv (theB h).φ (D k f) := by
    simp only [oDD, sum_range, LL_sum, LL_l, LL_r, fD]; /-> ⊢ ∑ x, ∑ x_1, ip (ph ↑x_1) ((D x) f) * ip (ph ↑x_1) ((D x) f) = … -/ rfl
  have P := psd_LL (oSmOk h o ho) v
  --> P : 0 ≤ LL (range oN) v fun i => LL (range oN) v fun j => oSm o i j  ⊢ (long)
  have lI : ∀ (c : Prop) [Decidable c] (a : ℕ → ℝ), LL (range oN) v (fun j => if c then a j else 0) = if c then LL (range oN) v a else 0 := fun c _ a => by
    --> c : Prop;  x✝ : Decidable c;  a : ℕ → ℝ
    --> ⊢ (LL (range oN) v fun j => if c then a j else 0) = if c then LL (range oN) v a else 0
    split_ifs <;> simp [LL]
  simp only [oSm, oz, oGY, LL_add, LL_sub, LL_l, LL_r, LL_sum, lI, lN, lM, q1, q2, q3, q4] at P
  rw [sum_congr (s₁ := range gL) rfl fun l k => by rw [fl l (mem_range.1 k)]] at P
  have O := outside h ho e c1 c2 fun l => LL (range oN) v fun i => oY o i l
  --> O : ∑ l ∈ range gL, (LL (range oN) v fun i => oY o i l) * (2 * ip (L3 l) e - ∑ m ∈ range gL, oGe o (max l m) (min l m) * LL (range oN) v fun i => oY o i m) + ∑ k ∈ range (2 * (24 + cSz (o / 2))), ip (gR (cL (o / 2) k)) e ^ 2 / cL (o / 2) k 0 ≤ oK o * kin e e
  --> ⊢ (long)
  have Ro := rough h (v := o / 2) (by omega) e
  --> Ro : pot (⇑UE) e e + ∑ j ∈ range 48, (1 + rexp (vFd (j / 2 / 4))) * pot (⇑(tt j)) e e ≤ cBd (o / 2) * ip e e + ∑ k ∈ range (2 * (24 + cSz (o / 2))), ip (gR (cL (o / 2) k)) e ^ 2 / cL (o / 2) k 0 + cBd (o / 2 + 2) / 2 * kin e e
  --> ⊢ (long)
  have U := Un_bound h X e
  --> U : pot Un (X + e) (X + e) ≤ pot (⇑Wf) (X + e) (X + e) + 10 * vK * ip (X + e) (X + e) + pot (⇑UE) (X + e) (X + e) + (pot (⇑UT) X X + ∑ j ∈ range 48, (1 + rexp (vFd (j / 2 / 4))) * pot (⇑(tt j)) e e) + 400 * vR * kin (X + e) (X + e)
  --> ⊢ (long)
  have W : ∀ k : Fin fK, ∑ a : Fin bN, ip (R k) (ph a) * ip (ph a) f - (ip (R k) (R k) - ∑ a : Fin bN, ip (R k) (ph a) * ip (R k) (ph a)) / (4 * exp (fOd k)) -
      exp (fOd k) * ip e e ≤ pot (ff k) f (lc (theB h).φ (mt (pA z k) *ᵥ fun p => v p)) := fun k => by
    --> k : Fin fK
    --> ⊢ ∑ a, ip (R ↑k) (ph ↑a) * ip (ph ↑a) f - (ip (R ↑k) (R ↑k) - ∑ a, ip (R ↑k) (ph ↑a) * ip (R ↑k) (ph ↑a)) / (4 * rexp (fOd ↑k)) - rexp (fOd ↑k) * ip e e ≤ pot (⇑(ff ↑k)) f (lc (theB h).φ (mt (pA z ↑k) *ᵥ fun p => v ↑p))
    have : ml (ff k) (lc (theB h).φ (mt (pA z k) *ᵥ fun p => v p)) = R k := by
      simp only [← hR, hr, lc, ml_lc']; simp only [sum_range, mulVec, dotProduct, Finset.sum_smul, Finset.smul_sum, smul_smul, mul_comm (v _)]; /-> ⊢ ∑ x, ∑ i, (mt (pA z ↑k) x i * v ↑i) • ml (ff ↑k) ((theB h).φ x) = ∑ i, ∑ x, (pA z ↑k ↑x ↑i * v ↑i) • ml (ff ↑k) (ph ↑x) -/ exact sum_comm
    rw [(Adm.ss _).bil.symm, pot_ss, this]
    --> ⊢ … ≤ ip (R ↑k) f
    have s0 := exp_pos (fOd k); generalize exp (fOd k) = s at s0; generalize R k = g
    --> s : ℝ;  s0 : 0 < s;  g : SS
    --> ⊢ ∑ a, ip g (ph ↑a) * ip (ph ↑a) f - (ip g g - ∑ a, ip g (ph ↑a) * ip g (ph ↑a)) / (4 * s) - s * ip e e ≤ ip g f
    obtain ⟨G, hG⟩ : ∃ G, G = ∑ a ∈ range bN, ip g (ph a) • ph a := ⟨_, rfl⟩
    have e1 : ∀ f, ∑ a : Fin bN, ip g (ph a) * ip (ph a) f = ip G f := fun f => by rw [hG, ipB.lc, sum_range]
    have e2 : ∀ x : ℕ → ℝ, ip (∑ a ∈ range bN, x a • ph a) G = ip (∑ a ∈ range bN, x a • ph a) g := fun x => by
      --> x : ℕ → ℝ  ⊢ ip (∑ a ∈ range bN, x a • ph a) G = ip (∑ a ∈ range bN, x a • ph a) g
      simp only [ipB.lc]; congr! 2 with a ha; /-> a : ℕ;  ha : a ∈ range bN  ⊢ ip (ph a) G = ip (ph a) g -/ rw [hG, ip_ph h _ (mem_range.1 ha), ipB.symm]
    have e3 := e2 v; have e4 := e2 fun a => ip g (ph a); have e5 := e1 g
    --> e3 : ip (∑ a ∈ range bN, v a • ph a) G = ip (∑ a ∈ range bN, v a • ph a) g
    --> e4 : ip (∑ a ∈ range bN, ip g (ph a) • ph a) G = ip (∑ a ∈ range bN, ip g (ph a) • ph a) g
    --> e5 : ∑ a, ip g (ph ↑a) * ip (ph ↑a) g = ip G g
    simp only [ipB.symm (ph _) g] at e5
    --> e5 : ∑ x, ip g (ph ↑x) * ip g (ph ↑x) = ip G g
    rw [hX, ipB.symm X, ipB.symm X] at e3; rw [← hG] at e4
    --> e3 : ip G X = ip g X;  e4 : ip G G = ip G g
    have := ip_nonneg (g - G + (2 * s) • e)
    --> this : 0 ≤ ip (g - G + (2 * s) • e) (g - G + (2 * s) • e)
    rw [e1, e5, hf]
    --> ⊢ ip G (X + e) - (ip g g - ip G g) / (4 * s) - s * ip e e ≤ ip g (X + e)
    simp only [ipB.add, ipB.add', ipB.sub, ipB.sub', ipB.smul, ipB.smul', ipB.symm e, ipB.symm g G, e3, e4] at this ⊢
    --> this : 0 ≤ ip g g - ip G g - (ip G g - ip G g) + (2 * s * ip g e - 2 * s * ip G e) + (2 * s * ip g e - 2 * s * ip G e + 2 * s * (2 * s * ip e e))
    --> ⊢ ip g X + ip G e - (ip g g - ip G g) / (4 * s) - s * ip e e ≤ ip g X + ip g e
    field_simp; /-> ⊢ (ip g X + ip G e) * 4 * s - (ip g g - ip G g) - 4 * s ^ 2 * ip e e ≤ 4 * s * (ip g X + ip g e) -/ linarith
  have W := sum_le_sum (s := univ) fun k _ => W k
  --> W : ∑ i, (∑ a, ip (R ↑i) (ph ↑a) * ip (ph ↑a) f - (ip (R ↑i) (R ↑i) - ∑ a, ip (R ↑i) (ph ↑a) * ip (R ↑i) (ph ↑a)) / (4 * rexp (fOd ↑i)) - rexp (fOd ↑i) * ip e e) ≤ ∑ i, pot (⇑(ff ↑i)) f (lc (theB h).φ (mt (pA z ↑i) *ᵥ fun p => v ↑p))
  --> ⊢ (long)
  rw [sum_sub_distrib, sum_sub_distrib, sum_comm] at W; simp only [← Finset.sum_mul] at W
  --> W : ∑ x, (∑ i, ip (R ↑i) (ph ↑x)) * ip (ph ↑x) f - ∑ x, (ip (R ↑x) (R ↑x) - ∑ a, ip (R ↑x) (ph ↑a) * ip (R ↑x) (ph ↑a)) / (4 * rexp (fOd ↑x)) - (∑ i, rexp (fOd ↑i)) * ip e e ≤ …
  --> ⊢ (long)
  have K := mul_le_mul_of_nonneg_right (oOk h o ho).2.1 (ip_nonneg e)
  --> K : (cBd (o / 2) + ∑ k ∈ range fK, rexp (fOd k)) * ip e e ≤ oC o * ip e e  ⊢ (long)
  rw [sum_range] at K
  --> K : (cBd (o / 2) + ∑ i, rexp (fOd ↑i)) * ip e e ≤ oC o * ip e e  ⊢ (long)
  have eY : lc (theB h).χ (fun p => v p) = Y := by rw [← hY, sum_range]; /-> ⊢ (lc (theB h).χ fun p => v ↑p) = ∑ i, v ↑i • ch ↑i -/ rfl
  have eW : (theR h hz).Wl (theB h) = fun k : Fin 3 => mt (pWl z k) := rfl
  rw [hu, eY, sum_sub_distrib, eW]
  have ex : ∀ {B : SS → SS → ℝ}, Bil B → B f f = B X X + 2 * B X e + B e e := fun b => by simp only [hf, b.add, b.add', b.symm e X]; /-> B✝ : SS → SS → ℝ;  b : Bil B✝  ⊢ B✝ X X + B✝ X e + (B✝ X e + B✝ e e) = B✝ X X + 2 * B✝ X e + B✝ e e -/ ring
  rw [← hf, ex ipB, ex bU, ex kinB] at U
  --> U : pot Un f f ≤ pot (⇑Wf) f f + 10 * vK * (ip X X + 2 * ip X e + ip e e) + (pot (⇑UE) X X + 2 * pot (⇑UE) X e + pot (⇑UE) e e) + … + 400 * vR * (kin X X + 2 * kin X e + kin e e)
  --> ⊢ (long)
  simp only [kinB.sub, kinB.sub', kinB.symm f Y, ex kinB, ex ipB]
  simp only [oK, oTh, oCo, oC, oz] at P O K
  --> K : (cBd (o / 2) + ∑ i, rexp (fOd ↑i)) * ip e e ≤ (-(kW 0 / 2 + pMu o) - 10 * vK) * ip e e
  --> O : … ≤ ((1 - pLp z) / 2 - pTh z / 2 - pLn z / 2 * (9 * (1 + pIe z) * pB o + pIe z) - 400 * vR - cBd (o / 2 + 2) / 2) * kin e e
  --> ⊢ (long)
  dsimp +instances only [theR, theB] at P W ⊢
  --> W : … ≤ ∑ i, pot (⇑(ff ↑i)) f (lc (fun p => ph ↑p) (mt (pA z ↑i) *ᵥ fun p => v ↑p))  ⊢ (long)
  linarith only [P, O, Ro, U, W, K]

end Pf
end


noncomputable section
namespace Pf
open MeasureTheory Finset Numerics Real Matrix

def ovR (t : ℝ) (a b : ℕ → ℝ) : ℝ := eOv t (a 0) (a 1) (a 2) (a 3) (a 4) (b 0) (b 1) (b 2) (b 3) (b 4)
def keR (t : ℝ) (a b : ℕ → ℝ) : ℝ := eKe t (a 0) (a 1) (a 2) (a 3) (a 4) (b 0) (b 1) (b 2) (b 3) (b 4)
lemma has_ov {a b : ℕ → ℝ} (ha : 0 < a 1) (hb : 0 < b 1) {t : ℝ} (h : 0 < t) :
    HasI (fun z : Space × Space => nG t (z.1 - z.2) * (gR a z.1 * gR b z.2)) (ovR t a b) :=
  ((Adm.nG h).has _ _).cg (fun _ => rfl) (by rw [I2n_gR ha hb h, ovR, eOv, nD2_eq]; /-> ⊢ a 0 * b 0 * nG (t + (a 1 + b 1)) (ctr a - ctr b) = a 0 * b 0 * nNd (t + (a 1 + b 1)) (‖ctr a - ctr b‖ ^ 2) -/ rfl)
lemma nG_nG {s t : ℝ} (hs : 0 < s) (ht : 0 < t) (x) : nG s x * nG t x = nNd (s + t) 0 * nG (s * t / (s + t)) x := by
  simpa [mid, nG, nNd_eq] using nG_mul hs ht 0 0 x
lemma has_ke {a b : ℕ → ℝ} (ha : 0 < a 1) (hb : 0 < b 1) {t : ℝ} (h : 0 < t) :
    HasI (fun z : Space × Space => Kf (z.1 - z.2) * (nG t (z.1 - z.2) * (gR a z.1 * gR b z.2))) (keR t a b) := by
  refine (((has_ov ha hb h).mul k0).add (HasI.sum (s := range 10) fun j _ =>
    (has_ov ha hb (t := kT j * t / (kT j + t)) (by have := kT_pos j; positivity)).mul (kC j * nNd (kT j + t) 0))).cg (fun z => ?_) rfl
  --> z : Space × Space
  --> ⊢ k0 * … + ∑ i ∈ range 10, kC i * nNd (kT i + t) 0 * (nG (kT i * t / (kT i + t)) (z.1 - z.2) * ((gR a) z.1 * (gR b) z.2)) = Kf (z.1 - z.2) * (nG t (z.1 - z.2) * ((gR a) z.1 * (gR b) z.2))
  rw [Kf, add_mul, Finset.sum_mul]; congr! 2 with j
  --> j : ℕ;  a✝ : j ∈ range 10
  --> ⊢ kC j * nNd (kT j + t) 0 * (nG (kT j * t / (kT j + t)) (z.1 - z.2) * ((gR a) z.1 * (gR b) z.2)) = kC j * nG (kT j) (z.1 - z.2) * …
  linear_combination -(kC j * (gR a z.1 * gR b z.2)) * nG_nG (kT_pos j) h (z.1 - z.2)

lemma eA_pos (g e) : 0 < eA g e 1 := exp_pos _
lemma eT_pos (g e) : 0 < eT g e := exp_pos _
lemma eP_pos (g e a) : 0 < eP g e a 1 := prR_pos (eA_pos g e) (bG_pos a)
lemma eP_eq (g e a x) : gR (eP g e a) x = gR (eA g e) x * bg a x := by rw [← ml_apply, bg, ml_gR (eA_pos g e) (bG_pos a)]; /-> ⊢ (gR (eP g e a)) x = (gR (prR (eA g e) (bG a))) x -/ rfl
def et1 (g e : ℕ) (x : Space × Space) : ℝ := nG (eT g e) (x.1 - x.2) * (gR (eA g e) x.1 * gR (eA g e) x.2)
def eta (z g : ℕ) (x : Space × Space) : ℝ := ∑ e ∈ range eN, eC z g e * et1 g e x
lemma has_eta (z g) (a b : SS) : HasI (fun x => eta z g x * (a x.1 * b x.2)) (∑ e ∈ range eN, eC z g e * I2 (nG (eT g e)) (ml (gR (eA g e)) a) (ml (gR (eA g e)) b)) :=
  (HasI.sum fun e _ => ((Adm.nG (eT_pos g e)).has _ _).mul _).cg (fun x => by simp only [eta, et1, Finset.sum_mul, ml_apply]; congr! 1; ring) rfl
lemma eta_bil (z g) : Bil (HE (eta z g)) := by
  have a : ∀ f g k : SS, ml f (g + k) = ml f g + ml f k := by intros; ext; /-> f✝ g✝ k✝ : SS;  x✝ : Space  ⊢ (ml f✝ (g✝ + k✝)) x✝ = (ml f✝ g✝ + ml f✝ k✝) x✝ -/ simp [mul_add]
  have b : ∀ (c : ℝ) (f g : SS), ml f (c • g) = c • ml f g := by intros; ext; /-> c✝ : ℝ;  f✝ g✝ : SS;  x✝ : Space  ⊢ (ml f✝ (c✝ • g✝)) x✝ = (c✝ • ml f✝ g✝) x✝ -/ simp [mul_left_comm]
  constructor <;> intros <;> simp only [HE, (has_eta z g _ _).2]
  --> f✝ g✝ h✝ : SS
  --> ⊢ ∑ e ∈ range eN, eC z g e * I2 (nG (eT g e)) (ml (gR (eA g e)) (f✝ + g✝)) (ml (gR (eA g e)) h✝) = ∑ e ∈ range eN, eC z g e * I2 (nG (eT g e)) (ml (gR (eA g e)) f✝) (ml (gR (eA g e)) h✝) + ∑ e ∈ range eN, eC z g e * I2 (nG (eT g e)) (ml (gR (eA g e)) g✝) (ml (gR (eA g e)) h✝)
  · simp only [a, (nGB (eT_pos g _)).add, mul_add, sum_add_distrib]
  --> c✝ : ℝ;  f✝ g✝ : SS
  --> ⊢ ∑ e ∈ range eN, eC z g e * I2 (nG (eT g e)) (ml (gR (eA g e)) (c✝ • f✝)) (ml (gR (eA g e)) g✝) = c✝ * ∑ e ∈ range eN, eC z g e * I2 (nG (eT g e)) (ml (gR (eA g e)) f✝) (ml (gR (eA g e)) g✝)
  · simp only [b, (nGB (eT_pos g _)).smul, Finset.mul_sum, mul_left_comm]
  --> f✝ g✝ : SS
  --> ⊢ ∑ e ∈ range eN, eC z g e * I2 (nG (eT g e)) (ml (gR (eA g e)) f✝) (ml (gR (eA g e)) g✝) = ∑ e ∈ range eN, eC z g e * I2 (nG (eT g e)) (ml (gR (eA g e)) g✝) (ml (gR (eA g e)) f✝)
  · congr! 2; /-> a✝ : x✝ ∈ range eN  ⊢ I2 (nG (eT g x✝)) (ml (gR (eA g x✝)) f✝) (ml (gR (eA g x✝)) g✝) = I2 (nG (eT g x✝)) (ml (gR (eA g x✝)) g✝) (ml (gR (eA g x✝)) f✝) -/ exact (nGB (eT_pos g _)).symm _ _

lemma ch_eq (q) : ch q = ∑ a ∈ range bN, bCx q a • bg a := by
  simp only [ch, ph, bCx, Finset.smul_sum, Finset.sum_smul, smul_smul]; /-> ⊢ ∑ p ∈ range bN, ∑ x ∈ range bN, (bE q p * bC p x) • bg x = ∑ a ∈ range bN, ∑ i ∈ range bN, (bE q i * bC i a) • bg a -/ exact sum_comm

lemma has_eI (z t g p q) : HasI (fun x : Space × Space => (if t = 0 then 1 else Kf (x.1 - x.2)) * eta z g x *
    ((∑ a ∈ range bN, eCf t p a • bg a) x.1 * (∑ a ∈ range bN, eCf t q a • bg a) x.2)) (eI z t g p q) := by
  have so : ∀ t a b, ovR t a b = ovR t b a := fun t a b => by simp only [ovR, eOv, nD2_eq, norm_sub_rev (ctr a), add_comm (a 1), mul_comm (a 0)]
  have sk : ∀ t a b, keR t a b = keR t b a := fun t a b => by unfold keR eKe; simp only [← ovR.eq_1, so _ a]
  have : ∀ a b e, HasI (fun x : Space × Space => (if t = 0 then 1 else Kf (x.1 - x.2)) * (nG (eT g e) (x.1 - x.2) * (gR (eP g e a) x.1 * gR (eP g e b) x.2)))
      (eI0 t g (max a b) (min a b) e) := fun a b e => by
    --> a b e : ℕ
    --> ⊢ HasI (fun x => … * (nG (eT g e) (x.1 - x.2) * ((gR (eP g e a)) x.1 * (gR (eP g e b)) x.2))) (eI0 t g (max a b) (min a b) e)
    rw [eI0, if_pos min_le_max]; split_ifs
    --> h✝ : t = 0
    --> ⊢ HasI (fun x => 1 * …) (eOv (eT g e) (eP g e (max a b) 0) (eP g e (max a b) 1) (eP g e (max a b) 2) (eP g e (max a b) 3) (eP g e (max a b) 4) (eP g e (min a b) 0) (eP g e (min a b) 1) (eP g e (min a b) 2) (eP g e (min a b) 3) (eP g e (min a b) 4))
    · exact (has_ov (eP_pos g e a) (eP_pos g e b) (eT_pos g e)).cg (fun _ => (one_mul _).symm) (mx_mn (fun a b => ovR (eT g e) (eP g e a) (eP g e b)) (fun _ _ => so _ _ _) a b).symm
    --> h✝ : ¬t = 0
    --> ⊢ HasI (fun x => Kf (x.1 - x.2) * …) (eKe (eT g e) (eP g e (max a b) 0) (eP g e (max a b) 1) (eP g e (max a b) 2) (eP g e (max a b) 3) (eP g e (max a b) 4) (eP g e (min a b) 0) (eP g e (min a b) 1) (eP g e (min a b) 2) (eP g e (min a b) 3) (eP g e (min a b) 4))
    · exact (has_ke (eP_pos g e a) (eP_pos g e b) (eT_pos g e)).cg (fun _ => rfl) (mx_mn (fun a b => keR (eT g e) (eP g e a) (eP g e b)) (fun _ _ => sk _ _ _) a b).symm
  refine (HasI.sum (s := range bN) fun b _ => (HasI.sum (s := range bN) fun a _ => (HasI.sum (s := range eN) fun e _ => (this a b e).mul (eC z g e)).mul (eCf t p a)).mul (eCf t q b)).cg (fun x => ?_) rfl
  --> x : Space × Space
  --> ⊢ ∑ i ∈ range bN, eCf t q i * ∑ i_1 ∈ range bN, eCf t p i_1 * ∑ i_2 ∈ range eN, eC z g i_2 * (… * (nG (eT g i_2) (x.1 - x.2) * ((gR (eP g i_2 i_1)) x.1 * (gR (eP g i_2 i)) x.2))) = (if t = 0 then 1 else Kf (x.1 - x.2)) * eta z g x * …
  generalize (if t = 0 then 1 else Kf (x.1 - x.2)) = k
  --> k : ℝ
  --> ⊢ ∑ i ∈ range bN, eCf t q i * ∑ i_1 ∈ range bN, eCf t p i_1 * ∑ i_2 ∈ range eN, eC z g i_2 * (k * …) = k * eta z g x * …
  rw [mul_comm _ (_ * _), mul_comm (DFunLike.coe _ x.1), mul_assoc]
  --> ⊢ … = … * ((∑ a ∈ range bN, eCf t p a • bg a) x.1 * (k * eta z g x))
  simp only [SchwartzMap.sum_apply, Finset.sum_mul]; simp only [eta, et1, eP_eq, Finset.mul_sum, SchwartzMap.smul_apply, smul_eq_mul]; congr! 3; /-> a✝² : x✝² ∈ range bN;  a✝¹ : x✝¹ ∈ range bN;  a✝ : x✝ ∈ range eN  ⊢ eCf t q x✝² * (eCf t p x✝¹ * (eC z g x✝ * (k * (nG (eT g x✝) (x.1 - x.2) * ((gR (eA g x✝)) x.1 * (bg x✝¹) x.1 * ((gR (eA g x✝)) x.2 * (bg x✝²) x.2)))))) = eCf t q x✝² * (bg x✝²) x.2 * (eCf t p x✝¹ * (bg x✝¹) x.1 * (k * (eC z g x✝ * (nG (eT g x✝) (x.1 - x.2) * ((gR (eA g x✝)) x.1 * (gR (eA g x✝)) x.2))))) -/ ring

def wid (g : ℕ → ℝ) (t : ℝ) : ℕ → ℝ := fun c => g c + if c = 1 then t else 0
lemma wid0 (g t) : wid g t 0 = g 0 := add_zero _
lemma wid1 (g t) : wid g t 1 = g 1 + t := rfl
lemma widc (g t) : ctr (wid g t) = ctr g := by simp [ctr, wid]
lemma eY_pos (g e) : 0 < eY g e 1 := prR_pos (b := wid (eA g e) (eT g e)) (eA_pos g e) (add_pos (eA_pos g e) (eT_pos g e))
lemma eX_pos (g e a) : 0 < eX g e a 1 := prR_pos (b := wid (eP g e a) (eT g e)) (eA_pos g e) (add_pos (eP_pos g e a) (eT_pos g e))
lemma eS_pos (g e) : 0 < eKa g e * eT g e := by have := eA_pos g e; have := eT_pos g e; unfold eKa; /-> this✝ : 0 < eA g e 1;  this : 0 < eT g e  ⊢ 0 < eA g e 1 / (eA g e 1 + eT g e) * eT g e -/ positivity
lemma eY_eq (g e) : eY g e = prR (eA g e) (wid (eA g e) (eT g e)) := rfl
lemma eX_eq (g e a) : eX g e a = prR (eA g e) (wid (eP g e a) (eT g e)) := rfl
def sli (g e : ℕ) (y : Space) : SS := gR (eY g e) y • gs (eKa g e * eT g e) (eKa g e • y + (1 - eKa g e) • ctr (eA g e))
lemma sli_apply (g e y x) : sli g e y x = et1 g e (x, y) := by
  have a := eA_pos g e; have t := eT_pos g e; have w : 0 < wid (eA g e) (eT g e) 1 := add_pos a t
  --> a : 0 < eA g e 1;  t : 0 < eT g e
  rw [sli, eY_eq, ← ml_gR a w, SchwartzMap.smul_apply, gs_apply (eS_pos g e), ml_apply, gR_apply w, wid0, wid1, widc, et1, gR_apply a x, nG_comm _ y,
    show eKa g e • y + (1 - eKa g e) • ctr (eA g e) = mid (eA g e 1) (eT g e) (ctr (eA g e)) y by unfold mid eKa; match_scalars <;> field_simp; ring, eKa, div_mul_eq_mul_div, smul_eq_mul]
  --> ⊢ (gR (eA g e)) y * (eA g e 0 * nG (eA g e 1 + eT g e) (ctr (eA g e) - y)) * nG (eA g e 1 * eT g e / (eA g e 1 + eT g e)) (x - mid (eA g e 1) (eT g e) (ctr (eA g e)) y) = nG (eT g e) ((x, y).1 - (x, y).2) * (eA g e 0 * nG (eA g e 1) (x - ctr (eA g e)) * (gR (eA g e)) (x, y).2)
  linear_combination -(gR (eA g e) y * eA g e 0) * nG_mul a t (ctr (eA g e)) y x
lemma has_heat {a : ℕ → ℝ} (ha : 0 < a 1) {s : ℝ} (hs : 0 < s) (κ : ℝ) (B : Space) :
    HasI (fun y => gR a y * cG s (κ • y + B)) (a 0 * cG (s + κ ^ 2 * a 1) (κ • ctr a + B)) :=
  (HasI.mul (heat_cG ha hs.le κ (by positivity) (ctr a) B) (a 0)).cg (fun y => by rw [gR_apply ha, mul_assoc]) rfl

lemma sli_sli (g e f) : HasI (fun y => Cg (sli g e y) (sli g f y)) (eN0 g e f) := by
  have p : 0 < eYY g e f 1 := prR_pos (eY_pos g e) (eY_pos g f)
  have s := add_pos (eS_pos g e) (eS_pos g f)
  --> s : 0 < eKa g e * eT g e + eKa g f * eT g f
  refine (has_heat p s (eKa g e - eKa g f) ((1 - eKa g e) • ctr (eA g e) - (1 - eKa g f) • ctr (eA g f))).cg (fun y => ?_) ?_
  --> y : Space
  --> ⊢ (gR (eYY g e f)) y * cG (eKa g e * eT g e + eKa g f * eT g f) ((eKa g e - eKa g f) • y + ((1 - eKa g e) • ctr (eA g e) - (1 - eKa g f) • ctr (eA g f))) = Cg (sli g e y) (sli g f y)
  · rw [sli, sli, CgB.smul, CgB.smul', Cg_gs (eS_pos g e) (eS_pos g f), ← mul_assoc, ← ml_apply, ml_gR (eY_pos g e) (eY_pos g f)]
    --> ⊢ … = (gR (prR (eY g e) (eY g f))) y * cG (eKa g e * eT g e + eKa g f * eT g f) (eKa g e • y + (1 - eKa g e) • ctr (eA g e) - (eKa g f • y + (1 - eKa g f) • ctr (eA g f)))
    congr 2; /-> ⊢ (eKa g e - eKa g f) • y + … = … - … -/ module
  --> ⊢ eYY g e f 0 * cG (eKa g e * eT g e + eKa g f * eT g f + (eKa g e - eKa g f) ^ 2 * eYY g e f 1) ((eKa g e - eKa g f) • ctr (eYY g e f) + ((1 - eKa g e) • ctr (eA g e) - (1 - eKa g f) • ctr (eA g f))) = eN0 g e f
  · rw [eN0, nD2_eq, nCo_eq (by positivity), ← cG_eq (by positivity)]; congr 2
    --> ⊢ … + … = ctr (eMid g e f e) - ctr (eMid g e f f)
    ext k; simp [ctr_apply, eMid]; /-> k : Fin 3  ⊢ (eKa g e - eKa g f) * eYY g e f (↑k + 2) + ((1 - eKa g e) * eA g e (↑k + 2) - (1 - eKa g f) * eA g f (↑k + 2)) = eKa g e * eYY g e f (↑k + 2) + (1 - eKa g e) * eA g e (↑k + 2) - (eKa g f * eYY g e f (↑k + 2) + (1 - eKa g f) * eA g f (↑k + 2)) -/ ring

lemma sli_gR (g e a) {b : ℕ → ℝ} (hb : 0 < b 1) : HasI (fun y => bg a y * Cg (sli g e y) (gR b)) (Cg (gR (eX g e a)) (gR b)) := by
  have A := eA_pos g e; have t := eT_pos g e; have w : 0 < wid (eA g e) (eT g e) 1 := add_pos A t; have p := eP_pos g e a
  --> A : 0 < eA g e 1;  t : 0 < eT g e;  p : 0 < eP g e a 1
  refine ((has_heat (prR_pos p w) (add_pos (eS_pos g e) hb) (eKa g e) ((1 - eKa g e) • ctr (eA g e) - ctr b)).mul (b 0)).cg (fun y => ?_) ?_
  --> y : Space
  --> ⊢ b 0 * ((gR (prR (eP g e a) (wid (eA g e) (eT g e)))) y * cG (eKa g e * eT g e + b 1) (eKa g e • y + ((1 - eKa g e) • ctr (eA g e) - ctr b))) = (bg a) y * Cg (sli g e y) (gR b)
  · rw [sli, gR.eq_1 b, CgB.smul, CgB.smul', Cg_gs (eS_pos g e) hb, ← ml_gR p w, eY_eq, ← ml_gR A w, ml_apply, ml_apply, eP_eq, add_sub_assoc]; /-> ⊢ b 0 * ((gR (eA g e)) y * (bg a) y * (gR (wid (eA g e) (eT g e))) y * …) = (bg a) y * ((gR (eA g e)) y * (gR (wid (eA g e) (eT g e))) y * (b 0 * cG (eKa g e * eT g e + b 1) (eKa g e • y + ((1 - eKa g e) • ctr (eA g e) - ctr b)))) -/ ring
  --> ⊢ b 0 * (prR (eP g e a) (wid (eA g e) (eT g e)) 0 * cG (eKa g e * eT g e + b 1 + eKa g e ^ 2 * prR (eP g e a) (wid (eA g e) (eT g e)) 1) (eKa g e • ctr (prR (eP g e a) (wid (eA g e) (eT g e))) + ((1 - eKa g e) • ctr (eA g e) - ctr b))) = Cg (gR (eX g e a)) (gR b)
  · rw [Cg_gR (eX_pos g e a) hb, cgR_eq (eX_pos g e a) hb.le, mul_left_comm, eX_eq]
    --> ⊢ … * (b 0 * …) = prR (eA g e) (wid (eP g e a) (eT g e)) 0 * (b 0 * cG (prR (eA g e) (wid (eP g e a) (eT g e)) 1 + b 1) (ctr (prR (eA g e) (wid (eP g e a) (eT g e))) - ctr b))
    simp only [prR0, prR1, prRc, wid0, wid1, widc, eKa, mid]
    congr 1
    --> ⊢ eP g e a 0 * eA g e 0 * nG (eP g e a 1 + (eA g e 1 + eT g e)) (ctr (eP g e a) - ctr (eA g e)) = eA g e 0 * eP g e a 0 * nG (eA g e 1 + (eP g e a 1 + eT g e)) (ctr (eA g e) - ctr (eP g e a))
    · rw [nG_comm _ (ctr (eA g e))]; /-> ⊢ … = eA g e 0 * eP g e a 0 * nG (eA g e 1 + (eP g e a 1 + eT g e)) (ctr (eP g e a) - ctr (eA g e)) -/ ring_nf
    congr 2
    --> ⊢ eA g e 1 / (eA g e 1 + eT g e) * eT g e + b 1 + (eA g e 1 / (eA g e 1 + eT g e)) ^ 2 * (eP g e a 1 * (eA g e 1 + eT g e) / (eP g e a 1 + (eA g e 1 + eT g e))) = eA g e 1 * (eP g e a 1 + eT g e) / (eA g e 1 + (eP g e a 1 + eT g e)) + b 1
    · field_simp; /-> ⊢ ((eA g e 1 * eT g e + (eA g e 1 + eT g e) * b 1) * (eP g e a 1 + (eA g e 1 + eT g e)) + eA g e 1 ^ 2 * eP g e a 1) * (eA g e 1 + (eP g e a 1 + eT g e)) = (eA g e 1 + eT g e) * (eP g e a 1 + (eA g e 1 + eT g e)) * (eA g e 1 * (eP g e a 1 + eT g e) + b 1 * (eA g e 1 + (eP g e a 1 + eT g e))) -/ ring
    --> ⊢ (eA g e 1 / (eA g e 1 + eT g e)) • (eP g e a 1 + (eA g e 1 + eT g e))⁻¹ • ((eA g e 1 + eT g e) • ctr (eP g e a) + eP g e a 1 • ctr (eA g e)) + ((1 - eA g e 1 / (eA g e 1 + eT g e)) • ctr (eA g e) - ctr b) = (eA g e 1 + (eP g e a 1 + eT g e))⁻¹ • ((eP g e a 1 + eT g e) • ctr (eA g e) + eA g e 1 • ctr (eP g e a)) - ctr b
    · match_scalars <;> field_simp <;> ring

lemma xi_ip (g e a) (f : SS) : I2 (nG (eT g e)) (ml (gR (eA g e)) f) (ml (gR (eA g e)) (bg a)) = ip (gR (eX g e a)) f := by
  have t := eT_pos g e; have p := eP_pos g e a; have w : 0 < wid (eP g e a) (eT g e) 1 := add_pos p t
  --> t : 0 < eT g e;  p : 0 < eP g e a 1
  rw [I2, Measure.volume_eq_prod, integral_prod _ ((Adm.nG t).int2 _ _), ip]; congr 1; ext x
  --> x : Space
  --> ⊢ ∫ (y : Space), nG (eT g e) ((x, y).1 - (x, y).2) * ((ml (gR (eA g e)) f) (x, y).1 * (ml (gR (eA g e)) (bg a)) (x, y).2) = (gR (eX g e a)) x * f x
  rw [eX_eq, ← ml_gR (eA_pos g e) w, ml_apply, gR_apply w, wid0, wid1, widc, nG_comm _ x, ← conv_nG p t]
  --> ⊢ … = (gR (eA g e)) x * (eP g e a 0 * ∫ (x_1 : Space), nG (eP g e a 1) (x_1 - ctr (eP g e a)) * nG (eT g e) (x_1 - x)) * f x
  simp only [← integral_const_mul, ← integral_mul_const, ml_apply, ← eP_eq, gR_apply p]; congr 1; ext y; rw [nG_comm _ x]; /-> y : Space  ⊢ nG (eT g e) (y - x) * ((gR (eA g e)) x * f x * (eP g e a 0 * nG (eP g e a 1) (y - ctr (eP g e a)))) = (gR (eA g e)) x * (eP g e a 0 * (nG (eP g e a 1) (y - ctr (eP g e a)) * nG (eT g e) (y - x))) * f x -/ ring

lemma tail_norm (h : Facts) (z g n) (e f : Fin n → SS) (he : ON e) (hf : ∀ b (p : Fin bM), ip (ph p) (f b) = 0) :
    2 * ∑ b, HE (eta z g) (f b) (e b + lc (theB h).χ (cv (theB h).φ (e b))) ≤ eNorm z g + ∑ b, kin (f b) (f b) := by
  obtain ⟨E, hE⟩ : ∃ E : Space → SS, ∀ y, E y = ∑ e ∈ range eN, eC z g e • sli g e y := ⟨_, fun _ => rfl⟩
  obtain ⟨ξ, hξ⟩ : ∃ ξ : ℕ → SS, ∀ a, ξ a = ∑ e ∈ range eN, eC z g e • gR (eX g e a) := ⟨_, fun _ => rfl⟩
  obtain ⟨A, hA⟩ : ∃ A : ℕ → SS, ∀ q, A q = ∑ a ∈ range bN, bC q a • ξ a := ⟨_, fun _ => rfl⟩
  obtain ⟨B, hB⟩ : ∃ A : ℕ → SS, ∀ q, A q = ∑ a ∈ range bN, bCx q a • ξ a := ⟨_, fun _ => rfl⟩
  obtain ⟨Z, hZ⟩ : ∃ A : ℕ → SS, ∀ q, A q = ∑ a ∈ range bN, eZC z g q a • bg a := ⟨_, fun _ => rfl⟩
  have H := eta_bil z g
  --> H : Bil (HE (eta z g))
  have a1 : ∀ f k : SS, HasI (fun y => k y * ip (E y) f) (HE (eta z g) f k) := fun f k =>
    HasI.cg ⟨(has_eta z g f k).1.integral_prod_right, (integral_prod_symm _ (has_eta z g f k).1).symm⟩ (fun y => by
      --> hf : ∀ (b : Fin n) (p : Fin bM), ip (ph ↑p) (f✝ b) = 0;  f k : SS;  y : Space
      --> ⊢ ∫ (x : Space), eta z g (x, y) * (f (x, y).1 * k (x, y).2) = k y * ip (E y) f
      rw [ip, ← integral_const_mul]; congr 1; ext x
      --> x : Space  ⊢ eta z g (x, y) * (f (x, y).1 * k (x, y).2) = k y * ((E y) x * f x)
      simp only [hE, SchwartzMap.sum_apply, SchwartzMap.smul_apply, sli_apply, eta, smul_eq_mul]; ring) rfl
  have a2 : ∀ b q, HE (eta z g) (f b) (ch q) = ip (B q - Z q) (f b) := fun b q => by
    --> b : Fin n;  q : ℕ  ⊢ HE (eta z g) (f b) (ch q) = ip (B q - Z q) (f b)
    have : Z q = ∑ p ∈ range bM, eZ z g q p • ph p := by simp only [hZ, ph, eZC, Finset.smul_sum, Finset.sum_smul, smul_smul]; /-> ⊢ ∑ a ∈ range bN, ∑ i ∈ range bM, (eZ z g q i * bC i a) • bg a = ∑ p ∈ range bM, ∑ x ∈ range bN, (eZ z g q p * bC p x) • bg x -/ exact sum_comm
    rw [ipB.sub, this, ipB.lc, sum_range]
    --> ⊢ HE (eta z g) (f b) (ch q) = ip (B q) (f b) - ∑ i, eZ z g q ↑i * ip (ph ↑i) (f b)
    simp only [hf, mul_zero, sum_const_zero, sub_zero, hB, hξ, ipB.lc, ch_eq, H.lc']
    --> ⊢ ∑ i ∈ range bN, bCx q i * HE (eta z g) (f b) (bg i) = ∑ x ∈ range bN, bCx q x * ∑ i ∈ range eN, eC z g i * ip (gR (eX g i x)) (f b)
    simp only [HE, (has_eta z g _ _).2, xi_ip]
  have a3 : ∀ q, HasI (fun y => ph q y * Cg (E y) (B q - Z q)) (Cg (A q) (B q - Z q)) := fun q => by
    --> q : ℕ  ⊢ HasI (fun y => (ph q) y * Cg (E y) (B q - Z q)) (Cg (A q) (B q - Z q))
    have L : ∀ (m : ℕ) (c : ℕ → ℝ) (k : ℕ → SS), (∀ i, HasI (fun y => ph q y * Cg (E y) (k i)) (Cg (A q) (k i))) →
        HasI (fun y => ph q y * Cg (E y) (∑ i ∈ range m, c i • k i)) (Cg (A q) (∑ i ∈ range m, c i • k i)) := fun m c k H =>
      (HasI.sum (s := range m) fun i _ => (H i).mul (c i)).cg (fun y => by simp only [CgB.lc', Finset.mul_sum, mul_left_comm]) (CgB.lc' _ _ _ _).symm
    have G : ∀ {b : ℕ → ℝ}, 0 < b 1 → HasI (fun y => ph q y * Cg (E y) (gR b)) (Cg (A q) (gR b)) := fun hb =>
      (HasI.sum (s := range bN) fun a _ => (HasI.sum (s := range eN) fun e _ => (sli_gR g e a hb).mul (eC z g e)).mul (bC q a)).cg (fun y => by
        --> b✝ : ℕ → ℝ;  hb : 0 < b✝ 1;  y : Space
        --> ⊢ ∑ i ∈ range bN, bC q i * ∑ i_1 ∈ range eN, eC z g i_1 * ((bg i) y * Cg (sli g i_1 y) (gR b✝)) = (ph q) y * Cg (E y) (gR b✝)
        rw [ph, SchwartzMap.sum_apply, Finset.sum_mul]; simp only [hE, CgB.lc, Finset.mul_sum, SchwartzMap.smul_apply, smul_eq_mul]; congr! 2; ring) (by simp only [hA, hξ, CgB.lc])
    simp only [CgB.sub', mul_sub, hB, hZ, hξ]
    --> ⊢ HasI (fun y => (ph q) y * Cg (E y) (∑ x ∈ range bN, bCx q x • ∑ e ∈ range eN, eC z g e • gR (eX g e x)) - (ph q) y * Cg (E y) (∑ a ∈ range bN, eZC z g q a • bg a)) (Cg (A q) (∑ x ∈ range bN, bCx q x • ∑ e ∈ range eN, eC z g e • gR (eX g e x)) - Cg (A q) (∑ a ∈ range bN, eZC z g q a • bg a))
    exact (L _ _ _ fun a => L _ _ _ fun e => G (eX_pos g e a)).sub (L _ _ _ fun a => G (bG_pos a))
  have a4 : HasI (fun y => Cg (E y) (E y)) (∑ e ∈ range eN, ∑ f ∈ range eN, eC z g e * eC z g f * eN0 g e f) :=
    (HasI.sum fun e _ => HasI.sum fun f _ => (sli_sli g e f).mul _).cg (fun y => by rw [hE, CgB.lc]; simp only [CgB.lc', Finset.mul_sum, mul_assoc]) rfl
  have I : ∀ a b : SS, HasI (fun y => a y * b y) (ip a b) := fun a b => ⟨intm a b, rfl⟩
  have a5 : ∀ {m} {e : Fin m → SS} {B : SS → SS → ℝ}, Bil B → ON e → ∀ k : Fin m → SS, HasI (fun y => B (∑ b, e b y • k b) (∑ b, e b y • k b)) (∑ b, B (k b) (k b)) := by
    intro m e B hB he k
    --> he✝ : ON e✝;  hB✝ : ∀ (q : ℕ), B✝ q = ∑ a ∈ range bN, bCx q a • ξ a
    --> a2 : ∀ (b : Fin n) (q : ℕ), HE (eta z g) (f b) (ch q) = ip (B✝ q - Z q) (f b)
    --> a3 : ∀ (q : ℕ), HasI (fun y => (ph q) y * Cg (E y) (B✝ q - Z q)) (Cg (A q) (B✝ q - Z q));  m : ℕ
    --> e : Fin m → SS;  B : SS → SS → ℝ;  hB : Bil B;  k : Fin m → SS
    exact (HasI.sum (s := univ) fun a _ => HasI.sum (s := univ) fun b _ => (I (e a) (e b)).mul (B (k b) (k a))).cg
      (fun y => by simp only [hB.two, Finset.mul_sum]; congr! 2; ring) (by simp [he _ _])
  have le := HasI.le ((HasI.sum (s := univ) fun b _ => (a1 (f b) (e b)).add (HasI.sum (s := univ) fun (q : Fin bM) _ => (I (ph q) (e b)).mul (ip (B q - Z q) (f b)))).mul 2)
    ((a5 kinB he f).add (((a4.add ((HasI.sum (s := univ) fun (q : Fin bM) _ => a3 q).mul 2)).add (a5 CgB (theB h).on fun q => B q - Z q)).mul (4 * π)⁻¹)) (ae_of_all _ fun y => by
      --> y : Space
      --> ⊢ 2 * ∑ i, ((e i) y * ip (E y) (f i) + ∑ i_1, ip (B ↑i_1 - Z ↑i_1) (f i) * ((ph ↑i_1) y * (e i) y)) ≤ kin (∑ b, (e b) y • f b) (∑ b, (e b) y • f b) + (4 * π)⁻¹ * (Cg (E y) (E y) + 2 * ∑ i, (ph ↑i) y * Cg (E y) (B ↑i - Z ↑i) + Cg (∑ b, ((theB h).φ b) y • (B ↑b - Z ↑b)) (∑ b, ((theB h).φ b) y • (B ↑b - Z ↑b)))
      convert Cg_ineq (E y + ∑ q : Fin bM, ph q y • (B q - Z q)) (∑ b, e b y • f b) using 2
      --> ⊢ … = ip (E y + ∑ q, (ph ↑q) y • (B ↑q - Z ↑q)) (∑ b, (e b) y • f b)
      · simp only [ipB.lc', ipB.add, ipB.lc, mul_add, Finset.mul_sum]; congr! 3; /-> x✝¹ : Fin n;  a✝¹ : x✝¹ ∈ univ;  x✝ : Fin bM;  a✝ : x✝ ∈ univ  ⊢ ip (B ↑x✝ - Z ↑x✝) (f x✝¹) * ((ph ↑x✝) y * (e x✝¹) y) = (e x✝¹) y * ((ph ↑x✝) y * ip (B ↑x✝ - Z ↑x✝) (f x✝¹)) -/ ring
      --> ⊢ … = Cg (E y + ∑ q, (ph ↑q) y • (B ↑q - Z ↑q)) (E y + ∑ q, (ph ↑q) y • (B ↑q - Z ↑q)) / (4 * π)
      · simp only [CgB.add, CgB.add', CgB.symm _ (E y), CgB.lc' _ _ _ (E y), theB]; /-> ⊢ (4 * π)⁻¹ * (… + Cg (∑ b, (ph ↑b) y • (B ↑b - Z ↑b)) (∑ b, (ph ↑b) y • (B ↑b - Z ↑b))) = (Cg (E y) (E y) + ∑ i, (ph ↑i) y * Cg (E y) (B ↑i - Z ↑i) + (∑ i, (ph ↑i) y * Cg (E y) (B ↑i - Z ↑i) + Cg (∑ b, (ph ↑b) y • (B ↑b - Z ↑b)) (∑ b, (ph ↑b) y • (B ↑b - Z ↑b)))) / (4 * π) -/ ring)
  --> le : 2 * ∑ i, (HE (eta z g) (f i) (e i) + ∑ i_1, ip (B ↑i_1 - Z ↑i_1) (f i) * ip (ph ↑i_1) (e i)) ≤ ∑ b, kin (f b) (f b) + (4 * π)⁻¹ * (∑ e ∈ range eN, ∑ f ∈ range eN, eC z g e * eC z g f * eN0 g e f + 2 * ∑ i, Cg (A ↑i) (B ↑i - Z ↑i) + ∑ b, Cg (B ↑b - Z ↑b) (B ↑b - Z ↑b))
  convert le using 1
  --> ⊢ … = 2 * ∑ i, (HE (eta z g) (f i) (e i) + ∑ i_1, ip (B ↑i_1 - Z ↑i_1) (f i) * ip (ph ↑i_1) (e i))
  · simp only [H.add', lc, H.lc', theB, a2, cv, mul_comm]
  --> ⊢ eNorm z g + ∑ b, kin (f b) (f b) = ∑ b, kin (f b) (f b) + (4 * π)⁻¹ * (∑ e ∈ range eN, ∑ f ∈ range eN, eC z g e * eC z g f * eN0 g e f + 2 * ∑ i, Cg (A ↑i) (B ↑i - Z ↑i) + ∑ b, Cg (B ↑b - Z ↑b) (B ↑b - Z ↑b))
  have e1 : ∑ e ∈ range eN, ∑ f ∈ range eN, eC z g e * eC z g f * eN1 g (max e f) (min e f) = ∑ q ∈ range bM, (Cg (A q) (B q) + Cg (B q) (A q) + Cg (B q) (B q)) := by
    have s : ∀ e f, eN1 g (max e f) (min e f) = ∑ a ∈ range bN, ∑ b ∈ range bN, eOm a b * Cg (gR (eX g e a)) (gR (eX g f b)) := fun e f => by
      --> he : ON e✝;  hf : ∀ (b : Fin n) (p : Fin bM), ip (ph ↑p) (f✝ b) = 0
      --> a2 : ∀ (b : Fin n) (q : ℕ), HE (eta z g) (f✝ b) (ch q) = ip (B q - Z q) (f✝ b)
      --> le : 2 * ∑ i, (HE (eta z g) (f✝ i) (e✝ i) + ∑ i_1, ip (B ↑i_1 - Z ↑i_1) (f✝ i) * ip (ph ↑i_1) (e✝ i)) ≤ ∑ b, kin (f✝ b) (f✝ b) + …
      --> e f : ℕ
      --> ⊢ eN1 g (max e f) (min e f) = ∑ a ∈ range bN, ∑ b ∈ range bN, eOm a b * Cg (gR (eX g e a)) (gR (eX g f b))
      refine Eq.trans ?_ (mx_mn (fun e f => ∑ a ∈ range bN, ∑ b ∈ range bN, eOm a b * Cg (gR (eX g e a)) (gR (eX g f b))) (fun e f => ?_) e f)
      --> ⊢ eN1 g (max e f) (min e f) = ∑ a ∈ range bN, ∑ b ∈ range bN, eOm a b * Cg (gR (eX g (max e f) a)) (gR (eX g (min e f) b))
      · rw [eN1, if_pos min_le_max]; /-> ⊢ ∑ a ∈ range bN, ∑ b ∈ range bN, eOm a b * nCg (eX g (max e f) a 0) (eX g (max e f) a 1) (eX g (max e f) a 2) (eX g (max e f) a 3) (eX g (max e f) a 4) (eX g (min e f) b 0) (eX g (min e f) b 1) (eX g (min e f) b 2) (eX g (min e f) b 3) (eX g (min e f) b 4) = … -/ simp only [Cg_gR (eX_pos _ _ _) (eX_pos _ _ _), cgR]
      --> he : ON e✝¹;  hf : ∀ (b : Fin n) (p : Fin bM), ip (ph ↑p) (f✝¹ b) = 0
      --> a2 : ∀ (b : Fin n) (q : ℕ), HE (eta z g) (f✝¹ b) (ch q) = ip (B q - Z q) (f✝¹ b)
      --> le : 2 * ∑ i, (HE (eta z g) (f✝¹ i) (e✝¹ i) + ∑ i_1, ip (B ↑i_1 - Z ↑i_1) (f✝¹ i) * ip (ph ↑i_1) (e✝¹ i)) ≤ ∑ b, kin (f✝¹ b) (f✝¹ b) + …
      --> ⊢ … = ∑ a ∈ range bN, ∑ b ∈ range bN, eOm a b * Cg (gR (eX g f a)) (gR (eX g e b))
      · rw [sum_comm]; congr! 3
        --> a✝¹ : x✝¹ ∈ range bN;  a✝ : x✝ ∈ range bN  ⊢ eOm x✝ x✝¹ = eOm x✝¹ x✝
        · unfold eOm; congr! 1; /-> a✝² : x✝² ∈ range bN;  a✝ : x✝ ∈ range bM  ⊢ bC x✝ x✝¹ * bCx x✝ x✝² + bCx x✝ x✝¹ * bC x✝ x✝² + bCx x✝ x✝¹ * bCx x✝ x✝² = bC x✝ x✝² * bCx x✝ x✝¹ + bCx x✝ x✝² * bC x✝ x✝¹ + bCx x✝ x✝² * bCx x✝ x✝¹ -/ ring
        --> a✝¹ : x✝¹ ∈ range bN;  a✝ : x✝ ∈ range bN
        --> ⊢ Cg (gR (eX g e x✝)) (gR (eX g f x✝¹)) = Cg (gR (eX g f x✝¹)) (gR (eX g e x✝))
        · exact CgB.symm _ _
    have two : ∀ m (c d : ℕ → ℝ) (f k : ℕ → SS), Cg (∑ i ∈ range m, c i • f i) (∑ i ∈ range m, d i • k i) = ∑ i ∈ range m, ∑ j ∈ range m, c i * d j * Cg (f i) (k j) :=
      fun m c d f k => by rw [CgB.lc]; simp only [CgB.lc', Finset.mul_sum, mul_assoc]
    trans ∑ a ∈ range bN, ∑ b ∈ range bN, eOm a b * Cg (ξ a) (ξ b)
    --> ⊢ … = ∑ a ∈ range bN, ∑ b ∈ range bN, eOm a b * Cg (ξ a) (ξ b)
    · simp only [s, hξ, two, Finset.mul_sum]; rw [sum_congr rfl fun _ _ => sum_c3 _ _ _ _, sum_c3]; congr! 4; /-> a✝³ : x✝³ ∈ range bN;  a✝² : x✝² ∈ range bN;  a✝¹ : x✝¹ ∈ range eN;  a✝ : x✝ ∈ range eN  ⊢ eC z g x✝¹ * eC z g x✝ * (eOm x✝³ x✝² * Cg (gR (eX g x✝¹ x✝³)) (gR (eX g x✝ x✝²))) = eOm x✝³ x✝² * (eC z g x✝¹ * eC z g x✝ * Cg (gR (eX g x✝¹ x✝³)) (gR (eX g x✝ x✝²))) -/ ring
    --> ⊢ ∑ a ∈ range bN, ∑ b ∈ range bN, eOm a b * Cg (ξ a) (ξ b) = …
    · simp only [hA, hB, two, ← sum_add_distrib, eOm, Finset.sum_mul]; rw [← sum_c3]; congr! 3; /-> a✝² : x✝² ∈ range bM;  a✝¹ : x✝¹ ∈ range bN;  a✝ : x✝ ∈ range bN  ⊢ (bC x✝² x✝¹ * bCx x✝² x✝ + bCx x✝² x✝¹ * bC x✝² x✝ + bCx x✝² x✝¹ * bCx x✝² x✝) * Cg (ξ x✝¹) (ξ x✝) = bC x✝² x✝¹ * bCx x✝² x✝ * Cg (ξ x✝¹) (ξ x✝) + bCx x✝² x✝¹ * bC x✝² x✝ * Cg (ξ x✝¹) (ξ x✝) + bCx x✝² x✝¹ * bCx x✝² x✝ * Cg (ξ x✝¹) (ξ x✝) -/ ring
  have e2 : ∀ q, eN2 z g q = Cg (Z q) (Z q) - 2 * Cg (A q + B q) (Z q) := fun q => by
    --> q : ℕ  ⊢ eN2 z g q = Cg (Z q) (Z q) - 2 * Cg (A q + B q) (Z q)
    simp only [hA, hB, hZ, ← sum_add_distrib, ← add_smul, CgB.two]
    --> ⊢ eN2 z g q = ∑ j ∈ range bN, eZC z g q j * ∑ i ∈ range bN, eZC z g q i * Cg (bg i) (bg j) - 2 * ∑ j ∈ range bN, eZC z g q j * ∑ i ∈ range bN, (bC q i + bCx q i) * Cg (ξ i) (bg j)
    simp only [hξ, CgB.lc, bg, Cg_gR (bG_pos _) (bG_pos _), Cg_gR (eX_pos _ _ _) (bG_pos _)]; /-> ⊢ eN2 z g q = ∑ x ∈ range bN, eZC z g q x * ∑ x_1 ∈ range bN, eZC z g q x_1 * cgR (bG x_1) (bG x) - 2 * ∑ x ∈ range bN, eZC z g q x * ∑ x_1 ∈ range bN, (bC q x_1 + bCx q x_1) * ∑ x_2 ∈ range eN, eC z g x_2 * cgR (eX g x_2 x_1) (bG x) -/ rfl
  rw [eNorm, e1]
  --> ⊢ (… + ∑ q ∈ range bM, (Cg (A q) (B q) + Cg (B q) (A q) + Cg (B q) (B q)) + ∑ q ∈ range bM, eN2 z g q) / (4 * π) + ∑ b, kin (f b) (f b) = ∑ b, kin (f b) (f b) + (4 * π)⁻¹ * (∑ e ∈ range eN, ∑ f ∈ range eN, eC z g e * eC z g f * eN0 g e f + 2 * ∑ i, Cg (A ↑i) (B ↑i - Z ↑i) + ∑ b, Cg (B ↑b - Z ↑b) (B ↑b - Z ↑b))
  simp only [e2, sum_range (n := bM), CgB.add, CgB.sub, CgB.sub', CgB.symm (B _) (A _), CgB.symm (Z _) (B _), sum_add_distrib, sum_sub_distrib, ← Finset.mul_sum]; /-> ⊢ (… + (∑ x, Cg (A ↑x) (B ↑x) + ∑ x, Cg (A ↑x) (B ↑x) + ∑ x, Cg (B ↑x) (B ↑x)) + (∑ x, Cg (Z ↑x) (Z ↑x) - 2 * (∑ x, Cg (A ↑x) (Z ↑x) + ∑ x, Cg (B ↑x) (Z ↑x)))) / (4 * π) + ∑ b, kin (f b) (f b) = ∑ b, kin (f b) (f b) + (4 * π)⁻¹ * (… + 2 * (∑ x, Cg (A ↑x) (B ↑x) - ∑ x, Cg (A ↑x) (Z ↑x)) + (∑ x, Cg (B ↑x) (B ↑x) - ∑ x, Cg (B ↑x) (Z ↑x) - (∑ x, Cg (B ↑x) (Z ↑x) - ∑ x, Cg (Z ↑x) (Z ↑x)))) -/ ring

def theT (h : Facts) (z : ℕ) : Tail (theB h) where
  η g := eta z g
  Hin g := mt (eI z 0 g)
  k g := mt (eI z 1 g)
  KK g k := eKK z g k
  N g := eNorm z g
  int g a b := (has_eta z g a b).1
  bil g := eta_bil z g
  hin g := by
    --> ⊢ mx (theB h).χ (HE (eta z ↑g)) = mt (eI z 0 ↑g)
    ext p q; have := (has_eI z 0 g p q).2
    --> p q : Fin bM
    --> this : ∫ (x : Space × Space), (fun x => (if 0 = 0 then 1 else Kf (x.1 - x.2)) * eta z (↑g) x * ((∑ a ∈ range bN, eCf 0 (↑p) a • bg a) x.1 * (∑ a ∈ range bN, eCf 0 (↑q) a • bg a) x.2)) x = eI z 0 ↑g ↑p ↑q
    --> ⊢ mx (theB h).χ (HE (eta z ↑g)) p q = mt (eI z 0 ↑g) p q
    simp only [eCf, if_true, ← ch_eq, one_mul] at this; /-> this : ∫ (x : Space × Space), eta z (↑g) x * ((ch ↑p) x.1 * (ch ↑q) x.2) = eI z 0 ↑g ↑p ↑q -/ exact this
  hk g p q := by have := has_eI z 1 g p q; simp only [eCf, one_ne_zero, if_false] at this; /-> this : HasI (fun x => Kf (x.1 - x.2) * eta z (↑g) x * ((∑ x ∈ range bN, bC (↑p) x • bg x) x.1 * (∑ x ∈ range bN, bC (↑q) x • bg x) x.2)) (eI z 1 ↑g ↑p ↑q)  ⊢ HasI (fun z_1 => (theB h).K (z_1.1 - z_1.2) * eta z (↑g) z_1 * (((theB h).φ p) z_1.1 * ((theB h).φ q) z_1.2)) (mt (eI z 1 ↑g) p q) -/ exact this
  hKK g k := by
    --> ⊢ HasI (fun z_1 => (theB h).K (z_1.1 - z_1.2) * eta z (↑g) z_1 * eta z (↑k) z_1) (eKK z ↑g ↑k)
    have p := fun e f => prR_pos (eA_pos g e) (eA_pos k f)
    --> p : ∀ (e f : ℕ), 0 < prR (eA (↑g) e) (eA (↑k) f) 1
    refine (HasI.sum (s := range eN) fun e _ => HasI.sum (s := range eN) fun f _ => (has_ke (p e f) (p e f) (t := eT g e * eT k f / (eT g e + eT k f))
      (by have := eT_pos g e; have := eT_pos k f; positivity)).mul (eC z g e * eC z k f * nNd (eT g e + eT k f) 0)).cg (fun x => ?_) rfl
    --> x : Space × Space
    --> ⊢ ∑ i ∈ range eN, ∑ i_1 ∈ range eN, eC z (↑g) i * eC z (↑k) i_1 * nNd (eT (↑g) i + eT (↑k) i_1) 0 * (Kf (x.1 - x.2) * (nG (eT (↑g) i * eT (↑k) i_1 / (eT (↑g) i + eT (↑k) i_1)) (x.1 - x.2) * ((gR (prR (eA (↑g) i) (eA (↑k) i_1))) x.1 * (gR (prR (eA (↑g) i) (eA (↑k) i_1))) x.2))) = (theB h).K (x.1 - x.2) * eta z (↑g) x * eta z (↑k) x
    rw [mul_assoc, eta, eta, sum_mul_sum]; simp only [Finset.mul_sum, ← ml_gR (eA_pos _ _) (eA_pos _ _), ml_apply, et1, theB]; congr! 2 with e _ f
    --> e : ℕ;  a✝¹ : e ∈ range eN;  f : ℕ;  a✝ : f ∈ range eN  ⊢ (long)
    linear_combination -(eC z g e * eC z k f * Kf (x.1 - x.2) * gR (eA g e) x.1 * gR (eA k f) x.1 * gR (eA g e) x.2 * gR (eA k f) x.2) * nG_nG (eT_pos g e) (eT_pos k f) (x.1 - x.2)
  nrm g n e f := tail_norm h z g n e f

end Pf
end


noncomputable section
namespace Pf
open Finset Numerics Matrix

variable {F : Type} [NormedAddCommGroup F] [InnerProductSpace ℝ F] (S : CAR (Fin bM) F)
def W1 (A : Fin bM → Fin bM → ℝ) : ℝ := ∑ p, ∑ q, A p q * S.γ p q
lemma W1_eq (A : Mat (Fin bM)) : S.w1 A = W1 S fun p q => A p q := rfl
lemma W1_add (A B : Fin bM → Fin bM → ℝ) : (W1 S fun p q => A p q + B p q) = W1 S A + W1 S B := by simp only [W1, add_mul, sum_add_distrib]
lemma W1_sub (A B : Fin bM → Fin bM → ℝ) : (W1 S fun p q => A p q - B p q) = W1 S A - W1 S B := by simp only [W1, sub_mul, sum_sub_distrib]
lemma W1_mul (c : ℝ) (A : Fin bM → Fin bM → ℝ) : (W1 S fun p q => c * A p q) = c * W1 S A := by simp only [W1, Finset.mul_sum, mul_assoc]
lemma W1_sum {κ} (t : Finset κ) (A : κ → Fin bM → Fin bM → ℝ) : (W1 S fun p q => ∑ k ∈ t, A k p q) = ∑ k ∈ t, W1 S (A k) := by
  simp only [W1, Finset.sum_mul]; /-> ⊢ ∑ x, ∑ x_1, ∑ i ∈ t, A i x x_1 * S.γ x x_1 = ∑ k ∈ t, ∑ p, ∑ q, A k p q * S.γ p q -/ exact (sum_c3 _ _ _ _).symm

lemma sGr_eq {t} (ht : t < 3) (z) (p q r s : Fin bM) : sGr z t p q r s = ∑ u : Fin 2, ∑ a : Fin (sRk z t), sB z t u a p q * sB z t u a r s := by
  have g : ∀ (p q : Fin bM) a, sG (bM * (bM * (3 * z + t) + p) + q) a = sGd z t p q a := fun p q a => by
    --> a : ℕ  ⊢ sG (bM * (bM * (3 * z + t) + ↑p) + ↑q) a = sGd z t (↑p) (↑q) a
    simp only [sG, Nat.mul_add_div p.pos, Nat.mul_add_mod, Nat.div_eq_of_lt (Fin.isLt _), Nat.mod_eq_of_lt (Fin.isLt _), add_zero]; /-> ⊢ sGd ((3 * z + t) / 3) (t % 3) (↑p) (↑q) a = sGd z t (↑p) (↑q) a -/ congr 1 <;> omega
  have e : (if (r : ℕ) ≤ p then sGG z t p q r s else sGG z t r s p q) = if (p + q : ℕ) % 2 = (r + s : ℕ) % 2 then ∑ a ∈ range (sRk z t), sGd z t p q a * sGd z t r s a else 0 := by
    simp only [sGG, sDot, g]; /-> ⊢ (if ↑r ≤ ↑p then if ↑r ≤ ↑p ∧ (↑p + ↑q) % 2 = (↑r + ↑s) % 2 then ∑ x ∈ range (sRk z t), sGd z t (↑p) (↑q) x * sGd z t (↑r) (↑s) x else 0 else if ↑p ≤ ↑r ∧ (↑r + ↑s) % 2 = (↑p + ↑q) % 2 then ∑ x ∈ range (sRk z t), sGd z t (↑r) (↑s) x * sGd z t (↑p) (↑q) x else 0) = … -/ split_ifs <;> first | rfl | omega | simp only [mul_comm]
  rw [sGr, e, sum_comm]; split_ifs with k
  --> k : (↑p + ↑q) % 2 = (↑r + ↑s) % 2
  --> ⊢ sSc z t ↑p ↑q * sSc z t ↑r ↑s * (↑(∑ a ∈ range (sRk z t), sGd z t (↑p) (↑q) a * sGd z t (↑r) (↑s) a + sRk z t * 1073741824) - ↑(32768 * (sGs z t ↑p ↑q + sGs z t ↑r ↑s))) = ∑ y, ∑ x, sB z t ↑x ↑y ↑p ↑q * sB z t ↑x ↑y ↑r ↑s
  · trans ∑ a : Fin (sRk z t), sSc z t p q * sSc z t r s * ((sGd z t p q a : ℝ) * sGd z t r s a + 1073741824 - 32768 * (sGd z t p q a + sGd z t r s a))
    --> ⊢ … = ∑ a, sSc z t ↑p ↑q * sSc z t ↑r ↑s * (↑(sGd z t ↑p ↑q ↑a) * ↑(sGd z t ↑r ↑s ↑a) + 1073741824 - 32768 * (↑(sGd z t ↑p ↑q ↑a) + ↑(sGd z t ↑r ↑s ↑a)))
    · simp [← Finset.mul_sum, sum_add_distrib, sGs, sum_range]
    --> ⊢ ∑ a, sSc z t ↑p ↑q * sSc z t ↑r ↑s * (↑(sGd z t ↑p ↑q ↑a) * ↑(sGd z t ↑r ↑s ↑a) + 1073741824 - 32768 * (↑(sGd z t ↑p ↑q ↑a) + ↑(sGd z t ↑r ↑s ↑a))) = …
    · congr! 1; /-> x✝ : Fin (sRk z t);  a✝ : x✝ ∈ univ  ⊢ sSc z t ↑p ↑q * sSc z t ↑r ↑s * (↑(sGd z t ↑p ↑q ↑x✝) * ↑(sGd z t ↑r ↑s ↑x✝) + 1073741824 - 32768 * (↑(sGd z t ↑p ↑q ↑x✝) + ↑(sGd z t ↑r ↑s ↑x✝))) = ∑ x, sB z t ↑x ↑x✝ ↑p ↑q * sB z t ↑x ↑x✝ ↑r ↑s -/ rcases Nat.mod_two_eq_zero_or_one (r + s : ℕ) with l | l <;> simp [sB, k, l] <;> ring
  --> k : ¬(↑p + ↑q) % 2 = (↑r + ↑s) % 2  ⊢ 0 = ∑ y, ∑ x, sB z t ↑x ↑y ↑p ↑q * sB z t ↑x ↑y ↑r ↑s
  · refine (sum_eq_zero fun a _ => sum_eq_zero fun u _ => ?_).symm
    --> a : Fin (sRk z t);  x✝¹ : a ∈ univ;  u : Fin 2;  x✝ : u ∈ univ
    --> ⊢ sB z t ↑u ↑a ↑p ↑q * sB z t ↑u ↑a ↑r ↑s = 0
    unfold sB; /-> ⊢ ((if (↑p + ↑q) % 2 = ↑u then sSc z t ↑p ↑q * (↑(sGd z t ↑p ↑q ↑a) - 32768) else 0) * if (↑r + ↑s) % 2 = ↑u then sSc z t ↑r ↑s * (↑(sGd z t ↑r ↑s ↑a) - 32768) else 0) = 0 -/ split_ifs <;> first | omega | simp

lemma sos1 (z) : 0 ≤ sS0 z + (W1 S fun p q => sS1 z p q) + S.w4 fun p q r s => sS2 z p q r s := by
  have a := sum_nonneg (s := univ) fun (u : Fin 2) _ => sum_nonneg (s := univ) fun (a : Fin (sRk z 0)) _ => S.G0 (mt (sB z 0 u a)) (sCd z u a)
  --> a : 0 ≤ ∑ i, ∑ i_1, (S.w1 ((mt (sB z 0 ↑i ↑i_1))ᵀ * mt (sB z 0 ↑i ↑i_1)) + (S.w2 (mt (sB z 0 ↑i ↑i_1))ᵀ) (mt (sB z 0 ↑i ↑i_1)) + 2 * sCd z ↑i ↑i_1 * S.w1 (mt (sB z 0 ↑i ↑i_1)) + sCd z ↑i ↑i_1 ^ 2)
  have b := sum_nonneg (s := univ) fun (u : Fin 2) _ => sum_nonneg (s := univ) fun (a : Fin (sRk z 1)) _ => S.G1 (mt (sB z 1 u a))
  --> b : 0 ≤ ∑ i, ∑ i_1, (3 * S.w1 ((mt (sB z 1 ↑i ↑i_1))ᵀ * mt (sB z 1 ↑i ↑i_1)) - (S.w2 (mt (sB z 1 ↑i ↑i_1))ᵀ) (mt (sB z 1 ↑i ↑i_1)) - 2 * S.w4 fun p q r s => mt (sB z 1 ↑i ↑i_1) s p * mt (sB z 1 ↑i ↑i_1) q r)
  have c := sum_nonneg (s := univ) fun (u : Fin 2) _ => sum_nonneg (s := univ) fun (a : Fin (sRk z 2)) _ => S.Qc (mt (sB z 2 u a))
  --> c : 0 ≤ ∑ i, ∑ i_1, ((S.w4 fun p q r s => mt (sB z 2 ↑i ↑i_1) p q * mt (sB z 2 ↑i ↑i_1) r s) + ∑ p, ∑ q, mt (sB z 2 ↑i ↑i_1) p q * (4 * mt (sB z 2 ↑i ↑i_1) p q - 2 * mt (sB z 2 ↑i ↑i_1) q p) + S.w1 (of fun p q => ∑ r, 2 * (mt (sB z 2 ↑i ↑i_1) p r * mt (sB z 2 ↑i ↑i_1) r q - mt (sB z 2 ↑i ↑i_1) p r * mt (sB z 2 ↑i ↑i_1) q r - mt (sB z 2 ↑i ↑i_1) r p * mt (sB z 2 ↑i ↑i_1) r q)))
  have e : ∀ x y : ℝ, x * (4 * x - 2 * y) = 4 * (x * x) - 2 * (x * y) := by intros; /-> x✝ y✝ : ℝ  ⊢ x✝ * (4 * x✝ - 2 * y✝) = 4 * (x✝ * x✝) - 2 * (x✝ * y✝) -/ ring
  simp only [sS0, sS1, sS2, sum_range, sGr_eq (t := 0) (by omega), sGr_eq (t := 1) (by omega), sGr_eq (t := 2) (by omega)]
  simp only [W1_eq, CAR.w2_eq, Matrix.mul_apply, transpose_apply, mt_apply, of_apply, e, W1_add, W1_sub, W1_mul, W1_sum, S.w4_add, S.w4_sub, S.w4_mul, S.w4_sum,
    sum_add_distrib, sum_sub_distrib, ← Finset.mul_sum] at a b c ⊢
  --> a : 0 ≤ (((∑ x, ∑ x_1, ∑ k, W1 S fun p q => sB z 0 ↑x ↑x_1 ↑k ↑p * sB z 0 ↑x ↑x_1 ↑k ↑q) + ∑ x, ∑ x_1, S.w4 fun p q r s => sB z 0 ↑x ↑x_1 ↑r ↑p * sB z 0 ↑x ↑x_1 ↑q ↑s) + ∑ x, ∑ x_1, 2 * sCd z ↑x ↑x_1 * W1 S fun p q => sB z 0 ↑x ↑x_1 ↑p ↑q) + ∑ x, ∑ x_1, sCd z ↑x ↑x_1 ^ 2
  --> b : 0 ≤ ((3 * ∑ i, ∑ i_1, ∑ k, W1 S fun p q => sB z 1 ↑i ↑i_1 ↑k ↑p * sB z 1 ↑i ↑i_1 ↑k ↑q) - ∑ x, ∑ x_1, S.w4 fun p q r s => sB z 1 ↑x ↑x_1 ↑r ↑p * sB z 1 ↑x ↑x_1 ↑q ↑s) - 2 * ∑ i, ∑ i_1, S.w4 fun p q r s => sB z 1 ↑i ↑i_1 ↑s ↑p * sB z 1 ↑i ↑i_1 ↑q ↑r
  --> ⊢ (long)
  simp only [sum_c3 (univ : Finset (Fin bM)) (univ : Finset (Fin 2))]
  simp only [mul_assoc (2 : ℝ), ← Finset.mul_sum] at a
  --> a : 0 ≤ (… + 2 * ∑ i, ∑ i_1, sCd z ↑i ↑i_1 * W1 S fun p q => sB z 0 ↑i ↑i_1 ↑p ↑q) + ∑ x, ∑ x_1, sCd z ↑x ↑x_1 ^ 2
  --> ⊢ (long)
  linarith only [a, b, c]

lemma sos2 (h : Facts) (z) : 0 ≤ 2 * (1 / sDe - 1) * ∑ g ∈ range 5, sZZ z g + (W1 S fun p q => sI1 z p q) + S.w4 fun p q r s => sI2 z p q r s := by
  have e : ∀ p q r s, sI2 z p q r s = ∑ g ∈ range 5, ((1 - sDe) / 8 * (sVV z g p r * sPo g q s) + 2 * (sVZ z g p q * bO g r * bO g s)) := fun p q r s => by
    --> p q r s : ℕ
    --> ⊢ sI2 z p q r s = ∑ g ∈ range 5, ((1 - sDe) / 8 * (sVV z g p r * sPo g q s) + 2 * (sVZ z g p q * bO g r * bO g s))
    have o : ∀ {p}, 5 ≤ p → ∀ g, bO g p = 0 := fun k g => if_pos k
    refine ite_eq_left_iff.2 fun k => ?_
    --> k : ¬(s < 5 ∧ (q < 5 ∨ r < 5))
    --> ⊢ 0 = ∑ g ∈ range 5, ((1 - sDe) / 8 * (sVV z g p r * sPo g q s) + 2 * (sVZ z g p q * bO g r * bO g s))
    obtain k | ⟨k, l⟩ : 5 ≤ s ∨ 5 ≤ q ∧ 5 ≤ r := by omega
    · simp [sPo, o k]
    · simp [sPo, o k, o l]
  simp only [e, sI1]; rw [W1_sum, S.w4_sum, Finset.mul_sum, ← sum_add_distrib, ← sum_add_distrib, sum_range]
  --> ⊢ 0 ≤ ∑ i, ((2 * (1 / sDe - 1) * sZZ z ↑i + W1 S fun p q => sDe * sVV z ↑i ↑p ↑q + sZZ z ↑i * (bO ↑i ↑p * bO ↑i ↑q - (1 / sDe - 1) / 4 * sPo ↑i ↑p ↑q)) + S.w4 fun p q r s => (1 - sDe) / 8 * (sVV z ↑i ↑p ↑r * sPo ↑i ↑q ↑s) + 2 * (sVZ z ↑i ↑p ↑q * bO ↑i ↑r * bO ↑i ↑s))
  refine sum_nonneg fun g _ => ?_
  --> g : Fin 5;  x✝ : g ∈ univ
  --> ⊢ 0 ≤ (2 * (1 / sDe - 1) * sZZ z ↑g + W1 S fun p q => sDe * sVV z ↑g ↑p ↑q + sZZ z ↑g * (bO ↑g ↑p * bO ↑g ↑q - (1 / sDe - 1) / 4 * sPo ↑g ↑p ↑q)) + S.w4 fun p q r s => (1 - sDe) / 8 * (sVV z ↑g ↑p ↑r * sPo ↑g ↑q ↑s) + 2 * (sVZ z ↑g ↑p ↑q * bO ↑g ↑r * bO ↑g ↑s)
  have := sum_nonneg (s := univ.erase g) fun k hk => sum_nonneg (s := range sIr) fun a _ =>
    S.infl (fun g p => bO g p) (theB h).ho (sOk h).1 (sOk h).2.1 (fun p => sIv z g a p) (fun p => sIz z g a p) (ne_of_mem_erase hk).symm
  have e1 : ∀ u v : Fin bM → ℝ, (W1 S fun p q => u p * v q) = S.g1 u v := S.w1_vv
  have e2 : ∀ u v u' v' : Fin bM → ℝ, (S.w4 fun p q r s => u p * u' r * (v q * v' s)) = S.g2 u v u' v' := S.w2_vv
  have e3 : ∀ p q r s, sVV z g p r * sPo g q s = ∑ k : Fin 5, ∑ a ∈ range sIr, sIv z g a p * sIv z g a r * (bO k q * bO k s) - ∑ a ∈ range sIr, sIv z g a p * sIv z g a r * (bO g q * bO g s) :=
    fun p q r s => by simp only [← Finset.sum_mul, ← Finset.mul_sum, sVV, sPo, sum_range, mul_sub]
  have e4 : ∑ a ∈ range sIr, (fun p : Fin bM => sIz z g a p) ⬝ᵥ (fun p => sIz z g a p) = sZZ z g := by simp only [sZZ, sum_range, dotProduct]
  simp only [e3]; simp only [sVZ, Finset.sum_mul]
  --> ⊢ 0 ≤ … + S.w4 fun p q r s => (1 - sDe) / 8 * (∑ k, ∑ a ∈ range sIr, sIv z (↑g) a ↑p * sIv z (↑g) a ↑r * (bO ↑k ↑q * bO ↑k ↑s) - ∑ a ∈ range sIr, sIv z (↑g) a ↑p * sIv z (↑g) a ↑r * (bO ↑g ↑q * bO ↑g ↑s)) + 2 * ∑ i ∈ range sIr, sIv z (↑g) i ↑p * sIz z (↑g) i ↑q * bO ↑g ↑r * bO ↑g ↑s
  simp only [sVV, sPo, sum_range (n := 5), W1_add, W1_sub, W1_mul, W1_sum, S.w4_add, S.w4_sub, S.w4_mul, S.w4_sum, e1, e2, S.w4_vv]
  rw [sum_erase_eq_sub (mem_univ _)] at this
  simp only [sum_add_distrib, sum_sub_distrib, ← Finset.mul_sum, ← Finset.sum_mul, e4, Fin.sum_univ_five] at this ⊢
  linarith only [this]

lemma sPd_eq (h : Facts) {z} (hz : z < 2) (p q r s : Fin bM) : sPd z p q r s = ∑ k ∈ range (fK + 14), sFa z p r k * sFb z q s k := by
  rw [← add_sum_erase (range (fK + 14)) _ (a := fK + 10) (by simp), sPd]
  --> ⊢ (if ↑q = ↑s then sFa z (↑p) (↑r) (fK + 10) else 0) + ∑ l ∈ range (if (↑q + ↑s) % 2 = (↑p + ↑r) % 2 then sCn ((↑p + ↑r) % 2) else 0), sXa z (↑p) (↑r) l * sXb z (↑q) (↑s) l = sFa z (↑p) (↑r) (fK + 10) * sFb z (↑q) (↑s) (fK + 10) + ∑ x ∈ (range (fK + 14)).erase (fK + 10), sFa z (↑p) (↑r) x * sFb z (↑q) (↑s) x
  refine congrArg₂ _ (by simp [sFb, nDl]) ?_
  --> ⊢ ∑ l ∈ range (if (↑q + ↑s) % 2 = (↑p + ↑r) % 2 then sCn ((↑p + ↑r) % 2) else 0), sXa z (↑p) (↑r) l * sXb z (↑q) (↑s) l = ∑ x ∈ (range (fK + 14)).erase (fK + 10), sFa z (↑p) (↑r) x * sFb z (↑q) (↑s) x
  have H := fun k (hk : k ∈ (range (fK + 14)).erase (fK + 10)) => ((sParOk h).2 k (mem_range.1 (mem_of_mem_erase hk))).resolve_left (ne_of_mem_erase hk)
  --> H : ∀ k ∈ (range (fK + 14)).erase (fK + 10), (∑ l ∈ range (sCn (sPar k)), if sIx (sPar k) l = k then 1 else 0) = 1 ∧ ∀ z < 2, ∀ p < bM, ∀ r < bM, sPar k = (p + r) % 2 ∨ sFa z p r k = 0 ∧ sFb z p r k = 0
  split_ifs with e
  --> e : (↑q + ↑s) % 2 = (↑p + ↑r) % 2
  --> ⊢ ∑ x ∈ range (sCn ((↑p + ↑r) % 2)), sXa z (↑p) (↑r) x * sXb z (↑q) (↑s) x = …
  · simp only [sXa, sXb, e]
    --> ⊢ ∑ x ∈ range (sCn ((↑p + ↑r) % 2)), sFa z (↑p) (↑r) (sIx ((↑p + ↑r) % 2) x) * sFb z (↑q) (↑s) (sIx ((↑p + ↑r) % 2) x) = …
    rw [← sum_fiberwise_of_maps_to' (t := (range (fK + 14)).erase (fK + 10)) (g := sIx ((p + r : ℕ) % 2)) (fun l hl => by
      --> l : ℕ;  hl : l ∈ range (sCn ((↑p + ↑r) % 2))
      --> ⊢ sIx ((↑p + ↑r) % 2) l ∈ (range (fK + 14)).erase (fK + 10)
      have := (sParOk h).1 _ (Nat.mod_lt _ two_pos) l (mem_range.1 hl); exact mem_erase.2 ⟨this.2, mem_range.2 this.1⟩) fun k => sFa z p r k * sFb z q s k]
    --> ⊢ ∑ j ∈ (range (fK + 14)).erase (fK + 10), ∑ i ∈ range (sCn ((↑p + ↑r) % 2)) with sIx ((↑p + ↑r) % 2) i = j, sFa z (↑p) (↑r) j * sFb z (↑q) (↑s) j = …
    refine sum_congr rfl fun k hk => ?_
    --> k : ℕ;  hk : k ∈ (range (fK + 14)).erase (fK + 10)
    --> ⊢ ∑ i ∈ range (sCn ((↑p + ↑r) % 2)) with sIx ((↑p + ↑r) % 2) i = k, sFa z (↑p) (↑r) k * sFb z (↑q) (↑s) k = sFa z (↑p) (↑r) k * sFb z (↑q) (↑s) k
    rcases (H k hk).2 z hz p p.2 r r.2 with a | a
    --> a : sPar k = (↑p + ↑r) % 2
    · rw [sum_const, card_filter, ← a, (H k hk).1, one_smul]
    --> a : sFa z (↑p) (↑r) k = 0 ∧ sFb z (↑p) (↑r) k = 0
    · simp [a.1]
  --> e : ¬(↑q + ↑s) % 2 = (↑p + ↑r) % 2  ⊢ ∑ x ∈ range 0, sXa z (↑p) (↑r) x * sXb z (↑q) (↑s) x = …
  · refine (sum_range_zero _).trans (sum_eq_zero fun k hk => ?_).symm
    --> k : ℕ;  hk : k ∈ (range (fK + 14)).erase (fK + 10)  ⊢ sFa z (↑p) (↑r) k * sFb z (↑q) (↑s) k = 0
    rcases (H k hk).2 z hz p p.2 r r.2 with a | a
    --> a : sPar k = (↑p + ↑r) % 2
    · rw [(((H k hk).2 z hz q q.2 s s.2).resolve_left (by omega)).2, mul_zero]
    --> a : sFa z (↑p) (↑r) k = 0 ∧ sFb z (↑p) (↑r) k = 0
    · rw [a.1, zero_mul]

lemma sos (h : Facts) {z} (hz : z < 2) (O : Open S) :
    pE z ≤ (theR h hz).fin (theB h) (pMu z) (pMu (2 * z)) (mt (pH z)) (mt (pH (2 * z))) S + (S.w4 fun p q r s => 2 * sZ z p q r s) / 2 := by
  obtain ⟨q0, n0, p2, p1, E⟩ := (sOk h).2.2 z hz
  --> q0 : 0 ≤ sQq z;  n0 : 0 ≤ sNn z;  p2 : psd bM fun p q => sL z p q;  p1 : psd bM fun p q => sL1 z p q
  --> E : pE z ≤ nEnn - 45 * kV - mN0 / 2 - 12 * pTc z + 10 * pMu (2 * z) - sS0 z - 2 * (1 / sDe - 1) * ∑ g ∈ range 5, sZZ z g - 20 * sTr z - 90 * sQq z - 10 * sNn z
  have a := sos1 S z; have b := sos2 S h z
  --> a : 0 ≤ (sS0 z + W1 S fun p q => sS1 z ↑p ↑q) + S.w4 fun p q r s => sS2 z ↑p ↑q ↑r ↑s
  --> b : 0 ≤ (2 * (1 / sDe - 1) * ∑ g ∈ range 5, sZZ z g + W1 S fun p q => sI1 z ↑p ↑q) + S.w4 fun p q r s => sI2 z ↑p ↑q ↑r ↑s
  have c := O.lo _ (psd_Pos p1); have d := O.hi _ (psd_Pos p2) (by ext; /-> c : (S.w2 (mt fun p q => sL1 z p q)) 1 ≤ 9 * S.w1 (mt fun p q => sL1 z p q);  i✝ j✝ : Fin bM  ⊢ (mt fun p q => sL z p q)ᵀ i✝ j✝ = mt (fun p q => sL z p q) i✝ j✝ -/ exact add_comm _ _)
  --> c : (S.w2 (mt fun p q => sL1 z p q)) 1 ≤ 9 * S.w1 (mt fun p q => sL1 z p q)
  --> d : 9 * S.w1 (mt fun p q => sL z p q) - (S.w2 (mt fun p q => sL z p q)) 1 ≤ 2 * trace (mt fun p q => sL z p q) * (10 - S.w1 1)
  have e := mul_nonneg q0 O.qq
  --> e : 0 ≤ sQq z * (90 - 18 * S.w1 1 + (S.w2 1) 1)
  have f := mul_nonneg n0 (show 0 ≤ 10 - S.w1 1 by
    have p : Pos (1 : Mat (Fin bM)) := fun x => by rw [qf_one]; /-> x : Fin bM → ℝ  ⊢ 0 ≤ x ⬝ᵥ x -/ exact dot_nn x
    have : 0 < (1 : Mat (Fin bM)).trace := by rw [trace_one, Fintype.card_fin, bM]; /-> ⊢ 0 < ↑(5 + bOrbs) -/ positivity
    nlinarith only [O.lo 1 p, O.hi 1 p transpose_one, this])
  --> f : 0 ≤ sNn z * (10 - S.w1 1)
  have e1 : ∀ p q r s, ∑ k ∈ range (fK + 14), sFa z p r k * sFb z q s k = 1 / 2 * ∑ k : Fin fK, pA z k p r * pA z k q s +
      ((pLn z - pLp z) / 2 * ∑ k : Fin 3, pM z 0 k p r * pM z 0 k q s - pLn z / 2 * ∑ k : Fin 3, (pG z k r p * pG z k q s + (1 + pIe z) * ((pM z 2 k p r - nDl p r) * pM z 1 k q s) + pIe z * (pGh z k r p * pGh z k q s)) +
      1 / 9 * ((pH z p r - pH (2 * z) p r) * pC q s) + sL1 z p r * nDl q s - sL z p r * nDl q s - sQq z * (nDl p r * nDl q s)) := fun p q r s => by
    --> p q r s : ℕ  ⊢ (long)
    rw [sum_range_add]; refine congrArg₂ _ ?_ ?_
    --> ⊢ ∑ x ∈ range fK, sFa z p r x * sFb z q s x = 1 / 2 * ∑ k, pA z (↑k) p r * pA z (↑k) q s
    · simp only [sum_range, sFa, sFb, Fin.isLt, if_true, Finset.mul_sum, mul_assoc]
    --> ⊢ ∑ x ∈ range 14, sFa z p r (fK + x) * sFb z q s (fK + x) = (pLn z - pLp z) / 2 * ∑ k, pM z 0 (↑k) p r * pM z 0 (↑k) q s - pLn z / 2 * ∑ k, (pG z (↑k) r p * pG z (↑k) q s + (1 + pIe z) * ((pM z 2 (↑k) p r - nDl p r) * pM z 1 (↑k) q s) + pIe z * (pGh z (↑k) r p * pGh z (↑k) q s)) + 1 / 9 * ((pH z p r - pH (2 * z) p r) * pC q s) + sL1 z p r * nDl q s - sL z p r * nDl q s - sQq z * (nDl p r * nDl q s)
    · simp [sum_range_succ, sFa, sFb, Fin.sum_univ_three]; ring
  have e2 : (W1 S fun p q => sL1 z p q) = 1 / 9 * ((W1 S fun p q => sH1 z p q) - (W1 S fun p q => sS1 z p q) - (W1 S fun p q => sI1 z p q) + 9 * (W1 S fun p q => sL z p q) +
      (2 * sTr z + 18 * sQq z + sNn z) * W1 S fun p q => nDl p q) := by simp only [sL1, W1_add, W1_sub, W1_mul]
  have e3 : (mt fun p q => sL z p q).trace = sTr z := (sum_range fun p => sL z p p).symm
  rw [e3] at d
  --> d : 9 * S.w1 (mt fun p q => sL z p q) - (S.w2 (mt fun p q => sL z p q)) 1 ≤ 2 * sTr z * (10 - S.w1 1)
  simp +instances only [Par.fin, theR, theB]
  simp only [sZ, sPd_eq h hz, e1]
  simp only [Enn_eq, Matrix.add_apply, ← S.w1_vv, ← mt_dl, sH1, sum_range, W1_eq, CAR.w2_eq, Matrix.mul_apply, Matrix.sub_apply, vecMulVec_apply, transpose_apply, mt_apply, W1_add, W1_sub, W1_mul, W1_sum,
    S.w4_add, S.w4_sub, S.w4_mul, S.w4_sum, sum_add_distrib, sum_sub_distrib] at b c d e f e2 E ⊢
  --> b : 0 ≤ (2 * (1 / sDe - 1) * ∑ i, sZZ z ↑i + W1 S fun p q => sI1 z ↑p ↑q) + S.w4 fun p q r s => sI2 z ↑p ↑q ↑r ↑s
  --> c : (S.w4 fun p q r s => sL1 z ↑p ↑r * nDl ↑q ↑s) ≤ 9 * W1 S fun p q => sL1 z ↑p ↑q
  --> d : ((9 * W1 S fun p q => sL z ↑p ↑q) - S.w4 fun p q r s => sL z ↑p ↑r * nDl ↑q ↑s) ≤ 2 * sTr z * (10 - W1 S fun p q => nDl ↑p ↑q)
  --> e : 0 ≤ sQq z * ((90 - 18 * W1 S fun p q => nDl ↑p ↑q) + S.w4 fun p q r s => nDl ↑p ↑r * nDl ↑q ↑s)
  --> f : 0 ≤ sNn z * (10 - W1 S fun p q => nDl ↑p ↑q)
  --> E : pE z ≤ … - 2 * (1 / sDe - 1) * ∑ i, sZZ z ↑i - 20 * sTr z - 90 * sQq z - 10 * sNn z  ⊢ (long)
  simp only [Fin.sum_univ_three] at e2 ⊢
  linarith only [a, b, c, d, e, f, e2, E]

/-! The inner projection -/

lemma yY_eq (b) {i} (hi : i < yN) (j) : yY (yN * b + i) j = yLo (b / 2) (b % 2) (max i j) (min i j) + 256 * yHi (b / 2) (b % 2) (max i j) (min i j) := by
  simp only [yY, Nat.mul_add_div (Nat.zero_lt_of_lt hi), Nat.mul_add_mod, Nat.div_eq_of_lt hi, Nat.mod_eq_of_lt hi, add_zero]
lemma yR_eq (b) {i} (hi : i < yN) (j) : yR (yN * b + i) j = yR0 (b / 2) (b % 2) (max i j) (min i j) + if i = j then 17 * yChunks else 0 := by
  simp only [yR, Nat.mul_add_div (Nat.zero_lt_of_lt hi), Nat.mul_add_mod, Nat.div_eq_of_lt hi, Nat.mod_eq_of_lt hi, add_zero]
def ym (A : ℕ → ℕ → ℝ) : Mat (Fin yN) := of fun i j => A i j
lemma Y_symm (b) : (ym (yYr b))ᵀ = ym (yYr b) := by ext i j; /-> i j : Fin yN  ⊢ (ym (yYr b))ᵀ i j = ym (yYr b) i j -/ simp only [ym, transpose_apply, of_apply, yYr, yY_eq b (Fin.isLt _), max_comm, min_comm]
lemma R_symm (b) : (ym (yRr b))ᵀ = ym (yRr b) := by ext i j; /-> i j : Fin yN  ⊢ (ym (yRr b))ᵀ i j = ym (yRr b) i j -/ simp only [ym, transpose_apply, of_apply, yRr, yR_eq b (Fin.isLt _), max_comm, min_comm, eq_comm]
lemma off_dot (n : ℕ) (a b : ℕ → ℝ) (x y : ℝ) : ∑ i ∈ range n, (a i - x) * (b i - y) = ∑ i ∈ range n, a i * b i + n * x * y - (x * ∑ i ∈ range n, b i + y * ∑ i ∈ range n, a i) := by
  simp only [mul_sub, sub_mul, sum_sub_distrib, ← Finset.mul_sum, ← Finset.sum_mul, sum_const, card_range, nsmul_eq_mul]; /-> ⊢ ∑ x ∈ range n, a x * b x - x * ∑ i ∈ range n, b i - ((∑ i ∈ range n, a i) * y - x * (↑n * y)) = … -/ ring

lemma YRY_eq (h : Facts) {b} (hb : b < 4) : (ym fun i j => yYRY b (max i j) (min i j)) = (ym (yYr b))ᵀ * ym (yRr b) * ym (yYr b) := by
  ext i j
  --> i j : Fin yN
  --> ⊢ ym (fun i j => yYRY b (max i j) (min i j)) i j = ((ym (yYr b))ᵀ * ym (yRr b) * ym (yYr b)) i j
  wlog k : (j : ℕ) ≤ i
  --> this : Facts → ∀ {b : ℕ}, b < 4 → ∀ (i j : Fin yN), ↑j ≤ ↑i → ym (fun i j => yYRY b (max i j) (min i j)) i j = ((ym (yYr b))ᵀ * ym (yRr b) * ym (yYr b)) i j
  --> k : ¬↑j ≤ ↑i
  · have := this h hb j i (by omega)
    --> this : ym (fun i j => yYRY b (max i j) (min i j)) j i = ((ym (yYr b))ᵀ * ym (yRr b) * ym (yYr b)) j i
    rw [← transpose_apply (_ * _)] at this
    --> this : ym (fun i j => yYRY b (max i j) (min i j)) j i = ((ym (yYr b))ᵀ * ym (yRr b) * ym (yYr b))ᵀ i j
    simp only [transpose_mul, R_symm, transpose_transpose, ← Matrix.mul_assoc] at this
    --> this : ym (fun i j => yYRY b (max i j) (min i j)) j i = ((ym (yYr b))ᵀ * ym (yRr b) * ym (yYr b)) i j
    rw [← this]; /-> ⊢ ym (fun i j => yYRY b (max i j) (min i j)) i j = ym (fun i j => yYRY b (max i j) (min i j)) j i -/ simp only [ym, of_apply, max_comm, min_comm]
  --> k : ↑j ≤ ↑i
  have v : ∀ k < yN, (yV (yN * b + j) k : ℝ) - 1099511627776 = ∑ l ∈ range yN, ((yY (yN * b + j) l : ℝ) - 65664) * (yR (yN * b + k) l - 8589934592) := fun k hk => by
    --> k : ℕ;  hk : k < yN
    --> ⊢ ↑(yV (yN * b + ↑j) k) - 1099511627776 = ∑ l ∈ range yN, (↑(yY (yN * b + ↑j) l) - 65664) * (↑(yR (yN * b + k) l) - 8589934592)
    have p := yPos h (yN * b + j) (by nlinarith [j.2]) k hk
    --> p : 0 < yV (yN * b + ↑j) k
    rw [yV, Nat.mul_add_div j.pos, Nat.div_eq_of_lt j.2, add_zero, yDot] at p ⊢
    --> p : 0 < ∑ l ∈ range yN, yY (yN * b + ↑j) l * yR (yN * b + k) l + yN * 65664 * 8589934592 + 1099511627776 - (65664 * yRs (yN * b + k) + 8589934592 * yYs (yN * b + ↑j))
    --> ⊢ ↑(∑ l ∈ range yN, yY (yN * b + ↑j) l * yR (yN * b + k) l + yN * 65664 * 8589934592 + 1099511627776 - (65664 * yRs (yN * b + k) + 8589934592 * yYs (yN * b + ↑j))) - 1099511627776 = …
    rw [Nat.cast_sub (Nat.sub_pos_iff_lt.1 p).le, off_dot, yRs, yYs]; push_cast; /-> ⊢ ∑ x ∈ range yN, ↑(yY (yN * b + ↑j) x) * ↑(yR (yN * b + k) x) + ↑yN * 65664 * 8589934592 + 1099511627776 - (65664 * ∑ x ∈ range yN, ↑(yR (yN * b + k) x) + 8589934592 * ∑ x ∈ range yN, ↑(yY (yN * b + ↑j) x)) - 1099511627776 = ∑ i ∈ range yN, ↑(yY (yN * b + ↑j) i) * ↑(yR (yN * b + k) i) + ↑yN * 65664 * 8589934592 - (65664 * ∑ i ∈ range yN, ↑(yR (yN * b + k) i) + 8589934592 * ∑ i ∈ range yN, ↑(yY (yN * b + ↑j) i)) -/ ring
  trans (∑ k ∈ range yN, ((yY (yN * b + i) k : ℝ) - 65664) * (yV (yN * b + j) k - 1099511627776)) / 9007199254740992
  --> ⊢ … = (∑ k ∈ range yN, (↑(yY (yN * b + ↑i) k) - 65664) * (↑(yV (yN * b + ↑j) k) - 1099511627776)) / 9007199254740992
  · rw [ym, of_apply, max_eq_left k, min_eq_right k, yYRY, if_pos k, yDt, off_dot, yVs, yYs]; push_cast; congr 3
    --> ⊢ ∑ x ∈ range yChunks, ∑ x_1 ∈ range 32, ↑(yY (yN * b + ↑i) (32 * x + x_1)) * ↑(yV (yN * b + ↑j) (32 * x + x_1)) = ∑ i_1 ∈ range yN, ↑(yY (yN * b + ↑i) i_1) * ↑(yV (yN * b + ↑j) i_1)
    exact (sum_blk 32 yChunks fun k => (yY (yN * b + i) k : ℝ) * yV (yN * b + j) k).symm
  --> ⊢ (∑ k ∈ range yN, (↑(yY (yN * b + ↑i) k) - 65664) * (↑(yV (yN * b + ↑j) k) - 1099511627776)) / 9007199254740992 = …
  rw [Matrix.mul_assoc, Y_symm]; nth_rw 2 [← Y_symm]
  --> ⊢ … = (ym (yYr b) * (ym (yRr b) * (ym (yYr b))ᵀ)) i j
  simp only [sum_range, v _ (Fin.isLt _), Matrix.mul_apply, Finset.mul_sum, sum_div, ym, transpose_apply, of_apply, yYr, yRr]; congr! 2; /-> a✝¹ : x✝¹ ∈ univ;  a✝ : x✝ ∈ univ  ⊢ (↑(yY (yN * b + ↑i) ↑x✝¹) - 65664) * ((↑(yY (yN * b + ↑j) ↑x✝) - 65664) * (↑(yR (yN * b + ↑x✝¹) ↑x✝) - 8589934592)) / 9007199254740992 = (↑(yY (yN * b + ↑i) ↑x✝¹) - 65664) / 32768 * ((↑(yR (yN * b + ↑x✝¹) ↑x✝) - 8589934592) / 8388608 * ((↑(yY (yN * b + ↑j) ↑x✝) - 65664) / 32768)) -/ ring

lemma LL_qf (A : ℕ → ℕ → ℝ) (x y : ℕ → ℝ) : (LL (range yN) x fun i => LL (range yN) y fun j => A i j) = qf (ym A) (fun i => x i) fun i => y i := by
  simp only [LL, sum_range, qf_eq, Finset.mul_sum, ym, of_apply]; congr! 2; /-> x✝¹ : Fin yN;  a✝¹ : x✝¹ ∈ univ;  x✝ : Fin yN;  a✝ : x✝ ∈ univ  ⊢ x ↑x✝¹ * (y ↑x✝ * A ↑x✝¹ ↑x✝) = x ↑x✝¹ * A ↑x✝¹ ↑x✝ * y ↑x✝ -/ ring

lemma R_le (h : Facts) {e t} (he : e < 2) (ht : t < 2) (y : ℕ → ℝ) :
    (LL (range yN) y fun i => LL (range yN) y fun j => yRh e t i j) ≤ LL (range yN) y fun i => LL (range yN) y fun j => yRr (2 * e + t) i j := by
  have sy : ∀ i < yN, ∀ j < yN, yRh e t i j = yRh e t j i := fun i hi j hj => by
    --> i : ℕ;  hi : i < yN;  j : ℕ;  hj : j < yN  ⊢ yRh e t i j = yRh e t j i
    have := (yOk h).1 t ht i hi; have := (yOk h).1 t ht j hj; have := (bOk h).1
    --> this✝¹ : yP t i < bM ∧ yQ t i < bM ∧ (yP t i + yQ t i) % 2 = t
    --> this✝ : yP t j < bM ∧ yQ t j < bM ∧ (yP t j + yQ t j) % 2 = t;  this : bM ≤ bN
    simp (disch := omega) only [yRh, iR_eq h, ml_comm (ph (yP t j)), ml_comm (ph (yQ t j))]
    --> ⊢ 2 * yW t i * yW t j * (I2 Kf (ml (ph (yP t i)) (ph (yP t j))) (ml (ph (yQ t i)) (ph (yQ t j))) + nSg e * I2 Kf (ml (ph (yP t i)) (ph (yQ t j))) (ml (ph (yQ t i)) (ph (yP t j)))) = 2 * yW t j * yW t i * (I2 Kf (ml (ph (yP t i)) (ph (yP t j))) (ml (ph (yQ t i)) (ph (yQ t j))) + nSg e * I2 Kf (ml (ph (yQ t i)) (ph (yP t j))) (ml (ph (yP t i)) (ph (yQ t j))))
    rw [KB.symm (ml (ph (yQ t i)) _)]; /-> ⊢ … = 2 * yW t j * yW t i * (… + nSg e * I2 Kf (ml (ph (yP t i)) (ph (yQ t j))) (ml (ph (yQ t i)) (ph (yP t j)))) -/ ring
  have := (abs_le.1 (small_mat (n := yN) (ε := 0.51) (m := fun i j => yRh e t i j * 8388608 + 8589934592 - yR0 e t (max i j) (min i j)) (fun i hi j hj => by
    --> i : ℕ;  hi : i < yN;  j : ℕ;  hj : j < yN
    --> ⊢ |yRh e t i j * 8388608 + 8589934592 - ↑(yR0 e t (max i j) (min i j))| ≤ 0.51
    rcases le_total i j with k | k
    --> k : i ≤ j
    · simpa only [sy i hi j hj, max_eq_right k, min_eq_left k] using yRound h e he t ht j hj i (by omega)
    --> k : j ≤ i
    · simpa only [max_eq_left k, min_eq_right k] using yRound h e he t ht i hi j (by omega)) y y)).2
  --> this : ∑ i ∈ range yN, ∑ j ∈ range yN, y i * (yRh e t i j * 8388608 + 8589934592 - ↑(yR0 e t (max i j) (min i j))) * y j ≤ ↑yN * 0.51 / 2 * (∑ i ∈ range yN, y i * y i + ∑ i ∈ range yN, y i * y i)
  have k : ∑ i ∈ range yN, ∑ j ∈ range yN, y i * (yRh e t i j * 8388608 + 8589934592 - yR0 e t (max i j) (min i j)) * y j =
      LL (range yN) y fun i => LL (range yN) y fun j => 8388608 * (yRh e t i j - yRr (2 * e + t) i j) + 17 * yChunks * nDl i j := by
    simp only [LL, Finset.mul_sum]; congr! 2 with i hi j
    --> i : ℕ;  hi : i ∈ range yN;  j : ℕ;  a✝ : j ∈ range yN
    --> ⊢ … = y i * (y j * (… + 17 * ↑yChunks * nDl i j))
    rw [yRr, yR_eq _ (mem_range.1 hi), show (2 * e + t) / 2 = e by omega, show (2 * e + t) % 2 = t by omega, nDl]; /-> ⊢ … = y i * (y j * (8388608 * (yRh e t i j - (↑(yR0 e t (max i j) (min i j) + if i = j then 17 * yChunks else 0) - 8589934592) / 8388608) + 17 * ↑yChunks * if i = j then 1 else 0)) -/ split_ifs <;> push_cast <;> ring
  simp only [k, LL_add, LL_sub, LL_l, LL_dd] at this
  --> this : 8388608 * ((LL (range yN) y fun i => LL (range yN) y (yRh e t i)) - LL (range yN) y fun i => LL (range yN) y (yRr (2 * e + t) i)) + 17 * ↑yChunks * ∑ i ∈ range yN, y i * y i ≤ …
  rw [show (yN : ℝ) = 32 * yChunks by simp [yN]] at this
  --> this : … ≤ 32 * ↑yChunks * 0.51 / 2 * …
  linarith [mul_nonneg (Nat.cast_nonneg (α := ℝ) yChunks) (sum_nonneg (s := range yN) fun i _ => mul_self_nonneg (y i))]

lemma block (h : Facts) (z) {e t} (he : e < 2) (ht : t < 2) (x c y : ℕ → ℝ)
    (hy : ∀ i, y i = ∑ j : Fin yN, yYr (2 * e + t) i j * x j - ∑ g ∈ range 5, c g * zZ z (2 * e + t) g i) :
    (LL (range yN) x fun i => LL (range yN) x fun j => 4 * yYr (2 * e + t) i j - yYRY (2 * e + t) (max i j) (min i j)) +
      ∑ g ∈ range 5, c g * (LL (range yN) x (fun i => 2 * ∑ j ∈ range yN, yYr (2 * e + t) i j * zR z e t g j - 4 * zZ z (2 * e + t) g i) + ∑ k ∈ range 5, zM z e t g k * c k) ≤
    4 * LL (range yN) y x - (LL (range yN) y fun i => LL (range yN) y fun j => yRh e t i j) - 2 * ∑ g ∈ range 5, c g * LL (range yN) y fun i => yW t i * zI z 1 e t g i := by
  grw [R_le h he ht]; apply le_of_eq
  --> ⊢ … = (4 * LL (range yN) y x - LL (range yN) y fun i => LL (range yN) y fun j => yRr (2 * e + t) i j) - …
  simp only [LL_sub, LL_l, LL_qf]
  --> ⊢ ((4 * qf (ym (yYr (2 * e + t))) (fun i => x ↑i) fun i => x ↑i) - qf (ym fun i j => …) (fun i => x ↑i) fun i => x ↑i) + ∑ x_1 ∈ range 5, c x_1 * ((2 * LL (range yN) x fun i => ∑ j ∈ range yN, yYr (2 * e + t) i j * zR z e t x_1 j) - 4 * LL (range yN) x (zZ z (2 * e + t) x_1) + ∑ k ∈ range 5, zM z e t x_1 k * c k) = (4 * LL (range yN) y x - qf (ym (yRr (2 * e + t))) (fun i => y ↑i) fun i => y ↑i) - …
  rw [YRY_eq h (by omega), qf_conj]
  --> ⊢ … - qf (ym (yRr (2 * e + t))) (ym (yYr (2 * e + t)) *ᵥ fun i => x ↑i) (ym (yYr (2 * e + t)) *ᵥ fun i => x ↑i) + … = …
  obtain ⟨Z, hZ⟩ : ∃ Z : ℕ → Fin yN → ℝ, ∀ g, Z g = fun i : Fin yN => zZ z (2 * e + t) g i := ⟨_, fun _ => rfl⟩
  obtain ⟨K, hK⟩ : ∃ Z : ℕ → Fin yN → ℝ, ∀ g, Z g = fun i : Fin yN => yW t i * zI z 1 e t g i := ⟨_, fun _ => rfl⟩
  have e0 : (fun i : Fin yN => y i) = ym (yYr (2 * e + t)) *ᵥ (fun i => x i) - ∑ g ∈ range 5, c g • Z g := by ext; /-> x✝ : Fin yN  ⊢ y ↑x✝ = ((ym (yYr (2 * e + t)) *ᵥ fun i => x ↑i) - ∑ g ∈ range 5, c g • Z g) x✝ -/ simp [hy, hZ, mulVec, dotProduct, ym]
  have e1 : ∀ g, LL (range yN) x (fun i => ∑ j ∈ range yN, yYr (2 * e + t) i j * zR z e t g j) = (ym (yRr (2 * e + t)) *ᵥ Z g - K g) ⬝ᵥ ym (yYr (2 * e + t)) *ᵥ fun i => x i := fun g => by
    --> g : ℕ
    --> ⊢ (LL (range yN) x fun i => ∑ j ∈ range yN, yYr (2 * e + t) i j * zR z e t g j) = (ym (yRr (2 * e + t)) *ᵥ Z g - K g) ⬝ᵥ ym (yYr (2 * e + t)) *ᵥ fun i => x ↑i
    rw [← qf, ← qf_T, Y_symm, hZ, hK]; simp only [LL, zR, sum_range]; /-> ⊢ ∑ i, x ↑i * ∑ i_1, yYr (2 * e + t) ↑i ↑i_1 * (∑ i, yRr (2 * e + t) ↑i_1 ↑i * zZ z (2 * e + t) g ↑i - yW t ↑i_1 * zI z 1 e t g ↑i_1) = qf (ym (yYr (2 * e + t))) (fun i => x ↑i) ((ym (yRr (2 * e + t)) *ᵥ fun i => zZ z (2 * e + t) g ↑i) - fun i => yW t ↑i * zI z 1 e t g ↑i) -/ rfl
  have e2 : ∀ g k, zM z e t g k = Z k ⬝ᵥ (K g - (ym (yRr (2 * e + t)) *ᵥ Z g - K g)) := fun g k => by simp only [zM, zR, hZ, hK, sum_range]; /-> g k : ℕ  ⊢ ∑ i, zZ z (2 * e + t) k ↑i * (yW t ↑i * zI z 1 e t g ↑i - (∑ i_1, yRr (2 * e + t) ↑i ↑i_1 * zZ z (2 * e + t) g ↑i_1 - yW t ↑i * zI z 1 e t g ↑i)) = (fun i => zZ z (2 * e + t) k ↑i) ⬝ᵥ ((fun i => yW t ↑i * zI z 1 e t g ↑i) - ((ym (yRr (2 * e + t)) *ᵥ fun i => zZ z (2 * e + t) g ↑i) - fun i => yW t ↑i * zI z 1 e t g ↑i)) -/ rfl
  have e3 : ∀ a b : ℕ → ℝ, LL (range yN) a b = (fun i : Fin yN => a i) ⬝ᵥ fun i => b i := fun a b => sum_range _
  have rs : ∀ u v, ym (yRr (2 * e + t)) *ᵥ u ⬝ᵥ v = u ⬝ᵥ ym (yRr (2 * e + t)) *ᵥ v := fun u v => by rw [dotProduct_comm, ← qf, ← qf_T, R_symm, qf]
  simp only [e1, e2]; simp only [e3, ← hZ, ← hK, e0, qf]
  generalize (fun i : Fin yN => x i) = X; generalize ym (yYr (2 * e + t)) *ᵥ X = U; generalize ym (yRr (2 * e + t)) = R at rs
  --> X U : Fin yN → ℝ;  R : Mat (Fin yN);  rs : ∀ (u v : Fin yN → ℝ), R *ᵥ u ⬝ᵥ v = u ⬝ᵥ R *ᵥ v
  --> ⊢ 4 * X ⬝ᵥ U - U ⬝ᵥ R *ᵥ U + ∑ x ∈ range 5, c x * (2 * (R *ᵥ Z x - K x) ⬝ᵥ U - 4 * X ⬝ᵥ Z x + ∑ x_1 ∈ range 5, Z x_1 ⬝ᵥ (K x - (R *ᵥ Z x - K x)) * c x_1) = 4 * (U - ∑ g ∈ range 5, c g • Z g) ⬝ᵥ X - (U - ∑ g ∈ range 5, c g • Z g) ⬝ᵥ R *ᵥ (U - ∑ g ∈ range 5, c g • Z g) - 2 * ∑ x ∈ range 5, c x * (U - ∑ g ∈ range 5, c g • Z g) ⬝ᵥ K x
  have r2 : ∀ g, U ⬝ᵥ R *ᵥ Z g = Z g ⬝ᵥ R *ᵥ U := fun g => by rw [dotProduct_comm, rs]
  simp only [sum_range_succ, sum_range_zero, zero_add, mulVec_add, mulVec_sub, mulVec_smul, dotProduct_add, add_dotProduct, dotProduct_sub, sub_dotProduct,
    dotProduct_smul, smul_dotProduct, smul_eq_mul, rs, r2, dotProduct_comm X, dotProduct_comm (K _) U]
  ring

def ext2 (e : ℕ) (x : ℕ → ℕ → ℝ) : Mat (Fin bM) := of fun p q =>
  ∑ t ∈ range 2, ∑ i ∈ range yN, x t i * (nDl p (yP t i) * nDl q (yQ t i) + nSg e * (nDl p (yQ t i) * nDl q (yP t i)))
lemma ext_fr (h : Facts) (e x) (A : ℕ → ℕ → ℝ) : fr (ext2 e x) (mt A) = ∑ t ∈ range 2, LL (range yN) (x t) fun i => A (yP t i) (yQ t i) + nSg e * A (yQ t i) (yP t i) := by
  simp only [fr, ext2, of_apply, Finset.sum_mul, LL, mt_apply]; rw [← sum_c3]; congr! 1 with t ht; rw [← sum_c3]; congr! 1 with i hi
  --> t : ℕ;  ht : t ∈ range 2;  i : ℕ;  hi : i ∈ range yN
  --> ⊢ ∑ b, ∑ c, x t i * (nDl (↑b) (yP t i) * nDl (↑c) (yQ t i) + nSg e * (nDl (↑b) (yQ t i) * nDl (↑c) (yP t i))) * A ↑b ↑c = x t i * (A (yP t i) (yQ t i) + nSg e * A (yQ t i) (yP t i))
  obtain ⟨a, b, _⟩ := (yOk h).1 t (mem_range.1 ht) i (mem_range.1 hi)
  --> a : yP t i < bM;  b : yQ t i < bM;  right✝ : (yP t i + yQ t i) % 2 = t
  obtain ⟨p, hp⟩ : ∃ p : Fin bM, yP t i = p := ⟨⟨_, a⟩, rfl⟩
  obtain ⟨q, hq⟩ : ∃ p : Fin bM, yQ t i = p := ⟨⟨_, b⟩, rfl⟩
  simp [hp, hq, nDl, Fin.val_inj, mul_add, add_mul, sum_add_distrib, mul_assoc]
lemma ext_S4 (h : Facts) (e x) (A : ℕ → ℕ → ℕ → ℕ → ℝ) : (S4 fun p q r s : Fin bM => A p q r s * (ext2 e x p q * ext2 e x r s)) =
    ∑ t ∈ range 2, ∑ u ∈ range 2, LL (range yN) (x t) fun i => LL (range yN) (x u) fun j => A (yP t i) (yQ t i) (yP u j) (yQ u j) +
      nSg e * (A (yQ t i) (yP t i) (yP u j) (yQ u j) + A (yP t i) (yQ t i) (yQ u j) (yP u j)) + A (yQ t i) (yP t i) (yQ u j) (yP u j) := by
  trans fr (ext2 e x) (mt fun p q => fr (ext2 e x) (mt (A p q)))
  --> ⊢ … = fr (ext2 e x) (mt fun p q => fr (ext2 e x) (mt (A p q)))
  · simp only [fr, S4, mt_apply, Finset.mul_sum]; congr! 4; /-> x✝³ : Fin bM;  a✝³ : x✝³ ∈ univ;  x✝² : Fin bM;  a✝² : x✝² ∈ univ;  x✝¹ : Fin bM;  a✝¹ : x✝¹ ∈ univ;  x✝ : Fin bM;  a✝ : x✝ ∈ univ  ⊢ A ↑x✝³ ↑x✝² ↑x✝¹ ↑x✝ * (ext2 e x x✝³ x✝² * ext2 e x x✝¹ x✝) = ext2 e x x✝³ x✝² * (ext2 e x x✝¹ x✝ * A ↑x✝³ ↑x✝² ↑x✝¹ ↑x✝) -/ ring
  --> ⊢ fr (ext2 e x) (mt fun p q => fr (ext2 e x) (mt (A p q))) = …
  simp only [ext_fr h, LL_add, LL_l, LL_sum]
  simp only [sum_range_succ, sum_range_zero]; rcases nSg_pm e with k | k <;> rw [k] <;> ring

lemma low (h : Facts) {z} (hz : z < 2) : (theT h z).Low (theB h) fun p q r s => 2 * sZ z p q r s := by
  intro ε hε X hX
  --> ε : ℝ;  hε : ε = 1 ∨ ε = -1;  X : Mat (Fin bM);  hX : Xᵀ = ε • X
  --> ⊢ ∃ y, (S4 fun p q r s => (fun p q r s => 2 * sZ z ↑p ↑q ↑r ↑s) p q r s * (X p q * X r s)) ≤ Tail.val (theB h) (theT h z) X y + 2 * ∑ g, qf X ((theB h).o g) ((theB h).o g) * fr X ((theT h z).Hin g)
  obtain ⟨e, he, rfl⟩ : ∃ e < 2, ε = nSg e := hε.elim (fun k => ⟨0, by omega, by simp [k, nSg]⟩) fun k => ⟨1, by omega, by simp [k, nSg]⟩
  obtain ⟨A, rfl, sA⟩ : ∃ A, X = mt A ∧ ∀ p q, A q p = nSg e * A p q := by
    have : NeZero bM := ⟨by unfold bM; /-> ⊢ 5 + bOrbs ≠ 0 -/ omega⟩
    exact ⟨fun p q => X (Fin.ofNat _ p) (Fin.ofNat _ q), by ext; simp [mt], fun p q => congrFun₂ hX _ _⟩
  --> ⊢ ∃ y, (S4 fun p q r s => … * (mt A p q * mt A r s)) ≤ Tail.val (theB h) (theT h z) (mt A) y + 2 * ∑ g, qf (mt A) ((theB h).o g) ((theB h).o g) * fr (mt A) ((theT h z).Hin g)
  obtain ⟨x, hx⟩ : ∃ x : ℕ → ℕ → ℝ, ∀ t i, x t i = yW t i * A (yP t i) (yQ t i) := ⟨_, fun _ _ => rfl⟩
  have ss : nSg e * nSg e = 1 := by rcases nSg_pm e with k | k <;> simp [k]
  have eX : mt A = ext2 e x := by
    ext p q
    --> p q : Fin bM  ⊢ mt A p q = ext2 e x p q
    have := congrArg (fun n : ℕ => A p q / 2 * n) ((yOk h).2 p p.2 q q.2)
    --> this : A ↑p ↑q / 2 * ↑(∑ t ∈ range 2, ∑ i ∈ range yN, ((if ↑p = yP t i ∧ ↑q = yQ t i then yMd t i else 0) + if ↑p = yQ t i ∧ ↑q = yP t i then yMd t i else 0)) = A ↑p ↑q / 2 * ↑2
    simp only [Nat.cast_sum, Finset.mul_sum] at this
    --> this : ∑ x ∈ range 2, ∑ i ∈ range yN, A ↑p ↑q / 2 * ↑((if ↑p = yP x i ∧ ↑q = yQ x i then yMd x i else 0) + if ↑p = yQ x i ∧ ↑q = yP x i then yMd x i else 0) = A ↑p ↑q / 2 * ↑2
    rw [ext2, of_apply]
    --> ⊢ mt A p q = ∑ t ∈ range 2, ∑ i ∈ range yN, x t i * (nDl (↑p) (yP t i) * nDl (↑q) (yQ t i) + nSg e * (nDl (↑p) (yQ t i) * nDl (↑q) (yP t i)))
    refine Eq.trans (by simp [mt]) (this.symm.trans (sum_congr rfl fun t _ => sum_congr rfl fun i _ => ?_))
    --> t : ℕ;  x✝¹ : t ∈ range 2;  i : ℕ;  x✝ : i ∈ range yN
    --> ⊢ A ↑p ↑q / 2 * ↑((if ↑p = yP t i ∧ ↑q = yQ t i then yMd t i else 0) + if ↑p = yQ t i ∧ ↑q = yP t i then yMd t i else 0) = …
    have d : ∀ a b : ℕ, ((if p = a ∧ q = b then yMd t i else 0 : ℕ) : ℝ) * A p q = yMd t i * A a b * (nDl p a * nDl q b) := fun a b => by
      --> a b : ℕ
      --> ⊢ ↑(if ↑p = a ∧ ↑q = b then yMd t i else 0) * A ↑p ↑q = ↑(yMd t i) * A a b * (nDl (↑p) a * nDl (↑q) b)
      by_cases k : p = a <;> by_cases l : q = b <;> simp [nDl, k, l]
    have d2 := d (yQ t i) (yP t i); rw [sA (yP t i)] at d2
    --> d2 : ↑(if ↑p = yQ t i ∧ ↑q = yP t i then yMd t i else 0) * A ↑p ↑q = ↑(yMd t i) * (nSg e * A (yP t i) (yQ t i)) * (nDl (↑p) (yQ t i) * nDl (↑q) (yP t i))
    rw [Nat.cast_add, hx, yW]; /-> ⊢ A ↑p ↑q / 2 * (↑… + ↑(if ↑p = yQ t i ∧ ↑q = yP t i then yMd t i else 0)) = ↑(yMd t i) / 2 * A (yP t i) (yQ t i) * … -/ linear_combination (d (yP t i) (yQ t i) + d2) / 2
  obtain ⟨c, hc⟩ : ∃ c : ℕ → ℝ, ∀ g, c g = ∑ t ∈ range 2, LL (range yN) (x t) fun i => zC e t i g := ⟨_, fun _ => rfl⟩
  obtain ⟨y, hy⟩ : ∃ y : ℕ → ℕ → ℝ, ∀ t i, y t i = ∑ j : Fin yN, yYr (2 * e + t) i j * x t j - ∑ g ∈ range 5, c g * zZ z (2 * e + t) g i := ⟨_, fun _ _ => rfl⟩
  refine ⟨ext2 e fun t i => y t i * yW t i, ?_⟩
  --> ⊢ … ≤ Tail.val (theB h) (theT h z) (mt A) (ext2 e fun t i => y t i * yW t i) + …
  have lw : ∀ t (a : ℕ → ℝ), LL (range yN) (fun i => y t i * yW t i) a = LL (range yN) (y t) fun i => yW t i * a i := fun t a => by simp only [LL, mul_assoc]
  have e1 : ∀ g, qf (mt A) ((theB h).o g) ((theB h).o g) = c g := fun g => by
    --> g : Fin 5  ⊢ qf (mt A) ((theB h).o g) ((theB h).o g) = c ↑g
    rw [hc]; refine Eq.trans ?_ (ext_fr h e x fun p q => bO g p * bO g q)
    --> ⊢ qf (mt A) ((theB h).o g) ((theB h).o g) = fr (ext2 e x) (mt fun p q => bO (↑g) p * bO (↑g) q)
    rw [← eX, qf_eq, fr]; congr! 2; simp only [mt_apply, theB]; /-> x✝¹ : Fin bM;  a✝¹ : x✝¹ ∈ univ;  x✝ : Fin bM;  a✝ : x✝ ∈ univ  ⊢ bO ↑g ↑x✝¹ * A ↑x✝¹ ↑x✝ * bO ↑g ↑x✝ = A ↑x✝¹ ↑x✝ * (bO ↑g ↑x✝¹ * bO ↑g ↑x✝) -/ ring
  have e2 : fr (ext2 e fun t i => y t i * yW t i) (mt A) = ∑ t ∈ range 2, 2 * LL (range yN) (y t) (x t) := by
    simp only [ext_fr h, lw, ← LL_l]; congr! 3 with t _ i; rw [sA (yP t i), hx]; /-> t : ℕ;  a✝ : t ∈ range 2;  i : ℕ  ⊢ yW t i * (A (yP t i) (yQ t i) + nSg e * (nSg e * A (yP t i) (yQ t i))) = 2 * (yW t i * A (yP t i) (yQ t i)) -/ linear_combination yW t i * A (yP t i) (yQ t i) * ss
  have e3 : (S4 fun p q r s => V4 (theB h).φ (theB h).K p q r s * (ext2 e (fun t i => y t i * yW t i) p q * ext2 e (fun t i => y t i * yW t i) r s)) =
      ∑ t ∈ range 2, LL (range yN) (y t) fun i => LL (range yN) (y t) fun j => yRh e t i j := by
    refine (ext_S4 h e _ fun p q r s => I2 Kf (ml (ph p) (ph r)) (ml (ph q) (ph s))).trans (sum_congr rfl fun t ht => ?_)
    --> t : ℕ;  ht : t ∈ range 2  ⊢ (long)
    have := (bOk h).1
    --> this : bM ≤ bN  ⊢ (long)
    simp only [LL, Finset.mul_sum]; rw [sum_eq_single_of_mem t ht]
    · congr! 2 with i hi j hj
      --> i : ℕ;  hi : i ∈ range yN;  j : ℕ;  hj : j ∈ range yN
      --> ⊢ y t i * yW t i * (y t j * yW t j * (I2 Kf (ml (ph (yP t i)) (ph (yP t j))) (ml (ph (yQ t i)) (ph (yQ t j))) + nSg e * (I2 Kf (ml (ph (yQ t i)) (ph (yP t j))) (ml (ph (yP t i)) (ph (yQ t j))) + I2 Kf (ml (ph (yP t i)) (ph (yQ t j))) (ml (ph (yQ t i)) (ph (yP t j)))) + I2 Kf (ml (ph (yQ t i)) (ph (yQ t j))) (ml (ph (yP t i)) (ph (yP t j))))) = y t i * (y t j * yRh e t i j)
      have := (yOk h).1 t (mem_range.1 ht) i (mem_range.1 hi); have := (yOk h).1 t (mem_range.1 ht) j (mem_range.1 hj)
      --> this✝ : yP t i < bM ∧ yQ t i < bM ∧ (yP t i + yQ t i) % 2 = t
      --> this : yP t j < bM ∧ yQ t j < bM ∧ (yP t j + yQ t j) % 2 = t
      simp (disch := omega) only [yRh, iR_eq h, KB.symm (ml (ph (yQ t i)) _)]; /-> ⊢ y t i * yW t i * (y t j * yW t j * (… + nSg e * (… + I2 Kf (ml (ph (yP t i)) (ph (yQ t j))) (ml (ph (yQ t i)) (ph (yP t j)))) + I2 Kf (ml (ph (yP t i)) (ph (yP t j))) (ml (ph (yQ t i)) (ph (yQ t j))))) = y t i * (y t j * (2 * yW t i * yW t j * (I2 Kf (ml (ph (yP t i)) (ph (yP t j))) (ml (ph (yQ t i)) (ph (yQ t j))) + nSg e * I2 Kf (ml (ph (yP t i)) (ph (yQ t j))) (ml (ph (yQ t i)) (ph (yP t j)))))) -/ ring
    --> ⊢ ∀ b ∈ range 2, b ≠ t → ∑ x ∈ range yN, ∑ i ∈ range yN, y t x * yW t x * (y b i * yW b i * (I2 Kf (ml (ph (yP t x)) (ph (yP b i))) (ml (ph (yQ t x)) (ph (yQ b i))) + nSg e * (I2 Kf (ml (ph (yQ t x)) (ph (yP b i))) (ml (ph (yP t x)) (ph (yQ b i))) + I2 Kf (ml (ph (yP t x)) (ph (yQ b i))) (ml (ph (yQ t x)) (ph (yP b i)))) + I2 Kf (ml (ph (yQ t x)) (ph (yQ b i))) (ml (ph (yP t x)) (ph (yP b i))))) = 0
    · refine fun u hu ne => sum_eq_zero fun i hi => sum_eq_zero fun j hj => ?_
      --> u : ℕ;  hu : u ∈ range 2;  ne : u ≠ t;  i : ℕ;  hi : i ∈ range yN;  j : ℕ;  hj : j ∈ range yN
      --> ⊢ y t i * yW t i * (y u j * yW u j * (I2 Kf (ml (ph (yP t i)) (ph (yP u j))) (ml (ph (yQ t i)) (ph (yQ u j))) + nSg e * (I2 Kf (ml (ph (yQ t i)) (ph (yP u j))) (ml (ph (yP t i)) (ph (yQ u j))) + I2 Kf (ml (ph (yP t i)) (ph (yQ u j))) (ml (ph (yQ t i)) (ph (yP u j)))) + I2 Kf (ml (ph (yQ t i)) (ph (yQ u j))) (ml (ph (yP t i)) (ph (yP u j))))) = 0
      have := (yOk h).1 t (mem_range.1 ht) i (mem_range.1 hi); have := (yOk h).1 u (mem_range.1 hu) j (mem_range.1 hj)
      --> this✝ : yP t i < bM ∧ yQ t i < bM ∧ (yP t i + yQ t i) % 2 = t
      --> this : yP u j < bM ∧ yQ u j < bM ∧ (yP u j + yQ u j) % 2 = u
      simp (disch := omega) only [IK_odd h]; /-> ⊢ y t i * yW t i * (y u j * yW u j * (0 + nSg e * (0 + 0) + 0)) = 0 -/ ring
  have P := psd_two (zEn z e) (zOk h z hz e he).1 (zOk h z hz e he).2 x
  --> P : 0 ≤ ∑ t ∈ range 2, ∑ u ∈ range 2, LL (range yN) (x t) fun i => LL (range yN) (x u) fun j => zEn z e t u i j
  have e4 : ∀ t, (LL (range yN) (x t) fun i => LL (range yN) (x t) fun j => zDg e t i j) =
      LL (range yN) (x t) fun i => LL (range yN) (x t) fun j => 4 * yYr (2 * e + t) i j - yYRY (2 * e + t) (max i j) (min i j) := fun t => by
    --> t : ℕ
    --> ⊢ (LL (range yN) (x t) fun i => LL (range yN) (x t) fun j => zDg e t i j) = LL (range yN) (x t) fun i => LL (range yN) (x t) fun j => 4 * yYr (2 * e + t) i j - yYRY (2 * e + t) (max i j) (min i j)
    refine sum_congr rfl fun i _ => ?_
    --> i : ℕ;  x✝ : i ∈ range yN  ⊢ x t i * (fun i => …) i = x t i * (fun i => …) i
    by_cases k : yMd t i = 0 ∨ e = 1 ∧ yP t i = yQ t i
    --> k : yMd t i = 0 ∨ e = 1 ∧ yP t i = yQ t i
    · have : x t i = 0 := by
        rcases k with k | ⟨rfl, k⟩
        --> k : yMd t i = 0
        · simp [hx, yW, k]
        --> k : yP t i = yQ t i;  he : 1 < 2;  hε : nSg 1 = 1 ∨ nSg 1 = -1
        --> sA : ∀ (p q : ℕ), A q p = nSg 1 * A p q;  hX : (mt A)ᵀ = nSg 1 • mt A;  ss : nSg 1 * nSg 1 = 1
        --> eX : mt A = ext2 1 x;  hc : ∀ (g : ℕ), c g = ∑ t ∈ range 2, LL (range yN) (x t) fun i => zC 1 t i g
        --> hy : ∀ (t i : ℕ), y t i = ∑ j, yYr (2 * 1 + t) i ↑j * x t ↑j - ∑ g ∈ range 5, c g * zZ z (2 * 1 + t) g i
        --> e2 : fr (ext2 1 fun t i => y t i * yW t i) (mt A) = ∑ t ∈ range 2, 2 * LL (range yN) (y t) (x t)
        --> e3 : (S4 fun p q r s => V4 (theB h).φ (theB h).K p q r s * (ext2 1 (fun t i => y t i * yW t i) p q * ext2 1 (fun t i => y t i * yW t i) r s)) = ∑ t ∈ range 2, LL (range yN) (y t) fun i => LL (range yN) (y t) fun j => yRh 1 t i j
        --> P : 0 ≤ ∑ t ∈ range 2, ∑ u ∈ range 2, LL (range yN) (x t) fun i => LL (range yN) (x u) fun j => zEn z 1 t u i j
        · have := sA (yQ t i) (yQ t i); simp [nSg] at this; rw [hx, k]; /-> this : A (yQ t i) (yQ t i) = -A (yQ t i) (yQ t i)  ⊢ yW t i * A (yQ t i) (yQ t i) = 0 -/ exact mul_eq_zero_of_right _ (by linarith)
      simp only [this, zero_mul]
    --> k : ¬(yMd t i = 0 ∨ e = 1 ∧ yP t i = yQ t i)
    · simp only [zDg, k, and_false, if_false, zero_mul, add_zero]
  have b0 := block h z he (t := 0) (by omega) _ _ _ (hy 0)
  have b1 := block h z he (t := 1) (by omega) _ _ _ (hy 1)
  simp only [Tail.val, e1, e2, e3]
  --> ⊢ (S4 fun p q r s => 2 * sZ z ↑p ↑q ↑r ↑s * (mt A p q * mt A r s)) ≤ (2 * ∑ t ∈ range 2, 2 * LL (range yN) (y t) (x t) - ∑ t ∈ range 2, LL (range yN) (y t) fun i => LL (range yN) (y t) fun j => yRh e t i j) - 2 * ∑ x, c ↑x * fr (ext2 e fun t i => y t i * yW t i) ((theT h z).k x) - ∑ x, ∑ x_1, c ↑x * c ↑x_1 * (theT h z).KK x x_1 + 2 * ∑ x, c ↑x * fr (mt A) ((theT h z).Hin x)
  simp only [theT, eX, ext_fr h, lw, ext_S4 h e x fun p q r s => 2 * sZ z p q r s]
  rw [← e4] at b0 b1
  have s2 : ∀ f : ℕ → ℝ, ∑ t ∈ range 2, f t = f 0 + f 1 := fun f => by simp [sum_range_succ]
  simp only [s2, zEn, zV, zI, zPk, if_true, zero_ne_one, one_ne_zero, if_false, zero_add, LL_add, LL_l, LL_r, LL_sum] at P hc ⊢
  --> hc : ∀ (g : ℕ), c g = (LL (range yN) (x 0) fun i => zC e 0 i g) + LL (range yN) (x 1) fun i => zC e 1 i g
  --> ⊢ (long)
  simp only [LL_add, LL_sub, LL_l, LL_r, LL_sum] at P b0 b1
  simp only [sum_range (n := 5), Fin.sum_univ_five, hc, zI] at P b0 b1 ⊢
  linarith only [P, b0, b1]

end Pf
end


noncomputable section
namespace Pf
open Finset Numerics

lemma lower (h : Facts) {z} (hz : z < 2) (ψ) (st : Mol.IsState ψ) : pE z ≤ Mol.energy ψ + (pLp z - pLn z) * momentumCorrelation ψ := by
  have o2 := one_body h (o := 2 * z) (by omega) hz (by unfold oZ; /-> ⊢ min (2 * z) 1 = z -/ omega)
  --> o2 : Par.OB (theB h) (theR h hz) (pB (2 * z)) (pMu (2 * z)) (mt (pH (2 * z)))
  rw [show pB (2 * z) = 1 from if_neg (by omega)] at o2
  --> o2 : Par.OB (theB h) (theR h hz) 1 (pMu (2 * z)) (mt (pH (2 * z)))
  exact lower_state _ _ _ ((Set.finite_range _).union (Set.finite_range _)) (main_low (theB h) (theT h z) (theR h hz)
    (one_body h (o := z) (by omega) hz (by unfold oZ; omega)) o2 (low h hz) ((sum_range _).symm.trans_le (eOk h z hz)) fun _ S => sos S h hz) st

end Pf
end

theorem main : Facts → Claim (-3.4762) ∧ ¬Claim (9.1995) := fun h =>
  Pf.final (Pf.last h).1 (Pf.last h).2.1 (Pf.lower h (by omega)) (Pf.lower h (by omega)) (Pf.upper h) (Pf.last h).2.2.1 (Pf.last h).2.2.2
```
